# Cost of the minimum Steiner tree in a complete graph with random costs: bounds proved in Lean

## Problem

Each edge of the complete graph on 4n vertices has an independent cost, uniform on [0,1], and n of the vertices are terminals. The number is the limit superior, as n goes to infinity, of the expected least cost of a set of edges that connects all the terminals. It may pass through any of the other vertices. The definition takes a minimum with 2 only so that a lower bound needn't first prove that the sequence is bounded above.

## Result

The exact value is between 0.47742562032148794022 and 0.47742562032148794024. The gap is 4.2e-20 of its size.

## The claim in Lean 4

```lean
import Mathlib

namespace Problem

noncomputable section

/-- The terminals are the vertices `(i, 0)`. -/
abbrev Vertex (n : ℕ) := Fin n × Fin 4

abbrev Edge (n : ℕ) := Sym2 (Vertex n)

def Connects {n : ℕ} (E : Finset (Edge n)) : Prop :=
  ∀ i j, (SimpleGraph.fromEdgeSet (E : Set (Edge n))).Reachable (i, 0) (j, 0)

def cost {n : ℕ} (w : Edge n → unitInterval) (E : Finset (Edge n)) : ℝ := ∑ e ∈ E, (w e : ℝ)

def meanLeast (n : ℕ) : ℝ := ∫ w : Edge n → unitInterval, sInf (cost w '' {E | Connects E})

end

end Problem

noncomputable def value : ℝ :=
  Filter.limsup (fun n : ℕ => min 2 (Problem.meanLeast n)) Filter.atTop

def Lower (b : ℝ) : Prop := b ≤ value

def Upper (b : ℝ) : Prop := value ≤ b
```

## Numerical facts for the lower bound

These assertions were checked in ball arithmetic. The proof assumes them, as the proposition `Facts` about exact real numbers, with their definitions in the namespace `Numerics`. A body of `...` stands for an array in the certificate.

```python
bits = 128

# ===== The chain of certificates (Cert.Valid in St/Defs/Analytic.lean). St/NumSound.lean proves it sound. =====

def ncert() -> Nat: ...
def npiece() -> Nat: ...
def ncoef() -> Nat: ...
# Node i of certificate j, as a sum over w of three floats.
def nodes(j: Nat, i: Nat, w: Nat) -> Real: ...
# The coefficient of s^k in L, z, xi or R (f = 0, 1, 2, 3) on piece i, where t = middle + radius * s.
def polys(j: Nat, i: Nat, f: Nat, k: Nat, w: Nat) -> Real: ...

nJ = ncert()
nP = npiece()
nD = ncoef()
assert 2 <= nJ and nJ % 2 == 0 and 2 <= nP and 2 <= nD and nD <= 65

def sigma(j: Nat) -> Real:
    return -1 if j % 2 == 0 else 1

@table(nJ, nP + 1)
def node(j: Nat, i: Nat) -> Real:
    return sum(nodes(j, i, w) for w in range(3))

assert all(node(j, 0) == 0 and node(j, nP) == 2048 and all(node(j, i) < node(j, i + 1) for i in range(nP))
           for j in range(nJ))

def middle(j: Nat, i: Nat) -> Real:
    return (node(j, i + 1) + node(j, i)) / 2

def radius(j: Nat, i: Nat) -> Real:
    return (node(j, i + 1) - node(j, i)) / 2

# A Taylor model c of a function g on [-1, 1] has |g(s) - sum(c(k) s^k for k < nD)| <= c(nD).
# The index k always comes last. Models add entrywise, and these give the other linear operations.

def const(c: Real, k: Nat) -> Real:
    return c if k == 0 else 0

def slack(e: Real, k: Nat) -> Real:
    return 0 if k < nD else e

def minus(x: Real, y: Real, k: Nat) -> Real:
    return x - y if k < nD else x + y

def times(c: Real, x: Real, k: Nat) -> Real:
    return c * x if k < nD else abs(c) * x

@table(nJ, nP, nD + 1)
def tvar(j: Nat, i: Nat, k: Nat) -> Real:
    return middle(j, i) if k == 0 else radius(j, i) if k == 1 else 0

@table(nJ, nP, 4, nD + 2)
def poly(j: Nat, i: Nat, f: Nat, k: Nat) -> Real:
    return sum(polys(j, i, f, k, w) for w in range(3)) if k < nD else 0

@table(nJ, nP, 4, nD + 1)
def dpoly(j: Nat, i: Nat, f: Nat, k: Nat) -> Real:
    return poly(j, i, f, k + 1) * (k + 1) / radius(j, i)

def polyAt(j: Nat, i: Nat, f: Nat, s: Real) -> Real:
    return sum(poly(j, i, f, k) * s ** k for k in range(nD))

def given(j: Nat) -> Real:
    return 2048 if j == 0 else polyAt(j - 1, 0, 3, -1)

# const_L, const_z
assert all(poly(j, 0, 0, k + 1) == 0 and poly(j, 0, 1, k + 1) == 0 for j in range(nJ) for k in range(nD))
# start_L
assert all(sigma(j) * poly(j, 0, 0, 0) < -(1 / real(10) ** 40) for j in range(nJ))
# start_z
assert all(0 < sigma(j) * (given(j) + poly(j, 0, 0, 0) * (node(j, 1) + 1) - poly(j, 0, 1, 0)) for j in range(nJ))
# join_L, join_z, join_R
assert all(f == 2 or 0 < sigma(j) * (polyAt(j, i, f, 1) - polyAt(j, i + 1, f, -1))
           for j in range(nJ) for i in range(nP - 1) for f in range(4))
# last_R
assert all(0 < sigma(j) * polyAt(j, nP - 1, 3, 1) for j in range(nJ))

# The model of c - L, c - z or c - xi, where c is the value in the middle.
def dev(j: Nat, i: Nat, f: Nat, k: Nat) -> Real:
    return minus(const(poly(j, i, f, 0), k), poly(j, i, f, k), k)

def expRest(r: Real) -> Real:
    return exp(r) - sum(1 / factorial(m) * r ** m for m in range(nD))

@table(nJ, nP, 3)
def devRest(j: Nat, i: Nat, f: Nat) -> Real:
    return expRest(sum(abs(dev(j, i, f, k)) for k in range(nD + 1)))

def weight(f: Nat) -> Real:
    return 1 if f == 0 else 3 / 4

@table(3, 3, 40, 40)
def serCoef(r: Nat, s: Nat, m: Nat, l: Nat) -> Real:
    return (-1) ** m * (real(m) + 1) ** (m + l + r) / (
        (real(m) + 1) ** 2 * factorial(m) * factorial(l) * factorial(m + l + s))

# Series g is ser r s (t exp(-L)) (t bb(z or xi)), for (r, s, f) = (2,1,1), (2,2,1), (1,1,2), (1,0,2), (0,0,2).
def serR(g: Nat) -> Nat:
    return 2 - g // 2

def serS(g: Nat) -> Nat:
    return 2 if g == 1 else 1 if g < 3 else 0

def serF(g: Nat) -> Nat:
    return 1 if g < 2 else 2

# For what = 0, 1, 2: a bound, on the side sigma(j), on piece i's share of intF, intR, intJ.
# For what = 3: this is 1 if the piece satisfies all its inequalities.
# Inner tables can't use themselves, so powers are built by doubling, and every product is written out.
def piece(j: Nat, i: Nat, what: Nat) -> Real:
    # The powers of dev.
    @table(3, 2, nD + 1)
    def e1(f: Nat, m: Nat, k: Nat) -> Real:
        return const(1, k) if m == 0 else dev(j, i, f, k)

    @table(3, 3, nD + 1)
    def e2(f: Nat, m: Nat, k: Nat) -> Real:
        return e1(f, m, k) if m <= 1 else (
            sum(e1(f, 1, u) * e1(f, m - 1, k - u) for u in range(k + 1)) if k < nD else
            sum(abs(e1(f, 1, u)) * sum(abs(e1(f, m - 1, nD - v)) for v in range(u + 1)) for u in range(nD + 1)))

    @table(3, 5, nD + 1)
    def e4(f: Nat, m: Nat, k: Nat) -> Real:
        return e2(f, m, k) if m <= 2 else (
            sum(e2(f, 2, u) * e2(f, m - 2, k - u) for u in range(k + 1)) if k < nD else
            sum(abs(e2(f, 2, u)) * sum(abs(e2(f, m - 2, nD - v)) for v in range(u + 1)) for u in range(nD + 1)))

    @table(3, 9, nD + 1)
    def e8(f: Nat, m: Nat, k: Nat) -> Real:
        return e4(f, m, k) if m <= 4 else (
            sum(e4(f, 4, u) * e4(f, m - 4, k - u) for u in range(k + 1)) if k < nD else
            sum(abs(e4(f, 4, u)) * sum(abs(e4(f, m - 4, nD - v)) for v in range(u + 1)) for u in range(nD + 1)))

    @table(3, 17, nD + 1)
    def e16(f: Nat, m: Nat, k: Nat) -> Real:
        return e8(f, m, k) if m <= 8 else (
            sum(e8(f, 8, u) * e8(f, m - 8, k - u) for u in range(k + 1)) if k < nD else
            sum(abs(e8(f, 8, u)) * sum(abs(e8(f, m - 8, nD - v)) for v in range(u + 1)) for u in range(nD + 1)))

    @table(3, 33, nD + 1)
    def e32(f: Nat, m: Nat, k: Nat) -> Real:
        return e16(f, m, k) if m <= 16 else (
            sum(e16(f, 16, u) * e16(f, m - 16, k - u) for u in range(k + 1)) if k < nD else
            sum(abs(e16(f, 16, u)) * sum(abs(e16(f, m - 16, nD - v)) for v in range(u + 1)) for u in range(nD + 1)))

    @table(3, nD, nD + 1)
    def e64(f: Nat, m: Nat, k: Nat) -> Real:
        return e32(f, m, k) if m <= 32 else (
            sum(e32(f, 32, u) * e32(f, m - 32, k - u) for u in range(k + 1)) if k < nD else
            sum(abs(e32(f, 32, u)) * sum(abs(e32(f, m - 32, nD - v)) for v in range(u + 1)) for u in range(nD + 1)))

    # exp(-L), bb(z), bb(xi)
    @table(3, nD + 1)
    def E(f: Nat, k: Nat) -> Real:
        return times(weight(f) * exp(-poly(j, i, f, 0)),
                     sum(times(1 / factorial(m), e64(f, m, k), k) for m in range(nD)) + slack(devRest(j, i, f), k), k)

    # t E, and its powers.
    @table(3, nD + 1)
    def X(f: Nat, k: Nat) -> Real:
        return (
            sum(tvar(j, i, u) * E(f, k - u) for u in range(k + 1)) if k < nD else
            sum(abs(tvar(j, i, u)) * sum(abs(E(f, nD - v)) for v in range(u + 1)) for u in range(nD + 1)))

    @table(3, 2, nD + 1)
    def x1(f: Nat, m: Nat, k: Nat) -> Real:
        return const(1, k) if m == 0 else X(f, k)

    @table(3, 3, nD + 1)
    def x2(f: Nat, m: Nat, k: Nat) -> Real:
        return x1(f, m, k) if m <= 1 else (
            sum(x1(f, 1, u) * x1(f, m - 1, k - u) for u in range(k + 1)) if k < nD else
            sum(abs(x1(f, 1, u)) * sum(abs(x1(f, m - 1, nD - v)) for v in range(u + 1)) for u in range(nD + 1)))

    @table(3, 5, nD + 1)
    def x4(f: Nat, m: Nat, k: Nat) -> Real:
        return x2(f, m, k) if m <= 2 else (
            sum(x2(f, 2, u) * x2(f, m - 2, k - u) for u in range(k + 1)) if k < nD else
            sum(abs(x2(f, 2, u)) * sum(abs(x2(f, m - 2, nD - v)) for v in range(u + 1)) for u in range(nD + 1)))

    @table(3, 9, nD + 1)
    def x8(f: Nat, m: Nat, k: Nat) -> Real:
        return x4(f, m, k) if m <= 4 else (
            sum(x4(f, 4, u) * x4(f, m - 4, k - u) for u in range(k + 1)) if k < nD else
            sum(abs(x4(f, 4, u)) * sum(abs(x4(f, m - 4, nD - v)) for v in range(u + 1)) for u in range(nD + 1)))

    @table(3, 17, nD + 1)
    def x16(f: Nat, m: Nat, k: Nat) -> Real:
        … (15 more lines like those above)

    count = 5 if what == 2 else 4

    @table(count, 40, nD + 1)
    def row(g: Nat, m: Nat, k: Nat) -> Real:
        return sum(times(serCoef(serR(g), serS(g), m, l), x64(0, l, k), k) for l in range(40))

    @table(count, nD + 1)
    def S(g: Nat, k: Nat) -> Real:
        return sum((
            sum(x64(serF(g), m, u) * row(g, m, k - u) for u in range(k + 1)) if k < nD else
            sum(abs(x64(serF(g), m, u)) * sum(abs(row(g, m, nD - v)) for v in range(u + 1)) for u in range(nD + 1)))
            for m in range(40)) + slack(1 / real(10) ** 34, k)

    @table(3, nD + 1)
    def XS(g: Nat, k: Nat) -> Real:
        return (
            sum(X(serF(g), u) * S(g, k - u) for u in range(k + 1)) if k < nD else
            sum(abs(X(serF(g), u)) * sum(abs(S(g, nD - v)) for v in range(u + 1)) for u in range(nD + 1)))

    def ES(g: Nat, k: Nat) -> Real:
        return (
            sum(E(serF(g), u) * S(g, k - u) for u in range(k + 1)) if k < nD else
            sum(abs(E(serF(g), u)) * sum(abs(S(g, nD - v)) for v in range(u + 1)) for u in range(nD + 1)))

    @table(nD + 1)
    def q(k: Nat) -> Real:
        return minus(const(1, k), E(0, k), k)

    # om, and Om / t.
    @table(2, nD + 1)
    def o(g: Nat, k: Nat) -> Real:
        return minus(const(1, k), XS(g, k), k)

    # 1 - F Om
    @table(nD + 1)
    def den(k: Nat) -> Real:
        return minus(const(1, k), (
            sum(X(0, u) * o(1, k - u) for u in range(k + 1)) if k < nD else
            sum(abs(X(0, u)) * sum(abs(o(1, nD - v)) for v in range(u + 1)) for u in range(nD + 1))), k)

    def box(f: Nat, k: Nat) -> Real:
        return minus(const(3 / 2 if f == 0 else 5 / 8, k), X(f, k), k)

    def Lxi(k: Nat) -> Real:
        return minus(const(1 / 4, k), minus(poly(j, i, 0, k), poly(j, i, 2, k), k), k)

    def algR(k: Nat) -> Real:
        return minus(poly(j, i, 2, k) + XS(2, k), poly(j, i, 0, k) + X(0, k) + poly(j, i, 3, k), k)

    def odeR(k: Nat) -> Real:
        return minus(ES(3, k), dpoly(j, i, 3, k) + E(0, k), k)

    def odeL(k: Nat) -> Real:
        return minus((
            sum(q(u) * o(0, k - u) for u in range(k + 1)) if k < nD else
            sum(abs(q(u)) * sum(abs(o(0, nD - v)) for v in range(u + 1)) for u in range(nD + 1))), (
            sum(den(u) * dpoly(j, i, 0, k - u) for u in range(k + 1)) if k < nD else
            sum(abs(den(u)) * sum(abs(dpoly(j, i, 0, nD - v)) for v in range(u + 1)) for u in range(nD + 1))), k)

    def odeZ(k: Nat) -> Real:
        return minus(q(k), dpoly(j, i, 1, k), k)

    def startOm(k: Nat) -> Real:
        return minus((
            sum(tvar(j, i, u) * o(1, k - u) for u in range(k + 1)) if k < nD else
            sum(abs(tvar(j, i, u)) * sum(abs(o(1, nD - v)) for v in range(u + 1)) for u in range(nD + 1))),
            const(1, k), k)

    # These must be positive: 0 to 5 on every piece, 6 to 8 on all but the first, and 9 at the end of the first.
    @table(10, nD + 1)
    def test(c: Nat, k: Nat) -> Real:
        return (box(c, k) if c < 3 else
                Lxi(k) if c == 3 else
                times(sigma(j), algR(k), k) if c == 4 else
                times(sigma(j), odeR(k), k) if c == 5 else
                dpoly(j, i, 0, k) if c == 6 else
                times(sigma(j), odeL(k), k) if c == 7 else
                times(sigma(j), odeZ(k), k) if c == 8 else
                times(sigma(j), startOm(k), k))

    def cofactor(k: Nat) -> Real:
        return minus(poly(j, i, 3, k) + times(1 / 2, X(0, k), k), XS(2, k), k)

    def integrand(g: Nat, k: Nat) -> Real:
        return E(0, k) if g == 0 else poly(j, i, 3, k) if g == 1 else minus(ES(4, k), ES(3, k), k) + (
            sum(E(0, u) * cofactor(k - u) for u in range(k + 1)) if k < nD else
            sum(abs(E(0, u)) * sum(abs(cofactor(nD - v)) for v in range(u + 1)) for u in range(nD + 1)))

    return (radius(j, i) * (sum(integrand(what, k) * ((1 - (-1) ** (k + 1)) / (real(k) + 1)) for k in range(nD))
                            + 2 * sigma(j) * integrand(what, nD)) if what < 3 else
            real(1) if (all(sum(abs(test(c, k + 1)) for k in range(nD)) < test(c, 0) for c in range(6 if i == 0 else 9))
                        and (0 < i or test(9, nD) < sum(test(9, k) for k in range(nD)))) else real(0))

assert all(0 < piece(j, i, 3) for j in range(nJ) for i in range(nP))

def total(j: Nat, g: Nat) -> Real:
    return sum(piece(j, i, g) for i in range(nP))

lowerEnd = (polyAt(nJ - 2, 0, 3, -1) ** 2 / 2 + total(nJ - 2, 1) - total(nJ - 1, 2)
            - 2048 * (total(nJ - 1, 0) - total(nJ - 2, 0)) - 2 / real(10) ** 22)
upperEnd = (polyAt(nJ - 1, 0, 3, -1) ** 2 / 2 + total(nJ - 1, 1) - total(nJ - 2, 2)
            + 2048 * (polyAt(nJ - 1, 0, 3, -1) - polyAt(nJ - 2, 0, 3, -1)) + 2 / real(10) ** 22)

assert 0 <= polyAt(nJ - 2, 0, 3, -1) and 0.47742562032148794022 <= show(lowerEnd) and show(upperEnd) <= 0.47742562032148794024

# ---- The sign conditions `Signs`, on cells A = (ia + u) / 8, B = (ib + v) / 8 with u, v in [0, 1]. See Signs.lean.

@table(4, 4, 40, 40)
def sgCoef(r: Nat, s: Nat, k: Nat, j: Nat) -> Real:
    return (-1) ** k * (real(k) + 1) ** (k + j + r) / ((real(k) + 1) ** 2 * factorial(k) * factorial(j) * factorial(k + j + s))

# The coefficient of u^l in A^j.
@table(32, 40, 40)
def sgShift(ia: Nat, j: Nat, l: Nat) -> Real:
    return real(ia) ** (j - l) * choose(j, l) / real(8) ** j

# An upper bound for `factor * ser r s A B` on a cell.
def sgMax(factor: Real, r: Nat, s: Nat, ia: Nat, ib: Nat) -> Real:
    # The coefficient of B^k u^l.
    @table(40, 40)
    def sgInner(k: Nat, l: Nat) -> Real:
        return sum(sgCoef(r, s, k, j) * sgShift(ia, j, l) for j in range(40))

    # The coefficient of v^m u^l. That monomial is between 0^(m + l) and 1.
    @table(40, 40)
    def sgOuter(m: Nat, l: Nat) -> Real:
        return factor * sum(sgInner(k, l) * sgShift(ib, k, m) for k in range(40))

    return sum(max(sgOuter(m, l) * real(0) ** (m + l), sgOuter(m, l)) for l in range(40) for m in range(40)) + 0.0001

assert all(sgMax(-1, 3, 2, ia, ib) < 0 for ia in range(32) for ib in range(9))
assert all(
    sgMax(-1, 2, 0, ia, ib) < 0
    and sgMax(-1, 3, 1, ia, ib) < 0
    and (ib + 1) / 8 * abs(sgMax(1, 2, 1, ia, ib)) < 1
    and (ib + 1) / 8 * abs(sgMax(1, 2, 2, ia, ib)) + (ia + 1) / 8 * ((ib + 1) / 8) * abs(sgMax(1, 3, 3, ia, ib)) < 1
    for ia in range(12)
    for ib in range(9)
)
```

The certificate's arrays, by value or by size: ncert = 80; npiece = 30; ncoef = 34; nodes: 80 × 31 × 3; polys: 80 × 30 × 4 × 34 × 3.

The calls to `show` printed:

```text
[0.4774256203214879402232771 +/- 7.04e-28]
[0.4774256203214879402326448 +/- 1.10e-26]
```

## Proof for the lower bound

Comments that start with `-->` or `/->` are Lean's own output: what is new in the first goal and its hypotheses before the next tactic, apart from very long entries. In them, … is a subterm that hasn't changed since that goal or hypothesis was last shown.

```lean
section -- St.Defs.Analytic


/-! # Constants, special functions, the Volterra operator, and numerical certificates

See ./PLAN.md for the mathematics. -/

namespace St

open Real Set
open scoped Nat

noncomputable section

/-- The price of starting a new component, in units of `1 / (4 n)`. -/
irreducible_def lam : ℝ := 2048

/-- A share `1 - exp (-eps)` of the vertices are free roots. -/
irreducible_def eps : ℝ := 1 / 10 ^ 100

theorem lam_pos : 0 < lam := by rw [lam_def]; /-> ⊢ 0 < 2048 -/ norm_num

theorem eps_pos : 0 < eps := by rw [eps_def]; /-> ⊢ 0 < 1 / 10 ^ 100 -/ positivity

/-! ## Special functions -/

/-- The coefficient of `B ^ k * A ^ j` in `ser r s A B`. -/
def coef (r s k j : ℕ) : ℝ :=
  (-1) ^ k * ((k : ℝ) + 1) ^ (k + j + r) /
    (((k : ℝ) + 1) ^ 2 * (k ! : ℝ) * (j ! : ℝ) * ((k + j + s)! : ℝ))

/-- A family of entire functions of two variables. -/
def ser (r s : ℕ) (A B : ℝ) : ℝ := ∑' p : ℕ × ℕ, coef r s p.1 p.2 * B ^ p.1 * A ^ p.2

/-- The truncation of `ser` that the numerics use. -/
def serN (r s : ℕ) (A B : ℝ) : ℝ :=
  ∑ k ∈ Finset.range 40, ∑ j ∈ Finset.range 40, coef r s k j * B ^ k * A ^ j

/-- `∂_u GG r (s+1) = GG r s`, `∂_F GG r s = GG (r+1) (s+1)` and `b ∂_b GG r s = GG (r+1) s`. -/
def GG (r s : ℕ) (u F b : ℝ) : ℝ := b * u ^ s * ser r s (u * F) (u * b)

/-- The solution of the Volterra equation `h u = F - b * expConv h u`. -/
def hfun (u F b : ℝ) : ℝ := F - GG 1 0 u F b

/-- `∫ v in 0..u, hfun v F b`. -/
def Ifun (u F b : ℝ) : ℝ := u * F - GG 1 1 u F b

/-- `∂_F hfun`, which is also `1 + b ∂_b Ifun`. -/
def om (u F b : ℝ) : ℝ := 1 - GG 2 1 u F b

/-- `∂_F Ifun`, which is also `∫ v in 0..u, om v F b`. -/
def Om (u F b : ℝ) : ℝ := u - GG 2 2 u F b

/-- The convolution of `hfun` with itself. -/
def Cfun (u F b : ℝ) : ℝ := F ^ 2 * u - 2 * F * GG 1 1 u F b + 2 * (GG 0 0 u F b - GG 1 0 u F b)

/-- In logarithmic coordinates `(L, z)`, we have `F = exp (-L)` and `b = bb z`. -/
def bb (z : ℝ) : ℝ := 3 / 4 * exp (-z)

theorem bb_pos (z : ℝ) : 0 < bb z := by unfold bb; /-> ⊢ 0 < 3 / 4 * rexp (-z) -/ positivity

/-- The value of `R` for which `hfun · (exp (-L)) (bb z)` is a fixed point of `Psi t (exp (-L)) R`. -/
def Th (t L z : ℝ) : ℝ := z - L - Ifun t (exp (-L)) (bb z)

/-- Sign conditions, which the numerics verify. -/
structure Signs : Prop where
  /-- `hfun` decreases in `b`. -/
  s20 : ∀ A ∈ Icc (0 : ℝ) (3 / 2), ∀ B ∈ Icc (0 : ℝ) (9 / 8), 0 < ser 2 0 A B
  /-- `om` is positive. -/
  s21 : ∀ A ∈ Icc (0 : ℝ) (3 / 2), ∀ B ∈ Icc (0 : ℝ) (9 / 8), B * ser 2 1 A B < 1
  /-- `om` decreases in `b`. -/
  s31 : ∀ A ∈ Icc (0 : ℝ) (3 / 2), ∀ B ∈ Icc (0 : ℝ) (9 / 8), 0 < ser 3 1 A B
  /-- `hfun` is concave in `F`, and `Om` decreases in `b`. -/
  s32 : ∀ A ∈ Icc (0 : ℝ) 4, ∀ B ∈ Icc (0 : ℝ) (9 / 8), 0 < ser 3 2 A B
  /-- `F * Om` increases in `F`. -/
  s33 : ∀ A ∈ Icc (0 : ℝ) (3 / 2), ∀ B ∈ Icc (0 : ℝ) (9 / 8),
    B * ser 2 2 A B + A * B * ser 3 3 A B < 1

/-! ## The Volterra operator -/

/-- `1 * H * ⋯ * H`, with `n` factors `H`, for convolution on `[0, ∞)`. -/
def convPow (H : ℝ → ℝ) : ℕ → ℝ → ℝ
  | 0, _ => 1
  | n + 1, u => ∫ g in (0 : ℝ)..u, H g * convPow H n (u - g)

/-- If `G` is compound Poisson, and its Lévy measure has total mass `Λ` and density `H` on `(0, u]`,
then `P (G ≤ u) = exp (-Λ) * expConv H u`. -/
def expConv (H : ℝ → ℝ) (u : ℝ) : ℝ := ∑' n : ℕ, convPow H n u / (n ! : ℝ)

/-- The Lévy densities that arise from probabilities. -/
structure Dens (H : ℝ → ℝ) : Prop where
  meas : Measurable H
  nonneg : ∀ u, 0 ≤ H u
  le_one : ∀ u, H u ≤ 1

/-- `F * (1/4 + 3/4 * P (G > u))`, where `G` has Lévy density `H` on `(0, t]`, and mass `R` beyond. -/
def Psi (t F R : ℝ) (H : ℝ → ℝ) (u : ℝ) : ℝ :=
  F - F * bb (R + ∫ g in (0 : ℝ)..t, H g) * expConv H u

/-! ## Certificates -/

/-- Piecewise smooth functions on `[0, lam]`. Piece `i < n` is `[T i, T (i + 1)]`. -/
structure Cert where
  n : ℕ
  T : ℕ → ℝ
  L : ℕ → ℝ → ℝ
  z : ℕ → ℝ → ℝ
  xi : ℕ → ℝ → ℝ
  R : ℕ → ℝ → ℝ

/-- With `σ = 1`, this turns a lower bound `a` on `E x⁻` into upper bounds on `F⁺` and `R⁺`.
With `σ = -1`, it turns an upper bound `a` on `E x⁺` into lower bounds on `F⁻` and `R⁻`. -/
structure Cert.Valid (c : Cert) (σ a : ℝ) : Prop where
  two_le : 2 ≤ c.n
  T_zero : c.T 0 = 0
  T_last : c.T c.n = lam
  T_lt : ∀ i < c.n, c.T i < c.T (i + 1)
  diff_L : ∀ i < c.n, Differentiable ℝ (c.L i)
  diff_z : ∀ i < c.n, Differentiable ℝ (c.z i)
  diff_R : ∀ i < c.n, Differentiable ℝ (c.R i)
  cont_xi : ∀ i < c.n, Continuous (c.xi i)
  const_L : ∀ t, c.L 0 t = c.L 0 0
  const_z : ∀ t, c.z 0 t = c.z 0 0
  start_L : σ * c.L 0 0 < -(1 / 10 ^ 40)
  start_z : 0 < σ * (a + c.L 0 0 * (c.T 1 + 1) - c.z 0 0)
  start_Om : 0 < σ * (Om (c.T 1) (exp (-c.L 0 0)) (bb (c.z 0 0)) - 1)
  join_L : ∀ i, i + 1 < c.n → 0 < σ * (c.L i (c.T (i + 1)) - c.L (i + 1) (c.T (i + 1)))
  join_z : ∀ i, i + 1 < c.n → 0 < σ * (c.z i (c.T (i + 1)) - c.z (i + 1) (c.T (i + 1)))
  join_R : ∀ i, i + 1 < c.n → 0 < σ * (c.R i (c.T (i + 1)) - c.R (i + 1) (c.T (i + 1)))
  last_R : 0 < σ * c.R (c.n - 1) lam
  box_L : ∀ i < c.n, ∀ t ∈ Icc (c.T i) (c.T (i + 1)), t * exp (-c.L i t) < 3 / 2
  box_z : ∀ i < c.n, ∀ t ∈ Icc (c.T i) (c.T (i + 1)), t * bb (c.z i t) < 5 / 8
  box_xi : ∀ i < c.n, ∀ t ∈ Icc (c.T i) (c.T (i + 1)), t * bb (c.xi i t) < 5 / 8
  /-- This makes `bb xi ≤ exp (-L)`. -/
  L_xi : ∀ i < c.n, ∀ t ∈ Icc (c.T i) (c.T (i + 1)), c.L i t - c.xi i t < 1 / 4
  mono_L : ∀ i < c.n, 0 < i → ∀ t ∈ Icc (c.T i) (c.T (i + 1)), 0 < deriv (c.L i) t
  ode_L : ∀ i < c.n, 0 < i → ∀ t ∈ Icc (c.T i) (c.T (i + 1)),
    0 < σ * ((1 - exp (-c.L i t)) * om t (exp (-c.L i t)) (bb (c.z i t))
      - (1 - exp (-c.L i t) * Om t (exp (-c.L i t)) (bb (c.z i t))) * deriv (c.L i) t)
  ode_z : ∀ i < c.n, 0 < i → ∀ t ∈ Icc (c.T i) (c.T (i + 1)),
    0 < σ * (1 - exp (-c.L i t) - deriv (c.z i) t)
  alg_R : ∀ i < c.n, ∀ t ∈ Icc (c.T i) (c.T (i + 1)),
    0 < σ * (Th t (c.L i t) (c.xi i t) - c.R i t)
  ode_R : ∀ i < c.n, ∀ t ∈ Icc (c.T i) (c.T (i + 1)),
    0 < σ * (-deriv (c.R i) t - hfun t (exp (-c.L i t)) (bb (c.xi i t)))

/-- The bound on `E x`. -/
def Cert.R0 (c : Cert) : ℝ := c.R 0 0

/-- The bound on `E M`. -/
def Cert.intF (c : Cert) : ℝ :=
  ∑ i ∈ Finset.range c.n, ∫ t in c.T i..c.T (i + 1), exp (-c.L i t)

/-- The bound on `E x ^ 2 / 2`. -/
def Cert.intR (c : Cert) : ℝ := ∑ i ∈ Finset.range c.n, ∫ t in c.T i..c.T (i + 1), c.R i t

/-- The bound on `Jm`. -/
def Cert.intJ (c : Cert) : ℝ :=
  ∑ i ∈ Finset.range c.n, ∫ t in c.T i..c.T (i + 1),
    (exp (-c.L i t) * c.R i t + Cfun t (exp (-c.L i t)) (bb (c.xi i t)) / 2)

/-- A chain of certificates shows that `a` is a correct input for a certificate of sign `σ`. -/
inductive Reach : ℝ → ℝ → Prop
  | base : Reach (-1) lam
  | next {σ a : ℝ} {c : Cert} : Reach σ a → c.Valid σ a → Reach (-σ) c.R0

/-- What the numerics verify, besides `Signs`. -/
def Encloses (lo hi : ℝ) : Prop :=
  ∃ (p m : Cert) (a b : ℝ), Reach 1 a ∧ p.Valid 1 a ∧ Reach (-1) b ∧ m.Valid (-1) b ∧ 0 ≤ m.R0 ∧
    lo ≤ m.R0 ^ 2 / 2 + m.intR - p.intJ - lam * (p.intF - m.intF) - 2 / 10 ^ 22 ∧
    p.R0 ^ 2 / 2 + p.intR - m.intJ + lam * (p.R0 - m.R0) + 2 / 10 ^ 22 ≤ hi

end

end St

end

section -- St.Series.Proofs


/-! # Summability, truncation and differentiation of `ser` -/

namespace St.Ser

open Real Set
open scoped Nat

noncomputable section

variable (r s : ℕ) {A B a b : ℝ}

/-- The terms of `ser`. -/
def term (A B : ℝ) (p : ℕ × ℕ) : ℝ := coef r s p.1 p.2 * B ^ p.1 * A ^ p.2

/-- A majorant of `term`. -/
def maj (a b : ℝ) (p : ℕ × ℕ) : ℝ := 3 * (b ^ p.1 / (p.1 ! : ℝ) * (a ^ p.2 / (p.2 ! : ℝ)))

theorem hasSum_exp (x : ℝ) : HasSum (fun n : ℕ => x ^ n / (n ! : ℝ)) (exp x) := by
  rw [exp_eq_exp_ℝ]; exact NormedSpace.expSeries_div_hasSum_exp x

theorem hasSum_mul {f g : ℕ → ℝ} (hf : HasSum f a) (hg : HasSum g b) :
    HasSum (fun p : ℕ × ℕ => f p.1 * g p.2) (a * b) :=
  hf.mul hg (summable_mul_of_summable_norm hf.summable.norm hg.summable.norm)

theorem hasSum_maj (a b : ℝ) : HasSum (maj a b) (3 * exp (b + a)) := by
  rw [exp_add]; /-> ⊢ HasSum (maj a b) (3 * (rexp b * rexp a)) -/ exact (hasSum_mul (hasSum_exp b) (hasSum_exp a)).mul_left 3

theorem abs_coef_le (k j : ℕ) :
    |coef r s k j| ≤ 3 * (3 * 2 ^ (r - 2)) ^ k / ((k ! : ℝ) * (j ! : ℝ)) := by
  have h1 : (1 : ℝ) ≤ k + 1 := by simp
  have h2 : ((k : ℝ) + 1) ^ (k + j) / ((k + j + s)! : ℝ) ≤ 3 ^ (k + 1) :=
    calc _ ≤ ((k : ℝ) + 1) ^ (k + j + s) / ((k + j + s)! : ℝ) := by
          gcongr ?_ / _; /-> ⊢ (↑k + 1) ^ (k + j) ≤ (↑k + 1) ^ (k + j + s) -/ exact pow_le_pow_right₀ h1 (by omega)
      _ ≤ exp (k + 1) := pow_div_factorial_le_exp _ (by positivity) _
      _ = exp 1 ^ (k + 1) := by rw [exp_one_pow]; /-> ⊢ rexp (↑k + 1) = rexp ↑(k + 1) -/ simp
      _ ≤ _ := by gcongr; /-> ⊢ rexp 1 ≤ 3 -/ exact exp_one_lt_three.le
  have h3 : ((k : ℝ) + 1) ^ r / ((k : ℝ) + 1) ^ 2 ≤ (2 ^ k) ^ (r - 2) := by
    rw [div_le_iff₀ (by positivity)]
    --> ⊢ (↑k + 1) ^ r ≤ (2 ^ k) ^ (r - 2) * (↑k + 1) ^ 2
    refine (pow_le_pow_right₀ h1 (by omega : r ≤ r - 2 + 2)).trans ?_
    --> ⊢ (↑k + 1) ^ (r - 2 + 2) ≤ (2 ^ k) ^ (r - 2) * (↑k + 1) ^ 2
    rw [pow_add]
    --> ⊢ (↑k + 1) ^ (r - 2) * (↑k + 1) ^ 2 ≤ (2 ^ k) ^ (r - 2) * (↑k + 1) ^ 2
    gcongr
    --> ⊢ ↑k + 1 ≤ 2 ^ k
    exact_mod_cast Nat.lt_two_pow_self
  calc _ = ((k : ℝ) + 1) ^ (k + j) / ((k + j + s)! : ℝ) * (((k : ℝ) + 1) ^ r / ((k : ℝ) + 1) ^ 2) /
        ((k ! : ℝ) * (j ! : ℝ)) := by
        rw [coef, mul_div_assoc, abs_mul, abs_neg_one_pow, abs_of_nonneg (by positivity), pow_add]
        --> ⊢ 1 * ((↑k + 1) ^ (k + j) * (↑k + 1) ^ r / ((↑k + 1) ^ 2 * ↑k ! * ↑j ! * ↑(k + j + s)!)) = …
        field_simp
    _ ≤ 3 ^ (k + 1) * (2 ^ k) ^ (r - 2) / ((k ! : ℝ) * (j ! : ℝ)) := by gcongr
    _ = _ := by ring

theorem abs_term_le (hA : |A| ≤ a) (hB : 3 * 2 ^ (r - 2) * |B| ≤ b) (p : ℕ × ℕ) :
    |term r s A B p| ≤ maj a b p := by
  have hb : 0 ≤ b := le_trans (by positivity) hB
  calc _ ≤ 3 * (3 * 2 ^ (r - 2)) ^ p.1 / ((p.1 ! : ℝ) * (p.2 ! : ℝ)) * |B| ^ p.1 * |A| ^ p.2 := by
        simp only [term, abs_mul, abs_pow]; gcongr; /-> ⊢ |coef r s p.1 p.2| ≤ 3 * (3 * 2 ^ (r - 2)) ^ p.1 / (↑p.1! * ↑p.2!) -/ exact abs_coef_le ..
    _ = maj |A| (3 * 2 ^ (r - 2) * |B|) p := by unfold maj; /-> ⊢ … = 3 * ((3 * 2 ^ (r - 2) * |B|) ^ p.1 / ↑p.1! * (|A| ^ p.2 / ↑p.2!)) -/ ring
    _ ≤ _ := by unfold maj; /-> ⊢ 3 * ((3 * 2 ^ (r - 2) * |B|) ^ p.1 / ↑p.1! * (|A| ^ p.2 / ↑p.2!)) ≤ 3 * (b ^ p.1 / ↑p.1! * (a ^ p.2 / ↑p.2!)) -/ gcongr

theorem hasSum_term (A B : ℝ) : HasSum (term r s A B) (ser r s A B) :=
  ((hasSum_maj _ _).summable.of_norm_bounded (f := term r s A B)
    (abs_term_le r s le_rfl le_rfl)).hasSum

/-! ## Truncation -/

theorem trunc (hA : |A| ≤ a) (hB : 3 * 2 ^ (r - 2) * |B| ≤ b) (ρ : ℝ) (N : ℕ)
    (h : 1 ≤ ρ ∧ ρ * b + a ≤ N ∧ b + ρ * a ≤ N) :
    |ser r s A B - serN r s A B| ≤ 6 * 2.72 ^ N / ρ ^ 40 := by
  obtain ⟨hρ, h1, h2⟩ := h
  --> hρ : 1 ≤ ρ;  h1 : ρ * b + a ≤ ↑N;  h2 : b + ρ * a ≤ ↑N
  have ha : 0 ≤ a := le_trans (by positivity) hA
  have hb : 0 ≤ b := le_trans (by positivity) hB
  have hS (S : Finset (ℕ × ℕ)) (f : ℕ × ℕ → ℝ) :
      HasSum (fun p => if p ∈ S then f p else 0) (∑ p ∈ S, f p) := by
    simpa using hasSum_sum_of_ne_finset_zero (L := .unconditional _) (s := S)
      (f := fun p => if p ∈ S then f p else 0) fun p hp => if_neg hp
  have hN := hS (Finset.range 40 ×ˢ Finset.range 40) (term r s A B)
  --> hN : HasSum (fun p => if p ∈ Finset.range 40 ×ˢ Finset.range 40 then term r s A B p else 0) (∑ p ∈ Finset.range 40 ×ˢ Finset.range 40, term r s A B p)
  rw [show ∑ p ∈ Finset.range 40 ×ˢ Finset.range 40, term r s A B p = serN r s A B by
    simp only [Finset.sum_product, term, serN]] at hN
  --> hN : HasSum (fun p => if p ∈ Finset.range 40 ×ˢ Finset.range 40 then term r s A B p else 0) (serN r s A B)
  refine (((hasSum_term r s A B).sub hN).norm_le_of_bounded
    (((hasSum_maj a (ρ * b)).add (hasSum_maj (ρ * a) b)).div_const (ρ ^ 40)) fun p => ?_).trans ?_
  --> p : ℕ × ℕ
  --> ⊢ ‖term r s A B p - if p ∈ Finset.range 40 ×ˢ Finset.range 40 then term r s A B p else 0‖ ≤ (maj a (ρ * b) p + maj (ρ * a) b p) / ρ ^ 40
  · split_ifs with hp
    --> hp : p ∈ Finset.range 40 ×ˢ Finset.range 40
    --> ⊢ ‖term r s A B p - term r s A B p‖ ≤ (maj a (ρ * b) p + maj (ρ * a) b p) / ρ ^ 40
    · rw [sub_self, norm_zero]; unfold maj; /-> ⊢ 0 ≤ (3 * ((ρ * b) ^ p.1 / ↑p.1! * (a ^ p.2 / ↑p.2!)) + 3 * (b ^ p.1 / ↑p.1! * ((ρ * a) ^ p.2 / ↑p.2!))) / ρ ^ 40 -/ positivity
    --> hp : p ∉ Finset.range 40 ×ˢ Finset.range 40
    --> ⊢ ‖term r s A B p - 0‖ ≤ (maj a (ρ * b) p + maj (ρ * a) b p) / ρ ^ 40
    rw [sub_zero]
    --> ⊢ ‖term r s A B p‖ ≤ (maj a (ρ * b) p + maj (ρ * a) b p) / ρ ^ 40
    refine (abs_term_le r s hA hB p).trans ((le_div_iff₀ (by positivity)).2 ?_)
    --> ⊢ maj a b p * ρ ^ 40 ≤ maj a (ρ * b) p + maj (ρ * a) b p
    calc _ ≤ maj a b p * (ρ ^ p.1 + ρ ^ p.2) := by
          refine mul_le_mul_of_nonneg_left ?_ (by unfold maj; /-> ⊢ 0 ≤ 3 * (b ^ p.1 / ↑p.1! * (a ^ p.2 / ↑p.2!)) -/ positivity)
          --> ⊢ ρ ^ 40 ≤ ρ ^ p.1 + ρ ^ p.2
          simp only [Finset.mem_product, Finset.mem_range, not_and_or, not_lt] at hp
          --> hp : 40 ≤ p.1 ∨ 40 ≤ p.2
          rcases hp with hp | hp
          --> hp : 40 ≤ p.1
          · exact le_add_of_le_of_nonneg (pow_le_pow_right₀ hρ hp) (by positivity)
          --> hp : 40 ≤ p.2
          · exact le_add_of_nonneg_of_le (by positivity) (pow_le_pow_right₀ hρ hp)
      _ = _ := by unfold maj; /-> ⊢ 3 * (b ^ p.1 / ↑p.1! * (a ^ p.2 / ↑p.2!)) * (ρ ^ p.1 + ρ ^ p.2) = 3 * ((ρ * b) ^ p.1 / ↑p.1! * (a ^ p.2 / ↑p.2!)) + 3 * (b ^ p.1 / ↑p.1! * ((ρ * a) ^ p.2 / ↑p.2!)) -/ ring
  --> ⊢ (3 * rexp (ρ * b + a) + 3 * rexp (b + ρ * a)) / ρ ^ 40 ≤ 6 * 2.72 ^ N / ρ ^ 40
  · have h3 : exp N ≤ 2.72 ^ N := by rw [← exp_one_pow]; gcongr; /-> ⊢ rexp 1 ≤ 2.72 -/ linarith [exp_one_lt_d9]
    gcongr
    --> ⊢ 3 * rexp (ρ * b + a) + 3 * rexp (b + ρ * a) ≤ 6 * 2.72 ^ N
    linarith [exp_le_exp.2 h1, exp_le_exp.2 h2]

theorem trunc_small (hr : r ≤ 2) (hA : |A| ≤ 3 / 2) (hB : |B| ≤ 5 / 8) :
    |ser r s A B - serN r s A B| ≤ 1 / 10 ^ 34 :=
  (trunc r s (b := 15 / 8) hA (by rw [Nat.sub_eq_zero_of_le hr]; linarith) 20 39
    (by norm_num)).trans (by norm_num)

theorem trunc_large (hr : r ≤ 3) (hA : |A| ≤ 4) (hB : |B| ≤ 9 / 8) :
    |ser r s A B - serN r s A B| ≤ 1 / 10 ^ 10 :=
  (trunc r s (b := 3 * 2 ^ 1 * (9 / 8)) hA (by gcongr <;> [norm_num; omega]) 6 45
    (by norm_num)).trans (by norm_num)

/-! ## Identities between the coefficients -/

theorem coef_succ_r (k j : ℕ) : coef (r + 1) s k j = (k + 1) * coef r s k j := by
  unfold coef; rw [← add_assoc, pow_succ]; /-> ⊢ (-1) ^ k * ((↑k + 1) ^ (k + j + r) * (↑k + 1)) / ((↑k + 1) ^ 2 * ↑k ! * ↑j ! * ↑(k + j + s)!) = (↑k + 1) * ((-1) ^ k * (↑k + 1) ^ (k + j + r) / ((↑k + 1) ^ 2 * ↑k ! * ↑j ! * ↑(k + j + s)!)) -/ field_simp

theorem coef_succ_s (k j : ℕ) : coef r s k j = (k + j + s + 1) * coef r (s + 1) k j := by
  unfold coef; rw [← add_assoc, Nat.factorial_succ]; push_cast; /-> ⊢ (-1) ^ k * (↑k + 1) ^ (k + j + r) / ((↑k + 1) ^ 2 * ↑k ! * ↑j ! * ↑(k + j + s)!) = (↑k + ↑j + ↑s + 1) * ((-1) ^ k * (↑k + 1) ^ (k + j + r) / ((↑k + 1) ^ 2 * ↑k ! * ↑j ! * ((↑k + ↑j + ↑s + 1) * ↑(k + j + s)!))) -/ field_simp

theorem coef_succ_j (k j : ℕ) : coef (r + 1) (s + 1) k j = (j + 1) * coef r s k (j + 1) := by
  unfold coef
  --> ⊢ (-1) ^ k * (↑k + 1) ^ (k + j + (r + 1)) / ((↑k + 1) ^ 2 * ↑k ! * ↑j ! * ↑(k + j + (s + 1))!) = (↑j + 1) * ((-1) ^ k * (↑k + 1) ^ (k + (j + 1) + r) / ((↑k + 1) ^ 2 * ↑k ! * ↑(j + 1)! * ↑(k + (j + 1) + s)!))
  simp only [show ∀ n, k + j + (n + 1) = k + (j + 1) + n by omega, Nat.factorial_succ j]
  --> ⊢ … / ((↑k + 1) ^ 2 * ↑k ! * ↑j ! * ↑(k + (j + 1) + s)!) = (↑j + 1) * ((-1) ^ k * (↑k + 1) ^ (k + (j + 1) + r) / ((↑k + 1) ^ 2 * ↑k ! * ↑((j + 1) * j !) * ↑(k + (j + 1) + s)!))
  push_cast; /-> ⊢ … = (↑j + 1) * (… / ((↑k + 1) ^ 2 * ↑k ! * ((↑j + 1) * ↑j !) * ↑(k + (j + 1) + s)!)) -/ field_simp

/-! ## Derivatives -/

def termA (A B : ℝ) (p : ℕ × ℕ) : ℝ := coef r s p.1 p.2 * B ^ p.1 * (p.2 * A ^ (p.2 - 1))

def termB (A B : ℝ) (p : ℕ × ℕ) : ℝ := coef r s p.1 p.2 * (p.1 * B ^ (p.1 - 1)) * A ^ p.2

/-- `∂_B ser`. -/
def serB (A B : ℝ) : ℝ := ∑' p, termB r s A B p

theorem abs_pow_le (h : |A| ≤ a) (n : ℕ) :
    |A ^ n| ≤ |(2 * (a + 1)) ^ n| ∧ |n * A ^ (n - 1)| ≤ |(2 * (a + 1)) ^ n| := by
  have ha : 0 ≤ a := le_trans (by positivity) h
  rw [abs_of_nonneg (a := (2 * (a + 1)) ^ n) (by positivity), abs_mul, abs_pow, abs_pow]
  --> ⊢ |A| ^ n ≤ (2 * (a + 1)) ^ n ∧ |↑n| * |A| ^ (n - 1) ≤ (2 * (a + 1)) ^ n
  refine ⟨by gcongr; linarith, ?_⟩
  --> ⊢ |↑n| * |A| ^ (n - 1) ≤ (2 * (a + 1)) ^ n
  rw [mul_pow, Nat.abs_cast]
  --> ⊢ ↑n * |A| ^ (n - 1) ≤ 2 ^ n * (a + 1) ^ n
  gcongr ?_ * ?_
  --> ⊢ ↑n ≤ 2 ^ n
  · exact_mod_cast Nat.lt_two_pow_self.le
  --> ⊢ |A| ^ (n - 1) ≤ (a + 1) ^ n
  · exact (pow_le_pow_left₀ (abs_nonneg A) (by linarith) _).trans
      (pow_le_pow_right₀ (by linarith) (n.sub_le 1))

theorem abs_termA_le (hA : |A| ≤ a) (hB : |B| ≤ b) (p : ℕ × ℕ) :
    |termA r s A B p| ≤ |term r s (2 * (a + 1)) (2 * (b + 1)) p| := by
  rw [termA, term, abs_mul, abs_mul (coef ..), abs_mul (coef .. * _), abs_mul (coef ..)]
  --> ⊢ |coef r s p.1 p.2| * |B ^ p.1| * |↑p.2 * A ^ (p.2 - 1)| ≤ |coef r s p.1 p.2| * |(2 * (b + 1)) ^ p.1| * |(2 * (a + 1)) ^ p.2|
  gcongr _ * ?_ * ?_
  --> ⊢ |B ^ p.1| ≤ |(2 * (b + 1)) ^ p.1|
  exacts [(abs_pow_le hB _).1, (abs_pow_le hA _).2]

theorem abs_termB_le (hA : |A| ≤ a) (hB : |B| ≤ b) (p : ℕ × ℕ) :
    |termB r s A B p| ≤ |term r s (2 * (a + 1)) (2 * (b + 1)) p| := by
  rw [termB, term, abs_mul, abs_mul (coef ..), abs_mul (coef .. * _), abs_mul (coef ..)]
  --> ⊢ |coef r s p.1 p.2| * |↑p.1 * B ^ (p.1 - 1)| * |A ^ p.2| ≤ |coef r s p.1 p.2| * |(2 * (b + 1)) ^ p.1| * |(2 * (a + 1)) ^ p.2|
  gcongr _ * ?_ * ?_
  --> ⊢ |↑p.1 * B ^ (p.1 - 1)| ≤ |(2 * (b + 1)) ^ p.1|
  exacts [(abs_pow_le hB _).2, (abs_pow_le hA _).1]

theorem hasSum_termA (A B : ℝ) : HasSum (termA r s A B) (ser (r + 1) (s + 1) A B) := by
  refine (Function.Injective.hasSum_iff (g := fun p : ℕ × ℕ => (p.1, p.2 + 1)) ?_ ?_).1
    ((hasSum_term _ _ A B).congr_fun fun p => ?_)
  --> ⊢ Function.Injective fun p => (p.1, p.2 + 1)
  · intro p q h; /-> p q : ℕ × ℕ;  h : (fun p => (p.1, p.2 + 1)) p = (fun p => (p.1, p.2 + 1)) q  ⊢ p = q -/ simpa [Prod.ext_iff] using h
  --> ⊢ ∀ x ∉ range fun p => (p.1, p.2 + 1), termA r s A B x = 0
  · rintro ⟨k, _ | j⟩ h
    --> k : ℕ;  h : (k, 0) ∉ range fun p => (p.1, p.2 + 1)  ⊢ termA r s A B (k, 0) = 0
    · simp [termA]
    --> k j : ℕ;  h : (k, j + 1) ∉ range fun p => (p.1, p.2 + 1)  ⊢ termA r s A B (k, j + 1) = 0
    · exact absurd ⟨(k, j), rfl⟩ h
  --> p : ℕ × ℕ  ⊢ (termA r s A B ∘ fun p => (p.1, p.2 + 1)) p = term (r + 1) (s + 1) A B p
  · simp [termA, term, coef_succ_j]; /-> ⊢ coef r s p.1 (p.2 + 1) * B ^ p.1 * ((↑p.2 + 1) * A ^ p.2) = (↑p.2 + 1) * coef r s p.1 (p.2 + 1) * B ^ p.1 * A ^ p.2 -/ ring

theorem hasSum_termB (A B : ℝ) : HasSum (termB r s A B) (serB r s A B) :=
  ((hasSum_term ..).summable.abs.of_norm_bounded (f := termB r s A B)
    (abs_termB_le r s le_rfl le_rfl)).hasSum

theorem mul_deriv_pow (x : ℝ) (n : ℕ) : x * (n * x ^ (n - 1)) = n * x ^ n := by
  cases n <;> simp; /-> ⊢ x * ((↑n✝ + 1) * x ^ n✝) = (↑n✝ + 1) * x ^ (n✝ + 1) -/ ring

theorem ser_succ_r (A B : ℝ) : ser (r + 1) s A B = ser r s A B + B * serB r s A B := by
  refine (hasSum_term ..).unique
    (((hasSum_term ..).add ((hasSum_termB ..).mul_left B)).congr_fun fun p => ?_)
  --> p : ℕ × ℕ  ⊢ term (r + 1) s A B p = term r s A B p + B * termB r s A B p
  simp only [term, termB, coef_succ_r]
  --> ⊢ (↑p.1 + 1) * coef r s p.1 p.2 * B ^ p.1 * A ^ p.2 = coef r s p.1 p.2 * B ^ p.1 * A ^ p.2 + B * (coef r s p.1 p.2 * (↑p.1 * B ^ (p.1 - 1)) * A ^ p.2)
  linear_combination -(coef r s p.1 p.2 * A ^ p.2) * mul_deriv_pow B p.1

theorem ser_euler (A B : ℝ) :
    ser r s A B = s * ser r (s + 1) A B + A * ser (r + 1) (s + 2) A B + ser (r + 1) (s + 1) A B := by
  refine (hasSum_term ..).unique (((((hasSum_term ..).mul_left _).add
    ((hasSum_termA ..).mul_left A)).add (hasSum_term ..)).congr_fun fun p => ?_)
  --> p : ℕ × ℕ
  --> ⊢ term r s A B p = ↑s * term r (s + 1) A B p + A * termA r (s + 1) A B p + term (r + 1) (s + 1) A B p
  simp only [term, termA, coef_succ_r, coef_succ_s r s]
  --> ⊢ (↑p.1 + ↑p.2 + ↑s + 1) * coef r (s + 1) p.1 p.2 * B ^ p.1 * A ^ p.2 = ↑s * (coef r (s + 1) p.1 p.2 * B ^ p.1 * A ^ p.2) + A * (coef r (s + 1) p.1 p.2 * B ^ p.1 * (↑p.2 * A ^ (p.2 - 1))) + (↑p.1 + 1) * coef r (s + 1) p.1 p.2 * B ^ p.1 * A ^ p.2
  linear_combination -(coef r (s + 1) p.1 p.2 * B ^ p.1) * mul_deriv_pow A p.2

open ContinuousLinearMap in
theorem hasFDerivAt_ser (x : ℝ × ℝ) : HasFDerivAt (fun x : ℝ × ℝ => ser r s x.1 x.2)
    (ser (r + 1) (s + 1) x.1 x.2 • fst ℝ ℝ ℝ + serB r s x.1 x.2 • snd ℝ ℝ ℝ) x := by
  obtain ⟨R, hR⟩ := exists_gt ‖x‖
  --> R : ℝ;  hR : ‖x‖ < R
  have hx := mem_ball_zero_iff.2 hR
  --> hx : x ∈ Metric.ball 0 R
  rw [← (((hasSum_termA ..).smul_const _).add ((hasSum_termB ..).smul_const _)).tsum_eq]
  --> ⊢ HasFDerivAt (fun x => ser r s x.1 x.2) (∑' (b : ℕ × ℕ), (termA r s x.1 x.2 b • fst ℝ ℝ ℝ + termB r s x.1 x.2 b • snd ℝ ℝ ℝ)) x
  have hu := (hasSum_term r s (2 * (R + 1)) (2 * (R + 1))).summable.abs
  --> hu : Summable fun x => |term r s (2 * (R + 1)) (2 * (R + 1)) x|
  refine hasFDerivAt_tsum_of_isPreconnected
    (f := fun p (x : ℝ × ℝ) => term r s x.1 x.2 p)
    (f' := fun p x => termA r s x.1 x.2 p • fst ℝ ℝ ℝ + termB r s x.1 x.2 p • snd ℝ ℝ ℝ)
    (hu.add hu) Metric.isOpen_ball (convex_ball _ _).isPreconnected (fun p y _ => ?_)
    (fun p y hy => ?_) hx (hasSum_term ..).summable hx
  --> p : ℕ × ℕ;  y : ℝ × ℝ;  x✝ : y ∈ Metric.ball 0 R
  --> ⊢ HasFDerivAt (fun x => term r s x.1 x.2 p) (termA r s y.1 y.2 p • fst ℝ ℝ ℝ + termB r s y.1 y.2 p • snd ℝ ℝ ℝ) y
  · refine ((((hasFDerivAt_snd (𝕜 := ℝ) (p := y)).pow p.1).const_mul (coef r s p.1 p.2)).mul
      (hasFDerivAt_fst.pow p.2)).congr_fderiv (ContinuousLinearMap.ext fun v => ?_)
    --> v : ℝ × ℝ
    --> ⊢ ((coef r s p.1 p.2 * y.2 ^ p.1) • (p.2 • y.1 ^ (p.2 - 1)) • fst ℝ ℝ ℝ + y.1 ^ p.2 • coef r s p.1 p.2 • (p.1 • y.2 ^ (p.1 - 1)) • snd ℝ ℝ ℝ) v = … v
    simp [termA, termB]; /-> ⊢ coef r s p.1 p.2 * y.2 ^ p.1 * (↑p.2 * y.1 ^ (p.2 - 1) * v.1) + y.1 ^ p.2 * (coef r s p.1 p.2 * (↑p.1 * y.2 ^ (p.1 - 1) * v.2)) = coef r s p.1 p.2 * y.2 ^ p.1 * (↑p.2 * y.1 ^ (p.2 - 1)) * v.1 + coef r s p.1 p.2 * (↑p.1 * y.2 ^ (p.1 - 1)) * y.1 ^ p.2 * v.2 -/ ring
  --> p : ℕ × ℕ;  y : ℝ × ℝ;  hy : y ∈ Metric.ball 0 R
  --> ⊢ ‖termA r s y.1 y.2 p • fst ℝ ℝ ℝ + termB r s y.1 y.2 p • snd ℝ ℝ ℝ‖ ≤ |term r s (2 * (R + 1)) (2 * (R + 1)) p| + |term r s (2 * (R + 1)) (2 * (R + 1)) p|
  · obtain ⟨h1, h2⟩ := norm_prod_le_iff.1 (mem_ball_zero_iff.1 hy).le
    --> h1 : ‖y.1‖ ≤ R;  h2 : ‖y.2‖ ≤ R
    refine norm_add_le_of_le ?_ ?_
    --> ⊢ ‖termA r s y.1 y.2 p • fst ℝ ℝ ℝ‖ ≤ |term r s (2 * (R + 1)) (2 * (R + 1)) p|
    · simpa [norm_smul] using abs_termA_le r s h1 h2 p
    --> ⊢ ‖termB r s y.1 y.2 p • snd ℝ ℝ ℝ‖ ≤ |term r s (2 * (R + 1)) (2 * (R + 1)) p|
    · simpa [norm_smul] using abs_termB_le r s h1 h2 p

theorem differentiable_ser : Differentiable ℝ fun p : ℝ × ℝ => ser r s p.1 p.2 :=
  fun x => (hasFDerivAt_ser r s x).differentiableAt

theorem hasDerivWithinAt_ser {A B : ℝ → ℝ} {A' B' t : ℝ} {S : Set ℝ}
    (hA : HasDerivWithinAt A A' S t) (hB : HasDerivWithinAt B B' S t) :
    HasDerivWithinAt (fun t => ser r s (A t) (B t))
      (ser (r + 1) (s + 1) (A t) (B t) * A' + serB r s (A t) (B t) * B') S t :=
  ((hasFDerivAt_ser r s (A t, B t)).comp_hasDerivWithinAt t (hA.prodMk hB) :)

theorem hasDerivAt_ser {A B : ℝ → ℝ} {A' B' t : ℝ} (hA : HasDerivAt A A' t)
    (hB : HasDerivAt B B' t) : HasDerivAt (fun t => ser r s (A t) (B t))
      (ser (r + 1) (s + 1) (A t) (B t) * A' + serB r s (A t) (B t) * B') t :=
  hasDerivWithinAt_univ.1 (hasDerivWithinAt_ser r s hA.hasDerivWithinAt hB.hasDerivWithinAt)

theorem GG_curve {F b : ℝ → ℝ} {F' b' t : ℝ} {S : Set ℝ}
    (hF : HasDerivWithinAt F F' S t) (hb : HasDerivWithinAt b b' S t) :
    HasDerivWithinAt (fun t => GG r (s + 1) t (F t) (b t))
      (GG r s t (F t) (b t) + GG (r + 1) (s + 2) t (F t) (b t) * F'
        + t ^ (s + 1) * ser (r + 1) (s + 1) (t * F t) (t * b t) * b') S t := by
  have ht := (hasDerivAt_id' t).hasDerivWithinAt (s := S)
  --> ht : HasDerivWithinAt (fun x => x) 1 S t
  refine ((hb.fun_mul (ht.fun_pow (s + 1))).fun_mul
    (hasDerivWithinAt_ser r (s + 1) (ht.fun_mul hF) (ht.fun_mul hb))).congr_deriv ?_
  --> ⊢ (b' * t ^ (s + 1) + b t * (↑(s + 1) * t ^ (s + 1 - 1) * 1)) * ser r (s + 1) (t * F t) (t * b t) + b t * t ^ (s + 1) * (ser (r + 1) (s + 1 + 1) (t * F t) (t * b t) * (1 * F t + t * F') + serB r (s + 1) (t * F t) (t * b t) * (1 * b t + t * b')) = … + …
  simp only [GG, ser_euler r s, ser_succ_r r (s + 1), Nat.add_sub_cancel]
  push_cast; ring

theorem GG_u (u F b : ℝ) : HasDerivAt (fun u => GG r (s + 1) u F b) (GG r s u F b) u := by
  simpa using GG_curve r s (hasDerivWithinAt_const u univ F) (hasDerivWithinAt_const u univ b)

theorem GG_F (u F b : ℝ) : HasDerivAt (fun F => GG r s u F b) (GG (r + 1) (s + 1) u F b) F := by
  refine ((hasDerivAt_ser r s ((hasDerivAt_id' F).const_mul u)
    (hasDerivAt_const F (u * b))).const_mul _).congr_deriv ?_
  --> ⊢ b * u ^ s * (ser (r + 1) (s + 1) (u * F) (u * b) * (u * 1) + serB r s (u * F) (u * b) * 0) = GG (r + 1) (s + 1) u F b
  unfold GG; /-> ⊢ … = b * u ^ (s + 1) * ser (r + 1) (s + 1) (u * F) (u * b) -/ ring

theorem GG_b (u F b : ℝ) :
    HasDerivAt (fun b => GG r s u F b) (u ^ s * ser (r + 1) s (u * F) (u * b)) b := by
  refine (((hasDerivAt_id' b).mul_const _).fun_mul (hasDerivAt_ser r s (hasDerivAt_const b (u * F))
    ((hasDerivAt_id' b).const_mul u))).congr_deriv ?_
  --> ⊢ 1 * u ^ s * ser r s (u * F) (u * b) + b * u ^ s * (ser (r + 1) (s + 1) (u * F) (u * b) * 0 + serB r s (u * F) (u * b) * (u * 1)) = u ^ s * ser (r + 1) s (u * F) (u * b)
  rw [ser_succ_r r s]; /-> ⊢ … = u ^ s * (ser r s (u * F) (u * b) + u * b * serB r s (u * F) (u * b)) -/ ring

end

end St.Ser

end

section -- St.Series



/-! # Interface: calculus of the special functions (owner: helper3) -/

namespace St

open Real Set

theorem ser_trunc_small {r : ℕ} (hr : r ≤ 2) (s : ℕ) {A B : ℝ} (hA : |A| ≤ 3 / 2)
    (hB : |B| ≤ 5 / 8) : |ser r s A B - serN r s A B| ≤ 1 / 10 ^ 34 :=
  Ser.trunc_small r s hr hA hB

theorem ser_trunc_large {r : ℕ} (hr : r ≤ 3) (s : ℕ) {A B : ℝ} (hA : |A| ≤ 4)
    (hB : |B| ≤ 9 / 8) : |ser r s A B - serN r s A B| ≤ 1 / 10 ^ 4 :=
  (Ser.trunc_large r s hr hA hB).trans (by norm_num)

@[fun_prop] theorem continuous_ser (r s : ℕ) : Continuous fun p : ℝ × ℝ => ser r s p.1 p.2 :=
  (Ser.differentiable_ser r s).continuous

@[fun_prop] theorem continuous_GG (r s : ℕ) :
    Continuous fun p : ℝ × ℝ × ℝ => GG r s p.1 p.2.1 p.2.2 := by
  unfold GG; /-> ⊢ Continuous fun p => p.2.2 * p.1 ^ s * ser r s (p.1 * p.2.1) (p.1 * p.2.2) -/ fun_prop

theorem hasDerivAt_GG_u (r s : ℕ) (u F b : ℝ) :
    HasDerivAt (fun u => GG r (s + 1) u F b) (GG r s u F b) u :=
  Ser.GG_u r s u F b

theorem hasDerivAt_GG_F (r s : ℕ) (u F b : ℝ) :
    HasDerivAt (fun F => GG r s u F b) (GG (r + 1) (s + 1) u F b) F :=
  Ser.GG_F r s u F b

theorem hasDerivAt_GG_b (r s : ℕ) (u F b : ℝ) :
    HasDerivAt (fun b => GG r s u F b) (u ^ s * ser (r + 1) s (u * F) (u * b)) b :=
  Ser.GG_b r s u F b

/-- The chain rule along a curve. -/
theorem hasDerivWithinAt_GG (r s : ℕ) {F b : ℝ → ℝ} {F' b' t : ℝ} {S : Set ℝ}
    (hF : HasDerivWithinAt F F' S t) (hb : HasDerivWithinAt b b' S t) :
    HasDerivWithinAt (fun t => GG r (s + 1) t (F t) (b t))
      (GG r s t (F t) (b t) + GG (r + 1) (s + 2) t (F t) (b t) * F'
        + t ^ (s + 1) * ser (r + 1) (s + 1) (t * F t) (t * b t) * b') S t :=
  Ser.GG_curve r s hF hb

end St

end

section -- St.NumSound.Model



/-! # Taylor models and their arithmetic (owner: helper2) -/

namespace St.TM

open Real Finset Numerics
open scoped Nat

noncomputable section

/-- The polynomial part of a model. -/
def ev (c : ℕ → ℝ) (s : ℝ) : ℝ := ∑ k ∈ range nD, c k * s ^ k

@[fun_prop] theorem differentiable_ev (c : ℕ → ℝ) : Differentiable ℝ (ev c) := by
  unfold ev; /-> ⊢ Differentiable ℝ fun s => ∑ k ∈ range nD, c k * s ^ k -/ fun_prop

@[fun_prop] theorem continuous_ev (c : ℕ → ℝ) : Continuous (ev c) :=
  (differentiable_ev c).continuous

/-- `c` is a Taylor model of `g`, in the local coordinate `s`. -/
def Model (s : ℝ → ℝ) (c : ℕ → ℝ) (g : ℝ → ℝ) : Prop :=
  ∀ t, |s t| ≤ 1 → |g t - ev c (s t)| ≤ c nD

/-- The truncated product, as St/Num.py writes it out. -/
def tmul (a b : ℕ → ℝ) (k : ℕ) : ℝ :=
  if k < nD then ∑ u ∈ range (k + 1), a u * b (k - u)
  else ∑ u ∈ range (nD + 1), |a u| * ∑ v ∈ range (u + 1), |b (nD - v)|

theorem ev_congr {a b : ℕ → ℝ} (h : ∀ k < nD, a k = b k) (s : ℝ) : ev a s = ev b s :=
  sum_congr rfl fun k hk => by rw [h k (mem_range.1 hk)]

theorem abs_mul_pow_le {s : ℝ} (hs : |s| ≤ 1) (c : ℝ) (k : ℕ) : |c * s ^ k| ≤ |c| := by
  rw [abs_mul, abs_pow]
  --> ⊢ |c| * |s| ^ k ≤ |c|
  exact mul_le_of_le_one_right (abs_nonneg _) (pow_le_one₀ (abs_nonneg _) hs)

theorem sum_split (y : ℕ → ℝ) {D u : ℕ} (hu : u ≤ D) :
    ∑ v ∈ range (D + 1), y v = ∑ v ∈ range (D - u), y v + ∑ v ∈ range (u + 1), y (D - v) := by
  induction u with
  --> hu : 0 ≤ D  ⊢ ∑ v ∈ range (D + 1), y v = ∑ v ∈ range (D - 0), y v + ∑ v ∈ range (0 + 1), y (D - v)
  | zero => simp [sum_range_succ]
  | succ u ih =>
    --> ih : u ≤ D → ∑ v ∈ range (D + 1), y v = ∑ v ∈ range (D - u), y v + ∑ v ∈ range (u + 1), y (D - v)
    --> hu : u + 1 ≤ D
    --> ⊢ ∑ v ∈ range (D + 1), y v = ∑ v ∈ range (D - (u + 1)), y v + ∑ v ∈ range (u + 1 + 1), y (D - v)
    rw [ih (by omega), sum_range_succ _ (u + 1), show D - u = D - (u + 1) + 1 by omega,
      sum_range_succ y]
    --> ⊢ ∑ x ∈ range (D - (u + 1)), y x + y (D - (u + 1)) + ∑ v ∈ range (u + 1), y (D - v) = ∑ v ∈ range (D - (u + 1)), y v + (∑ x ∈ range (u + 1), y (D - x) + y (D - (u + 1)))
    ring

theorem sum_mul_sum_split (x y : ℕ → ℝ) (D : ℕ) :
    (∑ u ∈ range (D + 1), x u) * ∑ v ∈ range (D + 1), y v =
      ∑ k ∈ range D, ∑ u ∈ range (k + 1), x u * y (k - u)
        + ∑ u ∈ range (D + 1), x u * ∑ v ∈ range (u + 1), y (D - v) := by
  have : ∑ k ∈ range D, ∑ u ∈ range (k + 1), x u * y (k - u) =
      ∑ u ∈ range (D + 1), x u * ∑ v ∈ range (D - u), y v := by
    rw [sum_range_diag_flip D fun u v => x u * y v, sum_range_succ]
    --> ⊢ ∑ m ∈ range D, ∑ k ∈ range (D - m), x m * y k = ∑ x_1 ∈ range D, x x_1 * ∑ v ∈ range (D - x_1), y v + x D * ∑ v ∈ range (D - D), y v
    simp [mul_sum]
  rw [this, sum_mul, ← sum_add_distrib]
  --> ⊢ ∑ i ∈ range (D + 1), x i * ∑ v ∈ range (D + 1), y v = ∑ x_1 ∈ range (D + 1), (x x_1 * ∑ v ∈ range (D - x_1), y v + x x_1 * ∑ v ∈ range (x_1 + 1), y (D - v))
  exact sum_congr rfl fun u hu => by rw [sum_split y (mem_range_succ_iff.1 hu), mul_add]

theorem abs_exp_sub_le {x r : ℝ} (h : |x| ≤ r) :
    |exp x - ∑ m ∈ range nD, 1 / (m ! : ℝ) * x ^ m| ≤ expRest r := by
  have key (y : ℝ) : HasSum (fun m => 1 / ((m + nD)! : ℝ) * y ^ (m + nD)) (expRest y) := by
    refine (hasSum_nat_add_iff' (f := fun m => 1 / (m ! : ℝ) * y ^ m) nD).2 ?_
    --> ⊢ HasSum (fun m => 1 / ↑m ! * y ^ m) (rexp y)
    simpa [exp_eq_exp_ℝ, inv_mul_eq_div] using NormedSpace.expSeries_div_hasSum_exp y
  refine (key x).norm_le_of_bounded (key r) fun m => ?_
  --> m : ℕ  ⊢ ‖1 / ↑(m + nD)! * x ^ (m + nD)‖ ≤ 1 / ↑(m + nD)! * r ^ (m + nD)
  rw [norm_mul, norm_pow, norm_of_nonneg (by positivity), norm_eq_abs]
  --> ⊢ 1 / ↑(m + nD)! * |x| ^ (m + nD) ≤ 1 / ↑(m + nD)! * r ^ (m + nD)
  gcongr

namespace Model

variable {s f g : ℝ → ℝ} {a b : ℕ → ℝ} {t : ℝ}

theorem congr (ha : Model s a f) (h : ∀ t, f t = g t) : Model s a g := funext h ▸ ha

theorem ofConst (hD : 2 ≤ nD) (c : ℝ) : Model s (const c) fun _ => c := fun t _ => by
  --> ⊢ |(fun x => c) t - ev (const c) (s t)| ≤ const c nD
  simp [ev, const, show nD ≠ 0 by omega, show 0 < nD by omega]

theorem add (ha : Model s a f) (hb : Model s b g) :
    Model s (fun k => a k + b k) fun t => f t + g t := fun t ht => by
  --> ⊢ |(fun t => f t + g t) t - ev (fun k => a k + b k) (s t)| ≤ (fun k => a k + b k) nD
  refine le_trans (le_of_eq ?_) ((abs_add_le _ _).trans (add_le_add (ha t ht) (hb t ht)))
  --> ⊢ |(fun t => f t + g t) t - ev (fun k => a k + b k) (s t)| = |f t - ev a (s t) + (g t - ev b (s t))|
  simp only [ev, add_mul, sum_add_distrib]
  --> ⊢ |f t + g t - (∑ x ∈ range nD, a x * s t ^ x + ∑ x ∈ range nD, b x * s t ^ x)| = |f t - ∑ x ∈ range nD, a x * s t ^ x + (g t - ∑ x ∈ range nD, b x * s t ^ x)|
  congr 1; /-> ⊢ f t + g t - (∑ x ∈ range nD, a x * s t ^ x + ∑ x ∈ range nD, b x * s t ^ x) = f t - ∑ x ∈ range nD, a x * s t ^ x + (g t - ∑ x ∈ range nD, b x * s t ^ x) -/ ring

theorem sub (ha : Model s a f) (hb : Model s b g) :
    Model s (fun k => minus (a k) (b k) k) fun t => f t - g t := fun t ht => by
  --> ⊢ |(fun t => f t - g t) t - ev (fun k => minus (a k) (b k) k) (s t)| ≤ (fun k => minus (a k) (b k) k) nD
  rw [ev_congr (b := fun k => a k - b k) fun k hk => by simp [minus, hk]]
  --> ⊢ |(fun t => f t - g t) t - ev (fun k => a k - b k) (s t)| ≤ (fun k => minus (a k) (b k) k) nD
  simp only [minus, lt_irrefl, if_false]
  --> ⊢ |f t - g t - ev (fun k => a k - b k) (s t)| ≤ a nD + b nD
  refine le_trans (le_of_eq ?_) ((abs_sub _ _).trans (add_le_add (ha t ht) (hb t ht)))
  --> ⊢ |f t - g t - ev (fun k => a k - b k) (s t)| = |f t - ev a (s t) - (g t - ev b (s t))|
  simp only [ev, sub_mul, sum_sub_distrib]
  --> ⊢ |f t - g t - (∑ x ∈ range nD, a x * s t ^ x - ∑ x ∈ range nD, b x * s t ^ x)| = |f t - ∑ k ∈ range nD, a k * s t ^ k - (g t - ∑ k ∈ range nD, b k * s t ^ k)|
  congr 1; /-> ⊢ f t - g t - (∑ x ∈ range nD, a x * s t ^ x - ∑ x ∈ range nD, b x * s t ^ x) = f t - ∑ k ∈ range nD, a k * s t ^ k - (g t - ∑ k ∈ range nD, b k * s t ^ k) -/ ring

theorem smul (c : ℝ) (ha : Model s a f) :
    Model s (fun k => times c (a k) k) fun t => c * f t := fun t ht => by
  --> ⊢ |(fun t => c * f t) t - ev (fun k => times c (a k) k) (s t)| ≤ (fun k => times c (a k) k) nD
  rw [ev_congr (b := fun k => c * a k) fun k hk => by simp [times, hk]]
  --> ⊢ |(fun t => c * f t) t - ev (fun k => c * a k) (s t)| ≤ (fun k => times c (a k) k) nD
  simp only [times, lt_irrefl, if_false, ev, mul_assoc, ← mul_sum, ← mul_sub, abs_mul]
  --> ⊢ |c| * |f t - ∑ i ∈ range nD, a i * s t ^ i| ≤ |c| * a nD
  exact mul_le_mul_of_nonneg_left (ha t ht) (abs_nonneg c)

theorem sum {a : ℕ → ℕ → ℝ} {f : ℕ → ℝ → ℝ} (n : ℕ) (h : ∀ m < n, Model s (a m) (f m)) :
    Model s (fun k => ∑ m ∈ range n, a m k) fun t => ∑ m ∈ range n, f m t := by
  induction n with
  --> h : ∀ m < 0, Model s (a m) (f m)
  --> ⊢ Model s (fun k => ∑ m ∈ range 0, a m k) fun t => ∑ m ∈ range 0, f m t
  | zero => simp [Model, ev]
  | succ n ih =>
    --> ih : (∀ m < n, Model s (a m) (f m)) → Model s (fun k => ∑ m ∈ range n, a m k) fun t => ∑ m ∈ range n, f m t
    --> h : ∀ m < n + 1, Model s (a m) (f m)
    --> ⊢ Model s (fun k => ∑ m ∈ range (n + 1), a m k) fun t => ∑ m ∈ range (n + 1), f m t
    simp only [sum_range_succ]
    --> ⊢ Model s (fun k => ∑ m ∈ range n, a m k + a n k) fun t => ∑ m ∈ range n, f m t + f n t
    exact (ih fun m hm => h m (by omega)).add (h n n.lt_succ_self)

theorem widen {e : ℝ} (ha : Model s a f) (h : ∀ t, |s t| ≤ 1 → |g t - f t| ≤ e) :
    Model s (fun k => a k + slack e k) g := fun t ht => by
  --> ⊢ |g t - ev (fun k => a k + slack e k) (s t)| ≤ (fun k => a k + slack e k) nD
  rw [ev_congr (b := a) fun k hk => by simp [slack, hk]]
  --> ⊢ |g t - ev a (s t)| ≤ (fun k => a k + slack e k) nD
  simp only [slack, lt_irrefl, if_false]
  --> ⊢ |g t - ev a (s t)| ≤ a nD + e
  linarith [abs_sub_le (g t) (f t) (ev a (s t)), h t ht, ha t ht]

/-- The error behaves like one more coefficient. -/
theorem terms (ha : Model s a f) (ht : |s t| ≤ 1) : ∃ x : ℕ → ℝ,
    f t = ∑ k ∈ range (nD + 1), x k ∧ (∀ k < nD, x k = a k * s t ^ k) ∧ ∀ k ≤ nD, |x k| ≤ |a k| := by
  refine ⟨fun k => if k < nD then a k * s t ^ k else f t - ev a (s t), ?_, fun k hk => if_pos hk,
    fun k hk => ?_⟩
  --> ⊢ f t = ∑ k ∈ range (nD + 1), (fun k => if k < nD then a k * s t ^ k else f t - ev a (s t)) k
  · rw [sum_range_succ, sum_ite_of_true fun k hk => mem_range.1 hk]
    --> ⊢ f t = ∑ x ∈ range nD, a x * s t ^ x + if nD < nD then a nD * s t ^ nD else f t - ev a (s t)
    simp [ev]
  --> k : ℕ;  hk : k ≤ nD  ⊢ |(fun k => if k < nD then a k * s t ^ k else f t - ev a (s t)) k| ≤ |a k|
  · rcases hk.lt_or_eq with hk | rfl
    --> hk : k < nD
    · simpa only [if_pos hk] using abs_mul_pow_le ht (a k) k
    --> hk : nD ≤ nD  ⊢ |(fun k => if k < nD then a k * s t ^ k else f t - ev a (s t)) nD| ≤ |a nD|
    · simpa using (ha t ht).trans (le_abs_self _)

theorem abs_le_norm (ha : Model s a f) (ht : |s t| ≤ 1) : |f t| ≤ ∑ k ∈ range (nD + 1), |a k| := by
  obtain ⟨x, h1, -, h3⟩ := ha.terms ht
  --> x : ℕ → ℝ;  h1 : f t = ∑ k ∈ range (nD + 1), x k;  h3 : ∀ k ≤ nD, |x k| ≤ |a k|
  exact h1 ▸ (abs_sum_le_sum_abs _ _).trans (sum_le_sum fun k hk => h3 k (mem_range_succ_iff.1 hk))

theorem mul (ha : Model s a f) (hb : Model s b g) :
    Model s (tmul a b) fun t => f t * g t := fun t ht => by
  --> ⊢ |(fun t => f t * g t) t - ev (tmul a b) (s t)| ≤ tmul a b nD
  obtain ⟨x, x1, x2, x3⟩ := ha.terms ht
  --> x : ℕ → ℝ;  x1 : f t = ∑ k ∈ range (nD + 1), x k;  x2 : ∀ k < nD, x k = a k * s t ^ k
  --> x3 : ∀ k ≤ nD, |x k| ≤ |a k|
  obtain ⟨y, y1, y2, y3⟩ := hb.terms ht
  --> y : ℕ → ℝ;  y1 : g t = ∑ k ∈ range (nD + 1), y k;  y2 : ∀ k < nD, y k = b k * s t ^ k
  --> y3 : ∀ k ≤ nD, |y k| ≤ |b k|
  have : ev (tmul a b) (s t) = ∑ k ∈ range nD, ∑ u ∈ range (k + 1), x u * y (k - u) := by
    refine sum_congr rfl fun k hk => ?_
    --> k : ℕ;  hk : k ∈ range nD  ⊢ tmul a b k * s t ^ k = ∑ u ∈ range (k + 1), x u * y (k - u)
    rw [mem_range] at hk
    --> hk : k < nD
    rw [tmul, if_pos hk, sum_mul]
    --> ⊢ ∑ i ∈ range (k + 1), a i * b (k - i) * s t ^ k = ∑ u ∈ range (k + 1), x u * y (k - u)
    refine sum_congr rfl fun u hu => ?_
    --> u : ℕ;  hu : u ∈ range (k + 1)  ⊢ a u * b (k - u) * s t ^ k = x u * y (k - u)
    rw [mem_range_succ_iff] at hu
    --> hu : u ≤ k
    rw [x2 u (by omega), y2 _ (by omega), ← pow_mul_pow_sub (s t) hu]
    --> ⊢ a u * b (k - u) * (s t ^ u * s t ^ (k - u)) = a u * s t ^ u * (b (k - u) * s t ^ (k - u))
    ring
  dsimp only
  --> ⊢ |f t * g t - ev (tmul a b) (s t)| ≤ tmul a b nD
  rw [x1, y1, sum_mul_sum_split, this, add_sub_cancel_left, tmul, if_neg (lt_irrefl _)]
  --> ⊢ |∑ u ∈ range (nD + 1), x u * ∑ v ∈ range (u + 1), y (nD - v)| ≤ ∑ u ∈ range (nD + 1), |a u| * ∑ v ∈ range (u + 1), |b (nD - v)|
  refine (abs_sum_le_sum_abs _ _).trans (sum_le_sum fun u hu => ?_)
  --> u : ℕ;  hu : u ∈ range (nD + 1)
  --> ⊢ |x u * ∑ v ∈ range (u + 1), y (nD - v)| ≤ |a u| * ∑ v ∈ range (u + 1), |b (nD - v)|
  rw [abs_mul]
  --> ⊢ |x u| * |∑ v ∈ range (u + 1), y (nD - v)| ≤ |a u| * ∑ v ∈ range (u + 1), |b (nD - v)|
  exact mul_le_mul (x3 u (mem_range_succ_iff.1 hu))
    ((abs_sum_le_sum_abs _ _).trans (sum_le_sum fun v _ => y3 _ (Nat.sub_le _ _)))
    (abs_nonneg _) (abs_nonneg _)

theorem pos (hD : 2 ≤ nD) (ha : Model s a f) (h : ∑ k ∈ range nD, |a (k + 1)| < a 0)
    (ht : |s t| ≤ 1) : 0 < f t := by
  obtain ⟨x, h1, h2, h3⟩ := ha.terms ht
  --> x : ℕ → ℝ;  h1 : f t = ∑ k ∈ range (nD + 1), x k;  h2 : ∀ k < nD, x k = a k * s t ^ k
  --> h3 : ∀ k ≤ nD, |x k| ≤ |a k|
  have : |∑ k ∈ range nD, x (k + 1)| ≤ ∑ k ∈ range nD, |a (k + 1)| :=
    (abs_sum_le_sum_abs _ _).trans (sum_le_sum fun k hk => h3 _ (mem_range.1 hk))
  rw [h1, sum_range_succ', h2 0 (by omega)]
  --> ⊢ 0 < ∑ k ∈ range nD, x (k + 1) + a 0 * s t ^ 0
  linarith [neg_le_of_abs_le this]

theorem pos_end (ha : Model s a f) (h : a nD < ∑ k ∈ range nD, a k) (ht : s t = 1) : 0 < f t := by
  have := neg_le_of_abs_le (ha t (by simp [ht]))
  --> this : -a nD ≤ f t - ev a (s t)
  simp only [ht, ev, one_pow, mul_one] at this
  --> this : -a nD ≤ f t - ∑ x ∈ range nD, a x
  linarith

theorem integral {m r : ℝ} (hr : 0 < r) (ha : Model (fun t => (t - m) / r) a f)
    (hf : Continuous f) :
    |(∫ t in m - r..m + r, f t) - r * ∑ k ∈ range nD, a k * ((1 - (-1) ^ (k + 1)) / (k + 1))| ≤
      r * (2 * a nD) := by
  have h1 : ∑ k ∈ range nD, a k * ((1 - (-1) ^ (k + 1)) / (k + 1)) = ∫ x in (-1 : ℝ)..1, ev a x := by
    unfold ev
    --> ⊢ ∑ k ∈ range nD, a k * ((1 - (-1) ^ (k + 1)) / (↑k + 1)) = ∫ (x : ℝ) in -1..1, ∑ k ∈ range nD, a k * x ^ k
    rw [intervalIntegral.integral_finsetSum fun k _ => Continuous.intervalIntegrable (by fun_prop) ..]
    --> ⊢ ∑ k ∈ range nD, a k * ((1 - (-1) ^ (k + 1)) / (↑k + 1)) = ∑ i ∈ range nD, ∫ (x : ℝ) in -1..1, a i * x ^ i
    simp
  have h2 : ∫ t in m - r..m + r, f t = r * ∫ x in (-1 : ℝ)..1, f (m + r * x) := by
    rw [intervalIntegral.mul_integral_comp_add_mul]
    --> ⊢ ∫ (t : ℝ) in m - r..m + r, f t = ∫ (x : ℝ) in m + r * -1..m + r * 1, f x
    congr 1 <;> ring
  rw [h1, h2, ← mul_sub, abs_mul, abs_of_pos hr, ← intervalIntegral.integral_sub
    (Continuous.intervalIntegrable (by fun_prop) ..) ((continuous_ev a).intervalIntegrable ..)]
  --> ⊢ r * |∫ (x : ℝ) in -1..1, f (m + r * x) - ev a x| ≤ r * (2 * a nD)
  refine mul_le_mul_of_nonneg_left ?_ hr.le
  --> ⊢ |∫ (x : ℝ) in -1..1, f (m + r * x) - ev a x| ≤ 2 * a nD
  rw [← norm_eq_abs]
  --> ⊢ ‖∫ (x : ℝ) in -1..1, f (m + r * x) - ev a x‖ ≤ 2 * a nD
  refine (intervalIntegral.norm_integral_le_of_norm_le_const (C := a nD) fun x hx => ?_).trans
    (by norm_num [mul_comm])
  --> x : ℝ;  hx : x ∈ Set.uIoc (-1) 1  ⊢ ‖f (m + r * x) - ev a x‖ ≤ a nD
  rw [Set.uIoc_of_le (by norm_num)] at hx
  --> hx : x ∈ Set.Ioc (-1) 1
  have := ha (m + r * x)
  --> this : |(fun t => (t - m) / r) (m + r * x)| ≤ 1 → |f (m + r * x) - ev a ((fun t => (t - m) / r) (m + r * x))| ≤ a nD
  simp only [add_sub_cancel_left, mul_div_cancel_left₀ _ hr.ne'] at this
  --> this : |x| ≤ 1 → |f (m + r * x) - ev a x| ≤ a nD
  exact this (abs_le.2 ⟨hx.1.le, hx.2⟩)

end Model

/-- A table of models of the powers of `f`, up to `M`. -/
def Pows (s : ℝ → ℝ) (M : ℕ) (p : ℕ → ℕ → ℝ) (f : ℝ → ℝ) : Prop :=
  ∀ m ≤ M, Model s (p m) fun t => f t ^ m

variable {s f g : ℝ → ℝ} {a : ℕ → ℝ} {p q : ℕ → ℕ → ℝ} {M : ℕ}

theorem Model.pows (hD : 2 ≤ nD) (ha : Model s a f) :
    Pows s 1 (fun m k => if m = 0 then const 1 k else a k) f := fun m hm => by
  --> ⊢ Model s ((fun m k => if m = 0 then const 1 k else a k) m) fun t => f t ^ m
  interval_cases m
  --> hm : 0 ≤ 1  ⊢ Model s ((fun m k => if m = 0 then const 1 k else a k) 0) fun t => f t ^ 0
  · simpa using Model.ofConst hD 1
  --> hm : 1 ≤ 1  ⊢ Model s ((fun m k => if m = 0 then const 1 k else a k) 1) fun t => f t ^ 1
  · simpa using ha

theorem Pows.double (h : Pows s M p f) :
    Pows s (2 * M) (fun m k => if m ≤ M then p m k else tmul (p M) (p (m - M)) k) f := fun m hm => by
  --> ⊢ Model s ((fun m k => if m ≤ M then p m k else tmul (p M) (p (m - M)) k) m) fun t => f t ^ m
  by_cases h1 : m ≤ M
  --> h1 : m ≤ M
  · simpa only [if_pos h1] using h m h1
  --> h1 : ¬m ≤ M
  · simpa only [if_neg h1, pow_mul_pow_sub _ (not_le.1 h1).le] using
      (h M le_rfl).mul (h (m - M) (by omega))

theorem Pows.model_exp (h : Pows s M p f) (hM : nD ≤ M + 1) (ha : Model s a f) :
    Model s (fun k => ∑ m ∈ range nD, times (1 / (m ! : ℝ)) (p m k) k
      + slack (expRest (∑ k ∈ range (nD + 1), |a k|)) k) fun t => exp (f t) :=
  (Model.sum nD fun m hm => (h m (by omega)).smul _).widen
    fun _ ht => abs_exp_sub_le (ha.abs_le_norm ht)

theorem Pows.model_ser (hp : Pows s 64 p f) (hq : Pows s 64 q g) {r : ℕ} (hr : r ≤ 2) (u : ℕ)
    (hf : ∀ t, |s t| ≤ 1 → |f t| ≤ 3 / 2) (hg : ∀ t, |s t| ≤ 1 → |g t| ≤ 5 / 8) :
    Model s (fun k => ∑ m ∈ range 40,
        tmul (q m) (fun k => ∑ l ∈ range 40, times (serCoef r u m l) (p l k) k) k
      + slack (1 / 10 ^ 34) k) fun t => ser r u (f t) (g t) := by
  refine (Model.sum 40 fun m hm => (hq m (by omega)).mul
    (Model.sum 40 fun l hl => (hp l (by omega)).smul _)).widen fun t ht => ?_
  --> t : ℝ;  ht : |s t| ≤ 1
  --> ⊢ |ser r u (f t) (g t) - ∑ m ∈ range 40, g t ^ m * ∑ m_1 ∈ range 40, serCoef r u m m_1 * f t ^ m_1| ≤ 1 / 10 ^ 34
  convert ser_trunc_small hr u (hf t ht) (hg t ht) using 3
  --> ⊢ ∑ m ∈ range 40, g t ^ m * ∑ m_1 ∈ range 40, serCoef r u m m_1 * f t ^ m_1 = serN r u (f t) (g t)
  refine sum_congr rfl fun m _ => (mul_sum ..).trans (sum_congr rfl fun l _ => ?_)
  --> m : ℕ;  x✝¹ : m ∈ range 40;  l : ℕ;  x✝ : l ∈ range 40
  --> ⊢ g t ^ m * (serCoef r u m l * f t ^ l) = coef r u m l * g t ^ m * f t ^ l
  rw [show serCoef r u m l = coef r u m l from rfl]
  --> ⊢ g t ^ m * (coef r u m l * f t ^ l) = coef r u m l * g t ^ m * f t ^ l
  ring

end

end St.TM

end

section -- St.NumSound.Piece


/-! # What `Numerics.piece` shows about one piece of a certificate (owner: helper2) -/

namespace St.TM

open Real Finset Numerics

noncomputable section

/-- The local coordinate on piece `i` of certificate `j`. -/
def loc (j i : ℕ) (t : ℝ) : ℝ := (t - middle j i) / radius j i

/-- `L`, `z`, `xi`, `R`. -/
def fn (j i f : ℕ) (t : ℝ) : ℝ := ev (poly j i f) (loc j i t)

/-- `exp (-L)`, `bb z`, `bb xi`. -/
def ex (j i f : ℕ) (t : ℝ) : ℝ := weight f * exp (-fn j i f t)

def sr (j i g : ℕ) (t : ℝ) : ℝ :=
  ser (serR g) (serS g) (t * ex j i 0 t) (t * ex j i (serF g) t)

/-- The integrands of `intF`, `intR`, `intJ`. -/
def integ (j i : ℕ) : ℕ → ℝ → ℝ
  | 0 => fun t => exp (-fn j i 0 t)
  | 1 => fn j i 3
  | _ => fun t => exp (-fn j i 0 t) * fn j i 3 t + Cfun t (exp (-fn j i 0 t)) (bb (fn j i 2 t)) / 2

variable {j i : ℕ} {t : ℝ}

@[fun_prop] theorem differentiable_fn (j i f : ℕ) : Differentiable ℝ (fn j i f) := by
  unfold fn loc; /-> ⊢ Differentiable ℝ fun t => ev (poly j i f) ((t - middle j i) / radius j i) -/ fun_prop

@[fun_prop] theorem continuous_fn (j i f : ℕ) : Continuous (fn j i f) :=
  (differentiable_fn j i f).continuous

theorem continuous_integ (j i g : ℕ) : Continuous (integ j i g) := by
  unfold integ Cfun GG bb
  split <;> fun_prop

theorem radius_pos (h : node j i < node j (i + 1)) : 0 < radius j i := by
  unfold radius; /-> ⊢ 0 < (node j (i + 1) - node j i) / 2 -/ linarith

theorem middle_sub : middle j i - radius j i = node j i := by unfold middle radius; /-> ⊢ (node j (i + 1) + node j i) / 2 - (node j (i + 1) - node j i) / 2 = node j i -/ ring

theorem middle_add : middle j i + radius j i = node j (i + 1) := by unfold middle radius; /-> ⊢ (node j (i + 1) + node j i) / 2 + (node j (i + 1) - node j i) / 2 = node j (i + 1) -/ ring

theorem loc_left (h : node j i < node j (i + 1)) : loc j i (node j i) = -1 := by
  rw [loc, ← middle_sub, div_eq_iff (radius_pos h).ne']; /-> ⊢ middle j i - radius j i - middle j i = -1 * radius j i -/ ring

theorem loc_right (h : node j i < node j (i + 1)) : loc j i (node j (i + 1)) = 1 := by
  rw [loc, ← middle_add, div_eq_iff (radius_pos h).ne']; /-> ⊢ middle j i + radius j i - middle j i = 1 * radius j i -/ ring

theorem abs_loc_le (h : node j i < node j (i + 1)) :
    |loc j i t| ≤ 1 ↔ t ∈ Set.Icc (node j i) (node j (i + 1)) := by
  rw [loc, abs_div, abs_of_pos (radius_pos h), div_le_one (radius_pos h), ← middle_add,
    ← middle_sub, ← Real.closedBall_eq_Icc]
  --> ⊢ |t - middle j i| ≤ radius j i ↔ t ∈ Metric.closedBall (middle j i) (radius j i)
  rfl

theorem model_tvar (hD : 2 ≤ nD) (hr : 0 < radius j i) : Model (loc j i) (tvar j i) fun t => t := by
  intro t _
  --> t : ℝ;  a✝ : |loc j i t| ≤ 1  ⊢ |(fun t => t) t - ev (tvar j i) (loc j i t)| ≤ tvar j i nD
  obtain ⟨d, hd⟩ := Nat.exists_eq_add_of_le' hD
  --> d : ℕ;  hd : nD = d + 2
  simp [ev, hd, sum_range_succ', tvar, loc, mul_div_cancel₀ _ hr.ne']

theorem poly_of_le {k : ℕ} (h : nD ≤ k) (f : ℕ) : poly j i f k = 0 := if_neg h.not_gt

theorem model_poly (j i f : ℕ) : Model (loc j i) (poly j i f) (fn j i f) := fun t _ => by
  --> ⊢ |fn j i f t - ev (poly j i f) (loc j i t)| ≤ poly j i f nD
  simp [fn, poly_of_le le_rfl]

theorem model_dpoly (j i f : ℕ) : Model (loc j i) (dpoly j i f) (deriv (fn j i f)) := by
  intro t _
  --> t : ℝ;  a✝ : |loc j i t| ≤ 1  ⊢ |deriv (fn j i f) t - ev (dpoly j i f) (loc j i t)| ≤ dpoly j i f nD
  have h1 : HasDerivAt (loc j i) (1 / radius j i) t := ((hasDerivAt_id t).sub_const _).div_const _
  have h2 : HasDerivAt (fn j i f) _ t :=
    HasDerivAt.fun_sum (u := range nD) fun k _ => (h1.fun_pow k).const_mul (poly j i f k)
  --> h2 : HasDerivAt (fn j i f) (∑ i_1 ∈ range nD, poly j i f i_1 * (↑i_1 * loc j i t ^ (i_1 - 1) * (1 / radius j i))) t
  have h3 (x : ℕ → ℝ) (h0 : x 0 = 0) (h1 : x nD = 0) :
      ∑ k ∈ range nD, x k = ∑ k ∈ range nD, x (k + 1) := by
    simpa [h0, h1] using (sum_range_succ x nD).symm.trans (sum_range_succ' x nD)
  have h4 : deriv (fn j i f) t = ev (dpoly j i f) (loc j i t) := by
    rw [h2.deriv, h3 _ (by simp) (by simp [poly_of_le le_rfl])]
    --> ⊢ ∑ k ∈ range nD, poly j i f (k + 1) * (↑(k + 1) * loc j i t ^ (k + 1 - 1) * (1 / radius j i)) = ev (dpoly j i f) (loc j i t)
    refine sum_congr rfl fun k _ => ?_
    --> k : ℕ;  x✝ : k ∈ range nD
    --> ⊢ poly j i f (k + 1) * (↑(k + 1) * loc j i t ^ (k + 1 - 1) * (1 / radius j i)) = dpoly j i f k * loc j i t ^ k
    rw [dpoly, Nat.add_sub_cancel]
    --> ⊢ poly j i f (k + 1) * (↑(k + 1) * loc j i t ^ k * (1 / radius j i)) = poly j i f (k + 1) * ↑(k + 1) / radius j i * loc j i t ^ k
    ring
  simp [h4, dpoly, poly_of_le (Nat.le_succ nD)]

theorem sigma_cases (j : ℕ) : Numerics.sigma j = -1 ∨ Numerics.sigma j = 1 := ite_eq_or_eq ..

/-- The pointwise conditions of `Cert.Valid`. -/
structure Holds (j i : ℕ) (t : ℝ) : Prop where
  box_L : t * exp (-fn j i 0 t) < 3 / 2
  box_z : t * bb (fn j i 1 t) < 5 / 8
  box_xi : t * bb (fn j i 2 t) < 5 / 8
  L_xi : fn j i 0 t - fn j i 2 t < 1 / 4
  alg_R : 0 < Numerics.sigma j * (Th t (fn j i 0 t) (fn j i 2 t) - fn j i 3 t)
  ode_R : 0 < Numerics.sigma j *
    (-deriv (fn j i 3) t - hfun t (exp (-fn j i 0 t)) (bb (fn j i 2 t)))
  mono_L : 0 < i → 0 < deriv (fn j i 0) t
  ode_L : 0 < i → 0 < Numerics.sigma j *
    ((1 - exp (-fn j i 0 t)) * om t (exp (-fn j i 0 t)) (bb (fn j i 1 t))
      - (1 - exp (-fn j i 0 t) * Om t (exp (-fn j i 0 t)) (bb (fn j i 1 t))) * deriv (fn j i 0) t)
  ode_z : 0 < i → 0 < Numerics.sigma j * (1 - exp (-fn j i 0 t) - deriv (fn j i 1) t)
  start_Om : i = 0 → loc j i t = 1 →
    0 < Numerics.sigma j * (Om t (exp (-fn j i 0 t)) (bb (fn j i 1 t)) - 1)

theorem ex_zero : ex j i 0 t = exp (-fn j i 0 t) := one_mul _
theorem ex_one : ex j i 1 t = bb (fn j i 1 t) := rfl
theorem ex_two : ex j i 2 t = bb (fn j i 2 t) := rfl

theorem ser_index :
    (serR 0 = 2 ∧ serR 1 = 2 ∧ serR 2 = 1 ∧ serR 3 = 1 ∧ serR 4 = 0) ∧
    (serS 0 = 1 ∧ serS 1 = 2 ∧ serS 2 = 1 ∧ serS 3 = 0 ∧ serS 4 = 0) ∧
    serF 0 = 1 ∧ serF 1 = 1 ∧ serF 2 = 2 ∧ serF 3 = 2 ∧ serF 4 = 2 := by
  simp [serR, serS, serF]

theorem piece_sound (hD : 2 ≤ nD) (hD' : nD ≤ 65) (h0 : 0 ≤ node j i)
    (hT : node j i < node j (i + 1)) {g : ℕ} (hg : g < 3) : 0 < piece j i 3 →
    (∀ t ∈ Set.Icc (node j i) (node j (i + 1)), Holds j i t) ∧
      Numerics.sigma j * ∫ t in node j i..node j (i + 1), integ j i g t ≤
        Numerics.sigma j * piece j i g := by
  unfold piece
  extract_lets e1 e2 e4 e8 e16 e32 e64 E X x1 x2 x4 x8 x16 x32 x64 count row S XS ES q o den box Lxi
    algR odeR odeL odeZ startOm test cofactor integrand
  --> e1 e2 e4 e8 e16 e32 e64 : ℕ → ℕ → ℕ → ℝ;  E X : ℕ → ℕ → ℝ;  x1 x2 x4 x8 x16 x32 x64 : ℕ → ℕ → ℕ → ℝ
  --> count : ℕ;  row : ℕ → ℕ → ℕ → ℝ;  S XS ES : ℕ → ℕ → ℝ;  q : ℕ → ℝ;  o : ℕ → ℕ → ℝ;  den : ℕ → ℝ
  --> box : ℕ → ℕ → ℝ;  Lxi algR odeR odeL odeZ startOm : ℕ → ℝ;  test : ℕ → ℕ → ℝ;  cofactor : ℕ → ℝ
  --> integrand : ℕ → ℕ → ℝ  ⊢ (long)
  rw [if_pos hg, if_neg (lt_irrefl 3)]
  --> ⊢ (0 < if (∀ c < if i = 0 then 6 else 9, ∑ k ∈ range nD, |test c (k + 1)| < test c 0) ∧ (0 < i ∨ test 9 nD < ∑ k ∈ range nD, test 9 k) then 1 else 0) → … ∧ … ≤ sigma j * (radius j i * (∑ k ∈ range nD, integrand g k * ((1 - (-1) ^ (k + 1)) / (↑k + 1)) + 2 * sigma j * integrand g nD))
  intro h
  --> h : 0 < if (∀ c < if i = 0 then 6 else 9, ∑ k ∈ range nD, |test c (k + 1)| < test c 0) ∧ (0 < i ∨ test 9 nD < ∑ k ∈ range nD, test 9 k) then 1 else 0
  obtain ⟨⟨hall, hend⟩, -⟩ := ite_ne_right_iff.1 h.ne'
  --> hall : ∀ c < if i = 0 then 6 else 9, ∑ k ∈ range nD, |test c (k + 1)| < test c 0
  --> hend : 0 < i ∨ test 9 nD < ∑ k ∈ range nD, test 9 k
  have hr := radius_pos hT
  --> hr : 0 < radius j i
  have mC (c : ℝ) := Model.ofConst (s := loc j i) hD c
  --> mC : ∀ (c : ℝ), Model (loc j i) (const c) fun x => c
  have mT := model_tvar hD hr
  --> mT : Model (loc j i) (tvar j i) fun t => t
  have mP := model_poly j i
  --> mP : ∀ (f : ℕ), Model (loc j i) (poly j i f) (fn j i f)
  have mD := model_dpoly j i
  --> mD : ∀ (f : ℕ), Model (loc j i) (dpoly j i f) (deriv (fn j i f))
  have mdev (f) : Model _ (dev j i f) _ := (mC (poly j i f 0)).sub (mP f)
  --> mdev : ∀ (f : ℕ), Model (loc j i) (dev j i f) fun t => poly j i f 0 - fn j i f t
  have me (f) : Pows _ 1 (e1 f) _ := (mdev f).pows hD
  --> me : ∀ (f : ℕ), Pows (loc j i) 1 (e1 f) fun t => poly j i f 0 - fn j i f t
  replace me (f) : Pows _ 2 (e2 f) _ := (me f).double
  --> me : ∀ (f : ℕ), Pows (loc j i) 2 (e2 f) fun t => poly j i f 0 - fn j i f t
  replace me (f) : Pows _ 4 (e4 f) _ := (me f).double
  --> me : ∀ (f : ℕ), Pows (loc j i) 4 (e4 f) fun t => poly j i f 0 - fn j i f t
  replace me (f) : Pows _ 8 (e8 f) _ := (me f).double
  --> me : ∀ (f : ℕ), Pows (loc j i) 8 (e8 f) fun t => poly j i f 0 - fn j i f t
  replace me (f) : Pows _ 16 (e16 f) _ := (me f).double
  --> me : ∀ (f : ℕ), Pows (loc j i) 16 (e16 f) fun t => poly j i f 0 - fn j i f t
  replace me (f) : Pows _ 32 (e32 f) _ := (me f).double
  --> me : ∀ (f : ℕ), Pows (loc j i) 32 (e32 f) fun t => poly j i f 0 - fn j i f t
  replace me (f) : Pows _ 64 (e64 f) _ := (me f).double
  --> me : ∀ (f : ℕ), Pows (loc j i) 64 (e64 f) fun t => poly j i f 0 - fn j i f t
  have mE (f) : Model (loc j i) (E f) (ex j i f) :=
    (((me f).model_exp hD' (mdev f)).smul (weight f * exp (-poly j i f 0))).congr fun t => by
      --> f : ℕ;  t : ℝ  ⊢ weight f * rexp (-poly j i f 0) * rexp (poly j i f 0 - fn j i f t) = ex j i f t
      rw [ex, mul_assoc, ← exp_add]; congr 2; /-> ⊢ -poly j i f 0 + (poly j i f 0 - fn j i f t) = -fn j i f t -/ ring
  have mX (f) : Model _ (X f) _ := mT.mul (mE f)
  --> mX : ∀ (f : ℕ), Model (loc j i) (X f) fun t => t * ex j i f t
  have mx (f) : Pows _ 1 (x1 f) _ := (mX f).pows hD
  --> mx : ∀ (f : ℕ), Pows (loc j i) 1 (x1 f) fun t => t * ex j i f t
  replace mx (f) : Pows _ 2 (x2 f) _ := (mx f).double
  --> mx : ∀ (f : ℕ), Pows (loc j i) 2 (x2 f) fun t => t * ex j i f t
  replace mx (f) : Pows _ 4 (x4 f) _ := (mx f).double
  --> mx : ∀ (f : ℕ), Pows (loc j i) 4 (x4 f) fun t => t * ex j i f t
  replace mx (f) : Pows _ 8 (x8 f) _ := (mx f).double
  --> mx : ∀ (f : ℕ), Pows (loc j i) 8 (x8 f) fun t => t * ex j i f t
  replace mx (f) : Pows _ 16 (x16 f) _ := (mx f).double
  --> mx : ∀ (f : ℕ), Pows (loc j i) 16 (x16 f) fun t => t * ex j i f t
  replace mx (f) : Pows _ 32 (x32 f) _ := (mx f).double
  --> mx : ∀ (f : ℕ), Pows (loc j i) 32 (x32 f) fun t => t * ex j i f t
  replace mx (f) : Pows _ 64 (x64 f) _ := (mx f).double
  --> mx : ∀ (f : ℕ), Pows (loc j i) 64 (x64 f) fun t => t * ex j i f t
  have hpos (c : ℕ) (hc : c < 6 ∨ 0 < i ∧ c < 9) {a : ℕ → ℝ} {f : ℝ → ℝ} (ha : Model (loc j i) a f)
      (he : ∀ k, test c k = a k) {t : ℝ} (ht : |loc j i t| ≤ 1) : 0 < f t := by
    obtain rfl := funext he
    --> ha : Model (loc j i) (test c) f;  he : ∀ (k : ℕ), test c k = test c k
    exact ha.pos hD (hall c (by split_ifs <;> omega)) ht
  have hbox (f : ℕ) (hf : f < 3) {t : ℝ} (ht : |loc j i t| ≤ 1) :
      t * ex j i f t < if f = 0 then 3 / 2 else 5 / 8 :=
    sub_pos.1 (hpos f (by omega) ((mC _).sub (mX f)) (fun k => if_pos hf) ht)
  have habs (f : ℕ) (hf : f < 3) (t : ℝ) (ht : |loc j i t| ≤ 1) :
      |t * ex j i f t| ≤ if f = 0 then 3 / 2 else 5 / 8 := by
    have : 0 ≤ t := h0.trans ((abs_loc_le hT).1 ht).1
    rw [abs_of_nonneg (by unfold ex weight; /-> ⊢ 0 ≤ t * ((if f = 0 then 1 else 3 / 4) * rexp (-fn j i f t)) -/ positivity)]
    --> ⊢ t * ex j i f t ≤ if f = 0 then 3 / 2 else 5 / 8
    exact (hbox f hf ht).le
  have mS (g) : Model (loc j i) (S g) (sr j i g) := by
    have : serF g ≠ 0 ∧ serF g < 3 := by unfold serF; /-> ⊢ (if g < 2 then 1 else 2) ≠ 0 ∧ (if g < 2 then 1 else 2) < 3 -/ split_ifs <;> omega
    exact (mx 0).model_ser (mx (serF g)) (r := serR g) (Nat.sub_le _ _) (serS g)
      (habs 0 (by omega)) fun t ht => (habs _ this.2 t ht).trans_eq (if_neg this.1)
  have mXS (g) : Model _ (XS g) _ := (mX (serF g)).mul (mS g)
  --> mXS : ∀ (g : ℕ), Model (loc j i) (XS g) fun t => t * ex j i (serF g) t * sr j i g t
  have mES (g) : Model _ (ES g) _ := (mE (serF g)).mul (mS g)
  --> mES : ∀ (g : ℕ), Model (loc j i) (ES g) fun t => ex j i (serF g) t * sr j i g t
  have mq : Model _ q _ := (mC 1).sub (mE 0)
  --> mq : Model (loc j i) q fun t => 1 - ex j i 0 t
  have mo (g) : Model _ (o g) _ := (mC 1).sub (mXS g)
  --> mo : ∀ (g : ℕ), Model (loc j i) (o g) fun t => 1 - t * ex j i (serF g) t * sr j i g t
  have mden : Model _ den _ := (mC 1).sub ((mX 0).mul (mo 1))
  --> mden : Model (loc j i) den fun t => 1 - t * ex j i 0 t * (1 - t * ex j i (serF 1) t * sr j i 1 t)
  have m3 : Model _ Lxi _ := (mC (1 / 4)).sub ((mP 0).sub (mP 2))
  --> m3 : Model (loc j i) Lxi fun t => 1 / 4 - (fn j i 0 t - fn j i 2 t)
  have m4 : Model _ algR _ := ((mP 2).add (mXS 2)).sub (((mP 0).add (mX 0)).add (mP 3))
  --> m4 : Model (loc j i) algR fun t => fn j i 2 t + t * ex j i (serF 2) t * sr j i 2 t - (fn j i 0 t + t * ex j i 0 t + fn j i 3 t)
  have m5 : Model _ odeR _ := (mES 3).sub ((mD 3).add (mE 0))
  --> m5 : Model (loc j i) odeR fun t => ex j i (serF 3) t * sr j i 3 t - (deriv (fn j i 3) t + ex j i 0 t)
  have m7 : Model _ odeL _ := (mq.mul (mo 0)).sub (mden.mul (mD 0))
  --> m7 : Model (loc j i) odeL fun t => (1 - ex j i 0 t) * (1 - t * ex j i (serF 0) t * sr j i 0 t) - (1 - t * ex j i 0 t * (1 - t * ex j i (serF 1) t * sr j i 1 t)) * deriv (fn j i 0) t
  have m8 : Model _ odeZ _ := mq.sub (mD 1)
  --> m8 : Model (loc j i) odeZ fun t => 1 - ex j i 0 t - deriv (fn j i 1) t
  have m9 : Model _ startOm _ := (mT.mul (mo 1)).sub (mC 1)
  --> m9 : Model (loc j i) startOm fun t => t * (1 - t * ex j i (serF 1) t * sr j i 1 t) - 1
  have mco : Model _ cofactor _ := ((mP 3).add ((mX 0).smul (1 / 2))).sub (mXS 2)
  --> mco : Model (loc j i) cofactor fun t => fn j i 3 t + 1 / 2 * (t * ex j i 0 t) - t * ex j i (serF 2) t * sr j i 2 t
  have mI : Model (loc j i) (integrand g) (integ j i g) := by
    interval_cases g
    --> hg : 0 < 3  ⊢ Model (loc j i) (integrand 0) (integ j i 0)
    · exact (mE 0).congr fun t => ex_zero
    --> hg : 1 < 3  ⊢ Model (loc j i) (integrand 1) (integ j i 1)
    · exact mP 3
    --> hg : 2 < 3  ⊢ Model (loc j i) (integrand 2) (integ j i 2)
    · refine (((mES 4).sub (mES 3)).add ((mE 0).mul mco)).congr fun t => ?_
      --> t : ℝ
      --> ⊢ ex j i (serF 4) t * sr j i 4 t - ex j i (serF 3) t * sr j i 3 t + ex j i 0 t * (fn j i 3 t + 1 / 2 * (t * ex j i 0 t) - t * ex j i (serF 2) t * sr j i 2 t) = integ j i 2 t
      simp only [integ, Cfun, GG, sr, ser_index, ex_zero, ex_two]
      ring
  refine ⟨fun t ht => ?_, ?_⟩
  --> t : ℝ;  ht : t ∈ Set.Icc (node j i) (node j (i + 1))  ⊢ Holds j i t
  · replace ht := (abs_loc_le hT).2 ht
    --> ht : |loc j i t| ≤ 1
    refine ⟨ex_zero ▸ hbox 0 (by omega) ht, hbox 1 (by omega) ht, hbox 2 (by omega) ht,
      sub_pos.1 (hpos 3 (by omega) m3 (fun _ => rfl) ht),
      (hpos 4 (by omega) (m4.smul (Numerics.sigma j)) (fun _ => rfl) ht).trans_eq ?_,
      (hpos 5 (by omega) (m5.smul (Numerics.sigma j)) (fun _ => rfl) ht).trans_eq ?_,
      fun hi => hpos 6 (by omega) (mD 0) (fun _ => rfl) ht,
      fun hi => (hpos 7 (by omega) (m7.smul (Numerics.sigma j)) (fun _ => rfl) ht).trans_eq ?_,
      fun hi => (hpos 8 (by omega) (m8.smul (Numerics.sigma j)) (fun _ => rfl) ht).trans_eq ?_,
      fun hi h1 =>
        ((m9.smul (Numerics.sigma j)).pos_end (hend.resolve_left (by omega)) h1).trans_eq ?_⟩
    --> ⊢ sigma j * (fn j i 2 t + t * ex j i (serF 2) t * sr j i 2 t - (fn j i 0 t + t * ex j i 0 t + fn j i 3 t)) = sigma j * (Th t (fn j i 0 t) (fn j i 2 t) - fn j i 3 t)
    all_goals simp only [Th, Ifun, hfun, om, Om, GG, sr, ser_index, ex_zero, ex_one, ex_two]
    --> ⊢ sigma j * (fn j i 2 t + t * bb (fn j i 2 t) * ser 1 1 (t * rexp (-fn j i 0 t)) (t * bb (fn j i 2 t)) - (fn j i 0 t + t * rexp (-fn j i 0 t) + fn j i 3 t)) = sigma j * (fn j i 2 t - fn j i 0 t - (t * rexp (-fn j i 0 t) - bb (fn j i 2 t) * t ^ 1 * ser 1 1 (t * rexp (-fn j i 0 t)) (t * bb (fn j i 2 t))) - fn j i 3 t)
    all_goals ring
  --> ⊢ sigma j * ∫ (t : ℝ) in node j i..node j (i + 1), integ j i g t ≤ sigma j * (radius j i * (∑ k ∈ range nD, integrand g k * ((1 - (-1) ^ (k + 1)) / (↑k + 1)) + 2 * sigma j * integrand g nD))
  · have := abs_le.1 (mI.integral hr (continuous_integ j i g))
    --> this : -(radius j i * (2 * integrand g nD)) ≤ (∫ (t : ℝ) in middle j i - radius j i..middle j i + radius j i, integ j i g t) - radius j i * ∑ k ∈ range nD, integrand g k * ((1 - (-1) ^ (k + 1)) / (↑k + 1)) ∧ (∫ (t : ℝ) in middle j i - radius j i..middle j i + radius j i, integ j i g t) - radius j i * ∑ k ∈ range nD, integrand g k * ((1 - (-1) ^ (k + 1)) / (↑k + 1)) ≤ radius j i * (2 * integrand g nD)
    rw [middle_sub, middle_add] at this
    --> this : … ≤ (∫ (t : ℝ) in node j i..node j (i + 1), integ j i g t) - … ∧ (∫ (t : ℝ) in node j i..node j (i + 1), integ j i g t) - … ≤ radius j i * (2 * integrand g nD)
    clear_value integrand
    rcases sigma_cases j with e | e <;> rw [e] <;> linarith [this.1, this.2]

end

end St.TM

end

section -- St.NumSound.Chain


/-! # The data is a chain of valid certificates (owner: helper2) -/

namespace St.TM

open Real Finset Numerics

noncomputable section

/-- Certificate `j` of the data. -/
def cert (j : ℕ) : Cert where
  n := nP
  T := node j
  L i := fn j i 0
  z i := fn j i 1
  xi i := fn j i 2
  R i := fn j i 3

variable {j i : ℕ}

theorem fn_left (h : node j i < node j (i + 1)) (f : ℕ) :
    fn j i f (node j i) = polyAt j i f (-1) := by
  rw [fn, loc_left h]; /-> ⊢ ev (poly j i f) (-1) = polyAt j i f (-1) -/ rfl

theorem fn_right (h : node j i < node j (i + 1)) (f : ℕ) :
    fn j i f (node j (i + 1)) = polyAt j i f 1 := by
  rw [fn, loc_right h]; /-> ⊢ ev (poly j i f) 1 = polyAt j i f 1 -/ rfl

theorem fn_const {f : ℕ} (h : ∀ k < nD, poly j i f (k + 1) = 0) (t : ℝ) :
    fn j i f t = poly j i f 0 := by
  rw [fn, ev, sum_eq_single 0, pow_zero, mul_one]
  --> ⊢ ∀ b ∈ range nD, b ≠ 0 → poly j i f b * loc j i t ^ b = 0
  · rintro (_ | k) hk h0
    --> hk : 0 ∈ range nD;  h0 : 0 ≠ 0  ⊢ poly j i f 0 * loc j i t ^ 0 = 0
    · exact absurd rfl h0
    --> k : ℕ;  hk : k + 1 ∈ range nD;  h0 : k + 1 ≠ 0  ⊢ poly j i f (k + 1) * loc j i t ^ (k + 1) = 0
    · rw [h k (Nat.lt_of_succ_lt (mem_range.1 hk)), zero_mul]
  --> ⊢ 0 ∉ range nD → poly j i f 0 * loc j i t ^ 0 = 0
  · intro h0
    --> h0 : 0 ∉ range nD
    rw [poly_of_le (not_lt.1 (mt mem_range.2 h0)), zero_mul]

theorem cert_R0 (hF : Facts) (hj : j < nJ) : (cert j).R0 = polyAt j 0 3 (-1) := by
  obtain ⟨⟨-, -, hP, -⟩, hN, -⟩ := hF
  --> hP : 2 ≤ nP;  hN : ∀ j < nJ, node j 0 = 0 ∧ node j nP = 2048 ∧ ∀ i < nP, node j i < node j (i + 1)
  obtain ⟨h0, -, hT⟩ := hN j hj
  --> h0 : node j 0 = 0;  hT : ∀ i < nP, node j i < node j (i + 1)
  rw [← fn_left (hT 0 (by omega)), h0]
  --> ⊢ (cert j).R0 = fn j 0 3 0
  rfl

theorem pieces_sound (hF : Facts) (hj : j < nJ) (hi : i < nP) {g : ℕ} (hg : g < 3) :
    (∀ t ∈ Set.Icc (node j i) (node j (i + 1)), Holds j i t) ∧
      Numerics.sigma j * ∫ t in node j i..node j (i + 1), integ j i g t ≤
        Numerics.sigma j * piece j i g := by
  obtain ⟨⟨-, -, -, hD, hD'⟩, hN, -, -, -, -, -, hp, -⟩ := hF
  --> hD : 2 ≤ nD;  hD' : nD ≤ 65
  --> hN : ∀ j < nJ, node j 0 = 0 ∧ node j nP = 2048 ∧ ∀ i < nP, node j i < node j (i + 1)
  --> hp : ∀ j < nJ, ∀ i < nP, 0 < piece j i 3
  obtain ⟨h0, -, hT⟩ := hN j hj
  --> h0 : node j 0 = 0;  hT : ∀ i < nP, node j i < node j (i + 1)
  refine piece_sound hD hD' ?_ (hT i hi) hg (hp j hj i hi)
  --> ⊢ 0 ≤ node j i
  induction i with
  --> hi : 0 < nP  ⊢ 0 ≤ node j 0
  | zero => exact h0.ge
  --> ih : i < nP → 0 ≤ node j i;  hi : i + 1 < nP  ⊢ 0 ≤ node j (i + 1)
  | succ i ih => exact (ih (by omega)).trans (hT i (by omega)).le

theorem cert_valid (hF : Facts) (hj : j < nJ) : (cert j).Valid (Numerics.sigma j) (given j) := by
  have H (i) (hi : i < nP) := (pieces_sound hF hj hi (g := 0) (by omega)).1
  --> H : ∀ i < nP, ∀ t ∈ Set.Icc (node j i) (node j (i + 1)), Holds j i t
  obtain ⟨⟨-, -, hP, -⟩, hN, hC, hL, hz, hJ, hR, -⟩ := hF
  --> hP : 2 ≤ nP;  hN : ∀ j < nJ, node j 0 = 0 ∧ node j nP = 2048 ∧ ∀ i < nP, node j i < node j (i + 1)
  --> hC : ∀ j < nJ, ∀ k < nD, poly j 0 0 (k + 1) = 0 ∧ poly j 0 1 (k + 1) = 0
  --> hL : ∀ j < nJ, sigma j * poly j 0 0 0 < -(1 / 10 ^ 40)
  --> hz : ∀ j < nJ, 0 < sigma j * (given j + poly j 0 0 0 * (node j 1 + 1) - poly j 0 1 0)
  --> hJ : ∀ j < nJ, ∀ i < nP - 1, ∀ f < 4, f = 2 ∨ 0 < sigma j * (polyAt j i f 1 - polyAt j (i + 1) f (-1))
  --> hR : ∀ j < nJ, 0 < sigma j * polyAt j (nP - 1) 3 1
  obtain ⟨h0, h1, hT⟩ := hN j hj
  --> h0 : node j 0 = 0;  h1 : node j nP = 2048;  hT : ∀ i < nP, node j i < node j (i + 1)
  rw [← lam_def] at h1
  --> h1 : node j nP = lam
  have cL := fn_const fun k hk => (hC j hj k hk).1
  --> cL : ∀ (t : ℝ), fn j 0 0 t = poly j 0 0 0
  have cz := fn_const fun k hk => (hC j hj k hk).2
  --> cz : ∀ (t : ℝ), fn j 0 1 t = poly j 0 1 0
  have join (f : ℕ) (hf : f < 4 ∧ f ≠ 2) (i : ℕ) (hi : i + 1 < nP) :
      0 < Numerics.sigma j * (fn j i f (node j (i + 1)) - fn j (i + 1) f (node j (i + 1))) := by
    rw [fn_right (hT i (by omega)), fn_left (hT _ hi)]
    --> ⊢ 0 < sigma j * (polyAt j i f 1 - polyAt j (i + 1) f (-1))
    exact (hJ j hj i (by omega) f hf.1).resolve_left hf.2
  have hT0 := hT 0 (by omega)
  --> hT0 : node j 0 < node j (0 + 1)
  exact {
    two_le := hP
    T_zero := h0
    T_last := h1
    T_lt := hT
    diff_L := fun i _ => differentiable_fn j i 0
    diff_z := fun i _ => differentiable_fn j i 1
    diff_R := fun i _ => differentiable_fn j i 3
    cont_xi := fun i _ => continuous_fn j i 2
    const_L := fun t => (cL t).trans (cL 0).symm
    const_z := fun t => (cz t).trans (cz 0).symm
    start_L := by simpa only [cert, cL] using hL j hj
    start_z := by simpa only [cert, cL, cz] using hz j hj
    start_Om := by
      --> ⊢ 0 < sigma j * (Om ((cert j).T 1) (rexp (-(cert j).L 0 0)) (bb ((cert j).z 0 0)) - 1)
      simpa only [cert, cL, cz] using
        (H 0 (by omega) _ ⟨hT0.le, le_rfl⟩).start_Om rfl (loc_right hT0)
    join_L := join 0 (by omega)
    join_z := join 1 (by omega)
    join_R := join 3 (by omega)
    last_R := by
      --> ⊢ 0 < sigma j * (cert j).R ((cert j).n - 1) lam
      have := hR j hj
      --> this : 0 < sigma j * polyAt j (nP - 1) 3 1
      rwa [← fn_right (hT _ (by omega)), Nat.sub_add_cancel (by omega), h1] at this
    box_L := fun i hi t ht => (H i hi t ht).box_L
    box_z := fun i hi t ht => (H i hi t ht).box_z
    box_xi := fun i hi t ht => (H i hi t ht).box_xi
    L_xi := fun i hi t ht => (H i hi t ht).L_xi
    mono_L := fun i hi h t ht => (H i hi t ht).mono_L h
    ode_L := fun i hi h t ht => (H i hi t ht).ode_L h
    ode_z := fun i hi h t ht => (H i hi t ht).ode_z h
    alg_R := fun i hi t ht => (H i hi t ht).alg_R
    ode_R := fun i hi t ht => (H i hi t ht).ode_R }

theorem reach (hF : Facts) (hj : j < nJ) : Reach (Numerics.sigma j) (given j) := by
  induction j with
  --> hj : 0 < nJ  ⊢ Reach (sigma 0) (given 0)
  | zero => simpa [Numerics.sigma, given, lam_def] using Reach.base
  | succ j ih =>
    --> ih : j < nJ → Reach (sigma j) (given j);  hj : j + 1 < nJ  ⊢ Reach (sigma (j + 1)) (given (j + 1))
    have hj' : j < nJ := by omega
    convert (ih hj').next (cert_valid hF hj') using 1
    --> ⊢ sigma (j + 1) = -sigma j
    · unfold Numerics.sigma
      --> ⊢ (if (j + 1) % 2 = 0 then -1 else 1) = -if j % 2 = 0 then -1 else 1
      split_ifs <;> first | omega | simp
    --> ⊢ given (j + 1) = (cert j).R0
    · simp [given, cert_R0 hF hj']

theorem total_sound (hF : Facts) (hj : j < nJ) :
    Numerics.sigma j * (cert j).intF ≤ Numerics.sigma j * total j 0 ∧
    Numerics.sigma j * (cert j).intR ≤ Numerics.sigma j * total j 1 ∧
    Numerics.sigma j * (cert j).intJ ≤ Numerics.sigma j * total j 2 := by
  have key (g : ℕ) (hg : g < 3) :
      Numerics.sigma j * ∑ i ∈ range nP, ∫ t in node j i..node j (i + 1), integ j i g t ≤
        Numerics.sigma j * total j g := by
    rw [total, mul_sum, mul_sum]
    --> ⊢ ∑ i ∈ range nP, sigma j * … ≤ ∑ i ∈ range nP, sigma j * piece j i g
    exact sum_le_sum fun i hi => (pieces_sound hF hj (mem_range.1 hi) hg).2
  exact ⟨key 0 (by omega), key 1 (by omega), key 2 (by omega)⟩

theorem encloses (hF : Facts) {lo hi : ℝ} (hlo : lo ≤ lowerEnd) (hhi : upperEnd ≤ hi) :
    Encloses lo hi := by
  obtain ⟨⟨h2, heven, -⟩, -, -, -, -, -, -, -, ⟨hpos, -⟩, -⟩ := id hF
  --> h2 : 2 ≤ nJ;  heven : nJ % 2 = 0;  hpos : 0 ≤ polyAt (nJ - 2) 0 3 (-1)
  have hp : nJ - 1 < nJ := by omega
  have hm : nJ - 2 < nJ := by omega
  have sp : Numerics.sigma (nJ - 1) = 1 := if_neg (by omega)
  have sm : Numerics.sigma (nJ - 2) = -1 := if_pos (by omega)
  obtain ⟨p0, p1, p2⟩ := total_sound hF hp
  --> p0 : sigma (nJ - 1) * (cert (nJ - 1)).intF ≤ sigma (nJ - 1) * total (nJ - 1) 0
  --> p1 : sigma (nJ - 1) * (cert (nJ - 1)).intR ≤ sigma (nJ - 1) * total (nJ - 1) 1
  --> p2 : sigma (nJ - 1) * (cert (nJ - 1)).intJ ≤ sigma (nJ - 1) * total (nJ - 1) 2
  obtain ⟨m0, m1, m2⟩ := total_sound hF hm
  --> m0 : sigma (nJ - 2) * (cert (nJ - 2)).intF ≤ sigma (nJ - 2) * total (nJ - 2) 0
  --> m1 : sigma (nJ - 2) * (cert (nJ - 2)).intR ≤ sigma (nJ - 2) * total (nJ - 2) 1
  --> m2 : sigma (nJ - 2) * (cert (nJ - 2)).intJ ≤ sigma (nJ - 2) * total (nJ - 2) 2
  rw [sp] at p0 p1 p2
  --> p0 : 1 * (cert (nJ - 1)).intF ≤ 1 * total (nJ - 1) 0
  --> p1 : 1 * (cert (nJ - 1)).intR ≤ 1 * total (nJ - 1) 1
  --> p2 : 1 * (cert (nJ - 1)).intJ ≤ 1 * total (nJ - 1) 2
  rw [sm] at m0 m1 m2
  --> m0 : -1 * (cert (nJ - 2)).intF ≤ -1 * total (nJ - 2) 0
  --> m1 : -1 * (cert (nJ - 2)).intR ≤ -1 * total (nJ - 2) 1
  --> m2 : -1 * (cert (nJ - 2)).intJ ≤ -1 * total (nJ - 2) 2
  refine ⟨cert (nJ - 1), cert (nJ - 2), _, _, sp ▸ reach hF hp, sp ▸ cert_valid hF hp,
    sm ▸ reach hF hm, sm ▸ cert_valid hF hm, ?_⟩
  --> ⊢ 0 ≤ (cert (nJ - 2)).R0 ∧ lo ≤ (cert (nJ - 2)).R0 ^ 2 / 2 + (cert (nJ - 2)).intR - (cert (nJ - 1)).intJ - lam * ((cert (nJ - 1)).intF - (cert (nJ - 2)).intF) - 2 / 10 ^ 22 ∧ (cert (nJ - 1)).R0 ^ 2 / 2 + (cert (nJ - 1)).intR - (cert (nJ - 2)).intJ + lam * ((cert (nJ - 1)).R0 - (cert (nJ - 2)).R0) + 2 / 10 ^ 22 ≤ hi
  rw [cert_R0 hF hp, cert_R0 hF hm, lam_def]
  --> ⊢ 0 ≤ polyAt (nJ - 2) 0 3 (-1) ∧ lo ≤ polyAt (nJ - 2) 0 3 (-1) ^ 2 / 2 + (cert (nJ - 2)).intR - (cert (nJ - 1)).intJ - 2048 * … - 2 / 10 ^ 22 ∧ polyAt (nJ - 1) 0 3 (-1) ^ 2 / 2 + (cert (nJ - 1)).intR - (cert (nJ - 2)).intJ + 2048 * (polyAt (nJ - 1) 0 3 (-1) - polyAt (nJ - 2) 0 3 (-1)) + 2 / 10 ^ 22 ≤ hi
  rw [lowerEnd] at hlo
  --> hlo : lo ≤ polyAt (nJ - 2) 0 3 (-1) ^ 2 / 2 + total (nJ - 2) 1 - total (nJ - 1) 2 - 2048 * (total (nJ - 1) 0 - total (nJ - 2) 0) - 2 / 10 ^ 22
  rw [upperEnd] at hhi
  --> hhi : polyAt (nJ - 1) 0 3 (-1) ^ 2 / 2 + total (nJ - 1) 1 - total (nJ - 2) 2 + 2048 * (polyAt (nJ - 1) 0 3 (-1) - polyAt (nJ - 2) 0 3 (-1)) + 2 / 10 ^ 22 ≤ hi
  exact ⟨hpos, by linarith, by linarith⟩

end

end St.TM

end

section -- St.NumSound


/-! # Interface: the numerical facts enclose the energy (owner: helper2) -/

namespace St

theorem encloses_of_facts : Facts → Encloses 0.47742562032148794022 0.47742562032148794024 := by
  intro hF
  --> hF : Facts
  obtain ⟨-, -, -, -, -, -, -, -, ⟨-, hlo, hhi⟩, -⟩ := id hF
  --> hlo : 0.47742562032148794022 ≤ Numerics.lowerEnd;  hhi : Numerics.upperEnd ≤ 0.47742562032148794024
  exact TM.encloses hF hlo hhi

end St

end

section -- St.Signs



/-! # The numerical facts imply the sign conditions (owner: helper1)

The truncated series is re-expanded at the corner of each cell of a grid with spacing `1 / 8`. -/

namespace St.Sg

open Finset Numerics

/-- `A` lies in the cell number `i`. -/
def InCell (i : ℕ) (A : ℝ) : Prop := (i : ℝ) / 8 ≤ A ∧ A ≤ ((i + 1 : ℕ) : ℝ) / 8

theorem exists_cell (n : ℕ) {A : ℝ} (h0 : 0 ≤ A) (h1 : A ≤ ((n + 1 : ℕ) : ℝ) / 8) :
    ∃ i < n + 1, InCell i A := by
  induction n with
  --> h1 : A ≤ ↑(0 + 1) / 8  ⊢ ∃ i < 0 + 1, InCell i A
  | zero => exact ⟨0, one_pos, by simpa using h0, h1⟩
  | succ n ih =>
    --> ih : A ≤ ↑(n + 1) / 8 → ∃ i < n + 1, InCell i A;  h1 : A ≤ ↑(n + 1 + 1) / 8
    --> ⊢ ∃ i < n + 1 + 1, InCell i A
    rcases le_total A (((n + 1 : ℕ) : ℝ) / 8) with h | h
    --> h : A ≤ ↑(n + 1) / 8
    · obtain ⟨i, hi, hA⟩ := ih h
      --> i : ℕ;  hi : i < n + 1;  hA : InCell i A
      exact ⟨i, by omega, hA⟩
    --> h : ↑(n + 1) / 8 ≤ A
    · exact ⟨n + 1, by omega, h, h1⟩

theorem InCell.abs_le {i n : ℕ} {A : ℝ} (h : InCell i A) (hi : i < n) : |A| ≤ n / 8 := by
  rw [abs_of_nonneg (le_trans (by positivity) h.1)]
  --> ⊢ A ≤ ↑n / 8
  exact h.2.trans (by gcongr; /-> ⊢ i + 1 ≤ n -/ exact hi)

theorem pow_eq_sum (i : ℕ) (A : ℝ) {j N : ℕ} (hj : j ∈ range N) :
    A ^ j = ∑ l ∈ range N, sgShift i j l * (8 * A - i) ^ l := by
  have e : A ^ j = (8 * A - i + i) ^ j / 8 ^ j := by rw [← div_pow]; congr 1; /-> ⊢ A = (8 * A - ↑i + ↑i) / 8 -/ ring
  rw [e, add_pow, sum_div, sum_subset (range_mono (mem_range.1 hj))]
  --> ⊢ ∑ x ∈ range N, (8 * A - ↑i) ^ x * ↑i ^ (j - x) * ↑(j.choose x) / 8 ^ j = …
  · exact sum_congr rfl fun l _ => by rw [sgShift]; /-> l : ℕ;  x✝ : l ∈ range N  ⊢ (8 * A - ↑i) ^ l * ↑i ^ (j - l) * ↑(j.choose l) / 8 ^ j = ↑i ^ (j - l) * ↑(j.choose l) / 8 ^ j * (8 * A - ↑i) ^ l -/ ring
  --> ⊢ ∀ x ∈ range N, x ∉ range j.succ → (8 * A - ↑i) ^ x * ↑i ^ (j - x) * ↑(j.choose x) / 8 ^ j = 0
  · intro l _ hl
    --> l : ℕ;  a✝ : l ∈ range N;  hl : l ∉ range j.succ
    --> ⊢ (8 * A - ↑i) ^ l * ↑i ^ (j - l) * ↑(j.choose l) / 8 ^ j = 0
    simp [Nat.choose_eq_zero_of_lt (show j < l by simpa using hl)]

theorem serN_eq (r s ia ib : ℕ) (A B : ℝ) :
    serN r s A B = ∑ l ∈ range 40, ∑ m ∈ range 40,
      (∑ k ∈ range 40, (∑ j ∈ range 40, sgCoef r s k j * sgShift ia j l) * sgShift ib k m) *
        ((8 * B - ib) ^ m * (8 * A - ia) ^ l) := by
  simp only [serN, sum_mul]
  --> ⊢ ∑ k ∈ range 40, ∑ j ∈ range 40, coef r s k j * B ^ k * A ^ j = ∑ x ∈ range 40, ∑ x_1 ∈ range 40, ∑ x_2 ∈ range 40, ∑ i ∈ range 40, sgCoef r s x_2 i * sgShift ia i x * sgShift ib x_2 x_1 * ((8 * B - ↑ib) ^ x_1 * (8 * A - ↑ia) ^ x)
  rw [sum_comm_cycle]
  --> ⊢ … = ∑ z ∈ range 40, ∑ x ∈ range 40, ∑ y ∈ range 40, ∑ i ∈ range 40, sgCoef r s z i * sgShift ia i x * sgShift ib z y * ((8 * B - ↑ib) ^ y * (8 * A - ↑ia) ^ x)
  refine sum_congr rfl fun k hk => ?_
  --> k : ℕ;  hk : k ∈ range 40
  --> ⊢ … = ∑ x ∈ range 40, ∑ y ∈ range 40, ∑ i ∈ range 40, sgCoef r s k i * sgShift ia i x * sgShift ib k y * …
  rw [sum_comm_cycle]
  --> ⊢ … = ∑ z ∈ range 40, ∑ x ∈ range 40, ∑ y ∈ range 40, sgCoef r s k z * sgShift ia z x * sgShift ib k y * …
  refine sum_congr rfl fun j hj => ?_
  --> j : ℕ;  hj : j ∈ range 40
  --> ⊢ coef r s k j * B ^ k * A ^ j = ∑ x ∈ range 40, ∑ y ∈ range 40, sgCoef r s k j * sgShift ia j x * sgShift ib k y * …
  rw [pow_eq_sum ia A hj, mul_sum]
  --> ⊢ ∑ i ∈ range 40, coef r s k j * B ^ k * (sgShift ia j i * (8 * A - ↑ia) ^ i) = …
  refine sum_congr rfl fun l _ => ?_
  --> l : ℕ;  x✝ : l ∈ range 40
  --> ⊢ coef r s k j * B ^ k * (sgShift ia j l * (8 * A - ↑ia) ^ l) = ∑ y ∈ range 40, sgCoef r s k j * sgShift ia j l * sgShift ib k y * ((8 * B - ↑ib) ^ y * (8 * A - ↑ia) ^ l)
  rw [pow_eq_sum ib B hk, mul_sum, sum_mul]
  --> ⊢ ∑ i ∈ range 40, coef r s k j * (sgShift ib k i * (8 * B - ↑ib) ^ i) * … = …
  refine sum_congr rfl fun m _ => ?_
  --> m : ℕ;  x✝ : m ∈ range 40
  --> ⊢ coef r s k j * (sgShift ib k m * (8 * B - ↑ib) ^ m) * … = sgCoef r s k j * sgShift ia j l * sgShift ib k m * ((8 * B - ↑ib) ^ m * (8 * A - ↑ia) ^ l)
  rw [show sgCoef r s k j = St.coef r s k j from rfl]
  --> ⊢ … = coef r s k j * sgShift ia j l * sgShift ib k m * …
  ring

theorem term_le {ia ib : ℕ} {A B : ℝ} (hA : InCell ia A) (hB : InCell ib B) (d : ℝ) (m l : ℕ) :
    d * ((8 * B - ib) ^ m * (8 * A - ia) ^ l) ≤ max (d * 0 ^ (m + l)) d := by
  have a0 : 0 ≤ 8 * A - ia := by linarith [hA.1]
  have b0 : 0 ≤ 8 * B - ib := by linarith [hB.1]
  have a1 : 8 * A - ia ≤ 1 := by linarith [hA.2, Nat.cast_add_one (R := ℝ) ia]
  have b1 : 8 * B - ib ≤ 1 := by linarith [hB.2, Nat.cast_add_one (R := ℝ) ib]
  rcases le_total d 0 with h | h
  --> h : d ≤ 0
  · exact le_max_of_le_left (mul_le_mul_of_nonpos_left (by rw [pow_add]; gcongr) h)
  --> h : 0 ≤ d
  · exact le_max_of_le_right (mul_le_of_le_one_right h
      (mul_le_one₀ (pow_le_one₀ b0 b1) (by positivity) (pow_le_one₀ a0 a1)))

theorem le_sgMax {ia ib r : ℕ} {A B c : ℝ} (ha : ia < 32) (hb : ib < 9) (hA : InCell ia A)
    (hB : InCell ib B) (hc : |c| = 1) (hr : r ≤ 3) (s : ℕ) :
    c * St.ser r s A B ≤ sgMax c r s ia ib := by
  have h := ser_trunc_large hr s ((hA.abs_le ha).trans (by norm_num))
    ((hB.abs_le hb).trans (by norm_num))
  --> h : |ser r s A B - serN r s A B| ≤ 1 / 10 ^ 4
  rw [← add_sub_cancel (serN r s A B) (St.ser r s A B), mul_add, sgMax]
  --> ⊢ c * serN r s A B + c * (ser r s A B - serN r s A B) ≤ ∑ l ∈ range 40, ∑ m ∈ range 40, max ((fun m l => c * ∑ k ∈ range 40, (fun k l => ∑ j ∈ range 40, sgCoef r s k j * sgShift ia j l) k l * sgShift ib k m) m l * 0 ^ (m + l)) ((fun m l => c * ∑ k ∈ range 40, (fun k l => ∑ j ∈ range 40, sgCoef r s k j * sgShift ia j l) k l * sgShift ib k m) m l) + 1e-4
  refine add_le_add ?_ ((le_abs_self _).trans ?_)
  --> ⊢ c * serN r s A B ≤ …
  · rw [serN_eq, mul_sum]
    --> ⊢ ∑ i ∈ range 40, c * ∑ m ∈ range 40, (∑ k ∈ range 40, (∑ j ∈ range 40, sgCoef r s k j * sgShift ?refine_1.ia j i) * sgShift ?refine_1.ib k m) * ((8 * B - ↑?refine_1.ib) ^ m * (8 * A - ↑?refine_1.ia) ^ i) ≤ …
    refine sum_le_sum fun l _ => ?_
    --> l : ℕ;  x✝ : l ∈ range 40
    --> ⊢ c * ∑ m ∈ range 40, (∑ k ∈ range 40, (∑ j ∈ range 40, sgCoef r s k j * sgShift ?refine_1.ia j l) * sgShift ?refine_1.ib k m) * ((8 * B - ↑?refine_1.ib) ^ m * (8 * A - ↑?refine_1.ia) ^ l) ≤ …
    rw [mul_sum]
    --> ⊢ ∑ i ∈ range 40, c * ((∑ k ∈ range 40, … * sgShift ?refine_1.ib k i) * ((8 * B - ↑?refine_1.ib) ^ i * (8 * A - ↑?refine_1.ia) ^ l)) ≤ …
    refine sum_le_sum fun m _ => ?_
    --> m : ℕ;  x✝ : m ∈ range 40
    --> ⊢ c * ((∑ k ∈ range 40, … * sgShift ?refine_1.ib k m) * ((8 * B - ↑?refine_1.ib) ^ m * (8 * A - ↑?refine_1.ia) ^ l)) ≤ …
    rw [← mul_assoc]
    --> ⊢ (c * ∑ k ∈ range 40, …) * … ≤ …
    exact term_le hA hB _ m l
  --> ⊢ |c * (ser r s A B - serN r s A B)| ≤ 1e-4
  · rw [abs_mul, hc]
    --> ⊢ 1 * |ser r s A B - serN r s A B| ≤ 1e-4
    linarith

theorem ser_pos {ia ib r s : ℕ} {A B : ℝ} (ha : ia < 32) (hb : ib < 9) (hA : InCell ia A)
    (hB : InCell ib B) (hr : r ≤ 3) (h : sgMax (-1) r s ia ib < 0) : 0 < St.ser r s A B := by
  linarith [le_sgMax (c := -1) ha hb hA hB (by simp) hr s]

theorem mul_ser_le {ia ib r : ℕ} {A B x y : ℝ} (ha : ia < 32) (hb : ib < 9) (hA : InCell ia A)
    (hB : InCell ib B) (hr : r ≤ 3) (s : ℕ) (hx : 0 ≤ x) (hy : x ≤ y) :
    x * St.ser r s A B ≤ y * |sgMax 1 r s ia ib| := by
  have h := (le_sgMax ha hb hA hB abs_one hr s).trans (le_abs_self _)
  --> h : 1 * ser r s A B ≤ |sgMax 1 r s ia ib|
  rw [one_mul] at h
  --> h : ser r s A B ≤ |sgMax 1 r s ia ib|
  exact (mul_le_mul_of_nonneg_left h hx).trans (mul_le_mul_of_nonneg_right hy (abs_nonneg _))

theorem signs (h1 : ∀ ia < 32, ∀ ib < 9, sgMax (-1) 3 2 ia ib < 0)
    (h2 : ∀ ia < 12, ∀ ib < 9, sgMax (-1) 2 0 ia ib < 0 ∧ sgMax (-1) 3 1 ia ib < 0 ∧
      ((ib + 1 : ℕ) : ℝ) / 8 * |sgMax 1 2 1 ia ib| < 1 ∧
      ((ib + 1 : ℕ) : ℝ) / 8 * |sgMax 1 2 2 ia ib| +
        ((ia + 1 : ℕ) : ℝ) / 8 * (((ib + 1 : ℕ) : ℝ) / 8) * |sgMax 1 3 3 ia ib| < 1) : Signs := by
  have key : ∀ A ∈ Set.Icc (0 : ℝ) (3 / 2), ∀ B ∈ Set.Icc (0 : ℝ) (9 / 8),
      0 < St.ser 2 0 A B ∧ 0 < St.ser 3 1 A B ∧ B * St.ser 2 1 A B < 1 ∧
        B * St.ser 2 2 A B + A * B * St.ser 3 3 A B < 1 := by
    intro A a B b
    --> A : ℝ;  a : A ∈ Set.Icc 0 (3 / 2);  B : ℝ;  b : B ∈ Set.Icc 0 (9 / 8)
    obtain ⟨ia, ha', hA⟩ := exists_cell 11 a.1 (a.2.trans (by norm_num))
    --> ia : ℕ;  ha' : ia < 11 + 1;  hA : InCell ia A
    obtain ⟨ib, hb, hB⟩ := exists_cell 8 b.1 (b.2.trans (by norm_num))
    --> ib : ℕ;  hb : ib < 8 + 1;  hB : InCell ib B
    obtain ⟨k1, k2, k3, k4⟩ := h2 ia ha' ib hb
    --> k1 : sgMax (-1) 2 0 ia ib < 0;  k2 : sgMax (-1) 3 1 ia ib < 0
    --> k3 : ↑(ib + 1) / 8 * |sgMax 1 2 1 ia ib| < 1
    --> k4 : ↑(ib + 1) / 8 * |sgMax 1 2 2 ia ib| + ↑(ia + 1) / 8 * (↑(ib + 1) / 8) * |sgMax 1 3 3 ia ib| < 1
    have ha : ia < 32 := by omega
    refine ⟨ser_pos ha hb hA hB (by omega) k1, ser_pos ha hb hA hB le_rfl k2,
      (mul_ser_le ha hb hA hB (by omega) _ b.1 hB.2).trans_lt k3, lt_of_le_of_lt ?_ k4⟩
    --> ⊢ … ≤ ↑(ib + 1) / 8 * |sgMax 1 2 2 ia ib| + ↑(ia + 1) / 8 * (↑(ib + 1) / 8) * |sgMax 1 3 3 ia ib|
    exact add_le_add (mul_ser_le ha hb hA hB (by omega) _ b.1 hB.2)
      (mul_ser_le ha hb hA hB le_rfl _ (mul_nonneg a.1 b.1)
        (mul_le_mul hA.2 hB.2 b.1 (a.1.trans hA.2)))
  refine ⟨fun A a B b => (key A a B b).1, fun A a B b => (key A a B b).2.2.1,
    fun A a B b => (key A a B b).2.1, fun A a B b => ?_, fun A a B b => (key A a B b).2.2.2⟩
  --> A : ℝ;  a : A ∈ Set.Icc 0 4;  B : ℝ;  b : B ∈ Set.Icc 0 (9 / 8)  ⊢ 0 < ser 3 2 A B
  obtain ⟨ia, ha, hA⟩ := exists_cell 31 a.1 (a.2.trans (by norm_num))
  --> ia : ℕ;  ha : ia < 31 + 1;  hA : InCell ia A
  obtain ⟨ib, hb, hB⟩ := exists_cell 8 b.1 (b.2.trans (by norm_num))
  --> ib : ℕ;  hb : ib < 8 + 1;  hB : InCell ib B
  exact ser_pos ha hb hA hB le_rfl (h1 ia ha ib hb)

end St.Sg

theorem St.signs_of_facts : Facts → St.Signs := by
  intro h
  --> h : Facts
  unfold Facts at h
  casesm* _ ∧ _
  --> left✝¹⁴ : 2 ≤ Numerics.nJ
  --> left✝¹³ : ∀ j < Numerics.nJ, Numerics.node j 0 = 0 ∧ Numerics.node j Numerics.nP = 2048 ∧ ∀ i < Numerics.nP, Numerics.node j i < Numerics.node j (i + 1)
  --> left✝¹² : Numerics.nJ % 2 = 0
  --> left✝¹¹ : ∀ j < Numerics.nJ, ∀ k < Numerics.nD, Numerics.poly j 0 0 (k + 1) = 0 ∧ Numerics.poly j 0 1 (k + 1) = 0
  --> left✝¹⁰ : 2 ≤ Numerics.nP
  --> left✝⁹ : ∀ j < Numerics.nJ, Numerics.sigma j * Numerics.poly j 0 0 0 < -(1 / 10 ^ 40)
  --> left✝⁸ : 2 ≤ Numerics.nD;  right✝² : Numerics.nD ≤ 65
  --> left✝⁷ : ∀ j < Numerics.nJ, 0 < Numerics.sigma j * (Numerics.given j + Numerics.poly j 0 0 0 * (Numerics.node j 1 + 1) - Numerics.poly j 0 1 0)
  --> left✝⁶ : ∀ j < Numerics.nJ, ∀ i < Numerics.nP - 1, ∀ f < 4, f = 2 ∨ 0 < Numerics.sigma j * (Numerics.polyAt j i f 1 - Numerics.polyAt j (i + 1) f (-1))
  --> left✝⁵ : ∀ j < Numerics.nJ, 0 < Numerics.sigma j * Numerics.polyAt j (Numerics.nP - 1) 3 1
  --> left✝⁴ : ∀ j < Numerics.nJ, ∀ i < Numerics.nP, 0 < Numerics.piece j i 3
  --> left✝³ : 0 ≤ Numerics.polyAt (Numerics.nJ - 2) 0 3 (-1)
  --> left✝² : ∀ ia < 32, ∀ ib < 9, Numerics.sgMax (-1) 3 2 ia ib < 0
  --> left✝¹ : 0.47742562032148794022 ≤ Numerics.lowerEnd
  --> right✝¹ : Numerics.upperEnd ≤ 0.47742562032148794024
  --> left✝ : ∀ ia < 12, ∀ ib < 9, Numerics.sgMax (-1) 2 0 ia ib < 0 ∧ Numerics.sgMax (-1) 3 1 ia ib < 0 ∧ ↑(ib + 1) / 8 * |Numerics.sgMax 1 2 1 ia ib| < 1 ∧ ↑(ib + 1) / 8 * |Numerics.sgMax 1 2 2 ia ib| + ↑(ia + 1) / 8 * (↑(ib + 1) / 8) * |Numerics.sgMax 1 3 3 ia ib| < 1
  --> right✝ : True
  apply St.Sg.signs <;> with_reducible assumption

end

section -- St.Defs.Msg


/-! # Cavity messages, sets of messages, and the distributional recursion -/

namespace St

open Real Set MeasureTheory TopologicalSpace Filter Topology
open scoped Nat Pointwise

noncomputable section

/-! ## Messages -/

/-- A cavity message. If `A`, `B` and `C` are the least costs of a subtree when its top vertex is left
alone, is given a connection, and must provide a connection, then `x = A - B` and `M = C - B`. -/
@[ext] structure Msg where
  x : ℝ
  M : ℝ
  x_nonneg : 0 ≤ x
  x_le : x ≤ M
  M_le : M ≤ lam

namespace Msg

/-- `C - A`, the cost of providing a connection. -/
def y (ξ : Msg) : ℝ := ξ.M - ξ.x

theorem M_nonneg (ξ : Msg) : 0 ≤ ξ.M := ξ.x_nonneg.trans ξ.x_le

theorem y_nonneg (ξ : Msg) : 0 ≤ ξ.y := sub_nonneg.2 ξ.x_le

theorem y_le (ξ : Msg) : ξ.y ≤ ξ.M := sub_le_self _ ξ.x_nonneg

instance : MetricSpace Msg :=
  MetricSpace.induced (fun ξ : Msg => (ξ.x, ξ.M))
    (fun _ _ h => Msg.ext (congrArg Prod.fst h) (congrArg Prod.snd h)) inferInstance

theorem isInducing : IsInducing fun ξ : Msg => (ξ.x, ξ.M) := ⟨rfl⟩

@[fun_prop] theorem continuous_x : Continuous Msg.x := isInducing.continuous.fst

@[fun_prop] theorem continuous_M : Continuous Msg.M := isInducing.continuous.snd

@[fun_prop] theorem continuous_y : Continuous Msg.y := continuous_M.sub continuous_x

theorem continuous_of {X : Type*} [TopologicalSpace X] {f : X → Msg}
    (hx : Continuous fun a => (f a).x) (hM : Continuous fun a => (f a).M) : Continuous f :=
  isInducing.continuous_iff.2 (hx.prodMk hM)

instance : CompactSpace Msg := by
  refine ⟨isInducing.isCompact_iff.2 ?_⟩
  --> ⊢ IsCompact ((fun ξ => (ξ.x, ξ.M)) '' univ)
  have h : (fun ξ : Msg => (ξ.x, ξ.M)) '' univ = Icc 0 lam ×ˢ Icc 0 lam ∩ {p | p.1 ≤ p.2} := by
    ext p
    --> p : ℝ × ℝ  ⊢ p ∈ (fun ξ => (ξ.x, ξ.M)) '' univ ↔ p ∈ Icc 0 lam ×ˢ Icc 0 lam ∩ {p | p.1 ≤ p.2}
    constructor
    --> ⊢ p ∈ (fun ξ => (ξ.x, ξ.M)) '' univ → p ∈ Icc 0 lam ×ˢ Icc 0 lam ∩ {p | p.1 ≤ p.2}
    · rintro ⟨ξ, -, rfl⟩
      --> ξ : Msg  ⊢ (fun ξ => (ξ.x, ξ.M)) ξ ∈ Icc 0 lam ×ˢ Icc 0 lam ∩ {p | p.1 ≤ p.2}
      exact ⟨⟨⟨ξ.x_nonneg, ξ.x_le.trans ξ.M_le⟩, ξ.M_nonneg, ξ.M_le⟩, ξ.x_le⟩
    --> ⊢ p ∈ Icc 0 lam ×ˢ Icc 0 lam ∩ {p | p.1 ≤ p.2} → p ∈ (fun ξ => (ξ.x, ξ.M)) '' univ
    · rintro ⟨⟨h1, h2⟩, h3⟩
      --> h3 : p ∈ {p | p.1 ≤ p.2};  h1 : p.1 ∈ Icc 0 lam;  h2 : p.2 ∈ Icc 0 lam
      exact ⟨⟨p.1, p.2, h1.1, h3, h2.2⟩, trivial, rfl⟩
  rw [h]
  --> ⊢ IsCompact (Icc 0 lam ×ˢ Icc 0 lam ∩ {p | p.1 ≤ p.2})
  exact (isCompact_Icc.prod isCompact_Icc).inter_right (isClosed_le continuous_fst continuous_snd)

/-- Gluing two subtrees at their top vertices. -/
instance : Mul Msg :=
  ⟨fun a b => ⟨min (a.x + b.x) (min a.M b.M), min a.M b.M,
    le_min (add_nonneg a.x_nonneg b.x_nonneg) (le_min a.M_nonneg b.M_nonneg), min_le_right _ _,
    (min_le_left _ _).trans a.M_le⟩⟩

instance : One Msg := ⟨⟨0, lam, le_rfl, lam_pos.le, le_rfl⟩⟩

theorem mul_x (a b : Msg) : (a * b).x = min (a.x + b.x) (min a.M b.M) := rfl

theorem mul_M (a b : Msg) : (a * b).M = min a.M b.M := rfl

@[simp] theorem one_x : (1 : Msg).x = 0 := rfl

@[simp] theorem one_M : (1 : Msg).M = lam := rfl

instance : CommMonoid Msg where
  mul_assoc a b c := by
    --> ⊢ a * b * c = a * (b * c)
    have := a.x_nonneg
    --> this : 0 ≤ a.x
    have := c.x_nonneg
    --> this : 0 ≤ c.x
    ext <;> simp only [mul_x, mul_M] <;> grind
  one_mul a := by ext <;> simp [mul_x, mul_M, a.M_le, a.x_le]
  mul_one a := by ext <;> simp [mul_x, mul_M, a.M_le, a.x_le]
  mul_comm a b := by ext <;> simp only [mul_x, mul_M, add_comm, min_comm]

instance : ContinuousMul Msg :=
  ⟨continuous_of (by simp only [mul_x]; fun_prop) (by simp only [mul_M]; /-> ⊢ Continuous fun a => min a.1.M a.2.M -/ fun_prop)⟩

/-- Hanging a subtree below a new non-terminal, by an edge of cost `w`. -/
def edge (w : ℝ) (ξ : Msg) : Msg :=
  ⟨min (max (ξ.x - w) 0) (min (max (w + ξ.y) ξ.M) lam), min (max (w + ξ.y) ξ.M) lam,
    le_min (le_max_right _ _) (le_min (le_max_of_le_right ξ.M_nonneg) lam_pos.le),
    min_le_right _ _, min_le_right _ _⟩

theorem edge_x (w : ℝ) (ξ : Msg) :
    (edge w ξ).x = min (max (ξ.x - w) 0) (min (max (w + ξ.y) ξ.M) lam) := rfl

theorem edge_M (w : ℝ) (ξ : Msg) : (edge w ξ).M = min (max (w + ξ.y) ξ.M) lam := rfl

@[fun_prop] theorem continuous_edge : Continuous fun p : ℝ × Msg => edge p.1 p.2 :=
  continuous_of (by simp only [edge_x]; fun_prop) (by simp only [edge_M]; /-> ⊢ Continuous fun a => min (max (a.1 + a.2.y) a.2.M) lam -/ fun_prop)

/-- The message of a vertex with own message `ξ₀`, and children `ξ i` at distances `w i`. -/
def comb {ι : Type*} [Fintype ι] (ξ₀ : Msg) (w : ι → ℝ) (ξ : ι → Msg) : Msg :=
  ξ₀ * ∏ i, edge (w i) (ξ i)

/-- An edge between two subtrees is worth using iff it costs less than this. -/
def thr (a b : Msg) : ℝ := a.x + b.x - min a.M b.M

end Msg

/-! ## Sets of messages -/

/-- The set of messages that a vertex can send, as the boundary conditions vary. -/
abbrev KS := NonemptyCompacts Msg

namespace KS

instance : MeasurableSpace KS := borel _

instance : BorelSpace KS := ⟨rfl⟩

instance : Mul KS :=
  ⟨fun S T => ⟨⟨(S : Set Msg) * T, S.isCompact.mul T.isCompact⟩, S.nonempty.mul T.nonempty⟩⟩

instance : One KS := ⟨{1}⟩

@[simp] theorem coe_mul (S T : KS) : ((S * T : KS) : Set Msg) = (S : Set Msg) * T := rfl

@[simp] theorem coe_one : ((1 : KS) : Set Msg) = 1 := rfl

instance : CommMonoid KS where
  mul_assoc _ _ _ := SetLike.coe_injective (mul_assoc (G := Set Msg) _ _ _)
  one_mul _ := SetLike.coe_injective (one_mul (M := Set Msg) _)
  mul_one _ := SetLike.coe_injective (mul_one (M := Set Msg) _)
  mul_comm _ _ := SetLike.coe_injective (mul_comm (G := Set Msg) _ _)

instance : ContinuousMul KS := by
  refine ⟨((continuous_mul (M := Msg)).nonemptyCompacts_map.comp
    NonemptyCompacts.continuous_prod).congr fun p => SetLike.coe_injective ?_⟩
  --> p : NonemptyCompacts Msg × NonemptyCompacts Msg
  --> ⊢ ↑((NonemptyCompacts.map (fun p => p.1 * p.2) ⋯ ∘ fun p => p.1 ×ˢ p.2) p) = ↑(p.1 * p.2)
  simp

def edge (w : ℝ) (S : KS) : KS := S.map (Msg.edge w) (by fun_prop)

@[simp] theorem coe_edge (w : ℝ) (S : KS) : (edge w S : Set Msg) = Msg.edge w '' S := rfl

@[fun_prop] theorem continuous_edge : Continuous fun p : ℝ × KS => edge p.1 p.2 :=
  Continuous.nonemptyCompacts_map' (g := fun (p : ℝ × KS) => Msg.edge p.1) continuous_snd
    (Msg.continuous_edge.comp (continuous_fst.fst.prodMk continuous_snd))

/-- The set of all messages. -/
def full : KS := ⟨⟨univ, isCompact_univ⟩, 1, trivial⟩

/-- The least value of `f` on `S`. -/
def lo (f : Msg → ℝ) (S : KS) : ℝ := sInf (f '' S)

/-- The greatest value of `f` on `S`. -/
def hi (f : Msg → ℝ) (S : KS) : ℝ := sSup (f '' S)

def xm (S : KS) : ℝ := lo Msg.x S
def xp (S : KS) : ℝ := hi Msg.x S
def ym (S : KS) : ℝ := lo Msg.y S
def yp (S : KS) : ℝ := hi Msg.y S
def Mm (S : KS) : ℝ := lo Msg.M S
def Mp (S : KS) : ℝ := hi Msg.M S

/-- The level of the corner `(x⁺, y⁻)`. It lies between `Mm` and `Mp`. -/
def Mt (S : KS) : ℝ := xp S + ym S

end KS

/-- The set of all `Msg.comb ξ₀ w ξ`, where `w i = (z i).1` and `ξ i ∈ (z i).2`. -/
def parent {ι : Type*} [Fintype ι] (ξ₀ : Msg) (z : ι → ℝ × KS) : KS :=
  {ξ₀} * ∏ i, KS.edge (z i).1 (z i).2

@[fun_prop] theorem continuous_parent {ι : Type*} [Fintype ι] (ξ₀ : Msg) :
    Continuous fun z : ι → ℝ × KS => parent ξ₀ z := by
  unfold parent; /-> ⊢ Continuous fun z => {ξ₀} * ∏ i, KS.edge (z i).1 (z i).2 -/ fun_prop

/-! ## Kinds of vertices -/

inductive Kind | root | term | steiner
  deriving DecidableEq

instance : Fintype Kind := ⟨{.root, .term, .steiner}, fun k => by cases k <;> simp⟩

theorem Kind.sum_univ {M : Type*} [AddCommMonoid M] (f : Kind → M) :
    ∑ k, f k = f .root + f .term + f .steiner := by
  change ∑ k ∈ {.root, .term, .steiner}, f k = _
  --> ⊢ ∑ k ∈ {root, term, steiner}, f k = f root + f term + f steiner
  simp [add_assoc]

/-- The message of an isolated vertex. -/
def Kind.msg : Kind → Msg
  | .root => ⟨0, 0, le_rfl, le_rfl, lam_pos.le⟩
  | .term => ⟨lam, lam, lam_pos.le, le_rfl, le_rfl⟩
  | .steiner => 1

def Kind.prob : Kind → ℝ
  | .root => 1 - exp (-eps)
  | .term => 1 / 4 * exp (-eps)
  | .steiner => 3 / 4 * exp (-eps)

/-! ## Poisson processes of finite intensity -/

/-- A finite list of points. -/
abbrev Conf (X : Type*) := Σ n : ℕ, Fin n → X

/-- The Poisson process with finite intensity `ν`. -/
def poi {X : Type*} [MeasurableSpace X] (ν : Measure X) : Measure (Conf X) :=
  Measure.sum fun n : ℕ => ENNReal.ofReal (exp (-ν.real univ) / (n ! : ℝ)) •
    (Measure.pi fun _ : Fin n => ν).map fun z => (⟨n, z⟩ : Conf X)

/-! ## The recursion for laws of sets -/

/-- The intensity of the children: the cost of the edge, and the child's set of messages. -/
abbrev child (μ : Measure KS) : Measure (ℝ × KS) := (volume.restrict (Ioc 0 lam)).prod μ

def stepAt (k : Kind) (μ : Measure KS) : Measure KS :=
  (poi (child μ)).map fun c => parent k.msg c.2

def step (μ : Measure KS) : Measure KS := ∑ k : Kind, ENNReal.ofReal k.prob • stepAt k μ

/-- The law of the set of messages when the boundary conditions at depth `d` are arbitrary. -/
def lawAt (d : ℕ) : Measure KS := step^[d] (Measure.dirac KS.full)

/-- `stepAt k (lawAt d)` tends weakly to `stepAt k μ`. -/
def IsLimit (μ : Measure KS) : Prop :=
  ∀ (k : Kind) (f : KS → ℝ), Continuous f →
    Tendsto (fun d => ∫ S, f S ∂stepAt k (lawAt d)) atTop (𝓝 (∫ S, f S ∂stepAt k μ))

/-! ## Functions of a law. The suffixes `m`, `p` and `t` stand for minus, plus and tilde. -/

def tailP (μ : Measure KS) (f : KS → ℝ) (t : ℝ) : ℝ := μ.real {S | t < f S}

abbrev Fm (μ : Measure KS) (t : ℝ) : ℝ := tailP μ KS.Mm t
abbrev Fp (μ : Measure KS) (t : ℝ) : ℝ := tailP μ KS.Mp t
abbrev Ft (μ : Measure KS) (t : ℝ) : ℝ := tailP μ KS.Mt t
abbrev Xm (μ : Measure KS) (t : ℝ) : ℝ := tailP μ KS.xm t
abbrev Xp (μ : Measure KS) (t : ℝ) : ℝ := tailP μ KS.xp t

def Rm (μ : Measure KS) (t : ℝ) : ℝ := ∫ u in t..lam, Xm μ u
def Rp (μ : Measure KS) (t : ℝ) : ℝ := ∫ u in t..lam, Xp μ u

def Hm (μ : Measure KS) (t u : ℝ) : ℝ := μ.real {S | t < KS.Mm S ∧ u < KS.xm S}
def Hp (μ : Measure KS) (t u : ℝ) : ℝ := μ.real {S | ∃ ξ ∈ S, t < ξ.M ∧ u < ξ.x}
def Ht (μ : Measure KS) (t u : ℝ) : ℝ := μ.real {S | t < KS.Mt S ∧ u < KS.xp S}

/-- `eps + E max x⁺ (t - y⁻)`. -/
def zetaP (μ : Measure KS) (t : ℝ) : ℝ := eps + Rp μ 0 + ∫ u in (0 : ℝ)..t, (1 - Ft μ u)

/-- `E x⁻ + E (t - M⁺)₊`. -/
def zetaM (μ : Measure KS) (t : ℝ) : ℝ := Rm μ 0 + ∫ u in (0 : ℝ)..t, (1 - Fp μ u)

def Jm (μ : Measure KS) (t : ℝ) : ℝ :=
  Fm μ t * Rm μ t + (∫ u in (0 : ℝ)..t, Hm μ t u * Hm μ t (t - u)) / 2

/-- The cost that the messages `(x⁻, M⁻)` predict. -/
def energy (μ : Measure KS) : ℝ :=
  Rm μ 0 ^ 2 / 2 + (∫ t in (0 : ℝ)..lam, Rm μ t) - ∫ t in (0 : ℝ)..lam, Jm μ t

end

end St

end

section -- St.Basic


/-! # Basic facts about messages, sets of messages and Poisson processes (owner: lead) -/

namespace St

open Real Set MeasureTheory TopologicalSpace Filter Topology
open scoped Nat Pointwise ENNReal

/-! ## Combining messages -/

namespace Msg

variable {ι : Type*}

theorem lt_mul_prod_M (a : Msg) (s : Finset ι) (f : ι → Msg) (t : ℝ) :
    t < (a * ∏ i ∈ s, f i).M ↔ t < a.M ∧ ∀ i ∈ s, t < (f i).M := by
  classical
  induction s using Finset.induction_on generalizing a with
  --> ⊢ t < (a * ∏ i ∈ ∅, f i).M ↔ t < a.M ∧ ∀ i ∈ ∅, t < (f i).M
  | empty => simp
  --> i : ι;  hi : i ∉ s;  ih : ∀ (a : Msg), t < (a * ∏ i ∈ s, f i).M ↔ t < a.M ∧ ∀ i ∈ s, t < (f i).M
  --> ⊢ t < (a * ∏ i ∈ insert i s, f i).M ↔ t < a.M ∧ ∀ i_1 ∈ insert i s, t < (f i_1).M
  | insert i s hi ih => rw [Finset.prod_insert hi, ← mul_assoc, ih]; /-> ⊢ (t < (a * f i).M ∧ ∀ i ∈ s, t < (f i).M) ↔ t < a.M ∧ ∀ i_1 ∈ insert i s, t < (f i_1).M -/ simp [mul_M, and_assoc]

theorem mul_prod_edge_x (a : Msg) (s : Finset ι) (w : ι → ℝ) (ξ : ι → Msg) :
    (a * ∏ i ∈ s, edge (w i) (ξ i)).x =
      min (a * ∏ i ∈ s, edge (w i) (ξ i)).M (a.x + ∑ i ∈ s, max ((ξ i).x - w i) 0) := by
  classical
  induction s using Finset.induction_on with
  --> ⊢ (a * ∏ i ∈ ∅, edge (w i) (ξ i)).x = min (a * ∏ i ∈ ∅, edge (w i) (ξ i)).M (a.x + ∑ i ∈ ∅, max ((ξ i).x - w i) 0)
  | empty => simp [a.x_le]
  | insert i s hi ih =>
    --> i : ι;  hi : i ∉ s
    --> ih : (a * ∏ i ∈ s, edge (w i) (ξ i)).x = min (a * ∏ i ∈ s, edge (w i) (ξ i)).M (a.x + ∑ i ∈ s, max ((ξ i).x - w i) 0)
    --> ⊢ (a * ∏ i ∈ insert i s, edge (w i) (ξ i)).x = min (a * ∏ i ∈ insert i s, edge (w i) (ξ i)).M (a.x + ∑ i ∈ insert i s, max ((ξ i).x - w i) 0)
    have h1 : 0 ≤ ∑ i ∈ s, max ((ξ i).x - w i) 0 := Finset.sum_nonneg fun _ _ => le_max_right _ _
    have h2 := le_max_right ((ξ i).x - w i) 0
    --> h2 : 0 ≤ max ((ξ i).x - w i) 0
    have h3 := a.x_nonneg
    --> h3 : 0 ≤ a.x
    have h4 := (a * ∏ i ∈ s, edge (w i) (ξ i)).M_nonneg
    --> h4 : 0 ≤ (a * ∏ i ∈ s, edge (w i) (ξ i)).M
    have h5 := (edge (w i) (ξ i)).M_nonneg
    --> h5 : 0 ≤ (edge (w i) (ξ i)).M
    rw [Finset.prod_insert hi, Finset.sum_insert hi, mul_left_comm, mul_x, mul_M (edge _ _), ih,
      edge_x, ← edge_M]
    --> ⊢ min (min (max ((ξ i).x - w i) 0) (edge (w i) (ξ i)).M + min (a * ∏ i ∈ s, edge (w i) (ξ i)).M (a.x + ∑ i ∈ s, max ((ξ i).x - w i) 0)) (min (edge (w i) (ξ i)).M (a * ∏ x ∈ s, edge (w x) (ξ x)).M) = min (min (edge (w i) (ξ i)).M (a * ∏ x ∈ s, edge (w x) (ξ x)).M) (a.x + (max ((ξ i).x - w i) 0 + ∑ x ∈ s, max ((ξ x).x - w x) 0))
    generalize max ((ξ i).x - w i) 0 = g at *
    --> g : ℝ;  h2 : 0 ≤ g
    --> ⊢ min (min g (edge (w i) (ξ i)).M + …) … = min … (a.x + (g + ∑ x ∈ s, max ((ξ x).x - w x) 0))
    generalize ∑ i ∈ s, max ((ξ i).x - w i) 0 = G at *
    --> G : ℝ;  ih : (a * ∏ i ∈ s, edge (w i) (ξ i)).x = min (a * ∏ i ∈ s, edge (w i) (ξ i)).M (a.x + G)
    --> h1 : 0 ≤ G
    --> ⊢ min (min g (edge (w i) (ξ i)).M + min (a * ∏ i ∈ s, edge (w i) (ξ i)).M (a.x + G)) … = min … (a.x + (g + G))
    clear ih
    grind

variable [Fintype ι] (ξ₀ : Msg) (w : ι → ℝ) (ξ : ι → Msg)

theorem lt_comb_M (t : ℝ) :
    t < (comb ξ₀ w ξ).M ↔ t < ξ₀.M ∧ ∀ i, t < max (w i + (ξ i).y) (ξ i).M := by
  rw [comb, lt_mul_prod_M]
  --> ⊢ (t < ξ₀.M ∧ ∀ i ∈ Finset.univ, t < (edge (w i) (ξ i)).M) ↔ …
  refine and_congr_right fun h => ?_
  --> h : t < ξ₀.M
  --> ⊢ (∀ i ∈ Finset.univ, t < (edge (w i) (ξ i)).M) ↔ ∀ (i : ι), t < max (w i + (ξ i).y) (ξ i).M
  simp [edge_M, h.trans_le ξ₀.M_le]

theorem comb_M_le_iff (t : ℝ) :
    (comb ξ₀ w ξ).M ≤ t ↔ ξ₀.M ≤ t ∨ ∃ i, max (w i + (ξ i).y) (ξ i).M ≤ t := by
  rw [← not_lt, lt_comb_M, not_and_or, not_forall]
  --> ⊢ (¬t < ξ₀.M ∨ ∃ x, ¬t < max (w x + (ξ x).y) (ξ x).M) ↔ ξ₀.M ≤ t ∨ ∃ i, max (w i + (ξ i).y) (ξ i).M ≤ t
  simp only [not_lt]

theorem comb_M_le_self : (comb ξ₀ w ξ).M ≤ ξ₀.M := (comb_M_le_iff ..).2 (.inl le_rfl)

theorem comb_M_le (i : ι) : (comb ξ₀ w ξ).M ≤ max (w i + (ξ i).y) (ξ i).M :=
  (comb_M_le_iff ..).2 (.inr ⟨i, le_rfl⟩)

theorem comb_M_eq :
    (comb ξ₀ w ξ).M = ξ₀.M ∨ ∃ i, (comb ξ₀ w ξ).M = max (w i + (ξ i).y) (ξ i).M := by
  rcases (comb_M_le_iff ξ₀ w ξ _).1 le_rfl with h | ⟨i, h⟩
  --> h : ξ₀.M ≤ (ξ₀.comb w ξ).M
  · exact .inl (le_antisymm (comb_M_le_self ..) h)
  --> i : ι;  h : max (w i + (ξ i).y) (ξ i).M ≤ (ξ₀.comb w ξ).M
  · exact .inr ⟨i, le_antisymm (comb_M_le ..) h⟩

theorem comb_x :
    (comb ξ₀ w ξ).x = min (comb ξ₀ w ξ).M (ξ₀.x + ∑ i, max ((ξ i).x - w i) 0) :=
  mul_prod_edge_x ..

/-- `m = a + g`. -/
theorem max_eq_add_gain (w : ℝ) (ξ : Msg) : max (w + ξ.y) ξ.M = w + ξ.y + max (ξ.x - w) 0 := by
  unfold y; /-> ⊢ max (w + (ξ.M - ξ.x)) ξ.M = w + (ξ.M - ξ.x) + max (ξ.x - w) 0 -/ grind

end Msg

theorem KS.coe_prod {ι : Type*} (s : Finset ι) (f : ι → KS) :
    ((∏ i ∈ s, f i : KS) : Set Msg) = ∏ i ∈ s, (f i : Set Msg) :=
  map_prod (⟨⟨SetLike.coe, rfl⟩, fun _ _ => rfl⟩ : KS →* Set Msg) f s

theorem mem_parent {ι : Type*} [Fintype ι] {ξ₀ ζ : Msg} {z : ι → ℝ × KS} :
    ζ ∈ parent ξ₀ z ↔
      ∃ ξ : ι → Msg, (∀ i, ξ i ∈ (z i).2) ∧ Msg.comb ξ₀ (fun i => (z i).1) ξ = ζ := by
  rw [← SetLike.mem_coe, parent, KS.coe_mul, KS.coe_prod, NonemptyCompacts.coe_singleton,
    singleton_mul]
  --> ⊢ ζ ∈ (fun x => ξ₀ * x) '' ∏ i, ↑(KS.edge (z i).1 (z i).2) ↔ …
  simp only [mem_image, mem_fintype_prod, KS.coe_edge]
  --> ⊢ (∃ x, (∃ g, ∃ (_ : ∀ (i : ι), ∃ x ∈ ↑(z i).2, Msg.edge (z i).1 x = g i), ∏ i, g i = x) ∧ ξ₀ * x = ζ) ↔ …
  constructor
  --> ⊢ (∃ x, (∃ g, ∃ (_ : ∀ (i : ι), ∃ x ∈ ↑(z i).2, Msg.edge (z i).1 x = g i), ∏ i, g i = x) ∧ ξ₀ * x = ζ) → ∃ ξ, (∀ (i : ι), ξ i ∈ (z i).2) ∧ ξ₀.comb (fun i => (z i).1) ξ = ζ
  · rintro ⟨_, ⟨g, hg, rfl⟩, rfl⟩
    --> g : ι → Msg;  hg : ∀ (i : ι), ∃ x ∈ ↑(z i).2, Msg.edge (z i).1 x = g i
    --> ⊢ ∃ ξ, (∀ (i : ι), ξ i ∈ (z i).2) ∧ ξ₀.comb (fun i => (z i).1) ξ = ξ₀ * ∏ i, g i
    choose ξ h1 h2 using hg
    --> ξ : ι → Msg;  h1 : ∀ (i : ι), ξ i ∈ ↑(z i).2;  h2 : ∀ (i : ι), Msg.edge (z i).1 (ξ i) = g i
    exact ⟨ξ, h1, by simp [Msg.comb, h2]⟩
  --> ⊢ (∃ ξ, …) → ∃ x, (∃ g, ∃ (_ : ∀ (i : ι), ∃ x ∈ ↑(z i).2, Msg.edge (z i).1 x = g i), ∏ i, g i = x) ∧ ξ₀ * x = ζ
  · rintro ⟨ξ, h, rfl⟩
    --> ξ : ι → Msg;  h : ∀ (i : ι), ξ i ∈ (z i).2  ⊢ ∃ x, … ∧ ξ₀ * x = ξ₀.comb (fun i => (z i).1) ξ
    exact ⟨_, ⟨_, fun i => ⟨_, h i, rfl⟩, rfl⟩, rfl⟩

@[simp] theorem Kind.root_x : Kind.root.msg.x = 0 := rfl
@[simp] theorem Kind.root_M : Kind.root.msg.M = 0 := rfl
@[simp] theorem Kind.term_x : Kind.term.msg.x = lam := rfl
@[simp] theorem Kind.term_M : Kind.term.msg.M = lam := rfl
@[simp] theorem Kind.steiner_x : Kind.steiner.msg.x = 0 := rfl
@[simp] theorem Kind.steiner_M : Kind.steiner.msg.M = lam := rfl

theorem Kind.prob_pos (k : Kind) : 0 < k.prob := by
  cases k <;> simp [Kind.prob, eps_pos, exp_pos]

theorem Kind.sum_prob : ∑ k : Kind, k.prob = 1 := by
  simp only [Kind.sum_univ, Kind.prob]; /-> ⊢ 1 - rexp (-eps) + 1 / 4 * rexp (-eps) + 3 / 4 * rexp (-eps) = 1 -/ ring

/-! ## Extreme values on a set of messages -/

namespace KS

variable {f : Msg → ℝ} {S : KS} {ξ : Msg} {t : ℝ}

theorem lo_le (hf : Continuous f) (h : ξ ∈ S) : lo f S ≤ f ξ :=
  csInf_le (S.isCompact.image hf).bddBelow ⟨ξ, h, rfl⟩

theorem le_hi (hf : Continuous f) (h : ξ ∈ S) : f ξ ≤ hi f S :=
  le_csSup (S.isCompact.image hf).bddAbove ⟨ξ, h, rfl⟩

theorem exists_lo (hf : Continuous f) (S : KS) : ∃ ξ ∈ S, f ξ = lo f S :=
  (S.isCompact.image hf).sInf_mem (S.nonempty.image f)

theorem exists_hi (hf : Continuous f) (S : KS) : ∃ ξ ∈ S, f ξ = hi f S :=
  (S.isCompact.image hf).sSup_mem (S.nonempty.image f)

theorem lo_le_iff (hf : Continuous f) : lo f S ≤ t ↔ ∃ ξ ∈ S, f ξ ≤ t := by
  obtain ⟨ξ, h, e⟩ := exists_lo hf S
  --> ξ : Msg;  h : ξ ∈ S;  e : f ξ = lo f S
  exact ⟨fun h' => ⟨ξ, h, e ▸ h'⟩, fun ⟨ξ, h, h'⟩ => (lo_le hf h).trans h'⟩

theorem lo_lt_iff (hf : Continuous f) : lo f S < t ↔ ∃ ξ ∈ S, f ξ < t := by
  obtain ⟨ξ, h, e⟩ := exists_lo hf S
  --> ξ : Msg;  h : ξ ∈ S;  e : f ξ = lo f S
  exact ⟨fun h' => ⟨ξ, h, e ▸ h'⟩, fun ⟨ξ, h, h'⟩ => (lo_le hf h).trans_lt h'⟩

theorem le_hi_iff (hf : Continuous f) : t ≤ hi f S ↔ ∃ ξ ∈ S, t ≤ f ξ := by
  obtain ⟨ξ, h, e⟩ := exists_hi hf S
  --> ξ : Msg;  h : ξ ∈ S;  e : f ξ = hi f S
  exact ⟨fun h' => ⟨ξ, h, e ▸ h'⟩, fun ⟨ξ, h, h'⟩ => h'.trans (le_hi hf h)⟩

theorem lt_hi_iff (hf : Continuous f) : t < hi f S ↔ ∃ ξ ∈ S, t < f ξ := by
  obtain ⟨ξ, h, e⟩ := exists_hi hf S
  --> ξ : Msg;  h : ξ ∈ S;  e : f ξ = hi f S
  exact ⟨fun h' => ⟨ξ, h, e ▸ h'⟩, fun ⟨ξ, h, h'⟩ => h'.trans_le (le_hi hf h)⟩

theorem lt_lo_iff (hf : Continuous f) : t < lo f S ↔ ∀ ξ ∈ S, t < f ξ := by
  rw [← not_le, lo_le_iff hf]; /-> ⊢ (¬∃ ξ ∈ S, f ξ ≤ t) ↔ ∀ ξ ∈ S, t < f ξ -/ simp

theorem le_lo_iff (hf : Continuous f) : t ≤ lo f S ↔ ∀ ξ ∈ S, t ≤ f ξ := by
  rw [← not_lt, lo_lt_iff hf]; /-> ⊢ (¬∃ ξ ∈ S, f ξ < t) ↔ ∀ ξ ∈ S, t ≤ f ξ -/ simp

theorem hi_lt_iff (hf : Continuous f) : hi f S < t ↔ ∀ ξ ∈ S, f ξ < t := by
  rw [← not_le, le_hi_iff hf]; /-> ⊢ (¬∃ ξ ∈ S, t ≤ f ξ) ↔ ∀ ξ ∈ S, f ξ < t -/ simp

theorem hi_le_iff (hf : Continuous f) : hi f S ≤ t ↔ ∀ ξ ∈ S, f ξ ≤ t := by
  rw [← not_lt, lt_hi_iff hf]; /-> ⊢ (¬∃ ξ ∈ S, t < f ξ) ↔ ∀ ξ ∈ S, f ξ ≤ t -/ simp

theorem isOpen_exists {p : Msg → Prop} (h : IsOpen {ξ | p ξ}) : IsOpen {S : KS | ∃ ξ ∈ S, p ξ} :=
  NonemptyCompacts.isOpen_inter_nonempty_of_isOpen h

theorem isClosed_exists {p : Msg → Prop} (h : IsClosed {ξ | p ξ}) :
    IsClosed {S : KS | ∃ ξ ∈ S, p ξ} :=
  NonemptyCompacts.isClosed_inter_nonempty_of_isClosed h

theorem continuous_lo (hf : Continuous f) : Continuous (lo f) := by
  refine continuous_iff_lower_upperSemicontinuous.2
    ⟨lowerSemicontinuous_iff_isClosed_preimage.2 fun t => ?_,
      upperSemicontinuous_iff_isOpen_preimage.2 fun t => ?_⟩
  --> t : ℝ  ⊢ IsClosed (lo f ⁻¹' Iic t)
  · simp only [preimage, mem_Iic, lo_le_iff hf]
    --> ⊢ IsClosed {x | ∃ ξ ∈ x, f ξ ≤ t}
    exact isClosed_exists (isClosed_le hf continuous_const)
  --> t : ℝ  ⊢ IsOpen (lo f ⁻¹' Iio t)
  · simp only [preimage, mem_Iio, lo_lt_iff hf]
    --> ⊢ IsOpen {x | ∃ ξ ∈ x, f ξ < t}
    exact isOpen_exists (isOpen_lt hf continuous_const)

theorem continuous_hi (hf : Continuous f) : Continuous (hi f) := by
  refine continuous_iff_lower_upperSemicontinuous.2
    ⟨lowerSemicontinuous_iff_isOpen_preimage.2 fun t => ?_,
      upperSemicontinuous_iff_isClosed_preimage.2 fun t => ?_⟩
  --> t : ℝ  ⊢ IsOpen (hi f ⁻¹' Ioi t)
  · simp only [preimage, mem_Ioi, lt_hi_iff hf]
    --> ⊢ IsOpen {x | ∃ ξ ∈ x, t < f ξ}
    exact isOpen_exists (isOpen_lt continuous_const hf)
  --> t : ℝ  ⊢ IsClosed (hi f ⁻¹' Ici t)
  · simp only [preimage, mem_Ici, le_hi_iff hf]
    --> ⊢ IsClosed {x | ∃ ξ ∈ x, t ≤ f ξ}
    exact isClosed_exists (isClosed_le continuous_const hf)

theorem xm_le (h : ξ ∈ S) : xm S ≤ ξ.x := lo_le Msg.continuous_x h
theorem ym_le (h : ξ ∈ S) : ym S ≤ ξ.y := lo_le Msg.continuous_y h
theorem Mm_le (h : ξ ∈ S) : Mm S ≤ ξ.M := lo_le Msg.continuous_M h
theorem le_xp (h : ξ ∈ S) : ξ.x ≤ xp S := le_hi Msg.continuous_x h
theorem le_yp (h : ξ ∈ S) : ξ.y ≤ yp S := le_hi Msg.continuous_y h
theorem le_Mp (h : ξ ∈ S) : ξ.M ≤ Mp S := le_hi Msg.continuous_M h

variable (S)

theorem exists_xm : ∃ ξ ∈ S, ξ.x = xm S := exists_lo Msg.continuous_x S
theorem exists_ym : ∃ ξ ∈ S, ξ.y = ym S := exists_lo Msg.continuous_y S
theorem exists_Mm : ∃ ξ ∈ S, ξ.M = Mm S := exists_lo Msg.continuous_M S
theorem exists_xp : ∃ ξ ∈ S, ξ.x = xp S := exists_hi Msg.continuous_x S
theorem exists_yp : ∃ ξ ∈ S, ξ.y = yp S := exists_hi Msg.continuous_y S
theorem exists_Mp : ∃ ξ ∈ S, ξ.M = Mp S := exists_hi Msg.continuous_M S

@[fun_prop] theorem continuous_xm : Continuous xm := continuous_lo Msg.continuous_x
@[fun_prop] theorem continuous_ym : Continuous ym := continuous_lo Msg.continuous_y
@[fun_prop] theorem continuous_Mm : Continuous Mm := continuous_lo Msg.continuous_M
@[fun_prop] theorem continuous_xp : Continuous xp := continuous_hi Msg.continuous_x
@[fun_prop] theorem continuous_yp : Continuous yp := continuous_hi Msg.continuous_y
@[fun_prop] theorem continuous_Mp : Continuous Mp := continuous_hi Msg.continuous_M
@[fun_prop] theorem continuous_Mt : Continuous Mt := continuous_xp.add continuous_ym

theorem xm_nonneg : 0 ≤ xm S := (le_lo_iff Msg.continuous_x).2 fun ξ _ => ξ.x_nonneg
theorem ym_nonneg : 0 ≤ ym S := (le_lo_iff Msg.continuous_y).2 fun ξ _ => ξ.y_nonneg
theorem Mp_le_lam : Mp S ≤ lam := (hi_le_iff Msg.continuous_M).2 fun ξ _ => ξ.M_le

theorem xm_le_xp : xm S ≤ xp S := let ⟨_, h⟩ := S.nonempty; (xm_le h).trans (le_xp h)
theorem ym_le_yp : ym S ≤ yp S := let ⟨_, h⟩ := S.nonempty; (ym_le h).trans (le_yp h)
theorem Mm_le_Mp : Mm S ≤ Mp S := let ⟨_, h⟩ := S.nonempty; (Mm_le h).trans (le_Mp h)

theorem xm_add_ym_le_Mm : xm S + ym S ≤ Mm S := by
  obtain ⟨ξ, h, e⟩ := exists_Mm S
  --> ξ : Msg;  h : ξ ∈ S;  e : ξ.M = S.Mm
  linarith [xm_le h, ym_le h, show ξ.y = ξ.M - ξ.x from rfl]

theorem Mm_le_Mt : Mm S ≤ Mt S := by
  obtain ⟨ξ, h, e⟩ := exists_ym S
  --> ξ : Msg;  h : ξ ∈ S;  e : ξ.y = S.ym
  unfold Mt
  --> ⊢ S.Mm ≤ S.xp + S.ym
  linarith [le_xp h, Mm_le h, show ξ.y = ξ.M - ξ.x from rfl]

theorem Mt_le_Mp : Mt S ≤ Mp S := by
  obtain ⟨ξ, h, e⟩ := exists_xp S
  --> ξ : Msg;  h : ξ ∈ S;  e : ξ.x = S.xp
  unfold Mt
  --> ⊢ S.xp + S.ym ≤ S.Mp
  linarith [ym_le h, le_Mp h, show ξ.y = ξ.M - ξ.x from rfl]

theorem xm_add_yp_le_Mp : xm S + yp S ≤ Mp S := by
  obtain ⟨ξ, h, e⟩ := exists_yp S
  --> ξ : Msg;  h : ξ ∈ S;  e : ξ.y = S.yp
  linarith [xm_le h, le_Mp h, show ξ.y = ξ.M - ξ.x from rfl]

theorem xm_le_Mm : xm S ≤ Mm S := by linarith [xm_add_ym_le_Mm S, ym_nonneg S]
theorem yp_le_Mp : yp S ≤ Mp S := by linarith [xm_add_yp_le_Mp S, xm_nonneg S]
theorem xp_le_Mt : xp S ≤ Mt S := le_add_of_nonneg_right (ym_nonneg S)
theorem xp_le_Mp : xp S ≤ Mp S := (xp_le_Mt S).trans (Mt_le_Mp S)

theorem xp_mem : xp S ∈ Icc 0 lam :=
  ⟨(xm_nonneg S).trans (xm_le_xp S), (xp_le_Mp S).trans (Mp_le_lam S)⟩
theorem xm_mem : xm S ∈ Icc 0 lam := ⟨xm_nonneg S, (xm_le_xp S).trans (xp_mem S).2⟩
theorem yp_mem : yp S ∈ Icc 0 lam :=
  ⟨(ym_nonneg S).trans (ym_le_yp S), (yp_le_Mp S).trans (Mp_le_lam S)⟩
theorem ym_mem : ym S ∈ Icc 0 lam := ⟨ym_nonneg S, (ym_le_yp S).trans (yp_mem S).2⟩
theorem Mm_mem : Mm S ∈ Icc 0 lam :=
  ⟨(xm_nonneg S).trans (xm_le_Mm S), (Mm_le_Mp S).trans (Mp_le_lam S)⟩
theorem Mp_mem : Mp S ∈ Icc 0 lam := ⟨(Mm_mem S).1.trans (Mm_le_Mp S), Mp_le_lam S⟩
theorem Mt_mem : Mt S ∈ Icc 0 lam :=
  ⟨(Mm_mem S).1.trans (Mm_le_Mt S), (Mt_le_Mp S).trans (Mp_le_lam S)⟩

end KS

/-! ## Poisson processes -/

section

variable {X Y : Type*} [MeasurableSpace X] [MeasurableSpace Y]

theorem Conf.measurableSet_iff {s : Set (Conf X)} :
    MeasurableSet s ↔ ∀ n, MeasurableSet {z : Fin n → X | (⟨n, z⟩ : Conf X) ∈ s} :=
  MeasurableSpace.measurableSet_iInf

theorem Conf.measurable_mk (n : ℕ) : Measurable fun z : Fin n → X => (⟨n, z⟩ : Conf X) :=
  fun _ hs => Conf.measurableSet_iff.1 hs n

theorem Conf.measurable_iff {f : Conf X → Y} :
    Measurable f ↔ ∀ n, Measurable fun z : Fin n → X => f ⟨n, z⟩ :=
  ⟨fun h n => h.comp (Conf.measurable_mk n), fun h _ hs => Conf.measurableSet_iff.2 fun n => h n hs⟩

theorem poi_apply (ν : Measure X) {s : Set (Conf X)} (hs : MeasurableSet s) :
    poi ν s = ∑' n : ℕ, ENNReal.ofReal (exp (-ν.real univ) / (n ! : ℝ)) *
      Measure.pi (fun _ : Fin n => ν) {z | (⟨n, z⟩ : Conf X) ∈ s} := by
  rw [poi, Measure.sum_apply _ hs]
  --> ⊢ ∑' (i : ℕ), (ENNReal.ofReal (rexp (-ν.real univ) / ↑i !) • Measure.map (fun z => ⟨i, z⟩) (Measure.pi fun x => ν)) s = …
  refine tsum_congr fun n => ?_
  --> n : ℕ
  --> ⊢ (… • Measure.map (fun z => ⟨n, z⟩) (Measure.pi fun x => ν)) s = ENNReal.ofReal (rexp (-ν.real univ) / ↑n !) * …
  rw [Measure.smul_apply, Measure.map_apply (Conf.measurable_mk n) hs]
  --> ⊢ … • (Measure.pi fun x => ν) ((fun z => ⟨n, z⟩) ⁻¹' s) = …
  rfl

theorem lintegral_poi (ν : Measure X) {f : Conf X → ℝ≥0∞} (hf : Measurable f) :
    ∫⁻ c, f c ∂poi ν = ∑' n : ℕ, ENNReal.ofReal (exp (-ν.real univ) / (n ! : ℝ)) *
      ∫⁻ z, f ⟨n, z⟩ ∂Measure.pi (fun _ : Fin n => ν) := by
  rw [poi, lintegral_sum_measure]
  --> ⊢ ∑' (i : ℕ), ∫⁻ (a : Conf X), f a ∂ENNReal.ofReal (rexp (-ν.real univ) / ↑i !) • Measure.map (fun z => ⟨i, z⟩) (Measure.pi fun x => ν) = …
  refine tsum_congr fun n => ?_
  --> n : ℕ
  --> ⊢ ∫⁻ (a : Conf X), f a ∂… • Measure.map (fun z => ⟨n, z⟩) (Measure.pi fun x => ν) = ENNReal.ofReal (rexp (-ν.real univ) / ↑n !) * …
  rw [lintegral_smul_measure, lintegral_map hf (Conf.measurable_mk n)]
  --> ⊢ (… • ∫⁻ (a : Fin n → X), f ⟨n, a⟩ ∂Measure.pi fun x => ν) = …
  rfl

instance isProbabilityMeasure_poi (ν : Measure X) [IsFiniteMeasure ν] :
    IsProbabilityMeasure (poi ν) := by
  constructor
  --> ⊢ (poi ν) univ = 1
  have h : HasSum (fun n : ℕ => exp (-ν.real univ) * (ν.real univ ^ n / (n ! : ℝ))) 1 := by
    have := (NormedSpace.expSeries_div_hasSum_exp (ν.real univ)).mul_left (exp (-ν.real univ))
    --> this : HasSum (fun i => rexp (-ν.real univ) * (ν.real univ ^ i / ↑i !)) (rexp (-ν.real univ) * NormedSpace.exp (ν.real univ))
    rwa [← exp_eq_exp_ℝ, ← exp_add, neg_add_cancel, exp_zero] at this
  rw [poi_apply ν .univ, ← ENNReal.ofReal_one, ← h.tsum_eq,
    ENNReal.ofReal_tsum_of_nonneg (fun n => by positivity) h.summable]
  --> ⊢ ∑' (n : ℕ), ENNReal.ofReal (rexp (-ν.real univ) / ↑n !) * (Measure.pi fun x => ν) {z | ⟨n, z⟩ ∈ univ} = ∑' (n : ℕ), ENNReal.ofReal (rexp (-ν.real univ) * (ν.real univ ^ n / ↑n !))
  refine tsum_congr fun n => ?_
  --> n : ℕ
  --> ⊢ ENNReal.ofReal (rexp (-ν.real univ) / ↑n !) * (Measure.pi fun x => ν) {z | ⟨n, z⟩ ∈ univ} = ENNReal.ofReal (rexp (-ν.real univ) * (ν.real univ ^ n / ↑n !))
  rw [← mul_div_assoc, mul_div_right_comm, ENNReal.ofReal_mul (by positivity),
    ENNReal.ofReal_pow (by positivity)]
  --> ⊢ … = ENNReal.ofReal (rexp (-ν.real univ) / ↑n !) * ENNReal.ofReal (ν.real univ) ^ n
  simp [Measure.pi_univ]

end

/-! ## The recursion -/

theorem measurable_parent (ξ₀ : Msg) : Measurable fun c : Conf (ℝ × KS) => parent ξ₀ c.2 :=
  Conf.measurable_iff.2 fun n => (continuous_parent (ι := Fin n) ξ₀).measurable

instance isProbabilityMeasure_stepAt (k : Kind) (μ : Measure KS) [IsFiniteMeasure μ] :
    IsProbabilityMeasure (stepAt k μ) :=
  Measure.isProbabilityMeasure_map (measurable_parent _).aemeasurable

theorem isProbabilityMeasure_mix (ν : Kind → Measure KS) [∀ k, IsProbabilityMeasure (ν k)] :
    IsProbabilityMeasure (∑ k : Kind, ENNReal.ofReal k.prob • ν k) := by
  constructor
  --> ⊢ (∑ k, ENNReal.ofReal k.prob • ν k) univ = 1
  simp [← ENNReal.ofReal_sum_of_nonneg fun (k : Kind) _ => k.prob_pos.le, Kind.sum_prob]

instance isProbabilityMeasure_step (μ : Measure KS) [IsFiniteMeasure μ] :
    IsProbabilityMeasure (step μ) := isProbabilityMeasure_mix _

theorem lawAt_zero : lawAt 0 = Measure.dirac KS.full := rfl

theorem lawAt_succ (d : ℕ) : lawAt (d + 1) = step (lawAt d) := Function.iterate_succ_apply' ..

instance isProbabilityMeasure_lawAt (d : ℕ) : IsProbabilityMeasure (lawAt d) := by
  induction d with
  --> ⊢ IsProbabilityMeasure (lawAt 0)
  | zero => rw [lawAt_zero]; /-> ⊢ IsProbabilityMeasure (Measure.dirac KS.full) -/ infer_instance
  --> ih : IsProbabilityMeasure (lawAt d)  ⊢ IsProbabilityMeasure (lawAt (d + 1))
  | succ d ih => rw [lawAt_succ]; /-> ⊢ IsProbabilityMeasure (step (lawAt d)) -/ infer_instance

theorem stepAt_real (k : Kind) (μ : Measure KS) {A : Set KS} (hA : MeasurableSet A) :
    (stepAt k μ).real A = (poi (child μ)).real {c | parent k.msg c.2 ∈ A} :=
  map_measureReal_apply (measurable_parent _) hA

theorem step_real (μ : Measure KS) [IsFiniteMeasure μ] (A : Set KS) :
    (step μ).real A = ∑ k : Kind, k.prob * (stepAt k μ).real A := by
  rw [step, measureReal_def, Measure.coe_finsetSum, Finset.sum_apply,
    ENNReal.toReal_sum fun k _ => by simp [ENNReal.mul_eq_top]]
  --> ⊢ ∑ a, ((ENNReal.ofReal a.prob • stepAt a μ) A).toReal = ∑ k, k.prob * (stepAt k μ).real A
  simp [measureReal_def, ENNReal.toReal_ofReal (Kind.prob_pos _).le]

end St

end

section -- St.Binom.Exp


/-! # The convolution exponential of a measure on a commutative monoid -/

namespace St.Binom

open MeasureTheory Measure Set
open scoped ENNReal Nat

variable {M X : Type*} [CommMonoid M] [MeasurableSpace M] [MeasurableSpace X]

noncomputable def mpow (ρ : Measure M) : ℕ → Measure M
  | 0 => dirac 1
  | n + 1 => ρ ∗ₘ mpow ρ n

noncomputable def mexp (ρ : Measure M) : Measure M := sum fun n : ℕ => (n ! : ℝ≥0∞)⁻¹ • mpow ρ n

/-- The law of a product of independent variables. -/
noncomputable def prodLaw {ι : Type*} [Fintype ι] (g : X → M) (μ : ι → Measure X) : Measure M :=
  (Measure.pi μ).map fun z => ∏ i, g (z i)

instance sFinite_mpow (ρ : Measure M) [SFinite ρ] (n : ℕ) : SFinite (mpow ρ n) := by
  induction n <;> rw [mpow] <;> infer_instance

instance sFinite_mexp (ρ : Measure M) [SFinite ρ] : SFinite (mexp ρ) := by
  rw [mexp]; /-> ⊢ SFinite (sum fun n => (↑n !)⁻¹ • mpow ρ n) -/ infer_instance

theorem sFinite_sum {ι : Type*} [Fintype ι] (ρ : ι → Measure X) [∀ i, SFinite (ρ i)] :
    SFinite (∑ i, ρ i) := by
  rw [← sum_fintype]; /-> ⊢ SFinite (sum ρ) -/ infer_instance

theorem prodLaw_zero (g : X → M) (μ : Fin 0 → Measure X) : prodLaw g μ = dirac 1 := by
  simp [prodLaw, Measure.map_const]

variable [MeasurableMul₂ M] {g : X → M}

theorem mconv_mono {ρ ρ' σ σ' : Measure M} [SFinite σ'] (h1 : ρ ≤ ρ') (h2 : σ ≤ σ') :
    ρ ∗ₘ σ ≤ ρ' ∗ₘ σ' := map_mono (Measure.prod_mono h1 h2) measurable_mul

theorem mconv_left_comm (ρ σ τ : Measure M) [SFinite ρ] [SFinite σ] [SFinite τ] :
    ρ ∗ₘ σ ∗ₘ τ = σ ∗ₘ ρ ∗ₘ τ := by
  rw [← mconv_assoc, mconv_comm ρ, mconv_assoc]

theorem mpow_mono {ρ σ : Measure M} [SFinite σ] (h : ρ ≤ σ) : ∀ n, mpow ρ n ≤ mpow σ n
  | 0 => le_rfl
  | n + 1 => mconv_mono h (mpow_mono h n)

theorem mexp_mono {ρ σ : Measure M} [SFinite σ] (h : ρ ≤ σ) : mexp ρ ≤ mexp σ := by
  refine le_iff.2 fun s hs => ?_
  --> s : Set M;  hs : MeasurableSet s  ⊢ (mexp ρ) s ≤ (mexp σ) s
  simp only [mexp, Measure.sum_apply _ hs]
  --> ⊢ ∑' (i : ℕ), ((↑i !)⁻¹ • mpow ρ i) s ≤ ∑' (i : ℕ), ((↑i !)⁻¹ • mpow σ i) s
  gcongr with n
  --> n : ℕ  ⊢ mpow ρ n ≤ mpow σ n
  exact mpow_mono h n

theorem le_mpow_add (ρ σ : Measure M) [SFinite ρ] [SFinite σ] (n : ℕ) :
    mpow ρ (n + 1) + (n + 1 : ℝ≥0∞) • σ ∗ₘ mpow ρ n ≤ mpow (σ + ρ) (n + 1) := by
  induction n with
  --> ⊢ mpow ρ (0 + 1) + (↑0 + 1) • σ ∗ₘ mpow ρ 0 ≤ mpow (σ + ρ) (0 + 1)
  | zero => simp [mpow, add_comm]
  | succ n ih =>
    --> ih : mpow ρ (n + 1) + (↑n + 1) • σ ∗ₘ mpow ρ n ≤ mpow (σ + ρ) (n + 1)
    --> ⊢ mpow ρ (n + 1 + 1) + (↑(n + 1) + 1) • σ ∗ₘ mpow ρ (n + 1) ≤ mpow (σ + ρ) (n + 1 + 1)
    rw [mpow.eq_2 (σ + ρ), add_mconv]
    --> ⊢ … ≤ σ ∗ₘ mpow (σ + ρ) (n + 1) + ρ ∗ₘ mpow (σ + ρ) (n + 1)
    refine le_trans (le_of_eq ?_) (add_le_add
      (mconv_mono le_rfl (mpow_mono (Measure.le_add_left le_rfl) _)) (mconv_mono le_rfl ih))
    --> ⊢ … = σ ∗ₘ mpow ρ (n + 1) + ρ ∗ₘ (mpow ρ (n + 1) + (↑n + 1) • σ ∗ₘ mpow ρ n)
    rw [mconv_add, mconv_smul_right, mconv_left_comm ρ, add_smul, one_smul, Nat.cast_succ]
    --> ⊢ mpow ρ (n + 1 + 1) + ((↑n + 1) • σ ∗ₘ mpow ρ (n + 1) + σ ∗ₘ mpow ρ (n + 1)) = σ ∗ₘ mpow ρ (n + 1) + (ρ ∗ₘ mpow ρ (n + 1) + (↑n + 1) • σ ∗ₘ ρ ∗ₘ mpow ρ n)
    simp only [mpow]
    --> ⊢ ρ ∗ₘ ρ ∗ₘ mpow ρ n + ((↑n + 1) • σ ∗ₘ ρ ∗ₘ mpow ρ n + σ ∗ₘ ρ ∗ₘ mpow ρ n) = σ ∗ₘ ρ ∗ₘ mpow ρ n + (ρ ∗ₘ ρ ∗ₘ mpow ρ n + (↑n + 1) • σ ∗ₘ ρ ∗ₘ mpow ρ n)
    abel

theorem le_mexp_add (ρ σ : Measure M) [SFinite ρ] [SFinite σ] :
    (dirac 1 + σ) ∗ₘ mexp ρ ≤ mexp (σ + ρ) := by
  have e : σ ∗ₘ mexp ρ = sum fun n : ℕ => σ ∗ₘ ((n ! : ℝ≥0∞)⁻¹ • mpow ρ n) := by
    simp only [mexp, mconv, prod_sum_right, Measure.map_sum measurable_mul.aemeasurable]
  rw [add_mconv, dirac_one_mconv, e]
  --> ⊢ (mexp ρ + sum fun n => σ ∗ₘ ((↑n !)⁻¹ • mpow ρ n)) ≤ mexp (σ + ρ)
  refine le_iff.2 fun s hs => ?_
  --> s : Set M;  hs : MeasurableSet s
  --> ⊢ (mexp ρ + sum fun n => σ ∗ₘ ((↑n !)⁻¹ • mpow ρ n)) s ≤ (mexp (σ + ρ)) s
  simp only [mexp, mconv_smul_right, Measure.add_apply, Measure.sum_apply _ hs, Measure.smul_apply,
    smul_eq_mul]
  --> ⊢ ∑' (i : ℕ), (↑i !)⁻¹ * (mpow ρ i) s + ∑' (i : ℕ), (↑i !)⁻¹ * (σ ∗ₘ mpow ρ i) s ≤ ∑' (i : ℕ), (↑i !)⁻¹ * (mpow (σ + ρ) i) s
  conv_rhs => rw [tsum_eq_zero_add' ENNReal.summable]
  --> ⊢ … ≤ (↑0!)⁻¹ * (mpow (σ + ρ) 0) s + ∑' (b : ℕ), (↑(b + 1)!)⁻¹ * (mpow (σ + ρ) (b + 1)) s
  rw [tsum_eq_zero_add' ENNReal.summable, add_assoc, ← ENNReal.tsum_add]
  --> ⊢ (↑0!)⁻¹ * (mpow ρ 0) s + ∑' (a : ℕ), ((↑(a + 1)!)⁻¹ * (mpow ρ (a + 1)) s + (↑a !)⁻¹ * (σ ∗ₘ mpow ρ a) s) ≤ …
  refine add_le_add le_rfl (ENNReal.tsum_le_tsum fun n => ?_)
  --> n : ℕ
  --> ⊢ (↑(n + 1)!)⁻¹ * (mpow ρ (n + 1)) s + (↑n !)⁻¹ * (σ ∗ₘ mpow ρ n) s ≤ (↑(n + 1)!)⁻¹ * (mpow (σ + ρ) (n + 1)) s
  grw [← le_mpow_add ρ σ n s, Measure.add_apply, Measure.smul_apply, smul_eq_mul, mul_add,
    ← mul_assoc]
  --> ⊢ … ≤ (↑(n + 1)!)⁻¹ * (mpow ρ (n + 1)) s + (↑(n + 1)!)⁻¹ * (↑n + 1) * (σ ∗ₘ mpow ρ n) s
  gcongr
  --> ⊢ (↑n !)⁻¹ ≤ (↑(n + 1)!)⁻¹ * (↑n + 1)
  rw [Nat.factorial_succ, mul_comm (n + 1), Nat.cast_mul, ENNReal.mul_inv (by simp) (by simp),
    Nat.cast_succ, ENNReal.inv_mul_cancel_right (by simp) (by simp)]

theorem mpow_univ (ρ : Measure M) [SFinite ρ] (n : ℕ) : mpow ρ n univ = ρ univ ^ n := by
  induction n with
  --> ⊢ (mpow ρ 0) univ = ρ univ ^ 0
  | zero => simp [mpow]
  | succ n ih =>
    --> ih : (mpow ρ n) univ = ρ univ ^ n  ⊢ (mpow ρ (n + 1)) univ = ρ univ ^ (n + 1)
    rw [mpow, mconv, map_apply measurable_mul .univ, preimage_univ, ← univ_prod_univ, prod_prod, ih,
      pow_succ']

theorem ofReal_div_factorial (x : ℝ) (n : ℕ) :
    ENNReal.ofReal (x / (n ! : ℝ)) = ENNReal.ofReal x * (n ! : ℝ≥0∞)⁻¹ := by
  rw [ENNReal.ofReal_div_of_pos (by positivity), ENNReal.ofReal_natCast, div_eq_mul_inv]

theorem mexp_univ (ρ : Measure M) [SFinite ρ] {x : ℝ} (hx : 0 ≤ x) (h : ρ univ = .ofReal x) :
    mexp ρ univ = .ofReal (Real.exp x) := by
  have e := NormedSpace.expSeries_div_hasSum_exp x
  --> e : HasSum (fun n => x ^ n / ↑n !) (NormedSpace.exp x)
  rw [mexp, Measure.sum_apply _ .univ, Real.exp_eq_exp_ℝ, ← e.tsum_eq,
    ENNReal.ofReal_tsum_of_nonneg (fun n => by positivity) e.summable]
  --> ⊢ ∑' (i : ℕ), ((↑i !)⁻¹ • mpow ρ i) univ = ∑' (n : ℕ), ENNReal.ofReal (x ^ n / ↑n !)
  simp [mpow_univ, h, ofReal_div_factorial, ENNReal.ofReal_pow hx, mul_comm]

theorem prodLaw_succ (hg : Measurable g) {n : ℕ} (μ : Fin (n + 1) → Measure X)
    [∀ i, SigmaFinite (μ i)] : prodLaw g μ = (μ 0).map g ∗ₘ prodLaw g fun i : Fin n => μ i.succ := by
  have e := (measurePreserving_piFinSuccAbove μ 0).map_eq
  --> e : map (⇑(MeasurableEquiv.piFinSuccAbove (fun i => X) 0)) (Measure.pi μ) = (μ 0).prod (Measure.pi fun j => μ (Fin.succAbove 0 j))
  simp only [Fin.succAbove_zero] at e
  --> e : … = (μ 0).prod (Measure.pi fun j => μ j.succ)
  rw [prodLaw, prodLaw, mconv, map_prod_map _ _ hg (by fun_prop), ← e,
    map_map (by fun_prop) (by fun_prop), map_map (by fun_prop) (by fun_prop)]
  --> ⊢ map (fun z => ∏ i, g (z i)) (Measure.pi μ) = map (((fun x => x.1 * x.2) ∘ Prod.map g fun z => ∏ i, g (z i)) ∘ ⇑(MeasurableEquiv.piFinSuccAbove (fun i => X) 0)) (Measure.pi μ)
  congr 1
  --> ⊢ (fun z => ∏ i, g (z i)) = … ∘ …
  exact funext fun z => Fin.prod_univ_succ _

theorem prodLaw_equiv (hg : Measurable g) {ι κ : Type*} [Fintype ι] [Fintype κ] (μ : ι → Measure X)
    [∀ i, SigmaFinite (μ i)] (e : κ ≃ ι) : prodLaw g μ = prodLaw g fun i => μ (e i) := by
  rw [prodLaw, prodLaw, ← (measurePreserving_piCongrLeft μ e).map_eq,
    map_map (by fun_prop) (by fun_prop)]
  --> ⊢ map ((fun z => ∏ i, g (z i)) ∘ ⇑(MeasurableEquiv.piCongrLeft (fun i => X) e)) (Measure.pi fun i' => μ (e i')) = map (fun z => ∏ i, g (z i)) (Measure.pi fun i => μ (e i))
  congr 1
  --> ⊢ (fun z => ∏ i, g (z i)) ∘ ⇑(MeasurableEquiv.piCongrLeft (fun i => X) e) = fun z => ∏ i, g (z i)
  ext z
  --> z : κ → X
  --> ⊢ ((fun z => ∏ i, g (z i)) ∘ ⇑(MeasurableEquiv.piCongrLeft (fun i => X) e)) z = ∏ i, g (z i)
  simp only [Function.comp_apply, ← e.prod_comp, MeasurableEquiv.piCongrLeft_apply_apply]

theorem prodLaw_const (hg : Measurable g) (ν : Measure X) [SigmaFinite ν] (n : ℕ) :
    prodLaw g (fun _ : Fin n => ν) = mpow (ν.map g) n := by
  induction n with
  --> ⊢ (prodLaw g fun x => ν) = mpow (map g ν) 0
  | zero => exact prodLaw_zero ..
  --> ih : (prodLaw g fun x => ν) = mpow (map g ν) n  ⊢ (prodLaw g fun x => ν) = mpow (map g ν) (n + 1)
  | succ n ih => rw [prodLaw_succ hg, ih, mpow]

theorem measurable_confProd (hg : Measurable g) : Measurable fun c : Conf X => ∏ i, g (c.2 i) :=
  Conf.measurable_iff.2 fun n => show Measurable fun z : Fin n → X => ∏ i, g (z i) by fun_prop

theorem map_poi (hg : Measurable g) (ν : Measure X) [SigmaFinite ν] :
    (poi ν).map (fun c => ∏ i, g (c.2 i)) =
      ENNReal.ofReal (Real.exp (-ν.real univ)) • mexp (ν.map g) := by
  have m := measurable_confProd hg
  --> m : Measurable fun c => ∏ i, g (c.snd i)
  ext s hs
  --> s : Set M;  hs : MeasurableSet s
  --> ⊢ (map (fun c => ∏ i, g (c.snd i)) (poi ν)) s = (ENNReal.ofReal (Real.exp (-ν.real univ)) • mexp (map g ν)) s
  rw [map_apply m hs, poi_apply _ (m hs), Measure.smul_apply, mexp, Measure.sum_apply _ hs,
    smul_eq_mul, ← ENNReal.tsum_mul_left]
  --> ⊢ ∑' (n : ℕ), ENNReal.ofReal (Real.exp (-ν.real univ) / ↑n !) * (Measure.pi fun x => ν) {z | ⟨n, z⟩ ∈ (fun c => ∏ i, g (c.snd i)) ⁻¹' s} = ∑' (i : ℕ), … * ((↑i !)⁻¹ • mpow (map g ν) i) s
  refine tsum_congr fun n => ?_
  --> n : ℕ  ⊢ … = … * ((↑n !)⁻¹ • mpow (map g ν) n) s
  rw [ofReal_div_factorial, mul_assoc, ← prodLaw_const hg, Measure.smul_apply, prodLaw,
    map_apply (by fun_prop) hs]
  --> ⊢ … * ((↑n !)⁻¹ * (Measure.pi fun x => ν) {z | ⟨n, z⟩ ∈ (fun c => ∏ i, g (c.snd i)) ⁻¹' s}) = ENNReal.ofReal (Real.exp (-ν.real univ)) * (↑n !)⁻¹ • (Measure.pi fun x => ν) ((fun z => ∏ i, g (z i)) ⁻¹' s)
  rfl

theorem prodLaw_fin_le (hg : Measurable g) {n : ℕ} (μ : Fin n → Measure X) [∀ i, SigmaFinite (μ i)]
    (σ : Fin n → Measure M) [∀ i, SFinite (σ i)] (a : ℝ≥0∞)
    (h : ∀ i, (μ i).map g ≤ a • (dirac 1 + σ i)) : prodLaw g μ ≤ a ^ n • mexp (∑ i, σ i) := by
  induction n with
  | zero =>
    --> μ : Fin 0 → Measure X;  σ : Fin 0 → Measure M;  h : ∀ (i : Fin 0), map g (μ i) ≤ a • (dirac 1 + σ i)
    --> ⊢ prodLaw g μ ≤ a ^ 0 • mexp (∑ i, σ i)
    rw [prodLaw_zero, pow_zero, one_smul]
    --> ⊢ dirac 1 ≤ mexp (∑ i, σ i)
    exact le_trans (by simp [mpow]) (le_sum _ 0)
  | succ n ih =>
    --> ih : ∀ (μ : Fin n → Measure X) [∀ (i : Fin n), SigmaFinite (μ i)] (σ : Fin n → Measure M) [∀ (i : Fin n), SFinite (σ i)], (∀ (i : Fin n), map g (μ i) ≤ a • (dirac 1 + σ i)) → prodLaw g μ ≤ a ^ n • mexp (∑ i, σ i)
    --> μ : Fin (n + 1) → Measure X;  σ : Fin (n + 1) → Measure M
    --> h : ∀ (i : Fin (n + 1)), map g (μ i) ≤ a • (dirac 1 + σ i)
    --> ⊢ prodLaw g μ ≤ a ^ (n + 1) • mexp (∑ i, σ i)
    have := sFinite_sum fun i : Fin n => σ i.succ
    --> this : SFinite (∑ i, σ i.succ)
    rw [prodLaw_succ hg]
    --> ⊢ (map g (μ 0) ∗ₘ prodLaw g fun i => μ i.succ) ≤ a ^ (n + 1) • mexp (∑ i, σ i)
    refine (mconv_mono (h 0) (ih _ (fun i => σ i.succ) fun i => h i.succ)).trans ?_
    --> ⊢ (a • (dirac 1 + σ 0)) ∗ₘ (a ^ n • mexp (∑ i, σ i.succ)) ≤ a ^ (n + 1) • mexp (∑ i, σ i)
    grw [mconv_smul_right, mconv_smul_left, le_mexp_add, smul_smul, pow_succ, Fin.sum_univ_succ]

/-- The analogue of `∏ (1 + σ i) ≤ exp (∑ σ i)`. -/
theorem prodLaw_le (hg : Measurable g) {ι : Type*} [Fintype ι] (μ : ι → Measure X)
    [∀ i, SigmaFinite (μ i)] (σ : ι → Measure M) [∀ i, SFinite (σ i)] (a : ℝ≥0∞)
    (h : ∀ i, (μ i).map g ≤ a • (dirac 1 + σ i)) :
    prodLaw g μ ≤ a ^ Fintype.card ι • mexp (∑ i, σ i) := by
  have e := (Fintype.equivFin ι).symm
  --> e : Fin (Fintype.card ι) ≃ ι
  rw [prodLaw_equiv hg μ e, ← e.sum_comp]
  --> ⊢ (prodLaw g fun i => μ (e i)) ≤ a ^ Fintype.card ι • mexp (∑ i, σ (e i))
  exact prodLaw_fin_le hg _ _ a fun i => h (e i)

theorem lintegral_le_add {P Q : Measure X} [IsProbabilityMeasure P] (h : P ≤ Q) {δ : ℝ≥0∞}
    (hQ : Q univ ≤ 1 + δ) {f : X → ℝ≥0∞} (hf : ∀ x, f x ≤ 1) :
    ∫⁻ x, f x ∂Q ≤ ∫⁻ x, f x ∂P + δ := by
  rw [← sub_add_cancel_of_le h, lintegral_add_measure, add_comm]
  --> ⊢ ∫⁻ (a : X), f a ∂P + ∫⁻ (a : X), f a ∂(Q - P) ≤ ∫⁻ (x : X), f x ∂P + δ
  gcongr
  --> ⊢ ∫⁻ (a : X), f a ∂(Q - P) ≤ δ
  grw [lintegral_mono hf, lintegral_one, Measure.sub_apply .univ h, tsub_le_iff_left, hQ,
    measure_univ]

end St.Binom

end

section -- St.Defs.Finite


/-! # The relaxed problem on a finite graph

Each vertex stays out, starts a component, or points to another vertex that isn't out and doesn't
point back. Longer cycles are allowed, which makes the constraints local. -/

namespace St

open Real MeasureTheory Problem

noncomputable section

inductive Role (V : Type*) | out | root | ptr (u : V)
  deriving DecidableEq, Fintype

/-- The constraints on the vertices of `U`. -/
def Feasible {V : Type*} (U : Finset V) (f : V → Role V) : Prop :=
  ∀ v ∈ U, ∀ u, f v = .ptr u → u ∈ U ∧ f u ≠ .out ∧ f u ≠ .ptr v

/-- What the vertex `v`, with own message `ξ`, pays for a role. -/
def pay {V : Type*} (w : Sym2 V → ℝ) (ξ : Msg) (v : V) : Role V → ℝ
  | .out => ξ.x
  | .root => ξ.M
  | .ptr u => w s(v, u)

/-- The least cost on the subgraph induced by `U`. -/
def opt {V : Type*} (U : Finset V) (w : Sym2 V → ℝ) (η : V → Msg) : ℝ :=
  ⨅ f : {f // Feasible U f}, ∑ v ∈ U, pay w (η v) v (f.1 v)

theorem opt_le {V : Type*} [Fintype V] {U : Finset V} (w : Sym2 V → ℝ) (η : V → Msg)
    {f : V → Role V} (hf : Feasible U f) : opt U w η ≤ ∑ v ∈ U, pay w (η v) v (f v) :=
  ciInf_le (Finite.bddBelow_range _) (⟨f, hf⟩ : {f // Feasible U f})

theorem exists_opt {V : Type*} [Fintype V] (U : Finset V) (w : Sym2 V → ℝ) (η : V → Msg) :
    ∃ f, Feasible U f ∧ ∑ v ∈ U, pay w (η v) v (f v) = opt U w η := by
  have : Nonempty {f // Feasible U f} := ⟨fun _ => .out, by simp [Feasible]⟩
  obtain ⟨f, hf⟩ := exists_eq_ciInf_of_finite
    (f := fun f : {f // Feasible U f} => ∑ v ∈ U, pay w (η v) v (f.1 v))
  --> f : { f // Feasible U f };  hf : ∑ v ∈ U, pay w (η v) v (↑f v) = ⨅ i, ∑ v ∈ U, pay w (η v) v (↑i v)
  exact ⟨f.1, f.2, hf⟩

/-- What an edge from outside can do to a vertex: nothing, give it a connection, or need one. -/
inductive Force | free | given | needed
  deriving DecidableEq

instance : Fintype Force := ⟨{.free, .given, .needed}, fun k => by cases k <;> simp⟩

/-- The vertex's own message under a force. Its `x` is `ξ.x`, `0` or `ξ.M`. -/
def Force.act : Force → Msg → Msg
  | .free, ξ => ξ
  | .given, _ => Kind.root.msg
  | .needed, ξ => ⟨ξ.M, ξ.M, ξ.M_nonneg, le_rfl, ξ.M_le⟩

def kind {n : ℕ} (v : Vertex n) : Kind :=
  if (v.1 : ℕ) < ⌊(1 - exp (-eps)) * n⌋₊ then .root else if v.2 = 0 then .term else .steiner

/-- Costs in units of `1 / (4 n)`. -/
def scaled {n : ℕ} (w : Edge n → unitInterval) (e : Edge n) : ℝ := 4 * n * w e

/-- The cavity function: the least cost on `U` under the forces `τ`. -/
def cav {n : ℕ} (U : Finset (Vertex n)) (w : Edge n → unitInterval) (τ : Vertex n → Force) : ℝ :=
  opt U (scaled w) fun v => (τ v).act (kind v).msg

def force1 {n : ℕ} (v : Vertex n) (a : Force) : Vertex n → Force :=
  fun x => if x = v then a else .free

/-- The forces exerted by an extra edge along which `u` points to `v`. -/
def force2 {n : ℕ} (u v : Vertex n) : Vertex n → Force :=
  fun x => if x = u then .given else if x = v then .needed else .free

/-- An extra edge between `u` and `v` is worth using iff it costs less than this. -/
def theta {n : ℕ} (w : Edge n → unitInterval) (u v : Vertex n) : ℝ :=
  cav .univ w (fun _ => .free) - min (cav .univ w (force2 u v)) (cav .univ w (force2 v u))

/-- The finite version of `Msg.M`. -/
def level {n : ℕ} (w : Edge n → unitInterval) (v : Vertex n) : ℝ :=
  cav .univ w (force1 v .needed) - cav .univ w (force1 v .given)

/-- The relaxed version of `Problem.meanLeast`. -/
def meanOpt (n : ℕ) : ℝ := (∫ w : Edge n → unitInterval, cav .univ w fun _ => .free) / (4 * n)

/-- The finite version of `stepAt`. Each `u ∈ W` is a child, with a uniform cost and a set of messages
of law `ν (kind u)`. An edge that costs more than `lam` has no effect. -/
def binomAt {n : ℕ} (k : Kind) (ν : Kind → Measure KS) (W : Finset (Vertex n)) : Measure KS :=
  (Measure.pi fun u : W => (volume : Measure unitInterval).prod (ν (kind u.1))).map
    fun z => parent k.msg fun u : W => (4 * n * ((z u).1 : ℝ), (z u).2)

open Filter Topology in
/-- Each kind has the right share of the vertices. -/
theorem tendsto_card_kind (k : Kind) :
    Tendsto (fun n : ℕ => ((Finset.univ.filter fun v : Vertex n => kind v = k).card : ℝ) / (4 * n))
      atTop (𝓝 k.prob) := by
  set p : ℝ := 1 - exp (-eps) with hp
  have h0 : 0 ≤ p := by simp [hp, eps_pos.le]
  have h1 : p ≤ 1 := by simp [hp, exp_nonneg]
  have lim : Tendsto (fun n : ℕ => (⌊p * n⌋₊ : ℝ) / n) atTop (𝓝 p) :=
    (tendsto_nat_floor_mul_div_atTop h0).comp tendsto_natCast_atTop_atTop
  set a : ℝ := if Kind.root = k then 4 else 0 with ha
  set b : ℝ := (if Kind.term = k then 1 else 0) + if Kind.steiner = k then 3 else 0 with hb
  have e : k.prob = (p * (a - b) + b) / 4 := by
    cases k <;> simp [Kind.prob, ha, hb, hp] <;> ring
  rw [e]
  --> ⊢ Tendsto (fun n => ↑{v | kind v = k}.card / (4 * ↑n)) atTop (𝓝 ((p * (a - b) + b) / 4))
  refine (((lim.mul_const _).add_const _).div_const _).congr' ?_
  --> ⊢ (fun a_1 => (↑⌊p * ↑a_1⌋₊ / ↑a_1 * (a - b) + b) / 4) =ᶠ[atTop] fun n => ↑{v | kind v = k}.card / (4 * ↑n)
  filter_upwards [eventually_ne_atTop 0] with n hn
  --> n : ℕ;  hn : n ≠ 0  ⊢ (↑⌊p * ↑n⌋₊ / ↑n * (a - b) + b) / 4 = ↑{v | kind v = k}.card / (4 * ↑n)
  have hm : ⌊p * n⌋₊ ≤ n := Nat.floor_le_of_le (mul_le_of_le_one_left n.cast_nonneg h1)
  have row (i : Fin n) : ∑ j : Fin 4, (if kind (i, j) = k then (1 : ℝ) else 0) =
      (if (i : ℕ) < ⌊p * n⌋₊ then 1 else 0) * (a - b) + b := by
    by_cases hi : (i : ℕ) < ⌊p * n⌋₊ <;> cases k <;>
      simp only [Fin.sum_univ_four, kind, ← hp, hi, ha, hb] <;> simp <;> norm_num
  rw [Finset.natCast_card_filter, Fintype.sum_prod_type]
  --> ⊢ (↑⌊p * ↑n⌋₊ / ↑n * (a - b) + b) / 4 = (∑ x, ∑ y, if kind (x, y) = k then 1 else 0) / (4 * ↑n)
  simp only [row]
  --> ⊢ (↑⌊p * ↑n⌋₊ / ↑n * (a - b) + b) / 4 = (∑ x, ((if ↑x < ⌊p * ↑n⌋₊ then 1 else 0) * (a - b) + b)) / (4 * ↑n)
  rw [Finset.sum_add_distrib, ← Finset.sum_mul, Finset.sum_boole, Fin.card_filter_val_lt,
    min_eq_right hm, Finset.sum_const, Finset.card_univ, Fintype.card_fin, nsmul_eq_mul]
  --> ⊢ (↑⌊p * ↑n⌋₊ / ↑n * (a - b) + b) / 4 = (↑⌊p * ↑n⌋₊ * (a - b) + ↑n * b) / (4 * ↑n)
  field_simp

@[fun_prop] theorem continuous_cav {n : ℕ} (U : Finset (Vertex n)) (τ : Vertex n → Force) :
    Continuous fun w => cav U w τ := by
  classical
  have : Nonempty {f // Feasible U f} := ⟨fun _ => .out, by simp [Feasible]⟩
  simp only [cav, opt, ← Finset.inf'_univ_eq_ciInf]
  --> ⊢ Continuous fun w => Finset.univ.inf' ⋯ fun i => ∑ x ∈ U, pay (scaled w) ((τ x).act (kind x).msg) x (↑i x)
  refine Continuous.finset_inf'_apply _ fun f _ => continuous_finsetSum _ fun v _ => ?_
  --> f : { f // Feasible U f };  x✝¹ : f ∈ Finset.univ;  v : Vertex n;  x✝ : v ∈ U
  --> ⊢ Continuous fun w => pay (scaled w) ((τ v).act (kind v).msg) v (↑f v)
  cases f.1 v <;> simp only [pay, scaled] <;> fun_prop

end

end St

end

section -- St.Binom.Edge



/-! # The binomial law of the children is below a slightly inflated Poisson law -/

namespace St.Binom

open MeasureTheory Measure Set Filter Topology Problem
open scoped ENNReal Nat

/-- The intensity of the children's contributions. -/
noncomputable abbrev rho (ν : Measure KS) : Measure KS := (child ν).map fun p => KS.edge p.1 p.2

theorem measurable_edge : Measurable fun p : ℝ × KS => KS.edge p.1 p.2 :=
  KS.continuous_edge.measurable

theorem edge_eq_one {w : ℝ} (hw : lam ≤ w) (S : KS) : KS.edge w S = 1 := by
  have e : Msg.edge w = fun _ => 1 := by
    funext ξ
    --> ξ : Msg  ⊢ Msg.edge w ξ = 1
    have := ξ.x_le
    --> this : ξ.x ≤ ξ.M
    have := ξ.M_le
    --> this : ξ.M ≤ lam
    have := lam_pos
    --> this : 0 < lam
    ext <;> simp only [Msg.edge_x, Msg.edge_M, Msg.one_x, Msg.one_M, Msg.y] <;> grind
  --> e : Msg.edge w = fun x => 1
  apply SetLike.coe_injective
  --> ⊢ ↑(KS.edge w S) = ↑1
  rw [KS.coe_edge, e, S.nonempty.image_const]
  --> ⊢ {1} = ↑1
  rfl

theorem map_scale {N : ℝ} (hN : 0 < N) :
    volume.map (fun w : unitInterval => N * w) = ENNReal.ofReal N⁻¹ • volume.restrict (Ioc 0 N) := by
  rw [restrict_Ioc_eq_restrict_Icc, ← restrict_smul, ← abs_of_pos (inv_pos.2 hN),
    ← Real.map_volume_mul_left hN.ne', restrict_map (by fun_prop) measurableSet_Icc,
    preimage_const_mul_Icc₀ _ _ hN, zero_div, div_self hN.ne',
    ← unitInterval.measurePreserving_coe.map_eq, Measure.map_map (by fun_prop) (by fun_prop)]
  --> ⊢ Measure.map (fun w => N * ↑w) volume = Measure.map ((fun x => N * x) ∘ Subtype.val) volume
  rfl

theorem map_edge {N : ℝ} (hN : lam < N) (ν : Measure KS) [IsProbabilityMeasure ν] :
    (volume.prod ν).map (fun p : unitInterval × KS => KS.edge (N * p.1) p.2) =
      ENNReal.ofReal (1 - lam / N) • (dirac 1 + ENNReal.ofReal (N - lam)⁻¹ • rho ν) := by
  have N0 := lam_pos.trans hN
  --> N0 : 0 < N
  have N1 := sub_pos.2 hN
  --> N1 : 0 < N - lam
  have e1 : (volume.prod ν).map (fun p : unitInterval × KS => KS.edge (N * p.1) p.2) =
      ((volume.map fun w : unitInterval => N * w).prod (ν.map id)).map fun p => KS.edge p.1 p.2 := by
    rw [map_prod_map _ _ (by fun_prop) (by fun_prop), Measure.map_map measurable_edge (by fun_prop)]
    --> ⊢ … = Measure.map ((fun p => KS.edge p.1 p.2) ∘ Prod.map (fun w => N * ↑w) id) (volume.prod ν)
    rfl
  have e2 : ((volume.restrict (Ioc lam N)).prod ν).map (fun p => KS.edge p.1 p.2) =
      ENNReal.ofReal (N - lam) • dirac 1 := by
    rw [Measure.map_congr (g := fun _ => 1), Measure.map_const, ← univ_prod_univ, prod_prod]
    --> ⊢ ((volume.restrict (Ioc lam N)) univ * ν univ) • dirac 1 = ENNReal.ofReal (N - lam) • dirac 1
    · simp
    --> ⊢ (fun p => KS.edge p.1 p.2) =ᵐ[(volume.restrict (Ioc lam N)).prod ν] fun x => 1
    · filter_upwards [quasiMeasurePreserving_fst.ae (ae_restrict_mem measurableSet_Ioc)] with p hp
      --> p : ℝ × KS;  hp : p.1 ∈ Ioc lam N  ⊢ KS.edge p.1 p.2 = 1
      exact edge_eq_one hp.1.le _
  rw [e1, map_scale N0, Measure.map_id, prod_smul_left, Measure.map_smul,
    ← Ioc_union_Ioc_eq_Ioc lam_pos.le hN.le, restrict_union (by simp) measurableSet_Ioc, add_prod,
    Measure.map_add _ _ measurable_edge, e2, add_comm, smul_add, smul_add, smul_smul, smul_smul,
    ← ENNReal.ofReal_mul' (by positivity), ← ENNReal.ofReal_mul' (by positivity)]
  --> ⊢ ENNReal.ofReal (N⁻¹ * (N - lam)) • dirac 1 + ENNReal.ofReal N⁻¹ • Measure.map (fun p => KS.edge p.1 p.2) ((volume.restrict (Ioc 0 lam)).prod ν) = ENNReal.ofReal (1 - lam / N) • dirac 1 + ENNReal.ofReal ((1 - lam / N) * (N - lam)⁻¹) • rho ν
  congr 3 <;> field_simp

theorem child_univ (ν : Measure KS) [IsProbabilityMeasure ν] : child ν univ = .ofReal lam := by
  rw [← univ_prod_univ, prod_prod]
  --> ⊢ (volume.restrict (Ioc 0 lam)) univ * ν univ = ENNReal.ofReal lam
  simp

theorem rho_univ (ν : Measure KS) [IsProbabilityMeasure ν] : rho ν univ = .ofReal lam := by
  rw [map_apply measurable_edge .univ, preimage_univ, child_univ]

theorem eventually_card_le {c : ℝ} (hc : 1 < c) (k : Kind) : ∀ᶠ n : ℕ in atTop,
    ((Finset.univ.filter fun v : Vertex n => kind v = k).card : ℝ) * (4 * n - lam)⁻¹ ≤ c * k.prob := by
  have h4 : Tendsto (fun n : ℕ => 4 * (n : ℝ)) atTop atTop :=
    tendsto_natCast_atTop_atTop.const_mul_atTop four_pos
  have h := (tendsto_card_kind k).div ((h4.const_div_atTop lam).const_sub 1) (by simp)
  --> h : Tendsto ((fun n => ↑{v | kind v = k}.card / (4 * ↑n)) / fun x => 1 - lam / (4 * ↑x)) atTop (𝓝 (k.prob / (1 - 0)))
  filter_upwards [h.eventually_le_const (u := c * k.prob) (by simpa [k.prob_pos] using hc),
    eventually_ne_atTop 0] with n hn n0
  --> n : ℕ
  --> hn : ((fun n => ↑{v | kind v = k}.card / (4 * ↑n)) / fun x => 1 - lam / (4 * ↑x)) n ≤ c * k.prob
  --> n0 : n ≠ 0
  refine le_trans (le_of_eq ?_) hn
  --> ⊢ … = ((fun n => ↑{v | kind v = k}.card / (4 * ↑n)) / fun x => 1 - lam / (4 * ↑x)) n
  simp only [Pi.div_apply]
  --> ⊢ ↑{v | kind v = k}.card * (4 * ↑n - lam)⁻¹ = ↑{v | kind v = k}.card / (4 * ↑n) / (1 - lam / (4 * ↑n))
  field_simp

variable (ν : Kind → Measure KS) [∀ k, IsProbabilityMeasure (ν k)]

theorem rho_mix (p : Kind → ℝ≥0∞) : rho (∑ j, p j • ν j) = ∑ j, p j • rho (ν j) := by
  simp only [Kind.sum_univ, rho, child, prod_add, prod_smul_right,
    Measure.map_add _ _ measurable_edge, Measure.map_smul]

theorem eventually_prodLaw_le (K : ℕ) {c : ℝ} (hc : 1 < c) :
    ∀ᶠ n : ℕ in atTop, ∀ W : Finset (Vertex n), Wᶜ.card ≤ K →
      prodLaw (fun p : unitInterval × KS => KS.edge (4 * n * p.1) p.2)
          (fun u : W => volume.prod (ν (kind u.1))) ≤
        ENNReal.ofReal (Real.exp (-((2 - c) * lam))) •
          mexp (ENNReal.ofReal c • rho (∑ j : Kind, ENNReal.ofReal j.prob • ν j)) := by
  have h4 : Tendsto (fun n : ℕ => 4 * (n : ℝ)) atTop atTop :=
    tendsto_natCast_atTop_atTop.const_mul_atTop four_pos
  have := isProbabilityMeasure_mix ν
  --> this : IsProbabilityMeasure (∑ k, ENNReal.ofReal k.prob • ν k)
  have l0 := lam_pos
  --> l0 : 0 < lam
  filter_upwards [eventually_all.2 (eventually_card_le hc), h4.eventually_gt_atTop lam,
    (h4.const_div_atTop K).eventually_le_const (sub_pos.2 hc)] with n h1 h2 h3 W hW
  --> n : ℕ;  h1 : ∀ (i : Kind), ↑{v | kind v = i}.card * (4 * ↑n - lam)⁻¹ ≤ c * i.prob;  h2 : lam < 4 * ↑n
  --> h3 : ↑K / (4 * ↑n) ≤ c - 1;  W : Finset (Vertex n);  hW : Wᶜ.card ≤ K
  have N0 := l0.trans h2
  --> N0 : 0 < 4 * ↑n
  refine (prodLaw_le (Continuous.measurable (by fun_prop)) _ _ _
    fun u : W => (map_edge h2 (ν (kind u.1))).le).trans ?_
  --> ⊢ ENNReal.ofReal (1 - lam / (4 * ↑n)) ^ Fintype.card ↥W • mexp (∑ i, ENNReal.ofReal (4 * ↑n - lam)⁻¹ • rho (ν (kind ↑i))) ≤ …
  gcongr ?_ • ?_
  --> ⊢ ENNReal.ofReal (1 - lam / (4 * ↑n)) ^ Fintype.card ↥W ≤ ENNReal.ofReal (Real.exp (-((2 - c) * lam)))
  · have a0 : 0 ≤ 1 - lam / (4 * n) := sub_nonneg.2 ((div_le_one N0).2 h2.le)
    have h5 : 4 * (n : ℝ) ≤ W.card + K := by
      have := W.card_add_card_compl
      --> this : W.card + Wᶜ.card = Fintype.card (Vertex n)
      simp only [Fintype.card_prod, Fintype.card_fin] at this
      --> this : W.card + Wᶜ.card = n * 4
      exact_mod_cast (by omega : 4 * n ≤ W.card + K)
    rw [div_le_iff₀ N0] at h3
    --> h3 : ↑K ≤ (c - 1) * (4 * ↑n)
    grw [← ENNReal.ofReal_pow a0, Real.one_sub_le_exp_neg, ← Real.exp_nat_mul, mul_neg,
      Fintype.card_coe]
    --> ⊢ ENNReal.ofReal (Real.exp (-(↑W.card * (lam / (4 * ↑n))))) ≤ ENNReal.ofReal (Real.exp (-((2 - c) * lam)))
    gcongr ENNReal.ofReal (Real.exp (-?_))
    --> ⊢ (2 - c) * lam ≤ ↑W.card * (lam / (4 * ↑n))
    rw [← mul_div_assoc, le_div_iff₀ N0]
    --> ⊢ (2 - c) * lam * (4 * ↑n) ≤ ↑W.card * lam
    nlinarith
  --> ⊢ mexp (∑ i, ENNReal.ofReal (4 * ↑n - lam)⁻¹ • rho (ν (kind ↑i))) ≤ mexp (ENNReal.ofReal c • rho (∑ j, ENNReal.ofReal j.prob • ν j))
  · refine mexp_mono ?_
    --> ⊢ ∑ i, … ≤ ENNReal.ofReal c • …
    rw [rho_mix, Finset.smul_sum,
      W.sum_coe_sort fun u => ENNReal.ofReal (4 * n - lam)⁻¹ • rho (ν (kind u)),
      ← W.sum_fiberwise' kind fun j => ENNReal.ofReal (4 * n - lam)⁻¹ • rho (ν j)]
    --> ⊢ ∑ j, ∑ i ∈ W with kind i = j, ENNReal.ofReal (4 * ↑n - lam)⁻¹ • rho (ν j) ≤ ∑ x, ENNReal.ofReal c • ENNReal.ofReal x.prob • rho (ν x)
    refine Finset.sum_le_sum fun j _ => ?_
    --> j : Kind;  x✝ : j ∈ Finset.univ  ⊢ … ≤ ENNReal.ofReal c • ENNReal.ofReal j.prob • rho (ν j)
    have := sub_pos.2 h2
    --> this : 0 < 4 * ↑n - lam
    rw [Finset.sum_const, ← Nat.cast_smul_eq_nsmul ℝ≥0∞, smul_smul, smul_smul,
      ← ENNReal.ofReal_natCast, ← ENNReal.ofReal_mul (by positivity),
      ← ENNReal.ofReal_mul (by positivity)]
    --> ⊢ ENNReal.ofReal (↑{i ∈ W | kind i = j}.card * (4 * ↑n - lam)⁻¹) • rho (ν j) ≤ ENNReal.ofReal (c * j.prob) • rho (ν j)
    grw [← h1 j, W.subset_univ]

end St.Binom

end

section -- St.Limit.Order


/-! # The laws `lawAt d` decrease stochastically, so they converge -/

namespace St.Lim

open MeasureTheory Set Filter Topology Binom
open scoped ENNReal BoundedContinuousFunction Pointwise

/-- Stochastic order, for inclusion of sets of messages. -/
def Dom (μ ν : Measure KS) : Prop :=
  ∀ f : KS → ℝ≥0∞, Measurable f → Monotone f → ∫⁻ S, f S ∂μ ≤ ∫⁻ S, f S ∂ν

variable {μ ν μ' ν' : Measure KS}

theorem mul_le {S T S' T' : KS} (h : S ≤ T) (h' : S' ≤ T') : S * S' ≤ T * T' :=
  Set.mul_subset_mul (α := Msg) h h'

theorem dom_mconv [SFinite μ'] [SFinite ν'] (h : Dom μ ν) (h' : Dom μ' ν') :
    Dom (μ ∗ₘ μ') (ν ∗ₘ ν') := by
  intro f mf hf
  --> f : KS → ℝ≥0∞;  mf : Measurable f;  hf : Monotone f
  --> ⊢ ∫⁻ (S : KS), f S ∂μ ∗ₘ μ' ≤ ∫⁻ (S : KS), f S ∂ν ∗ₘ ν'
  rw [Measure.lintegral_mconv mf, Measure.lintegral_mconv mf]
  --> ⊢ ∫⁻ (x : KS), ∫⁻ (y : KS), f (x * y) ∂μ' ∂μ ≤ ∫⁻ (x : KS), ∫⁻ (y : KS), f (x * y) ∂ν' ∂ν
  refine (h (fun S => ∫⁻ U, f (S * U) ∂μ') (by fun_prop)
    fun S T hST => lintegral_mono fun U => hf (mul_le hST le_rfl)).trans (lintegral_mono fun U => ?_)
  --> U : KS  ⊢ ∫⁻ (U_1 : KS), f (U * U_1) ∂μ' ≤ ∫⁻ (y : KS), f (U * y) ∂ν'
  exact h' _ (by fun_prop) fun S T hST => hf (mul_le le_rfl hST)

theorem dom_mpow [SFinite μ] [SFinite ν] (h : Dom μ ν) : ∀ n, Dom (mpow μ n) (mpow ν n)
  | 0 => fun _ _ _ => le_rfl
  | n + 1 => dom_mconv h (dom_mpow h n)

theorem dom_mexp [SFinite μ] [SFinite ν] (h : Dom μ ν) : Dom (mexp μ) (mexp ν) := by
  intro f mf hf
  --> f : KS → ℝ≥0∞;  mf : Measurable f;  hf : Monotone f
  --> ⊢ ∫⁻ (S : KS), f S ∂mexp μ ≤ ∫⁻ (S : KS), f S ∂mexp ν
  simp only [mexp, lintegral_sum_measure, lintegral_smul_measure]
  --> ⊢ ∑' (i : ℕ), (↑i.factorial)⁻¹ • ∫⁻ (S : KS), f S ∂mpow μ i ≤ ∑' (i : ℕ), (↑i.factorial)⁻¹ • ∫⁻ (S : KS), f S ∂mpow ν i
  exact ENNReal.tsum_le_tsum fun n => by grw [dom_mpow h n f mf hf]

theorem dom_rho [SFinite μ] [SFinite ν] (h : Dom μ ν) : Dom (rho μ) (rho ν) := by
  intro f mf hf
  --> f : KS → ℝ≥0∞;  mf : Measurable f;  hf : Monotone f
  --> ⊢ ∫⁻ (S : KS), f S ∂rho μ ≤ ∫⁻ (S : KS), f S ∂rho ν
  simp only [lintegral_map mf measurable_edge]
  --> ⊢ ∫⁻ (a : ℝ × KS), f (KS.edge a.1 a.2) ∂child μ ≤ ∫⁻ (a : ℝ × KS), f (KS.edge a.1 a.2) ∂child ν
  rw [lintegral_prod _ (by fun_prop), lintegral_prod _ (by fun_prop)]
  --> ⊢ ∫⁻ (x : ℝ) in Ioc 0 lam, ∫⁻ (y : KS), f (KS.edge (x, y).1 (x, y).2) ∂μ ≤ ∫⁻ (x : ℝ) in Ioc 0 lam, ∫⁻ (y : KS), f (KS.edge (x, y).1 (x, y).2) ∂ν
  exact lintegral_mono fun w => h _ (by fun_prop) fun S T hST => hf (Set.image_mono hST)

theorem lintegral_stepAt [IsProbabilityMeasure μ] (k : Kind) {f : KS → ℝ≥0∞} (mf : Measurable f) :
    ∫⁻ S, f S ∂stepAt k μ = .ofReal (Real.exp (-lam)) * ∫⁻ S, f ({k.msg} * S) ∂mexp (rho μ) := by
  have e := map_poi measurable_edge (child μ)
  --> e : Measure.map (fun c => ∏ i, KS.edge (c.snd i).1 (c.snd i).2) (poi (child μ)) = ENNReal.ofReal (Real.exp (-(child μ).real univ)) • mexp (Measure.map (fun p => KS.edge p.1 p.2) (child μ))
  rw [measureReal_def, child_univ, ENNReal.toReal_ofReal lam_pos.le] at e
  --> e : … = ENNReal.ofReal (Real.exp (-lam)) • …
  rw [← smul_eq_mul, ← lintegral_smul_measure, ← e, stepAt, lintegral_map mf (measurable_parent _),
    lintegral_map (by fun_prop) (measurable_confProd measurable_edge)]
  --> ⊢ ∫⁻ (a : Conf (ℝ × KS)), f (parent k.msg a.snd) ∂poi (child μ) = ∫⁻ (a : Conf (ℝ × KS)), f ({k.msg} * ∏ i, KS.edge (a.snd i).1 (a.snd i).2) ∂poi (child μ)
  rfl

theorem dom_step [IsProbabilityMeasure μ] [IsProbabilityMeasure ν] (h : Dom μ ν) :
    Dom (step μ) (step ν) := by
  intro f mf hf
  --> f : KS → ℝ≥0∞;  mf : Measurable f;  hf : Monotone f
  --> ⊢ ∫⁻ (S : KS), f S ∂step μ ≤ ∫⁻ (S : KS), f S ∂step ν
  simp only [step, lintegral_finsetSum_measure, lintegral_smul_measure, lintegral_stepAt _ mf]
  --> ⊢ ∑ x, ENNReal.ofReal x.prob • (ENNReal.ofReal (Real.exp (-lam)) * ∫⁻ (S : KS), f ({x.msg} * S) ∂mexp (rho μ)) ≤ ∑ x, ENNReal.ofReal x.prob • (ENNReal.ofReal (Real.exp (-lam)) * ∫⁻ (S : KS), f ({x.msg} * S) ∂mexp (rho ν))
  refine Finset.sum_le_sum fun k _ => ?_
  --> k : Kind;  x✝ : k ∈ Finset.univ
  --> ⊢ ENNReal.ofReal k.prob • (ENNReal.ofReal (Real.exp (-lam)) * ∫⁻ (S : KS), f ({k.msg} * S) ∂mexp (rho μ)) ≤ ENNReal.ofReal k.prob • (ENNReal.ofReal (Real.exp (-lam)) * ∫⁻ (S : KS), f ({k.msg} * S) ∂mexp (rho ν))
  grw [dom_mexp (dom_rho h) (fun S => f ({k.msg} * S)) (by fun_prop)
    fun S T hST => hf (mul_le le_rfl hST)]

theorem dom_lawAt (d : ℕ) : Dom (lawAt (d + 1)) (lawAt d) := by
  induction d with
  | zero =>
    --> ⊢ Dom (lawAt (0 + 1)) (lawAt 0)
    intro f mf hf
    --> f : KS → ℝ≥0∞;  mf : Measurable f;  hf : Monotone f
    --> ⊢ ∫⁻ (S : KS), f S ∂lawAt (0 + 1) ≤ ∫⁻ (S : KS), f S ∂lawAt 0
    rw [lawAt_zero, lintegral_dirac]
    --> ⊢ ∫⁻ (S : KS), f S ∂lawAt (0 + 1) ≤ f KS.full
    exact lintegral_le_const (.of_forall fun S => hf fun _ _ => trivial)
  --> ih : Dom (lawAt (d + 1)) (lawAt d)  ⊢ Dom (lawAt (d + 1 + 1)) (lawAt (d + 1))
  | succ d ih => simpa only [lawAt_succ] using dom_step ih

def monoFns : Submonoid (KS →ᵇ ℝ) where
  carrier := {f | Monotone f ∧ ∀ S, 0 ≤ f S}
  one_mem' := ⟨monotone_const, fun _ => zero_le_one⟩
  mul_mem' hf hg := ⟨hf.1.mul hg.1 hf.2 hg.2, fun S => mul_nonneg (hf.2 S) (hg.2 S)⟩

theorem exists_monoFns {S T : KS} (h : ¬S ≤ T) : ∃ f ∈ monoFns, f T < f S := by
  obtain ⟨ξ, h1, h2⟩ := SetLike.not_le_iff_exists.1 h
  --> ξ : Msg;  h1 : ξ ∈ S;  h2 : ξ ∉ T
  have c := Metric.continuous_infDist_pt (T : Set Msg)
  --> c : Continuous fun x => Metric.infDist x ↑T
  refine ⟨.mkOfCompact ⟨_, KS.continuous_hi c⟩, ⟨fun U V hUV => ?_, fun U => ?_⟩, ?_⟩
  --> U V : KS;  hUV : U ≤ V
  --> ⊢ (BoundedContinuousFunction.mkOfCompact { toFun := KS.hi fun x => Metric.infDist x ↑T, continuous_toFun := ⋯ }) U ≤ (BoundedContinuousFunction.mkOfCompact { toFun := KS.hi fun x => Metric.infDist x ↑T, continuous_toFun := ⋯ }) V
  · exact (KS.hi_le_iff c).2 fun ζ hζ => KS.le_hi c (hUV hζ)
  --> U : KS
  --> ⊢ 0 ≤ (BoundedContinuousFunction.mkOfCompact { toFun := KS.hi fun x => Metric.infDist x ↑T, continuous_toFun := ⋯ }) U
  · exact (KS.le_hi_iff c).2 ⟨_, U.nonempty.some_mem, Metric.infDist_nonneg⟩
  --> ⊢ (BoundedContinuousFunction.mkOfCompact { toFun := KS.hi fun x => Metric.infDist x ↑T, continuous_toFun := ⋯ }) T < (BoundedContinuousFunction.mkOfCompact { toFun := KS.hi fun x => Metric.infDist x ↑T, continuous_toFun := ⋯ }) S
  · exact ((KS.hi_le_iff c).2 fun ζ hζ => (Metric.infDist_zero_of_mem hζ).le).trans_lt
      ((KS.lt_hi_iff c).2 ⟨ξ, h1, (T.isCompact.isClosed.notMem_iff_infDist_pos T.nonempty).1 h2⟩)

theorem ext_monoFns [IsFiniteMeasure μ] [IsFiniteMeasure ν]
    (h : ∀ f ∈ monoFns, ∫ S, f S ∂μ = ∫ S, f S ∂ν) : μ = ν := by
  refine ext_of_forall_mem_subalgebra_integral_eq_of_polish (𝕜 := ℝ)
    (A := ⟨Algebra.adjoin ℝ monoFns, fun h => h⟩) (fun S T hST => ?_) fun f hf => ?_
  --> S T : KS;  hST : S ≠ T
  --> ⊢ ∃ f ∈ (fun f => ⇑f) '' ↑(StarSubalgebra.map (BoundedContinuousFunction.toContinuousMapStarₐ ℝ) { toSubalgebra := Algebra.adjoin ℝ ↑monoFns, star_mem' := ⋯ }).toSubalgebra, f S ≠ f T
  · obtain ⟨f, hf, e⟩ : ∃ f ∈ monoFns, f S ≠ f T := by
      rcases hST.not_le_or_not_ge with h | h <;> obtain ⟨f, hf, e⟩ := exists_monoFns h
      --> h : ¬S ≤ T;  f : KS →ᵇ ℝ;  hf : f ∈ monoFns;  e : f T < f S
      exacts [⟨f, hf, e.ne'⟩, ⟨f, hf, e.ne⟩]
    exact ⟨f, ⟨_, ⟨f, Algebra.subset_adjoin hf, rfl⟩, rfl⟩, e⟩
  --> f : KS →ᵇ ℝ;  hf : f ∈ { toSubalgebra := Algebra.adjoin ℝ ↑monoFns, star_mem' := ⋯ }
  --> ⊢ ∫ (x : KS), f x ∂μ = ∫ (x : KS), f x ∂ν
  · replace hf : f ∈ (Algebra.adjoin ℝ (monoFns : Set (KS →ᵇ ℝ))).toSubmodule := hf
    rw [Algebra.adjoin_eq_span, Submonoid.closure_eq] at hf
    --> hf : f ∈ Submodule.span ℝ ↑monoFns
    induction hf using Submodule.span_induction with
    --> hf : f ∈ ↑monoFns
    | mem f hf => exact h f hf
    --> ⊢ ∫ (x : KS), 0 x ∂μ = ∫ (x : KS), 0 x ∂ν
    | zero => simp
    --> g : KS →ᵇ ℝ;  hy✝ : g ∈ Submodule.span ℝ ↑monoFns;  hf : ∫ (x : KS), f x ∂μ = ∫ (x : KS), f x ∂ν
    --> hg : ∫ (x : KS), g x ∂μ = ∫ (x : KS), g x ∂ν  ⊢ ∫ (x : KS), (f + g) x ∂μ = ∫ (x : KS), (f + g) x ∂ν
    | add f g _ _ hf hg => simp [integral_add, BoundedContinuousFunction.integrable, hf, hg]
    --> c : ℝ;  hf : ∫ (x : KS), f x ∂μ = ∫ (x : KS), f x ∂ν
    --> ⊢ ∫ (x : KS), (c • f) x ∂μ = ∫ (x : KS), (c • f) x ∂ν
    | smul c f _ hf => simp [integral_const_mul, hf]

noncomputable def law (d : ℕ) : ProbabilityMeasure KS := ⟨lawAt d, inferInstance⟩

theorem integral_cluster {P : ProbabilityMeasure KS} (h : MapClusterPt P atTop law) {f : KS →ᵇ ℝ}
    (hf : f ∈ monoFns) : ∫ S, f S ∂P = ⨅ d, ∫ S, f S ∂lawAt d := by
  have c := h.continuousAt_comp
    (ProbabilityMeasure.continuous_integral_boundedContinuousFunction f).continuousAt
  --> c : MapClusterPt (∫ (x : KS), f x ∂↑P) atTop ((fun μ => ∫ (x : KS), f x ∂↑μ) ∘ law)
  refine eq_of_nhds_neBot (c.clusterPt.mono ?_)
  --> ⊢ map ((fun μ => ∫ (x : KS), f x ∂↑μ) ∘ law) atTop ≤ 𝓝 (⨅ d, ∫ (S : KS), f S ∂lawAt d)
  refine tendsto_atTop_ciInf (f := fun d => ∫ S, f S ∂lawAt d) (antitone_nat_of_succ_le fun d => ?_)
    ⟨0, forall_mem_range.2 fun d => integral_nonneg hf.2⟩
  --> d : ℕ  ⊢ ∫ (S : KS), f S ∂lawAt (d + 1) ≤ ∫ (S : KS), f S ∂lawAt d
  rw [← ENNReal.ofReal_le_ofReal_iff (integral_nonneg hf.2)]
  --> ⊢ ENNReal.ofReal (∫ (S : KS), f S ∂lawAt (d + 1)) ≤ ENNReal.ofReal (∫ (x : KS), f x ∂lawAt d)
  repeat rw [ofReal_integral_eq_lintegral_ofReal (f.integrable _) (.of_forall hf.2)]
  --> ⊢ ∫⁻ (x : KS), ENNReal.ofReal (f x) ∂lawAt (d + 1) ≤ ∫⁻ (x : KS), ENNReal.ofReal (f x) ∂lawAt d
  exact dom_lawAt d _ (by fun_prop) (ENNReal.ofReal_mono.comp hf.1)

theorem exists_tendsto_law : ∃ P, Tendsto law atTop (𝓝 P) := by
  obtain ⟨P, hP⟩ := exists_clusterPt_of_compactSpace (map law atTop)
  --> P : ProbabilityMeasure KS;  hP : ClusterPt P (map law atTop)
  exact ⟨P, tendsto_nhds_of_unique_mapClusterPt fun Q hQ => ProbabilityMeasure.toMeasure_injective <|
    ext_monoFns fun f hf => (integral_cluster hQ hf).trans (integral_cluster hP hf).symm⟩

end St.Lim

end

section -- St.Limit.Cont


/-! # The recursion is weakly continuous -/

namespace St.Lim

open MeasureTheory Set Filter Topology
open scoped ENNReal

noncomputable def unif : ProbabilityMeasure ℝ :=
  ⟨(ENNReal.ofReal lam)⁻¹ • volume.restrict (Ioc 0 lam),
    ⟨by simp [ENNReal.inv_mul_cancel, lam_pos]⟩⟩

theorem pi_child (P : ProbabilityMeasure KS) (n : ℕ) : Measure.pi (fun _ : Fin n => child P) =
    ENNReal.ofReal lam ^ n • (ProbabilityMeasure.pi fun _ : Fin n => unif.prod P).toMeasure := by
  have e : child P = ENNReal.ofReal lam • (unif.prod P).toMeasure := by
    rw [ProbabilityMeasure.toMeasure_prod, ← Measure.prod_smul_left]
    --> ⊢ child ↑P = (ENNReal.ofReal lam • ↑unif).prod ↑P
    simp [unif, smul_smul, ENNReal.mul_inv_cancel, lam_pos]
  refine Measure.pi_eq fun s hs => ?_
  --> s : Fin n → Set (ℝ × KS);  hs : ∀ (i : Fin n), MeasurableSet (s i)
  --> ⊢ (ENNReal.ofReal lam ^ n • ↑(ProbabilityMeasure.pi fun x => unif.prod P)) (univ.pi s) = ∏ i, (child ↑P) (s i)
  simp [e, Finset.prod_mul_distrib]

theorem lsc_apply {X : Type*} [MeasurableSpace X] [TopologicalSpace X] [OpensMeasurableSpace X]
    [HasOuterApproxClosed X] {G : Set X} (hG : IsOpen G) :
    LowerSemicontinuous fun P : ProbabilityMeasure X => P.toMeasure G :=
  lowerSemicontinuous_iff_le_liminf.2 fun _ =>
    ProbabilityMeasure.le_liminf_measure_open_of_tendsto tendsto_id hG

theorem lsc_const_mul {X : Type*} [TopologicalSpace X] {f : X → ℝ≥0∞} {c : ℝ≥0∞} (hc : c ≠ ∞)
    (hf : LowerSemicontinuous f) : LowerSemicontinuous fun x => c * f x :=
  (ENNReal.continuous_const_mul hc).comp_lowerSemicontinuous hf mul_right_mono

theorem lsc_stepAt (k : Kind) {G : Set KS} (hG : IsOpen G) :
    LowerSemicontinuous fun P : ProbabilityMeasure KS => stepAt k P G := by
  have m := measurable_parent k.msg
  --> m : Measurable fun c => parent k.msg c.snd
  simp only [stepAt, Measure.map_apply m hG.measurableSet, poi_apply _ (m hG.measurableSet),
    pi_child, Measure.smul_apply, smul_eq_mul, measureReal_def, Binom.child_univ]
  --> ⊢ LowerSemicontinuous fun P => ∑' (n : ℕ), ENNReal.ofReal (Real.exp (-(ENNReal.ofReal lam).toReal) / ↑n.factorial) * (ENNReal.ofReal lam ^ n * ↑(ProbabilityMeasure.pi fun x => unif.prod P) {z | ⟨n, z⟩ ∈ (fun c => parent k.msg c.snd) ⁻¹' G})
  refine lowerSemicontinuous_tsum fun n => lsc_const_mul (by simp) (lsc_const_mul (by simp) ?_)
  --> n : ℕ  ⊢ LowerSemicontinuous fun P => …
  exact (lsc_apply (hG.preimage (continuous_parent (ι := Fin n) k.msg))).comp (by fun_prop)

theorem continuous_of_lsc {F : ProbabilityMeasure KS → ProbabilityMeasure KS}
    (h : ∀ G, IsOpen G → LowerSemicontinuous fun P => (F P).toMeasure G) : Continuous F :=
  continuous_iff_continuousAt.2 fun P =>
    tendsto_of_forall_isOpen_le_liminf' fun G hG => (h G hG).le_liminf P

noncomputable def stepAtP (k : Kind) (P : ProbabilityMeasure KS) : ProbabilityMeasure KS :=
  ⟨stepAt k P, inferInstance⟩

noncomputable def stepP (P : ProbabilityMeasure KS) : ProbabilityMeasure KS :=
  ⟨step P, inferInstance⟩

theorem continuous_stepAtP (k : Kind) : Continuous (stepAtP k) :=
  continuous_of_lsc fun _ => lsc_stepAt k

theorem continuous_stepP : Continuous stepP := by
  refine continuous_of_lsc fun G hG => ?_
  --> G : Set KS;  hG : IsOpen G  ⊢ LowerSemicontinuous fun P => ↑(stepP P) G
  change LowerSemicontinuous fun P : ProbabilityMeasure KS => step P G
  simp only [step, Measure.coe_finsetSum, Finset.sum_apply, Measure.smul_apply, smul_eq_mul]
  --> ⊢ LowerSemicontinuous fun P => ∑ x, ENNReal.ofReal x.prob * (stepAt x ↑P) G
  exact lowerSemicontinuous_sum fun k _ => lsc_const_mul (by simp) (lsc_stepAt k hG)

end St.Lim

end

section -- St.Limit



/-! # Interface: the stationary law (owner: helper4) -/

namespace St

open MeasureTheory

theorem exists_limit : ∃ μ : Measure KS, IsProbabilityMeasure μ ∧ step μ = μ ∧ IsLimit μ := by
  obtain ⟨P, h⟩ := Lim.exists_tendsto_law
  --> P : ProbabilityMeasure KS;  h : Filter.Tendsto Lim.law Filter.atTop (nhds P)
  have e : Lim.stepP P = P := tendsto_nhds_unique ((Lim.continuous_stepP.tendsto P).comp h)
    ((h.comp (Filter.tendsto_add_atTop_nat 1)).congr fun d => Subtype.ext (lawAt_succ d))
  exact ⟨P, inferInstance, congrArg Subtype.val e, fun k f hf =>
    ProbabilityMeasure.tendsto_iff_forall_integral_tendsto.1
      (((Lim.continuous_stepAtP k).tendsto P).comp h) (.mkOfCompact ⟨f, hf⟩)⟩

end St

end

section -- St.Patch.Base


/-! # Optimal assignments of roles, and the probability of a box (owner: helper6) -/

namespace St.Rlx

open Real MeasureTheory Problem Finset Function

section

variable {V : Type*} [Fintype V] {W W' : Sym2 V → ℝ} {η η' : V → Msg} {f g : V → Role V} {u v : V}

structure Optimal (W : Sym2 V → ℝ) (η : V → Msg) (f : V → Role V) : Prop where
  feas : Feasible univ f
  eq : ∑ v, pay W (η v) v (f v) = opt univ W η

theorem exists_optimal (W : Sym2 V → ℝ) (η : V → Msg) : ∃ f, Optimal W η f :=
  let ⟨f, h1, h2⟩ := exists_opt univ W η
  ⟨f, h1, h2⟩

theorem feasible_iff : Feasible univ f ↔ ∀ v u, f v = .ptr u → f u ≠ .out ∧ f u ≠ .ptr v := by
  simp [Feasible]

theorem Optimal.opt_le (h : Optimal W η f) (hg : Feasible univ g)
    (hv : ∀ v, pay W' (η' v) v (g v) ≤ pay W (η v) v (f v)) : opt univ W' η' ≤ opt univ W η :=
  (St.opt_le W' η' hg).trans (h.eq ▸ sum_le_sum fun v _ => hv v)

theorem Optimal.opt_add_le (h : Optimal W η f) (hg : Feasible univ g) (W' : Sym2 V → ℝ)
    (η' : V → Msg) (u : V) (hv : ∀ v ≠ u, pay W' (η' v) v (g v) ≤ pay W (η v) v (f v)) :
    opt univ W' η' + pay W (η u) u (f u) ≤ opt univ W η + pay W' (η' u) u (g u) := by
  classical
  have h1 := St.opt_le W' η' hg
  --> h1 : opt univ W' η' ≤ ∑ v, pay W' (η' v) v (g v)
  have h2 := h.eq
  --> h2 : ∑ v, pay W (η v) v (f v) = opt univ W η
  rw [← add_sum_erase _ _ (mem_univ u)] at h1 h2
  --> h1 : opt univ W' η' ≤ pay W' (η' u) u (g u) + ∑ x ∈ univ.erase u, pay W' (η' x) x (g x)
  --> h2 : pay W (η u) u (f u) + ∑ x ∈ univ.erase u, pay W (η x) x (f x) = opt univ W η
  have := sum_le_sum (s := univ.erase u) fun v h => hv v (ne_of_mem_erase h)
  --> this : ∑ i ∈ univ.erase u, pay W' (η' i) i (g i) ≤ ∑ i ∈ univ.erase u, pay W (η i) i (f i)
  linarith

theorem feasible_update_root [DecidableEq V] (h : Feasible univ f) (u : V) :
    Feasible univ (update f u .root) := by
  rw [feasible_iff] at *
  --> h : ∀ (v u : V), f v = Role.ptr u → f u ≠ Role.out ∧ f u ≠ Role.ptr v
  --> ⊢ ∀ (v u_1 : V), update f u Role.root v = Role.ptr u_1 → update f u Role.root u_1 ≠ Role.out ∧ update f u Role.root u_1 ≠ Role.ptr v
  grind

/-- No pointer costs more than `lam`. -/
theorem Optimal.cheap (h : Optimal W η f) (hv : f v = .ptr u) : W s(v, u) ≤ lam := by
  classical
  have := h.opt_add_le (feasible_update_root h.feas v) W η v fun x hx => by rw [update_of_ne hx]
  --> this : opt univ W η + pay W (η v) v (f v) ≤ opt univ W η + pay W (η v) v (update f v Role.root v)
  simp only [hv, update_self, pay] at this
  --> this : opt univ W η + W s(v, u) ≤ opt univ W η + (η v).M
  linarith [(η v).M_le]

end

theorem scaled_nonneg {n : ℕ} (w : Edge n → unitInterval) (e : Edge n) : 0 ≤ scaled w e :=
  mul_nonneg (by positivity) (w e).2.1

@[fun_prop] theorem continuous_scaled {n : ℕ} (e : Edge n) : Continuous fun w => scaled w e := by
  unfold scaled; /-> ⊢ Continuous fun w => 4 * ↑n * ↑(w e) -/ fun_prop

theorem integrable_of_continuous {n : ℕ} {f : (Edge n → unitInterval) → ℝ} (hf : Continuous f) :
    Integrable f :=
  hf.integrable_of_hasCompactSupport (.of_compactSpace f)

theorem prob_box {ι κ : Type*} [Fintype κ] {φ : ι → κ} {s : Finset ι} (hφ : Set.InjOn φ s)
    (B : Set unitInterval) :
    volume.real {w : κ → unitInterval | ∀ i ∈ s, w (φ i) ∈ B} = volume.real B ^ #s := by
  classical
  have : {w : κ → unitInterval | ∀ i ∈ s, w (φ i) ∈ B} = Set.pi (s.image φ) fun _ => B := by
    ext w; /-> w : κ → ↑unitInterval  ⊢ w ∈ {w | ∀ i ∈ s, w (φ i) ∈ B} ↔ w ∈ (↑(image φ s)).pi fun x => B -/ simp
  --> this : {w | ∀ i ∈ s, w (φ i) ∈ B} = (↑(image φ s)).pi fun x => B
  rw [this, measureReal_def, volume_pi, Measure.pi_pi_finset, prod_const, card_image_of_injOn hφ,
    ENNReal.toReal_pow, measureReal_def]

theorem prob_cheap_eq {N c : ℝ} (hN : 0 < N) (hc : 0 ≤ c) (h : c ≤ N) :
    volume.real {x : unitInterval | N * x ≤ c} = c / N := by
  have : {x : unitInterval | N * x ≤ c} = Set.Iic ⟨c / N, unitInterval.div_mem hc hN.le h⟩ :=
    Set.ext fun x => (le_div_iff₀' hN).symm
  rw [this, measureReal_def, unitInterval.volume_Iic, ENNReal.toReal_ofReal (div_nonneg hc hN.le)]

theorem prob_cheap {N c : ℝ} (hN : 0 < N) (hc : 0 ≤ c) :
    volume.real {x : unitInterval | N * x ≤ c} ≤ c / N := by
  rcases le_total c N with h | h
  --> h : c ≤ N
  · exact (prob_cheap_eq hN hc h).le
  --> h : N ≤ c
  · exact measureReal_le_one.trans ((one_le_div hN).2 h)

theorem prob_dear {N c : ℝ} (hN : 0 < N) (hc : 0 ≤ c) :
    volume.real {x : unitInterval | c < N * x} ≤ exp (-(c / N)) := by
  rcases le_total c N with h | h
  --> h : c ≤ N
  · have : {x : unitInterval | c < N * x} = {x : unitInterval | N * x ≤ c}ᶜ := by ext; /-> x✝ : ↑unitInterval  ⊢ x✝ ∈ {x | c < N * ↑x} ↔ x✝ ∈ {x | N * ↑x ≤ c}ᶜ -/ simp
    rw [this, probReal_compl_eq_one_sub (measurableSet_le (by fun_prop) (by fun_prop)),
      prob_cheap_eq hN hc h]
    --> ⊢ 1 - c / N ≤ rexp (-(c / N))
    exact one_sub_le_exp_neg _
  --> h : N ≤ c
  · have (x : unitInterval) : ¬c < N * x := by nlinarith [x.2.2]
    simp [this, exp_nonneg]

/-- `f` is integrable, with mean `a`. -/
structure Mean {Ω : Type*} [MeasureSpace Ω] (f : Ω → ℝ) (a : ℝ) : Prop where
  int : Integrable f
  eq : ∫ w, f w = a

namespace Mean

variable {Ω : Type*} [MeasureSpace Ω] {f g : Ω → ℝ} {a b : ℝ}

theorem add (hf : Mean f a) (hg : Mean g b) : Mean (fun w => f w + g w) (a + b) :=
  ⟨hf.int.add hg.int, by rw [integral_add hf.int hg.int, hf.eq, hg.eq]⟩

theorem const_mul (hf : Mean f a) (c : ℝ) : Mean (fun w => c * f w) (c * a) :=
  ⟨hf.int.const_mul c, by rw [integral_const_mul, hf.eq]⟩

theorem sum {ι : Type*} (s : Finset ι) {f : ι → Ω → ℝ} {a : ι → ℝ} (h : ∀ i, Mean (f i) (a i)) :
    Mean (fun w => ∑ i ∈ s, f i w) (∑ i ∈ s, a i) :=
  ⟨integrable_finsetSum _ fun i _ => (h i).int, by
    --> ⊢ ∫ (w : Ω), ∑ i ∈ s, f i w = ∑ i ∈ s, a i
    rw [integral_finsetSum _ fun i _ => (h i).int]; /-> ⊢ ∑ i ∈ s, ∫ (a : Ω), f i a = ∑ i ∈ s, a i -/ exact sum_congr rfl fun i _ => (h i).eq⟩

theorem le (hf : Mean f a) (hg : Mean g b) (h : ∀ w, f w ≤ g w) : a ≤ b :=
  hf.eq ▸ hg.eq ▸ integral_mono hf.int hg.int h

variable [IsProbabilityMeasure (volume : Measure Ω)]

theorem const (c : ℝ) : Mean (fun _ : Ω => c) c := ⟨integrable_const c, by simp⟩

theorem indicator {s : Set Ω} (hs : MeasurableSet s) : Mean (s.indicator 1) (volume.real s) :=
  ⟨(integrable_const _).indicator hs, integral_indicator_one hs⟩

end Mean

theorem mean_cav {n : ℕ} (hn : n ≠ 0) :
    Mean (fun w : Edge n → unitInterval => cav univ w fun _ => .free) (4 * n * meanOpt n) :=
  ⟨integrable_of_continuous (by fun_prop), by rw [meanOpt, mul_div_cancel₀ _ (by positivity)]⟩

theorem indicator_one_nonneg {Ω : Type*} (s : Set Ω) (w : Ω) : (0 : ℝ) ≤ s.indicator 1 w :=
  Set.indicator_nonneg (fun _ _ => zero_le_one) w

end St.Rlx

end

section -- St.Patch.Least


/-! # Steiner trees give assignments of roles, and classes of terminals can be merged cheaply -/

namespace St.Rlx

open Real MeasureTheory Problem Finset Function

variable {n : ℕ} {w : Edge n → unitInterval} {E : Finset (Edge n)}

/-- The least cost, in units of `1 / (4 n)`. -/
noncomputable def least (w : Edge n → unitInterval) : ℝ := 4 * n * sInf (cost w '' {E | Connects E})

abbrev edgeGraph (E : Finset (Edge n)) : SimpleGraph (Vertex n) :=
  SimpleGraph.fromEdgeSet (E : Set (Edge n))

theorem reachable_of_mem {u v : Vertex n} (h : s(u, v) ∈ E) : (edgeGraph E).Reachable u v := by
  by_cases e : u = v
  --> e : u = v
  · rw [e]
  --> e : ¬u = v
  · exact SimpleGraph.Adj.reachable ⟨h, e⟩

theorem connects_univ : Connects (univ : Finset (Edge n)) :=
  fun _ _ => reachable_of_mem (mem_univ _)

theorem least_le (h : Connects E) : least w ≤ ∑ e ∈ E, scaled w e := by
  simp only [scaled, ← mul_sum, least]
  --> ⊢ 4 * ↑n * sInf (cost w '' {E | Connects E}) ≤ 4 * ↑n * ∑ i ∈ E, ↑(w i)
  gcongr
  --> ⊢ sInf (cost w '' {E | Connects E}) ≤ ∑ i ∈ E, ↑(w i)
  exact csInf_le (Set.toFinite _).bddBelow ⟨E, h, rfl⟩

theorem exists_least (w : Edge n → unitInterval) :
    ∃ E, Connects E ∧ ∑ e ∈ E, scaled w e = least w := by
  obtain ⟨E, h, e⟩ := Set.Nonempty.csInf_mem (s := cost w '' {E | Connects E})
    ⟨_, _, connects_univ, rfl⟩ (Set.toFinite _)
  --> E : Finset (Edge n);  h : E ∈ {E | Connects E};  e : cost w E = sInf (cost w '' {E | Connects E})
  exact ⟨E, h, by rw [least, ← e, cost, mul_sum]; /-> ⊢ ∑ e ∈ E, scaled w e = ∑ i ∈ E, 4 * ↑n * ↑(w i) -/ rfl⟩

theorem mean_least : Mean (least (n := n)) (4 * n * meanLeast n) := by
  classical
  refine Mean.const_mul ⟨integrable_of_continuous ?_, rfl⟩ _
  --> ⊢ Continuous fun w => sInf (cost w '' {E | Connects E})
  have h : (univ.filter (Connects (n := n))).Nonempty := ⟨univ, by simp [connects_univ]⟩
  have := Continuous.finset_inf'_apply h (f := fun E w => cost w E) fun E _ => by
    --> E : Finset (Edge n);  x✝ : E ∈ filter Connects univ  ⊢ Continuous fun w => cost w E
    unfold cost; /-> ⊢ Continuous fun w => ∑ e ∈ E, ↑(w e) -/ fun_prop
  --> this : Continuous fun a => (filter Connects univ).inf' h fun x => cost a x
  simpa [inf'_eq_csInf_image] using this

theorem least_le_cube : least w ≤ (4 * n) ^ 3 := by
  have h : Fintype.card (Edge n) ≤ (4 * n) ^ 2 :=
    (Fintype.card_le_of_surjective _ Sym2.mk_surjective).trans_eq (by simp; /-> ⊢ n * 4 * (n * 4) = (4 * n) ^ 2 -/ ring)
  calc least w ≤ ∑ e, scaled w e := least_le connects_univ
    _ ≤ ∑ _e : Edge n, 4 * (n : ℝ) :=
      sum_le_sum fun e _ => mul_le_of_le_one_right (by positivity) (w e).2.2
    _ ≤ _ := by
      rw [sum_const, nsmul_eq_mul, pow_succ]
      --> ⊢ ↑(#univ) * (4 * ↑n) ≤ (4 * ↑n) ^ 2 * (4 * ↑n)
      gcongr
      --> ⊢ ↑(#univ) ≤ (4 * ↑n) ^ 2
      exact_mod_cast h

theorem cav_le_least (hn : n ≠ 0) (w : Edge n → unitInterval) :
    cav univ w (fun _ => .free) ≤ least w + lam := by
  classical
  obtain ⟨E, hE, e⟩ := exists_least w
  --> E : Finset (Edge n);  hE : Connects E;  e : ∑ e ∈ E, scaled w e = least w
  have : NeZero n := ⟨hn⟩
  obtain ⟨r, hr⟩ : ∃ r, ∀ i, (edgeGraph E).Reachable (i, 0) r := ⟨_, fun i => hE i 0⟩
  have (v) (h : (edgeGraph E).Reachable v r) (hv : v ≠ r) : ∃ u, s(v, u) ∈ E ∧
      (edgeGraph E).Reachable u r ∧ (edgeGraph E).dist u r < (edgeGraph E).dist v r := by
    obtain ⟨p, hp⟩ := h.exists_walk_length_eq_dist
    --> p : (edgeGraph E).Walk v r;  hp : p.length = (edgeGraph E).dist v r
    cases p with
    --> h : (edgeGraph E).Reachable r r;  hv : r ≠ r
    --> hp : SimpleGraph.Walk.nil.length = (edgeGraph E).dist r r
    --> ⊢ ∃ u, s(r, u) ∈ E ∧ (edgeGraph E).Reachable u r ∧ (edgeGraph E).dist u r < (edgeGraph E).dist r r
    | nil => exact absurd rfl hv
    --> a : (edgeGraph E).Adj v v✝;  p : (edgeGraph E).Walk v✝ r
    --> hp : (SimpleGraph.Walk.cons a p).length = (edgeGraph E).dist v r
    | cons a p => exact ⟨_, a.1, ⟨p⟩, hp ▸ Nat.lt_succ_of_le (SimpleGraph.dist_le p)⟩
  choose! g h1 h2 h3 using this
  --> this : NeZero n;  g : Vertex n → Vertex n
  --> h1 : ∀ (v : Vertex n), (edgeGraph E).Reachable v r → v ≠ r → s(v, g v) ∈ E
  --> h2 : ∀ (v : Vertex n), (edgeGraph E).Reachable v r → v ≠ r → (edgeGraph E).Reachable (g v) r
  --> h3 : ∀ (v : Vertex n), (edgeGraph E).Reachable v r → v ≠ r → (edgeGraph E).dist (g v) r < (edgeGraph E).dist v r
  let f (v) : Role (Vertex n) :=
    if v = r then .root else if (edgeGraph E).Reachable v r then .ptr (g v) else .out
  have hf : Feasible univ f := by rw [feasible_iff]; /-> ⊢ ∀ (v u : Vertex n), f v = Role.ptr u → f u ≠ Role.out ∧ f u ≠ Role.ptr v -/ grind
  calc _ ≤ _ := opt_le _ _ hf
    _ ≤ ∑ v, ((if (edgeGraph E).Reachable v r ∧ v ≠ r then scaled w s(v, g v) else 0) +
        if v = r then lam else 0) := by
      refine sum_le_sum fun v _ => ?_
      --> v : Vertex n;  x✝ : v ∈ univ  ⊢ … ≤ … + if v = r then lam else 0
      by_cases a : v = r
      --> a : v = r
      · simp [f, a, pay, Msg.M_le]
      --> a : ¬v = r
      by_cases b : (edgeGraph E).Reachable v r
      --> b : (edgeGraph E).Reachable v r
      · simp [f, a, b, pay]
      --> b : ¬(edgeGraph E).Reachable v r
      have c : v.2 ≠ 0 := fun c => b (by simpa [← c] using hr v.1)
      simp only [f, a, b, c, pay, kind, Force.act, if_false, false_and]
      --> ⊢ (if ↑v.1 < ⌊(1 - rexp (-eps)) * ↑n⌋₊ then Kind.root else Kind.steiner).msg.x ≤ 0 + 0
      split_ifs <;> simp [Kind.msg]
    _ ≤ _ := by
      rw [sum_add_distrib, ← sum_filter, ← sum_image (f := scaled w), ← e, Fintype.sum_ite_eq']
      --> ⊢ ∑ x ∈ image (fun a => s(a, g a)) {a | (edgeGraph E).Reachable a r ∧ a ≠ r}, scaled w x + lam ≤ ∑ e ∈ E, scaled w e + lam
      · exact add_le_add_left
          (sum_le_sum_of_subset_of_nonneg (by grind) fun _ _ _ => scaled_nonneg _ _) _
      --> ⊢ Set.InjOn (fun a => s(a, g a)) ↑{a | (edgeGraph E).Reachable a r ∧ a ≠ r}
      · intro u hu v hv h
        --> u : Vertex n;  hu : u ∈ ↑{a | (edgeGraph E).Reachable a r ∧ a ≠ r};  v : Vertex n
        --> hv : v ∈ ↑{a | (edgeGraph E).Reachable a r ∧ a ≠ r}
        --> h : (fun a => s(a, g a)) u = (fun a => s(a, g a)) v  ⊢ u = v
        simp only [coe_filter, mem_univ, true_and, Set.mem_ofPred_eq, Sym2.eq_iff] at hu hv h
        --> hu : (edgeGraph E).Reachable u r ∧ u ≠ r;  hv : (edgeGraph E).Reachable v r ∧ v ≠ r
        --> h : u = v ∧ g u = g v ∨ u = g v ∧ g u = v
        grind

/-- A set of `s` terminals nearly always has an edge this cheap to another terminal. -/
noncomputable def price (n s : ℕ) : ℝ := lam + √n / 10 ^ 30 / √s

/-- The exception. -/
def Isolated (A : Finset (Fin n)) : Set (Edge n → unitInterval) :=
  {w | 0 < #A ∧ #A ≤ #Aᶜ ∧ ∀ p ∈ A ×ˢ Aᶜ, price n #A < scaled w s((p.1, 0), (p.2, 0))}

theorem exists_cross (h : ∀ A, w ∉ Isolated A) {s : ℕ} (hs : 0 < s) {A : Finset (Fin n)}
    (h1 : s ≤ #A) (h2 : s ≤ #Aᶜ) : ∃ i ∈ A, ∃ j ∈ Aᶜ, scaled w s((i, 0), (j, 0)) ≤ price n s := by
  wlog hA : #A ≤ #Aᶜ generalizing A
  --> this : ∀ {A : Finset (Fin n)}, s ≤ #A → s ≤ #Aᶜ → #A ≤ #Aᶜ → ∃ i ∈ A, ∃ j ∈ Aᶜ, scaled w s((i, 0), (j, 0)) ≤ price n s
  --> hA : ¬#A ≤ #Aᶜ
  · obtain ⟨i, hi, j, hj, e⟩ := this h2 (by simpa using h1) (by rw [compl_compl]; /-> ⊢ #Aᶜ ≤ #A -/ omega)
    --> i : Fin n;  hi : i ∈ Aᶜ;  j : Fin n;  hj : j ∈ Aᶜᶜ;  e : scaled w s((i, 0), (j, 0)) ≤ price n s
    exact ⟨j, by simpa using hj, i, hi, by rwa [Sym2.eq_swap]⟩
  --> hA : #A ≤ #Aᶜ
  by_contra! c
  --> c : ∀ i ∈ A, ∀ j ∈ Aᶜ, price n s < scaled w s((i, 0), (j, 0))  ⊢ False
  refine h A ⟨by omega, hA, fun p hp => lt_of_le_of_lt ?_
    (c _ (mem_product.1 hp).1 _ (mem_product.1 hp).2)⟩
  --> p : Fin n × Fin n;  hp : p ∈ A ×ˢ Aᶜ  ⊢ price n #A ≤ price n s
  unfold price
  --> ⊢ lam + √↑n / 10 ^ 30 / √↑(#A) ≤ lam + √↑n / 10 ^ 30 / √↑s
  gcongr

theorem price_le {k s : ℕ} (h : k + 1 ≤ 4 * s) :
    price n s ≤ lam + √n / 10 ^ 30 * (4 * (√(k + 1) - √k)) := by
  rw [price, div_eq_mul_one_div]
  --> ⊢ lam + √↑n / 10 ^ 30 * (1 / √↑s) ≤ lam + √↑n / 10 ^ 30 * (4 * (√(↑k + 1) - √↑k))
  gcongr
  --> ⊢ 1 / √↑s ≤ 4 * (√(↑k + 1) - √↑k)
  have hs : 0 < s := by omega
  have h1 : √(k + 1) ≤ 2 * √s := by
    rw [sqrt_le_left (by positivity), mul_pow, sq_sqrt s.cast_nonneg]
    --> ⊢ ↑k + 1 ≤ 2 ^ 2 * ↑s
    exact_mod_cast h
  have h2 : √k ≤ √(k + 1) := sqrt_le_sqrt (by linarith)
  rw [div_le_iff₀ (by positivity)]
  --> ⊢ 1 ≤ 4 * (√(↑k + 1) - √↑k) * √↑s
  nlinarith [sq_sqrt k.cast_nonneg, sq_sqrt (show (0 : ℝ) ≤ k + 1 by positivity)]

theorem least_le_of_label (h : ∀ A, w ∉ Isolated A) {X : Type*} [DecidableEq X] {k : ℕ}
    (c : Fin n → X) (hk : #(image c univ) = k)
    (hc : ∀ i j, c i = c j → (edgeGraph E).Reachable (i, 0) (j, 0)) :
    least w ≤ ∑ e ∈ E, scaled w e + (lam * k + √n / 10 ^ 30 * (4 * √k)) := by
  have := lam_pos
  --> this : 0 < lam
  induction k using Nat.strong_induction_on generalizing E c with | _ k ih => ?_
  --> ih : ∀ m < k, ∀ {E : Finset (Edge n)} (c : Fin n → X), #(image c univ) = m → (∀ (i j : Fin n), c i = c j → (edgeGraph E).Reachable (i, 0) (j, 0)) → least w ≤ ∑ e ∈ E, scaled w e + (lam * ↑m + √↑n / 10 ^ 30 * (4 * √↑m))
  rcases le_or_gt k 1 with h1 | h1
  --> h1 : k ≤ 1
  · refine le_add_of_le_of_nonneg (least_le fun i j => hc _ _ ?_) (by positivity)
    --> i j : Fin n  ⊢ c i = c j
    exact card_le_one.1 (hk.trans_le h1) _ (by simp) _ (by simp)
  --> h1 : 1 < k
  obtain ⟨T, hT, e⟩ := exists_subset_card_eq (s := image c univ) (n := k / 2) (by omega)
  --> T : Finset X;  hT : T ⊆ image c univ;  e : #T = k / 2
  have a : #T ≤ #{i | c i ∈ T} := card_le_card_of_surjOn c fun x hx => by
    --> x : X;  hx : x ∈ ↑T  ⊢ x ∈ c '' ↑{i | c i ∈ T}
    obtain ⟨i, -, rfl⟩ := mem_image.1 (hT hx)
    --> i : Fin n;  hx : c i ∈ ↑T  ⊢ c i ∈ c '' ↑{i | c i ∈ T}
    exact ⟨i, by simpa using hx, rfl⟩
  have b : #(image c univ \ T) ≤ #({i | c i ∈ T} : Finset _)ᶜ :=
    card_le_card_of_surjOn c fun x hx => by
      --> x : X;  hx : x ∈ ↑(image c univ \ T)  ⊢ x ∈ c '' ↑{i | c i ∈ T}ᶜ
      obtain ⟨i, -, rfl⟩ := mem_image.1 (mem_sdiff.1 hx).1
      --> i : Fin n;  hx : c i ∈ ↑(image c univ \ T)  ⊢ c i ∈ c '' ↑{i | c i ∈ T}ᶜ
      exact ⟨i, by simpa using hx, rfl⟩
  --> b : #(image c univ \ T) ≤ #{i | c i ∈ T}ᶜ
  rw [card_sdiff_of_subset hT] at b
  --> b : #(image c univ) - #T ≤ #{i | c i ∈ T}ᶜ
  obtain ⟨i, hi, j, hj, hw⟩ := exists_cross h (s := k / 2) (A := {i | c i ∈ T})
    (by omega) (by omega) (by omega)
  --> i : Fin n;  hi : i ∈ {i | c i ∈ T};  j : Fin n;  hj : j ∈ {i | c i ∈ T}ᶜ
  --> hw : scaled w s((i, 0), (j, 0)) ≤ price n (k / 2)
  have hij : c i ≠ c j := fun e => by simp_all
  have r (x y) (e : c x = c y) :
      (edgeGraph (insert s((i, 0), (j, 0)) E)).Reachable (x, 0) (y, 0) :=
    (hc x y e).mono (SimpleGraph.fromEdgeSet_mono (by simp))
  have r' := reachable_of_mem (mem_insert_self s((i, 0), (j, 0)) E)
  --> r' : (edgeGraph (insert s((i, 0), (j, 0)) E)).Reachable (i, 0) (j, 0)
  obtain ⟨k, rfl⟩ : ∃ l, k = l + 1 := ⟨k - 1, by omega⟩
  --> ⊢ least w ≤ ∑ e ∈ E, scaled w e + (lam * ↑(k + 1) + √↑n / 10 ^ 30 * (4 * √↑(k + 1)))
  have key := ih k (by omega) (E := insert s((i, 0), (j, 0)) E)
    (fun x => if c x = c i then c j else c x) ?_ ?_
  --> key : least w ≤ ∑ e ∈ insert s((i, 0), (j, 0)) E, scaled w e + (lam * ↑k + √↑n / 10 ^ 30 * (4 * √↑k))
  · have h2 : ∑ e ∈ insert s((i, 0), (j, 0)) E, scaled w e ≤
        scaled w s((i, 0), (j, 0)) + ∑ e ∈ E, scaled w e := by
      by_cases m : s((i, 0), (j, 0)) ∈ E <;> simp [m, scaled_nonneg]
    have h3 := price_le (n := n) (k := k) (s := (k + 1) / 2) (by omega)
    --> h3 : price n ((k + 1) / 2) ≤ lam + √↑n / 10 ^ 30 * (4 * (√(↑k + 1) - √↑k))
    push_cast
    --> ⊢ least w ≤ ∑ e ∈ E, scaled w e + (lam * (↑k + 1) + √↑n / 10 ^ 30 * (4 * √(↑k + 1)))
    linarith
  --> ⊢ #(image (fun x => if c x = c i then c j else c x) univ) = k
  · trans #((image c univ).erase (c i))
    --> ⊢ #(image (fun x => if c x = c i then c j else c x) univ) = #((image c univ).erase (c i))
    · congr 1
      --> ⊢ image (fun x => if c x = c i then c j else c x) univ = (image c univ).erase (c i)
      ext x
      --> x : X  ⊢ x ∈ image (fun x => if c x = c i then c j else c x) univ ↔ x ∈ (image c univ).erase (c i)
      simp only [mem_image, mem_univ, true_and, mem_erase]
      --> ⊢ (∃ a, (if c a = c i then c j else c a) = x) ↔ x ≠ c i ∧ ∃ a, c a = x
      clear * - hij
      grind
    --> ⊢ #((image c univ).erase (c i)) = k
    · simp [hk]
  --> ⊢ ∀ (i_1 j_1 : Fin n), ((if c i_1 = c i then c j else c i_1) = if c j_1 = c i then c j else c j_1) → (edgeGraph (insert s((i, 0), (j, 0)) E)).Reachable (i_1, 0) (j_1, 0)
  · intro x y e
    --> x y : Fin n;  e : (if c x = c i then c j else c x) = if c y = c i then c j else c y
    --> ⊢ (edgeGraph (insert s((i, 0), (j, 0)) E)).Reachable (x, 0) (y, 0)
    split_ifs at e with p q q
    --> p : c x = c i;  q : c y = c i;  e : c j = c j
    · exact r _ _ (p.trans q.symm)
    --> p : c x = c i;  q : ¬c y = c i;  e : c j = c y
    · exact (r _ _ p).trans (r'.trans (r _ _ e))
    --> p : ¬c x = c i;  q : c y = c i;  e : c x = c j
    · exact (r _ _ e).trans (r'.symm.trans (r _ _ q.symm))
    --> p : ¬c x = c i;  q : ¬c y = c i;  e : c x = c y
    · exact r _ _ e

end St.Rlx

end

section -- St.Patch.Classes


/-! # The pointers of an optimal assignment leave few classes of terminals -/

namespace St.Rlx

open Real MeasureTheory Problem Finset Function

section

variable {V X : Type*} [Fintype V] [DecidableEq X] {f : V → Role V} {v : V}

theorem card_image_le_of_large (c : V → X) {K : ℕ} (hK : 0 < K) {T : Finset X} {S : Finset V}
    (h : ∀ x ∈ T, #{v | c v = x} ≤ K → ∃ v ∈ S, c v = x) :
    (#T : ℝ) ≤ Fintype.card V / K + #S := by
  have h1 : (#T : ℝ) ≤ #(T \ image c S) + #S := by
    exact_mod_cast card_le_card_sdiff_add_card.trans (Nat.add_le_add_left card_image_le _)
  refine h1.trans (add_le_add_left ((le_div_iff₀ (by positivity)).2 ?_) _)
  --> ⊢ ↑(#(T \ image c S)) * ↑K ≤ ↑(Fintype.card V)
  norm_cast
  --> ⊢ #(T \ image c S) * K ≤ Fintype.card V
  calc _ ≤ ∑ x ∈ T \ image c S, #{v | c v = x} := card_nsmul_le_sum _ _ _ fun x hx => by
        --> x : X;  hx : x ∈ T \ image c S  ⊢ K ≤ #{v | c v = x}
        by_contra! a
        --> a : #{v | c v = x} < K  ⊢ False
        exact (mem_sdiff.1 hx).2 (mem_image.2 (h x (mem_sdiff.1 hx).1 a.le))
    _ ≤ _ := by rw [sum_card_fiberwise_eq_card_filter]; /-> ⊢ #{i | c i ∈ T \ image c S} ≤ Fintype.card V -/ exact card_le_univ _

omit [Fintype V] in
theorem exists_period (g : V → V) {S : Finset V} (h : ∀ k, g^[k] v ∈ S) :
    ∃ k, 0 < minimalPeriod g (g^[k] v) ∧ minimalPeriod g (g^[k] v) ≤ #S := by
  obtain ⟨i, hi, j, hj, ne, e⟩ := exists_ne_map_eq_of_card_lt_of_maps_to (s := range (#S + 1))
    (t := S) (by simp) fun k _ => h k
  --> i : ℕ;  hi : i ∈ range (#S + 1);  j : ℕ;  hj : j ∈ range (#S + 1);  ne : i ≠ j;  e : g^[i] v = g^[j] v
  wlog lt : i < j generalizing i j
  --> this : ∀ i ∈ range (#S + 1), ∀ j ∈ range (#S + 1), i ≠ j → g^[i] v = g^[j] v → i < j → ∃ k, 0 < minimalPeriod g (g^[k] v) ∧ minimalPeriod g (g^[k] v) ≤ #S
  --> lt : ¬i < j
  · exact this j hj i hi ne.symm e.symm (by omega)
  --> lt : i < j
  have p : IsPeriodicPt g (j - i) (g^[i] v) := by
    rw [IsPeriodicPt, IsFixedPt, ← iterate_add_apply, Nat.sub_add_cancel lt.le, e]
  exact ⟨i, p.minimalPeriod_pos (by omega), (p.minimalPeriod_le (by omega)).trans (by grind)⟩

/-- Follow the pointer, if there is one. -/
def follow (f : V → Role V) (v : V) : V :=
  match f v with
  | .ptr u => u
  | _ => v

omit [Fintype V] in
theorem eq_ptr_follow (h : follow f v ≠ v) : f v = .ptr (follow f v) := by
  unfold follow at *
  --> h : (match f v with | Role.ptr u => u | x => v) ≠ v
  --> ⊢ f v = Role.ptr (match f v with | Role.ptr u => u | x => v)
  split at h <;> simp_all

theorem iterate_follow_of_out (hf : Feasible univ f) {k : ℕ} (h : f ((follow f)^[k] v) = .out) :
    (follow f)^[k] v = v := by
  induction k with
  --> h : f ((follow f)^[0] v) = Role.out  ⊢ (follow f)^[0] v = v
  | zero => rfl
  | succ k ih =>
    --> ih : f ((follow f)^[k] v) = Role.out → (follow f)^[k] v = v;  h : f ((follow f)^[k + 1] v) = Role.out
    --> ⊢ (follow f)^[k + 1] v = v
    rw [iterate_succ_apply'] at h ⊢
    --> h : f (follow f ((follow f)^[k] v)) = Role.out  ⊢ follow f ((follow f)^[k] v) = v
    by_cases e : follow f ((follow f)^[k] v) = (follow f)^[k] v
    --> e : follow f ((follow f)^[k] v) = (follow f)^[k] v
    · rw [e] at h ⊢
      --> h : f ((follow f)^[k] v) = Role.out  ⊢ (follow f)^[k] v = v
      exact ih h
    --> e : ¬follow f ((follow f)^[k] v) = (follow f)^[k] v
    · exact absurd h (feasible_iff.1 hf _ _ (eq_ptr_follow e)).1

theorem exists_cycle (hf : Feasible univ f) (h : 0 < minimalPeriod (follow f) v)
    (hv : follow f v ≠ v) :
    ∃ m < minimalPeriod (follow f) v, ∃ p : Fin (m + 3) → V,
      p 0 = v ∧ Injective p ∧ ∀ i, f (p i) = .ptr (p (i + 1)) := by
  have h1 : minimalPeriod (follow f) v ≠ 1 := fun e => hv (minimalPeriod_eq_one_iff_isFixedPt.1 e)
  have h2 : minimalPeriod (follow f) v ≠ 2 := fun e => by
    --> e : minimalPeriod (follow f) v = 2  ⊢ False
    have a : follow f (follow f v) = v := by
      simpa [e] using iterate_minimalPeriod (f := follow f) (x := v)
    have b := eq_ptr_follow (f := f) (v := follow f v) (by rw [a]; /-> ⊢ v ≠ follow f v -/ exact hv.symm)
    --> b : f (follow f v) = Role.ptr (follow f (follow f v))
    rw [a] at b
    --> b : f (follow f v) = Role.ptr v
    exact (feasible_iff.1 hf _ _ (eq_ptr_follow hv)).2 b
  obtain ⟨m, e⟩ : ∃ m, minimalPeriod (follow f) v = m + 3 :=
    ⟨minimalPeriod (follow f) v - 3, by omega⟩
  let p (i : Fin (m + 3)) := (follow f)^[i] v
  have inj : Injective p := fun i j hij =>
    Fin.ext (iterate_injOn_Iio_minimalPeriod (by simp [e]) (by simp [e]) hij)
  have succ (i) : p (i + 1) = follow f (p i) := by
    have := iterate_mod_minimalPeriod_eq (f := follow f) (x := v) (n := i + 1)
    --> this : (follow f)^[(↑i + 1) % minimalPeriod (follow f) v] v = (follow f)^[↑i + 1] v
    rwa [iterate_succ_apply', e] at this
  refine ⟨m, by omega, p, rfl, inj, fun i => ?_⟩
  --> i : Fin (m + 3)
  rw [succ]
  --> ⊢ f (p i) = Role.ptr (follow f (p i))
  exact eq_ptr_follow (by rw [← succ, inj.ne_iff]; /-> ⊢ i + 1 ≠ i -/ simp)

end

variable {n : ℕ} {w : Edge n → unitInterval}

/-- The event that `p` is a cycle of edges that cost at most `lam`. -/
def Cyc {m : ℕ} (p : Fin (m + 3) → Vertex n) : Set (Edge n → unitInterval) :=
  {w | Injective p ∧ ∀ i, scaled w s(p i, p (i + 1)) ≤ lam}

noncomputable def cycles (K : ℕ) (w : Edge n → unitInterval) : ℝ :=
  ∑ m ∈ range K, ∑ p : Fin (m + 3) → Vertex n, (Cyc p).indicator 1 w

theorem pay_nonneg (ξ : Msg) (v : Vertex n) (r : Role (Vertex n)) : 0 ≤ pay (scaled w) ξ v r := by
  cases r
  --> ⊢ 0 ≤ pay (scaled w) ξ v Role.out
  exacts [ξ.x_nonneg, ξ.M_nonneg, scaled_nonneg _ _]

theorem least_le_cav_of_good (h : ∀ A, w ∉ Isolated A) {K : ℕ} (hK : 0 < K) :
    least w ≤ cav univ w (fun _ => .free) +
      (lam * (4 * n / K + #{v : Vertex n | kind v = .root} + cycles K w) + 4 * n / 10 ^ 30) := by
  classical
  obtain ⟨f, hf⟩ := exists_optimal (scaled w) fun v => (kind v).msg
  --> f : Vertex n → Role (Vertex n);  hf : Optimal (scaled w) (fun v => (kind v).msg) f
  let E := image (fun v => s(v, follow f v)) {v | follow f v ≠ v}
  let c := (edgeGraph E).connectedComponentMk
  let R : Finset (Vertex n) := {v | kind v = .root}
  let P : Finset (Vertex n) := {v | follow f v = v ∧ pay (scaled w) (kind v).msg v (f v) = lam}
  let C := (range K).biUnion fun m => image (· 0) {p : Fin (m + 3) → Vertex n | w ∈ Cyc p}
  have hc (k v) : c ((follow f)^[k] v) = c v := by
    refine congrFun (iterate_invariant (g := c) (funext fun v => ?_) k) v
    --> ⊢ (c ∘ follow f) v = c v
    by_cases e : follow f v = v
    --> e : follow f v = v
    · simp [e]
    --> e : ¬follow f v = v
    · have : s(v, follow f v) ∈ E := mem_image.2 ⟨v, by simpa using e, rfl⟩
      exact SimpleGraph.ConnectedComponent.sound (reachable_of_mem this).symm
  have h1 := least_le_of_label h (E := E) (fun i => c (i, 0)) rfl
    fun _ _ => SimpleGraph.ConnectedComponent.exact
  --> h1 : least w ≤ ∑ e ∈ E, scaled w e + (lam * ↑(#(image (fun i => c (i, 0)) univ)) + √↑n / 10 ^ 30 * (4 * √↑(#(image (fun i => c (i, 0)) univ))))
  set T := image (fun i => c (i, 0)) univ
  have h2 : (#T : ℝ) ≤ Fintype.card (Vertex n) / K + #(R ∪ P ∪ C) := by
    refine card_image_le_of_large c hK (forall_mem_image.2 fun i _ hi => ?_)
    --> i : Fin n;  x✝ : i ∈ univ;  hi : #{v | c v = c (i, 0)} ≤ K  ⊢ ∃ v ∈ R ∪ P ∪ C, c v = c (i, 0)
    obtain ⟨k, a, b⟩ := exists_period (follow f) (v := (i, 0)) (S := {v | c v = c (i, 0)})
      (by simp [hc])
    --> k : ℕ;  a : 0 < minimalPeriod (follow f) ((follow f)^[k] (i, 0))
    --> b : minimalPeriod (follow f) ((follow f)^[k] (i, 0)) ≤ #{v | c v = c (i, 0)}
    refine ⟨_, ?_, hc k _⟩
    --> ⊢ (follow f)^[k] (i, 0) ∈ R ∪ P ∪ C
    have out := iterate_follow_of_out hf.feas (k := k) (v := (i, 0))
    --> out : f ((follow f)^[k] (i, 0)) = Role.out → (follow f)^[k] (i, 0) = (i, 0)
    generalize (follow f)^[k] (i, 0) = v at a b out
    --> v : Vertex n;  a : 0 < minimalPeriod (follow f) v
    --> b : minimalPeriod (follow f) v ≤ #{v | c v = c (i, 0)};  out : f v = Role.out → v = (i, 0)
    --> ⊢ v ∈ R ∪ P ∪ C
    by_cases e : follow f v = v
    --> e : follow f v = v
    · refine mem_union_left _ ?_
      --> ⊢ v ∈ R ∪ P
      simp only [R, P, mem_union, mem_filter, mem_univ, true_and, e]
      --> ⊢ kind v = Kind.root ∨ pay (scaled w) (kind v).msg v (f v) = lam
      cases r : f v with
      | out =>
        --> r : f v = Role.out  ⊢ kind v = Kind.root ∨ pay (scaled w) (kind v).msg v Role.out = lam
        simp only [out r, kind, pay, if_true]
        --> ⊢ (if ↑i < ⌊(1 - rexp (-eps)) * ↑n⌋₊ then Kind.root else Kind.term) = Kind.root ∨ (if ↑i < ⌊(1 - rexp (-eps)) * ↑n⌋₊ then Kind.root else Kind.term).msg.x = lam
        split_ifs <;> simp [Kind.msg]
      --> r : f v = Role.root  ⊢ kind v = Kind.root ∨ pay (scaled w) (kind v).msg v Role.root = lam
      | root => cases kind v <;> simp [pay, Kind.msg]
      | ptr u =>
        --> u : Vertex n;  r : f v = Role.ptr u
        --> ⊢ kind v = Kind.root ∨ pay (scaled w) (kind v).msg v (Role.ptr u) = lam
        obtain rfl : u = v := by simpa [follow, r] using e
        --> ⊢ kind u = Kind.root ∨ pay (scaled w) (kind u).msg u (Role.ptr u) = lam
        exact absurd r (feasible_iff.1 hf.feas _ _ r).2
    --> e : ¬follow f v = v
    · obtain ⟨m, hm, p, p0, inj, hp⟩ := exists_cycle hf.feas a e
      --> m : ℕ;  hm : m < minimalPeriod (follow f) v;  p : Fin (m + 3) → Vertex n;  p0 : p 0 = v
      --> inj : Injective p;  hp : ∀ (i : Fin (m + 3)), f (p i) = Role.ptr (p (i + 1))
      exact mem_union_right _ (mem_biUnion.2 ⟨m, mem_range.2 (hm.trans_le (b.trans (by convert hi))),
        mem_image.2 ⟨p, mem_filter.2 ⟨mem_univ _, inj, fun i => hf.cheap (hp i)⟩, p0⟩⟩)
  have h3 : (#(R ∪ P ∪ C) : ℝ) ≤ #R + #P + #C := by
    exact_mod_cast (card_union_le _ _).trans (Nat.add_le_add_right (card_union_le _ _) _)
  have h4 : (#C : ℝ) ≤ cycles K w := by
    simp only [cycles, Set.indicator_apply, Pi.one_apply, sum_boole]
    --> ⊢ ↑(#C) ≤ ∑ x ∈ range K, ↑(#{x_1 | w ∈ Cyc x_1})
    exact_mod_cast card_biUnion_le.trans (sum_le_sum fun _ _ => card_image_le)
  have h5 : ∑ e ∈ E, scaled w e + lam * #P ≤ cav univ w (fun _ => .free) := by
    refine le_trans ?_ hf.eq.le
    --> ⊢ ∑ e ∈ E, scaled w e + lam * ↑(#P) ≤ ∑ v, pay (scaled w) (kind v).msg v (f v)
    grw [sum_image_le_of_nonneg fun _ _ => scaled_nonneg _ _]
    --> ⊢ ∑ u with follow f u ≠ u, scaled w s(u, follow f u) + lam * ↑(#P) ≤ ∑ v, pay (scaled w) (kind v).msg v (f v)
    rw [sum_filter, natCast_card_filter, mul_sum, ← sum_add_distrib]
    --> ⊢ ∑ x, ((if follow f x ≠ x then scaled w s(x, follow f x) else 0) + lam * if follow f x = x ∧ pay (scaled w) (kind x).msg x (f x) = lam then 1 else 0) ≤ …
    refine sum_le_sum fun v _ => ?_
    --> v : Vertex n;  x✝ : v ∈ univ
    --> ⊢ ((if follow f v ≠ v then scaled w s(v, follow f v) else 0) + lam * if follow f v = v ∧ pay (scaled w) (kind v).msg v (f v) = lam then 1 else 0) ≤ pay (scaled w) (kind v).msg v (f v)
    by_cases e : follow f v = v
    --> e : follow f v = v
    · simp only [e, ne_eq, not_true, if_false, true_and]
      --> ⊢ (0 + lam * if pay (scaled w) (kind v).msg v (f v) = lam then 1 else 0) ≤ pay (scaled w) (kind v).msg v (f v)
      split_ifs with a <;> simp [a, pay_nonneg]
    --> e : ¬follow f v = v
    · simp [e, eq_ptr_follow e, pay]
  --> h5 : ∑ e ∈ E, scaled w e + lam * ↑(#P) ≤ cav univ w fun x => Force.free
  have h6 : √n / 10 ^ 30 * (4 * √(#T)) ≤ √n / 10 ^ 30 * (4 * √n) := by
    gcongr
    --> ⊢ #T ≤ n
    exact card_image_le.trans (by simp)
  rw [show (Fintype.card (Vertex n) : ℝ) = 4 * n by simp [mul_comm]] at h2
  --> h2 : ↑(#T) ≤ 4 * ↑n / ↑K + ↑(#(R ∪ P ∪ C))
  have h7 : lam * #T ≤ lam * (4 * n / K + #R + cycles K w + #P) :=
    mul_le_mul_of_nonneg_left (by linarith) lam_pos.le
  linarith [mul_self_sqrt n.cast_nonneg]

theorem least_le_cav {K : ℕ} (hK : 0 < K) (w : Edge n → unitInterval) :
    least w ≤ cav univ w (fun _ => .free) +
      (lam * (4 * n / K + #{v : Vertex n | kind v = .root} + cycles K w) + 4 * n / 10 ^ 30) +
      (4 * n) ^ 3 * ∑ A, (Isolated A).indicator 1 w := by
  by_cases! h : ∀ A, w ∉ Isolated A
  --> h : ∀ (A : Finset (Fin n)), w ∉ Isolated A
  · simpa [h] using least_le_cav_of_good h hK
  --> h : ∃ A, w ∈ Isolated A
  obtain ⟨A, hA⟩ := h
  --> A : Finset (Fin n);  hA : w ∈ Isolated A
  obtain ⟨f, hf⟩ := exists_optimal (scaled w) fun v => (kind v).msg
  --> f : Vertex n → Role (Vertex n);  hf : Optimal (scaled w) (fun v => (kind v).msg) f
  have h1 : 0 ≤ cav univ w (fun _ => .free) :=
    le_trans (sum_nonneg fun _ _ => pay_nonneg _ _ _) hf.eq.le
  --> h1 : 0 ≤ cav univ w fun x => Force.free
  have h2 : 0 ≤ cycles K w := sum_nonneg fun _ _ => sum_nonneg fun _ _ => indicator_one_nonneg _ _
  have h3 := lam_pos
  --> h3 : 0 < lam
  refine le_add_of_nonneg_of_le (by positivity)
    (least_le_cube.trans (le_mul_of_one_le_right (by positivity) ?_))
  --> ⊢ 1 ≤ ∑ A, (Isolated A).indicator 1 w
  exact le_trans (by simp [hA])
    (single_le_sum (fun A _ => indicator_one_nonneg (Isolated A) w) (mem_univ A))

end St.Rlx

end

section -- St.Patch.Prob


/-! # Short cycles and isolated sets are rare, so the relaxation is nearly exact -/

namespace St.Rlx

open Real MeasureTheory Problem Finset Function Filter Topology
open scoped Nat

variable {n : ℕ}

theorem measurableSet_cyc {m : ℕ} (p : Fin (m + 3) → Vertex n) : MeasurableSet (Cyc p) :=
  (measurable_const.and (.forall fun i => by fun_prop)).setOf

theorem prob_cyc (hn : n ≠ 0) {m : ℕ} (p : Fin (m + 3) → Vertex n) :
    volume.real (Cyc p) ≤ (lam / (4 * n)) ^ (m + 3) := by
  have := lam_pos
  --> this : 0 < lam
  by_cases! inj : ¬Injective p
  --> inj : ¬Injective p
  · exact le_trans (b := 0) (by simp [Cyc, inj]) (by positivity)
  --> inj : Injective p
  have h : Injective fun i => s(p i, p (i + 1)) := fun i j h => by
    --> i j : Fin (m + 3);  h : (fun i => s(p i, p (i + 1))) i = (fun i => s(p i, p (i + 1))) j  ⊢ i = j
    simp only [Sym2.eq_iff, inj.eq_iff] at h
    --> h : i = j ∧ i + 1 = j + 1 ∨ i = j + 1 ∧ i + 1 = j
    rcases h with h | ⟨rfl, h⟩
    --> h : i = j ∧ i + 1 = j + 1
    · exact h.1
    --> h : j + 1 + 1 = j  ⊢ j + 1 = j
    · rw [add_assoc, add_eq_left, Fin.ext_iff, Fin.val_add, Nat.mod_eq_of_lt (by simp)] at h
      --> h : ↑1 + ↑1 = ↑0
      simp at h
  have e := prob_box (s := univ) h.injOn {x | 4 * n * (x : ℝ) ≤ lam}
  --> e : volume.real {w | ∀ i ∈ univ, w s(p i, p (i + 1)) ∈ {x | 4 * ↑n * ↑x ≤ lam}} = volume.real {x | 4 * ↑n * ↑x ≤ lam} ^ #univ
  rw [card_fin] at e
  --> e : … = volume.real {x | 4 * ↑n * ↑x ≤ lam} ^ (m + 3)
  refine le_trans (le_of_eq (Eq.trans (by simp [Cyc, inj, scaled]) e)) ?_
  --> ⊢ volume.real {x | 4 * ↑n * ↑x ≤ lam} ^ (m + 3) ≤ (lam / (4 * ↑n)) ^ (m + 3)
  gcongr
  --> ⊢ volume.real {x | 4 * ↑n * ↑x ≤ lam} ≤ lam / (4 * ↑n)
  exact prob_cheap (by positivity) lam_pos.le

theorem sum_prob_cyc (hn : n ≠ 0) (m : ℕ) :
    ∑ p : Fin (m + 3) → Vertex n, volume.real (Cyc p) ≤ lam ^ (m + 3) := by
  refine (sum_le_sum fun p _ => prob_cyc hn p).trans_eq ?_
  --> ⊢ ∑ i, (lam / (4 * ↑n)) ^ (m + 3) = lam ^ (m + 3)
  simp only [sum_const, card_univ, Fintype.card_fun, Fintype.card_prod, Fintype.card_fin,
    nsmul_eq_mul]
  --> ⊢ ↑((n * 4) ^ (m + 3)) * (lam / (4 * ↑n)) ^ (m + 3) = lam ^ (m + 3)
  push_cast
  --> ⊢ (↑n * 4) ^ (m + 3) * (lam / (4 * ↑n)) ^ (m + 3) = lam ^ (m + 3)
  rw [← mul_pow]
  --> ⊢ (↑n * 4 * (lam / (4 * ↑n))) ^ (m + 3) = lam ^ (m + 3)
  field_simp

theorem measurableSet_isolated (A : Finset (Fin n)) : MeasurableSet (Isolated A) :=
  (measurable_const.and (measurable_const.and
    (.forall fun p => measurable_const.imp (by fun_prop)))).setOf

theorem choose_le_exp (n s : ℕ) : n.choose s ≤ exp (256 * s + √n / 10 ^ 31 * √s) := by
  have h1 : (2 * s)! ≤ s ! * (2 * s) ^ s := by
    rw [← Nat.factorial_mul_descFactorial (show s ≤ 2 * s by omega), show 2 * s - s = s by omega]
    --> ⊢ s ! * (2 * s).descFactorial s ≤ s ! * (2 * s) ^ s
    grw [Nat.descFactorial_le_pow]
  have h2 : 2 * 10 ^ 62 ≤ exp 256 := by
    have := pow_le_pow_left₀ (by norm_num) (add_one_le_exp 1) 256
    --> this : (1 + 1) ^ 256 ≤ rexp 1 ^ 256
    rw [exp_one_pow] at this
    --> this : (1 + 1) ^ 256 ≤ rexp ↑256
    exact le_trans (by norm_num) this
  rcases eq_or_ne s 0 with rfl | hs
  --> h1 : (2 * 0)! ≤ 0! * (2 * 0) ^ 0  ⊢ ↑(n.choose 0) ≤ rexp (256 * ↑0 + √↑n / 10 ^ 31 * √↑0)
  · simp
  --> hs : s ≠ 0
  rw [exp_add, mul_comm 256, exp_nat_mul]
  --> ⊢ ↑(n.choose s) ≤ rexp 256 ^ s * rexp (√↑n / 10 ^ 31 * √↑s)
  grw [← pow_div_factorial_le_exp (√n / 10 ^ 31 * √s) (by positivity) (2 * s), h1, ← h2,
    Nat.choose_le_pow_div]
  --> ⊢ ↑n ^ s / ↑s ! ≤ (2 * 10 ^ 62) ^ s * ((√↑n / 10 ^ 31 * √↑s) ^ (2 * s) / ↑(s ! * (2 * s) ^ s))
  rw [pow_mul, mul_pow _ _ 2, div_pow _ _ 2, sq_sqrt n.cast_nonneg, sq_sqrt s.cast_nonneg]
  --> ⊢ ↑n ^ s / ↑s ! ≤ (2 * 10 ^ 62) ^ s * ((↑n / (10 ^ 31) ^ 2 * ↑s) ^ s / ↑(s ! * (2 * s) ^ s))
  push_cast
  --> ⊢ ↑n ^ s / ↑s ! ≤ (2 * 10 ^ 62) ^ s * ((↑n / (10 ^ 31) ^ 2 * ↑s) ^ s / (↑s ! * (2 * ↑s) ^ s))
  rw [mul_comm (s ! : ℝ), ← div_div, ← div_pow, ← mul_div_assoc, ← mul_pow]
  --> ⊢ ↑n ^ s / ↑s ! ≤ (2 * 10 ^ 62 * (↑n / (10 ^ 31) ^ 2 * ↑s / (2 * ↑s))) ^ s / ↑s !
  gcongr
  --> ⊢ ↑n ≤ 2 * 10 ^ 62 * (↑n / (10 ^ 31) ^ 2 * ↑s / (2 * ↑s))
  field_simp
  --> ⊢ ↑n ≤ ↑n
  rfl

theorem prob_isolated (hn : n ≠ 0) (A : Finset (Fin n)) :
    volume.real (Isolated A) ≤ exp (-(√n / 10 ^ 32)) / n.choose #A := by
  by_cases! h : ¬(0 < #A ∧ #A ≤ #Aᶜ)
  --> h : ¬(0 < #A ∧ #A ≤ #Aᶜ)
  · have : Isolated A = ∅ := Set.eq_empty_of_forall_notMem fun w hw => h ⟨hw.1, hw.2.1⟩
    rw [this, measureReal_empty]
    --> ⊢ 0 ≤ rexp (-(√↑n / 10 ^ 32)) / ↑(n.choose #A)
    positivity
  --> h : 0 < #A ∧ #A ≤ #Aᶜ
  obtain ⟨h1, h2⟩ := h
  --> h1 : 0 < #A;  h2 : #A ≤ #Aᶜ
  have h3 : #A + #Aᶜ = n := by simp
  have p0 : 0 ≤ price n #A := add_nonneg lam_pos.le (by positivity)
  have e := prob_box (s := A ×ˢ Aᶜ) (κ := Edge n) («φ» := fun p => s((p.1, 0), (p.2, 0)))
    (fun p hp q hq h => by simp at hp hq h; grind) {x | price n #A < 4 * n * (x : ℝ)}
  --> e : volume.real {w | ∀ i ∈ A ×ˢ Aᶜ, w s((i.1, 0), (i.2, 0)) ∈ {x | price n #A < 4 * ↑n * ↑x}} = volume.real {x | price n #A < 4 * ↑n * ↑x} ^ #(A ×ˢ Aᶜ)
  have a : volume.real (Isolated A) ≤ exp (-(price n #A / (4 * n))) ^ #(A ×ˢ Aᶜ) := by
    grw [← prob_dear (by positivity) p0, ← e]
    --> ⊢ volume.real (Isolated A) ≤ volume.real {w | ∀ i ∈ A ×ˢ Aᶜ, w s((i.1, 0), (i.2, 0)) ∈ {x | price n #A < 4 * ↑n * ↑x}}
    exact measureReal_mono fun w hw => hw.2.2
  rw [le_div_iff₀ (Nat.cast_pos.2 (Nat.choose_pos (by omega)))]
  --> ⊢ volume.real (Isolated A) * ↑(n.choose #A) ≤ rexp (-(√↑n / 10 ^ 32))
  grw [a, choose_le_exp]
  --> ⊢ rexp (-(price n #A / (4 * ↑n))) ^ #(A ×ˢ Aᶜ) * rexp (256 * ↑(#A) + √↑n / 10 ^ 31 * √↑(#A)) ≤ rexp (-(√↑n / 10 ^ 32))
  rw [← exp_nat_mul, ← exp_add, exp_le_exp, card_product]
  --> ⊢ ↑(#A * #Aᶜ) * -(price n #A / (4 * ↑n)) + (256 * ↑(#A) + √↑n / 10 ^ 31 * √↑(#A)) ≤ -(√↑n / 10 ^ 32)
  have b : #A * (n / 2) * (price n #A / (4 * n)) ≤ #A * #Aᶜ * (price n #A / (4 * n)) := by
    gcongr
    --> ⊢ ↑n / 2 ≤ ↑(#Aᶜ)
    rw [div_le_iff₀ two_pos]
    --> ⊢ ↑n ≤ ↑(#Aᶜ) * 2
    norm_cast
    --> ⊢ n ≤ #Aᶜ * 2
    omega
  have c : #A * (n / 2) * (price n #A / (4 * n)) = 256 * #A + √n / 10 ^ 30 / 8 * (#A / √(#A)) := by
    rw [price, lam_def]
    --> ⊢ ↑(#A) * (↑n / 2) * ((2048 + √↑n / 10 ^ 30 / √↑(#A)) / (4 * ↑n)) = …
    field_simp
    --> ⊢ (2048 * 10 ^ 30 * √↑(#A) + √↑n) * 8 = 2 * 4 * (10 ^ 30 * √↑(#A) * 256 * 8 + √↑n)
    ring
  have d : √n ≤ √n * √(#A) :=
    le_mul_of_one_le_right (by positivity) (one_le_sqrt.2 (by exact_mod_cast h1))
  rw [c, div_sqrt] at b
  --> b : 256 * ↑(#A) + √↑n / 10 ^ 30 / 8 * √↑(#A) ≤ ↑(#A) * ↑(#Aᶜ) * (price n #A / (4 * ↑n))
  push_cast
  --> ⊢ ↑(#A) * ↑(#Aᶜ) * -(price n #A / (4 * ↑n)) + (256 * ↑(#A) + √↑n / 10 ^ 31 * √↑(#A)) ≤ -(√↑n / 10 ^ 32)
  linarith [sqrt_nonneg n]

theorem sum_prob_isolated :
    ∀ᶠ n : ℕ in atTop, (4 * n) ^ 3 * ∑ A : Finset (Fin n), volume.real (Isolated A) ≤ 1 := by
  have := (tendsto_pow_mul_exp_neg_atTop_nhds_zero 8).comp
    ((tendsto_sqrt_atTop.comp tendsto_natCast_atTop_atTop).atTop_div_const (r := 10 ^ 32)
      (by norm_num))
  --> this : Tendsto ((fun x => x ^ 8 * rexp (-x)) ∘ fun x => ((fun x => √x) ∘ Nat.cast) x / 10 ^ 32) atTop (𝓝 0)
  filter_upwards [eventually_ne_atTop 0,
    (this.const_mul (128 * (10 ^ 32) ^ 8)).eventually_le_const (u := 1) (by simp)] with n hn h
  --> n : ℕ;  hn : n ≠ 0
  --> h : 128 * (10 ^ 32) ^ 8 * ((fun x => x ^ 8 * rexp (-x)) ∘ fun x => ((fun x => √x) ∘ Nat.cast) x / 10 ^ 32) n ≤ 1
  have a : ∑ A : Finset (Fin n), volume.real (Isolated A) ≤ (n + n) * exp (-(√n / 10 ^ 32)) := by
    refine (sum_le_sum fun A _ => prob_isolated hn A).trans ?_
    --> ⊢ ∑ i, rexp (-(√↑n / 10 ^ 32)) / ↑(n.choose #i) ≤ (↑n + ↑n) * rexp (-(√↑n / 10 ^ 32))
    rw [← powerset_univ, sum_powerset_apply_card fun s => exp (-(√n / 10 ^ 32)) / n.choose s,
      card_fin, sum_congr rfl (g := fun _ => exp (-(√n / 10 ^ 32))) fun s hs => by
        --> s : ℕ;  hs : s ∈ range (n + 1)
        --> ⊢ n.choose s • (rexp (-(√↑n / 10 ^ 32)) / ↑(n.choose s)) = rexp (-(√↑n / 10 ^ 32))
        rw [nsmul_eq_mul, mul_div_cancel₀ _ (mod_cast Nat.choose_ne_zero (by grind))],
      sum_const, card_range, nsmul_eq_mul]
    --> ⊢ ↑(n + 1) * rexp (-(√↑n / 10 ^ 32)) ≤ (↑n + ↑n) * rexp (-(√↑n / 10 ^ 32))
    gcongr
    --> ⊢ ↑(n + 1) ≤ ↑n + ↑n
    norm_cast
    --> ⊢ n + 1 ≤ n + n
    omega
  grw [a]
  --> ⊢ (4 * ↑n) ^ 3 * ((↑n + ↑n) * rexp (-(√↑n / 10 ^ 32))) ≤ 1
  refine le_trans (le_of_eq ?_) h
  --> ⊢ … = 128 * (10 ^ 32) ^ 8 * ((fun x => x ^ 8 * rexp (-x)) ∘ fun x => ((fun x => √x) ∘ Nat.cast) x / 10 ^ 32) n
  simp only [comp_apply, div_pow]
  --> ⊢ … = 128 * (10 ^ 32) ^ 8 * (√↑n ^ 8 / (10 ^ 32) ^ 8 * rexp (-(√↑n / 10 ^ 32)))
  rw [pow_mul √n 2 4, sq_sqrt n.cast_nonneg]
  --> ⊢ … = 128 * (10 ^ 32) ^ 8 * (↑n ^ 4 / (10 ^ 32) ^ 8 * rexp (-(√↑n / 10 ^ 32)))
  ring

theorem meanLeast_near : ∀ᶠ n in atTop, |meanLeast n - meanOpt n| ≤ 1 / 10 ^ 22 := by
  obtain ⟨K, hK, e⟩ : ∃ K : ℕ, 0 < K ∧ (K : ℝ) = 10 ^ 30 := ⟨10 ^ 30, by norm_num, by norm_num⟩
  have hp : Kind.root.prob < 1 / 10 ^ 30 := by
    simp only [Kind.prob]
    --> ⊢ 1 - rexp (-eps) < 1 / 10 ^ 30
    linarith [one_sub_le_exp_neg eps, eps_def]
  filter_upwards [eventually_ne_atTop 0, sum_prob_isolated,
    (tendsto_card_kind .root).eventually_le_const hp,
    tendsto_natCast_atTop_atTop.eventually_ge_atTop (10 ^ 30 : ℝ),
    tendsto_natCast_atTop_atTop.eventually_ge_atTop (10 ^ 30 * ∑ m ∈ range K, lam ^ (m + 3))]
    with n hn h1 h2 h3 h4
  --> n : ℕ;  hn : n ≠ 0;  h1 : (4 * ↑n) ^ 3 * ∑ A, volume.real (Isolated A) ≤ 1
  --> h2 : ↑(#{v | kind v = Kind.root}) / (4 * ↑n) ≤ 1 / 10 ^ 30;  h3 : 10 ^ 30 ≤ ↑n
  --> h4 : 10 ^ 30 * ∑ m ∈ range K, lam ^ (m + 3) ≤ ↑n
  have N : (0 : ℝ) < 4 * n := by positivity
  have a := (mean_cav hn).le (mean_least.add (.const lam)) (cav_le_least hn)
  --> a : 4 * ↑n * meanOpt n ≤ 4 * ↑n * meanLeast n + lam
  have cyc : Mean (cycles (n := n) K) _ :=
    .sum _ fun m => .sum _ fun p => .indicator (measurableSet_cyc p)
  have b := mean_least.le (((mean_cav hn).add ((((Mean.const _).add cyc).const_mul _).add
    (.const _))).add (.const_mul (.sum _ fun A => .indicator (measurableSet_isolated A)) _))
    (least_le_cav hK)
  --> b : 4 * ↑n * meanLeast n ≤ 4 * ↑n * meanOpt n + (lam * (4 * ↑n / ↑K + ↑(#{v | kind v = Kind.root}) + ∑ i ∈ range K, ∑ i_1, volume.real (Cyc i_1)) + 4 * ↑n / 10 ^ 30) + (4 * ↑n) ^ 3 * ∑ i, volume.real (Isolated i)
  have c := sum_le_sum (s := range K) fun m _ => sum_prob_cyc hn m
  --> c : ∑ i ∈ range K, ∑ p, volume.real (Cyc p) ≤ ∑ i ∈ range K, lam ^ (i + 3)
  generalize ∑ m ∈ range K, lam ^ (m + 3) = C at c h4
  --> C : ℝ;  c : ∑ i ∈ range K, ∑ p, volume.real (Cyc p) ≤ C;  h4 : 10 ^ 30 * C ≤ ↑n
  rw [div_le_iff₀ N] at h2
  --> h2 : ↑(#{v | kind v = Kind.root}) ≤ 1 / 10 ^ 30 * (4 * ↑n)
  rw [lam_def] at a b
  --> a : 4 * ↑n * meanOpt n ≤ 4 * ↑n * meanLeast n + 2048
  --> b : 4 * ↑n * meanLeast n ≤ 4 * ↑n * meanOpt n + (2048 * … + 4 * ↑n / 10 ^ 30) + …
  rw [e] at b
  --> b : 4 * ↑n * meanLeast n ≤ 4 * ↑n * meanOpt n + (2048 * (4 * ↑n / 10 ^ 30 + ↑(#{v | kind v = Kind.root}) + …) + 4 * ↑n / 10 ^ 30) + …
  exact abs_le.2 ⟨le_of_mul_le_mul_left (by linarith) N, le_of_mul_le_mul_left (by linarith) N⟩

end St.Rlx

end

section -- St.Patch


/-! # Interface: the relaxation is nearly exact (owner: helper6) -/

namespace St

open Filter Problem

theorem meanLeast_sub_meanOpt : ∀ᶠ n in atTop, |meanLeast n - meanOpt n| ≤ 1 / 10 ^ 22 :=
  Rlx.meanLeast_near

end St

end

section -- St.Opt.Pointwise



/-! # The relaxed optimum in terms of the thresholds of the edges -/

namespace St.Op

open Problem Function Finset

noncomputable section

section

variable {V : Type*} {w : Sym2 V → ℝ} {ξ ξ' : Msg} {v : V}

theorem pay_nonneg (hw : ∀ e, 0 ≤ w e) (r : Role V) : 0 ≤ pay w ξ v r := by
  cases r
  --> ⊢ 0 ≤ pay w ξ v Role.out
  exacts [ξ.x_nonneg, ξ.M_nonneg, hw _]

theorem pay_le_add (r : Role V) : pay w ξ v r ≤ pay w ξ' v r + lam := by
  cases r <;> simp only [pay] <;> linarith [ξ.x_le, ξ.M_le, ξ'.x_nonneg, ξ'.M_nonneg, lam_pos]

theorem pay_le_needed (r : Role V) : pay w ξ v r ≤ pay w (Force.needed.act ξ) v r := by
  cases r
  --> ⊢ pay w ξ v Role.out ≤ pay w (Force.needed.act ξ) v Role.out
  exacts [ξ.x_le, le_rfl, le_rfl]

theorem pay_needed {r : Role V} (h : r ≠ .out) : pay w (Force.needed.act ξ) v r = pay w ξ v r := by
  cases r
  --> h : Role.out ≠ Role.out  ⊢ pay w (Force.needed.act ξ) v Role.out = pay w ξ v Role.out
  exacts [absurd rfl h, rfl, rfl]

variable [Fintype V]

/-- Any vertex can become a root instead. -/
theorem opt_le_min (w : Sym2 V → ℝ) (η : V → Msg) {f : V → Role V} (hf : Feasible univ f) :
    opt univ w η ≤ ∑ v, min (pay w (η v) v (f v)) (η v).M := by
  refine (opt_le w η (f := fun v => if pay w (η v) v (f v) ≤ (η v).M then f v else .root) ?_).trans
    (sum_le_sum fun v _ => ?_)
  --> ⊢ Feasible univ fun v => if pay w (η v) v (f v) ≤ (η v).M then f v else Role.root
  · intro v _ u h
    --> v : V;  a✝ : v ∈ univ;  u : V
    --> h : (fun v => if pay w (η v) v (f v) ≤ (η v).M then f v else Role.root) v = Role.ptr u
    --> ⊢ u ∈ univ ∧ (fun v => …) u ≠ Role.out ∧ (fun v => if pay w (η v) v (f v) ≤ (η v).M then f v else Role.root) u ≠ Role.ptr v
    have := hf v (mem_univ v) u
    --> this : f v = Role.ptr u → u ∈ univ ∧ f u ≠ Role.out ∧ f u ≠ Role.ptr v
    grind
  --> v : V;  x✝ : v ∈ univ
  --> ⊢ pay w (η v) v (if pay w (η v) v (f v) ≤ (η v).M then f v else Role.root) ≤ min (pay w (η v) v (f v)) (η v).M
  · split_ifs with h
    --> h : pay w (η v) v (f v) ≤ (η v).M  ⊢ pay w (η v) v (f v) ≤ min (pay w (η v) v (f v)) (η v).M
    exacts [le_min le_rfl h, le_min (not_le.1 h).le le_rfl]

theorem sum_le_add {a b : V → ℝ} {c : ℝ} (u : V) (h1 : a u ≤ b u + c) (h2 : ∀ x, x ≠ u → a x ≤ b x) :
    ∑ x, a x ≤ ∑ x, b x + c := by
  classical
  rw [← add_sum_erase _ a (mem_univ u), ← add_sum_erase _ b (mem_univ u)]
  --> ⊢ a u + ∑ x ∈ univ.erase u, a x ≤ b u + ∑ x ∈ univ.erase u, b x + c
  linarith [sum_le_sum fun x (hx : x ∈ univ.erase u) => h2 x (ne_of_mem_erase hx)]

end

variable {n : ℕ} {w w' : Edge n → unitInterval} {u v x : Vertex n} {f : Vertex n → Role (Vertex n)}

theorem scaled_nonneg (e : Edge n) : 0 ≤ scaled w e := mul_nonneg (by positivity) (w e).2.1

theorem scaled_le (e : Edge n) : scaled w e ≤ 4 * n := mul_le_of_le_one_right (by positivity) (w e).2.2

theorem scaled_update (e e' : Edge n) :
    scaled (update w e 1) e' = if e' = e then 4 * (n : ℝ) else scaled w e' := by
  split_ifs with h <;> simp [scaled, h]

def total (w : Edge n → unitInterval) (τ : Vertex n → Force) (f : Vertex n → Role (Vertex n)) : ℝ :=
  ∑ x, pay (scaled w) ((τ x).act (kind x).msg) x (f x)

theorem exists_cav (w : Edge n → unitInterval) (τ : Vertex n → Force) :
    ∃ f, Feasible univ f ∧ total w τ f = cav univ w τ := exists_opt ..

theorem cav_le_cav (h : ∀ e, scaled w' e ≤ scaled w e ∨ lam ≤ scaled w e) (τ : Vertex n → Force) :
    cav univ w' τ ≤ cav univ w τ := by
  obtain ⟨f, hf, e⟩ := exists_cav w τ
  --> f : Vertex n → Role (Vertex n);  hf : Feasible univ f;  e : total w τ f = cav univ w τ
  rw [← e]
  --> ⊢ cav univ w' τ ≤ total w τ f
  refine (opt_le_min _ _ hf).trans (sum_le_sum fun x _ => min_le_iff.2 ?_)
  --> x : Vertex n;  x✝ : x ∈ univ
  --> ⊢ pay (scaled w') ((τ x).act (kind x).msg) x (f x) ≤ pay (scaled w) ((τ x).act (kind x).msg) x (f x) ∨ ((τ x).act (kind x).msg).M ≤ pay (scaled w) ((τ x).act (kind x).msg) x (f x)
  cases f x
  --> ⊢ pay (scaled w') ((τ x).act (kind x).msg) x Role.out ≤ pay (scaled w) ((τ x).act (kind x).msg) x Role.out ∨ ((τ x).act (kind x).msg).M ≤ pay (scaled w) ((τ x).act (kind x).msg) x Role.out
  exacts [.inl le_rfl, .inl le_rfl, (h _).imp id (Msg.M_le _).trans]

theorem cav_le_update (e : Edge n) (τ : Vertex n → Force) :
    cav univ w τ ≤ cav univ (update w e 1) τ :=
  cav_le_cav (fun e' => .inl (by rw [scaled_update]; split_ifs; exacts [scaled_le _, le_rfl])) τ

/-- The threshold of an edge, in the graph without it. -/
def th (w : Edge n → unitInterval) (u v : Vertex n) : ℝ := theta (update w s(u, v) 1) u v

@[fun_prop] theorem continuous_th (u v : Vertex n) : Continuous fun w => th w u v := by
  unfold th theta; /-> ⊢ Continuous fun w => (cav univ (update w s(u, v) 1) fun x => Force.free) - min (cav univ (update w s(u, v) 1) (force2 u v)) (cav univ (update w s(u, v) 1) (force2 v u)) -/ fun_prop

theorem th_update (x : unitInterval) : th (update w s(u, v) x) u v = th w u v := by simp [th]

theorem th_comm : th w u v = th w v u := by rw [th, th, Sym2.eq_swap, theta, theta, min_comm]

theorem th_eq (h : lam ≤ scaled w s(u, v)) : th w u v = theta w u v := by
  have (τ : Vertex n → Force) : cav univ (update w s(u, v) 1) τ = cav univ w τ :=
    le_antisymm (cav_le_cav (fun e => by rw [scaled_update]; grind) τ) (cav_le_update _ τ)
  simp only [th, theta, this]

theorem th_le_lam : th w u v ≤ lam := by
  have (w : Edge n → unitInterval) (u v) :
      cav univ w (fun _ => .free) ≤ cav univ w (force2 u v) + lam := by
    obtain ⟨f, hf, e⟩ := exists_cav w (force2 u v)
    --> f : Vertex n → Role (Vertex n);  hf : Feasible univ f
    --> e : total w (force2 u v) f = cav univ w (force2 u v)
    rw [← e]
    --> ⊢ (cav univ w fun x => Force.free) ≤ total w (force2 u v) f + lam
    refine (opt_le _ _ hf).trans (sum_le_add u (pay_le_add _) fun x hx => ?_)
    --> x : Vertex n;  hx : x ≠ u
    --> ⊢ pay (scaled w) (((fun x => Force.free) x).act (kind x).msg) x (f x) ≤ pay (scaled w) ((force2 u v x).act (kind x).msg) x (f x)
    simp only [force2, hx, if_false]
    --> ⊢ pay (scaled w) (Force.free.act (kind x).msg) x (f x) ≤ pay (scaled w) ((if x = v then Force.needed else Force.free).act (kind x).msg) x (f x)
    split_ifs
    --> h✝ : x = v
    --> ⊢ pay (scaled w) (Force.free.act (kind x).msg) x (f x) ≤ pay (scaled w) (Force.needed.act (kind x).msg) x (f x)
    exacts [pay_le_needed _, le_rfl]
  --> this : ∀ (w : Edge n → ↑unitInterval) (u v : Vertex n), (cav univ w fun x => Force.free) ≤ cav univ w (force2 u v) + lam
  rw [th, theta, sub_le_comm, le_min_iff]
  --> ⊢ (cav univ (update w s(u, v) 1) fun x => Force.free) - lam ≤ cav univ (update w s(u, v) 1) (force2 u v) ∧ (cav univ (update w s(u, v) 1) fun x => Force.free) - lam ≤ cav univ (update w s(u, v) 1) (force2 v u)
  exact ⟨sub_le_iff_le_add.2 (this ..), sub_le_iff_le_add.2 (this ..)⟩

theorem pay_update (ξ : Msg) {r : Role (Vertex n)} (h1 : x = u → r ≠ .ptr v)
    (h2 : x = v → r ≠ .ptr u) : pay (scaled (update w s(u, v) 1)) ξ x r = pay (scaled w) ξ x r := by
  cases r <;> simp only [pay]
  --> h1 : x = u → Role.ptr u✝ ≠ Role.ptr v;  h2 : x = v → Role.ptr u✝ ≠ Role.ptr u
  --> ⊢ scaled (update w s(u, v) 1) s(x, u✝) = scaled w s(x, u✝)
  rw [scaled_update, if_neg]
  --> ⊢ ¬s(x, u✝) = s(u, v)
  rw [Sym2.eq_iff]
  --> ⊢ ¬(x = u ∧ u✝ = v ∨ x = v ∧ u✝ = u)
  grind

theorem cav_le_add (hn : lam ≤ 4 * n) (h : u ≠ v) :
    cav univ w (fun _ => .free) ≤ cav univ (update w s(u, v) 1) (force2 u v) + scaled w s(u, v) := by
  obtain ⟨g, hg, e⟩ := exists_cav (update w s(u, v) 1) (force2 u v)
  --> g : Vertex n → Role (Vertex n);  hg : Feasible univ g
  --> e : total (update w s(u, v) 1) (force2 u v) g = cav univ (update w s(u, v) 1) (force2 u v)
  rw [← e]
  --> ⊢ (cav univ w fun x => Force.free) ≤ total (update w s(u, v) 1) (force2 u v) g + scaled w s(u, v)
  refine (opt_le _ _ (f := fun x => if x = u then .ptr v else
    if x = v ∧ (g x = .out ∨ g x = .ptr u) then .root else g x) ?_).trans
    (sum_le_add u ?_ fun x hx => ?_)
  --> ⊢ Feasible univ fun x => if x = u then Role.ptr v else if x = v ∧ (g x = Role.out ∨ g x = Role.ptr u) then Role.root else g x
  · intro x _ y hy
    --> x : Vertex n;  a✝ : x ∈ univ;  y : Vertex n
    --> hy : (fun x => if x = u then Role.ptr v else if x = v ∧ (g x = Role.out ∨ g x = Role.ptr u) then Role.root else g x) x = Role.ptr y
    --> ⊢ y ∈ univ ∧ (fun x => …) y ≠ Role.out ∧ (fun x => if x = u then Role.ptr v else if x = v ∧ (g x = Role.out ∨ g x = Role.ptr u) then Role.root else g x) y ≠ Role.ptr x
    have := hg x (mem_univ x) y
    --> this : g x = Role.ptr y → y ∈ univ ∧ g y ≠ Role.out ∧ g y ≠ Role.ptr x
    grind
  --> ⊢ pay (scaled w) (((fun x => Force.free) u).act (kind u).msg) u (if u = u then Role.ptr v else if u = v ∧ (g u = Role.out ∨ g u = Role.ptr u) then Role.root else g u) ≤ pay (scaled (update w s(u, v) 1)) ((force2 u v u).act (kind u).msg) u (g u) + scaled w s(u, v)
  · rw [if_pos rfl]
    --> ⊢ pay (scaled w) … u (Role.ptr v) ≤ …
    exact le_add_of_nonneg_left (pay_nonneg scaled_nonneg _)
  --> x : Vertex n;  hx : x ≠ u
  --> ⊢ pay (scaled w) (((fun x => Force.free) x).act (kind x).msg) x (if x = u then Role.ptr v else if x = v ∧ (g x = Role.out ∨ g x = Role.ptr u) then Role.root else g x) ≤ pay (scaled (update w s(u, v) 1)) ((force2 u v x).act (kind x).msg) x (g x)
  · by_cases hv : x = v
    --> hv : x = v
    · subst hv
      --> h : u ≠ x;  e : total (update w s(u, x) 1) (force2 u x) g = cav univ (update w s(u, x) 1) (force2 u x)
      --> ⊢ pay (scaled w) … x (if x = u then Role.ptr x else if x = x ∧ (g x = Role.out ∨ g x = Role.ptr u) then Role.root else g x) ≤ pay (scaled (update w s(u, x) 1)) ((force2 u x x).act (kind x).msg) x (g x)
      simp only [force2, hx, if_false, if_true, true_and]
      --> ⊢ pay (scaled w) (Force.free.act (kind x).msg) x (if g x = Role.out ∨ g x = Role.ptr u then Role.root else g x) ≤ pay (scaled (update w s(u, x) 1)) (Force.needed.act (kind x).msg) x (g x)
      split_ifs with h1
      --> h1 : g x = Role.out ∨ g x = Role.ptr u
      --> ⊢ pay (scaled w) (Force.free.act (kind x).msg) x Role.root ≤ …
      · rcases h1 with h1 | h1 <;> rw [h1]
        --> h1 : g x = Role.out
        --> ⊢ … ≤ pay (scaled (update w s(u, x) 1)) (Force.needed.act (kind x).msg) x Role.out
        · exact le_rfl
        --> h1 : g x = Role.ptr u
        --> ⊢ … ≤ pay (scaled (update w s(u, x) 1)) (Force.needed.act (kind x).msg) x (Role.ptr u)
        · simpa [pay, scaled_update] using (Msg.M_le _).trans hn
      --> h1 : ¬(g x = Role.out ∨ g x = Role.ptr u)  ⊢ pay (scaled w) (Force.free.act (kind x).msg) x (g x) ≤ …
      · rw [pay_needed (by tauto), pay_update _ (by tauto) (by tauto)]
        --> ⊢ pay (scaled w) (Force.free.act (kind x).msg) x (g x) ≤ pay (scaled w) (kind x).msg x (g x)
        exact le_rfl
    --> hv : ¬x = v
    · simp only [force2, hx, hv, if_false, false_and]
      --> ⊢ pay (scaled w) (Force.free.act (kind x).msg) x (g x) ≤ pay (scaled (update w s(u, v) 1)) (Force.free.act (kind x).msg) x (g x)
      rw [pay_update _ (by tauto) (by tauto)]

section

variable (hf : Feasible univ f) (he : total w (fun _ => .free) f = cav univ w fun _ => .free)
include hf he

theorem le_th (h : f u = .ptr v) : scaled w s(u, v) ≤ th w u v := by
  obtain ⟨-, h1, h2⟩ := hf u (mem_univ u) v h
  --> h1 : f v ≠ Role.out;  h2 : f v ≠ Role.ptr u
  have h3 : cav univ (update w s(u, v) 1) (force2 u v) ≤
      total w (fun _ => .free) f + -scaled w s(u, v) := by
    refine (opt_le_min _ _ hf).trans (sum_le_add u (min_le_of_right_le ?_) fun x hx =>
      min_le_of_left_le ?_)
    --> ⊢ ((force2 u v u).act (kind u).msg).M ≤ pay (scaled w) (((fun x => Force.free) u).act (kind u).msg) u (f u) + -scaled w s(u, v)
    · simp [h, pay, force2, Force.act]
    --> x : Vertex n;  hx : x ≠ u
    --> ⊢ pay (scaled (update w s(u, v) 1)) ((force2 u v x).act (kind x).msg) x (f x) ≤ pay (scaled w) (((fun x => Force.free) x).act (kind x).msg) x (f x)
    · rw [pay_update _ (by tauto) (by rintro rfl; /-> h : f u = Role.ptr x;  h1 : f x ≠ Role.out;  h2 : f x ≠ Role.ptr u  ⊢ f x ≠ Role.ptr u -/ exact h2)]
      --> ⊢ pay (scaled w) ((force2 u v x).act (kind x).msg) x (f x) ≤ …
      simp only [force2, hx, if_false]
      --> ⊢ pay (scaled w) ((if x = v then Force.needed else Force.free).act (kind x).msg) x (f x) ≤ pay (scaled w) (Force.free.act (kind x).msg) x (f x)
      split_ifs with hv
      --> hv : x = v
      --> ⊢ pay (scaled w) (Force.needed.act (kind x).msg) x (f x) ≤ pay (scaled w) (Force.free.act (kind x).msg) x (f x)
      exacts [(pay_needed (hv ▸ h1)).le, le_rfl]
  --> h3 : cav univ (update w s(u, v) 1) (force2 u v) ≤ total w (fun x => Force.free) f + -scaled w s(u, v)
  rw [th, theta, le_sub_comm]
  --> ⊢ min (cav univ (update w s(u, v) 1) (force2 u v)) (cav univ (update w s(u, v) 1) (force2 v u)) ≤ (cav univ (update w s(u, v) 1) fun x => Force.free) - scaled w s(u, v)
  exact min_le_of_left_le (by linarith [cav_le_update (w := w) s(u, v) fun _ => .free])

theorem th_le (hn : lam ≤ 4 * n) (h : u ≠ v) (h1 : f u ≠ .ptr v) (h2 : f v ≠ .ptr u) :
    th w u v ≤ scaled w s(u, v) := by
  have h3 : cav univ (update w s(u, v) 1) (fun _ => .free) ≤ total w (fun _ => .free) f :=
    (opt_le _ _ hf).trans (sum_le_sum fun x _ =>
      (pay_update _ (by rintro rfl; exact h1) (by rintro rfl; exact h2)).le)
  --> h3 : (cav univ (update w s(u, v) 1) fun x => Force.free) ≤ total w (fun x => Force.free) f
  have h4 := cav_le_add (w := w) hn h
  --> h4 : (cav univ w fun x => Force.free) ≤ cav univ (update w s(u, v) 1) (force2 u v) + scaled w s(u, v)
  have h5 := cav_le_add (w := w) hn h.symm
  --> h5 : (cav univ w fun x => Force.free) ≤ cav univ (update w s(v, u) 1) (force2 v u) + scaled w s(v, u)
  rw [Sym2.eq_swap] at h5
  --> h5 : (cav univ w fun x => Force.free) ≤ cav univ (update w s(u, v) 1) (force2 v u) + scaled w s(u, v)
  rw [th, theta, sub_le_comm]
  --> ⊢ (cav univ (update w s(u, v) 1) fun x => Force.free) - scaled w s(u, v) ≤ min (cav univ (update w s(u, v) 1) (force2 u v)) (cav univ (update w s(u, v) 1) (force2 v u))
  exact le_min (by linarith) (by linarith)

theorem pay_le_level (v : Vertex n) : pay (scaled w) (kind v).msg v (f v) ≤ level w v := by
  have h1 : cav univ w (force1 v .given) ≤
      total w (fun _ => .free) f + -pay (scaled w) (kind v).msg v (f v) :=
    (opt_le_min _ _ hf).trans (sum_le_add v (min_le_of_right_le (by simp [force1, Force.act]))
      fun x hx => min_le_of_left_le (by simp [force1, hx]))
  --> h1 : cav univ w (force1 v Force.given) ≤ total w (fun x => Force.free) f + -pay (scaled w) (kind v).msg v (f v)
  obtain ⟨g, hg, e⟩ := exists_cav w (force1 v .needed)
  --> g : Vertex n → Role (Vertex n);  hg : Feasible univ g
  --> e : total w (force1 v Force.needed) g = cav univ w (force1 v Force.needed)
  have h2 : cav univ w (fun _ => .free) ≤ total w (force1 v .needed) g := by
    refine (opt_le _ _ hg).trans (sum_le_sum fun x _ => ?_)
    --> x : Vertex n;  x✝ : x ∈ univ
    --> ⊢ pay (scaled w) (((fun x => Force.free) x).act (kind x).msg) x (g x) ≤ pay (scaled w) ((force1 v Force.needed x).act (kind x).msg) x (g x)
    simp only [force1]
    --> ⊢ pay (scaled w) (Force.free.act (kind x).msg) x (g x) ≤ pay (scaled w) ((if x = v then Force.needed else Force.free).act (kind x).msg) x (g x)
    split_ifs
    --> h✝ : x = v
    --> ⊢ pay (scaled w) (Force.free.act (kind x).msg) x (g x) ≤ pay (scaled w) (Force.needed.act (kind x).msg) x (g x)
    exacts [pay_le_needed _, le_rfl]
  --> h2 : (cav univ w fun x => Force.free) ≤ total w (force1 v Force.needed) g
  unfold level
  --> ⊢ pay (scaled w) (kind v).msg v (f v) ≤ cav univ w (force1 v Force.needed) - cav univ w (force1 v Force.given)
  linarith

end

def used (w : Edge n → unitInterval) (f : Vertex n → Role (Vertex n)) (u v : Vertex n) : ℝ :=
  if f u = .ptr v then scaled w s(u, v) else 0

theorem sum_offDiag {V : Type*} [Fintype V] (a : V → V → ℝ) :
    ∑ q ∈ univ.offDiag, a q.1 q.2 = ∑ u, ∑ v, a u v - ∑ u, a u u := by
  classical
  rw [← sum_product', ← diag_union_offDiag, sum_union (disjoint_diag_offDiag _), sum_diag]
  --> ⊢ ∑ q ∈ univ.offDiag, a q.1 q.2 = ∑ i, a (i, i).1 (i, i).2 + ∑ x ∈ univ.offDiag, a x.1 x.2 - ∑ u, a u u
  ring

theorem sum_used (hf : Feasible univ f) : 2 * ∑ u, ∑ v, used w f u v =
    ∑ q ∈ univ.offDiag, if f q.1 = .ptr q.2 ∨ f q.2 = .ptr q.1 then scaled w s(q.1, q.2) else 0 := by
  have h (u) : used w f u u = 0 := if_neg fun h => (hf u (mem_univ u) u h).2.2 h
  have := sum_offDiag fun u v => used w f u v + used w f v u
  --> this : ∑ q ∈ univ.offDiag, (used w f q.1 q.2 + used w f q.2 q.1) = ∑ u, ∑ v, (used w f u v + used w f v u) - ∑ u, (used w f u u + used w f u u)
  simp only [h, sum_add_distrib, sum_const_zero, add_zero, sub_zero] at this
  --> this : ∑ x ∈ univ.offDiag, used w f x.1 x.2 + ∑ x ∈ univ.offDiag, used w f x.2 x.1 = ∑ x, ∑ x_1, used w f x x_1 + ∑ x, ∑ x_1, used w f x_1 x
  rw [sum_comm (f := fun u v => used w f v u), ← two_mul, ← sum_add_distrib] at this
  --> this : ∑ x ∈ univ.offDiag, (used w f x.1 x.2 + used w f x.2 x.1) = 2 * ∑ x, ∑ x_1, used w f x x_1
  refine this.symm.trans (sum_congr rfl fun q _ => ?_)
  --> q : Vertex n × Vertex n;  x✝ : q ∈ univ.offDiag  ⊢ used w f q.1 q.2 + used w f q.2 q.1 = …
  have := hf q.1 (mem_univ _) q.2
  --> this : f q.1 = Role.ptr q.2 → q.2 ∈ univ ∧ f q.2 ≠ Role.out ∧ f q.2 ≠ Role.ptr q.1
  rw [used, used, Sym2.eq_swap (a := q.2)]
  --> ⊢ ((if f q.1 = Role.ptr q.2 then scaled w s(q.1, q.2) else 0) + if f q.2 = Role.ptr q.1 then scaled w s(q.1, q.2) else 0) = …
  grind

theorem cav_ge (hn : lam ≤ 4 * n) (w : Edge n → unitInterval) :
    (∑ q ∈ univ.offDiag, if scaled w s(q.1, q.2) < th w q.1 q.2 then scaled w s(q.1, q.2) else 0) ≤
      2 * cav univ w fun _ => .free := by
  obtain ⟨f, hf, e⟩ := exists_cav w fun _ => .free
  --> f : Vertex n → Role (Vertex n);  hf : Feasible univ f
  --> e : total w (fun x => Force.free) f = cav univ w fun x => Force.free
  trans 2 * ∑ u, ∑ v, used w f u v
  --> ⊢ … ≤ 2 * ∑ u, ∑ v, used w f u v
  · rw [sum_used hf]
    --> ⊢ … ≤ ∑ q ∈ univ.offDiag, if f q.1 = Role.ptr q.2 ∨ f q.2 = Role.ptr q.1 then scaled w s(q.1, q.2) else 0
    refine sum_le_sum fun q hq => ?_
    --> q : Vertex n × Vertex n;  hq : q ∈ univ.offDiag
    --> ⊢ (if scaled w s(q.1, q.2) < th w q.1 q.2 then scaled w s(q.1, q.2) else 0) ≤ …
    have := th_le hf e hn (mem_offDiag.1 hq).2.2
    --> this : f q.1 ≠ Role.ptr q.2 → f q.2 ≠ Role.ptr q.1 → th w q.1 q.2 ≤ scaled w s(q.1, q.2)
    have := scaled_nonneg (w := w) s(q.1, q.2)
    --> this : 0 ≤ scaled w s(q.1, q.2)
    grind
  --> ⊢ 2 * ∑ u, ∑ v, used w f u v ≤ 2 * cav univ w fun x => Force.free
  · rw [← e]
    --> ⊢ 2 * ∑ u, ∑ v, used w f u v ≤ 2 * total w (fun x => Force.free) f
    refine mul_le_mul_of_nonneg_left (sum_le_sum fun u _ => ?_) two_pos.le
    --> u : Vertex n;  x✝ : u ∈ univ
    --> ⊢ ∑ v, used w f u v ≤ pay (scaled w) (((fun x => Force.free) u).act (kind u).msg) u (f u)
    cases h : f u <;> simp [used, h, pay, Msg.x_nonneg, Msg.M_nonneg]

theorem cav_le (w : Edge n → unitInterval) : (2 * cav univ w fun _ => .free) ≤
    (∑ q ∈ univ.offDiag, if scaled w s(q.1, q.2) ≤ th w q.1 q.2 then scaled w s(q.1, q.2) else 0) +
      2 * ∑ v, if lam ≤ level w v then lam else 0 := by
  obtain ⟨f, hf, e⟩ := exists_cav w fun _ => .free
  --> f : Vertex n → Role (Vertex n);  hf : Feasible univ f
  --> e : total w (fun x => Force.free) f = cav univ w fun x => Force.free
  trans 2 * ∑ u, ∑ v, used w f u v + 2 * ∑ v, if lam ≤ level w v then lam else 0
  --> ⊢ … ≤ 2 * ∑ u, ∑ v, used w f u v + …
  · rw [← e, ← mul_add, ← sum_add_distrib]
    --> ⊢ 2 * total w (fun x => Force.free) f ≤ 2 * ∑ x, (∑ v, used w f x v + if lam ≤ level w x then lam else 0)
    refine mul_le_mul_of_nonneg_left (sum_le_sum fun u _ => ?_) two_pos.le
    --> u : Vertex n;  x✝ : u ∈ univ
    --> ⊢ pay (scaled w) (((fun x => Force.free) u).act (kind u).msg) u (f u) ≤ ∑ v, used w f u v + if lam ≤ level w u then lam else 0
    have h1 := pay_le_level hf e u
    --> h1 : pay (scaled w) (kind u).msg u (f u) ≤ level w u
    have h2 : 0 ≤ if lam ≤ level w u then lam else 0 := ite_nonneg lam_pos.le le_rfl
    revert h1
    --> ⊢ pay (scaled w) (kind u).msg u (f u) ≤ level w u → …
    cases h : f u <;> cases kind u <;> simp +contextual [used, h, pay, Force.act, h2]
  --> ⊢ (2 * ∑ u, ∑ v, used w f u v + …) ≤ (∑ q ∈ univ.offDiag, if scaled w s(q.1, q.2) ≤ th w q.1 q.2 then scaled w s(q.1, q.2) else 0) + 2 * ∑ v, if lam ≤ level w v then lam else 0
  · rw [sum_used hf]
    --> ⊢ ((∑ q ∈ univ.offDiag, if f q.1 = Role.ptr q.2 ∨ f q.2 = Role.ptr q.1 then scaled w s(q.1, q.2) else 0) + …) ≤ …
    refine add_le_add (sum_le_sum fun q hq => ?_) le_rfl
    --> q : Vertex n × Vertex n;  hq : q ∈ univ.offDiag  ⊢ (if … then scaled w s(q.1, q.2) else 0) ≤ …
    have h1 := le_th (u := q.1) (v := q.2) hf e
    --> h1 : f q.1 = Role.ptr q.2 → scaled w s(q.1, q.2) ≤ th w q.1 q.2
    have h2 := le_th (u := q.2) (v := q.1) hf e
    --> h2 : f q.2 = Role.ptr q.1 → scaled w s(q.2, q.1) ≤ th w q.2 q.1
    rw [th_comm, Sym2.eq_swap] at h2
    --> h2 : f q.2 = Role.ptr q.1 → scaled w s(q.1, q.2) ≤ th w q.1 q.2
    have := scaled_nonneg (w := w) s(q.1, q.2)
    --> this : 0 ≤ scaled w s(q.1, q.2)
    grind

end

end St.Op

end

section -- St.Local.Det



/-! # Removing a vertex from the relaxed problem (owner: helper7)

`Hull D f S` says that, for forces on `D`, the cavity function `f` is a minimum of functions
`c + lin D ξ` with `ξ v ∈ S v`. It holds when every `S v` is `KS.full`, and it survives putting
back a vertex, whose set is then the `parent` of its neighbours' sets. -/

namespace St.Loc

open Finset Function

noncomputable section

variable {V : Type*} {U D N G : Finset V} {w : Sym2 V → ℝ} {η : V → Msg} {v : V} {ρ : Role V}
  {τ : V → Force} {S : V → KS}

/-- `cav`, for any costs and own messages. -/
def cavity (U : Finset V) (w : Sym2 V → ℝ) (η : V → Msg) (τ : V → Force) : ℝ :=
  opt U w fun v => (τ v).act (η v)

/-- The cavity function of isolated vertices. -/
def lin (D : Finset V) (ξ : V → Msg) (τ : V → Force) : ℝ := ∑ v ∈ D, ((τ v).act (ξ v)).x

def Hull (D : Finset V) (f : (V → Force) → ℝ) (S : V → KS) : Prop :=
  ∀ σ : V → Force, (∀ v ∉ D, σ v = .free) → ∃ ξ : V → Msg, (∀ v, ξ v ∈ S v) ∧
    ∀ τ : V → Force, (∀ v ∉ D, τ v = .free) → f τ - lin D ξ τ ≤ f σ - lin D ξ σ

theorem hull_full [Fintype V] (hD : D ⊆ U) : Hull D (cavity U w η) fun _ => KS.full := by
  intro σ hσ
  --> σ : V → Force;  hσ : ∀ v ∉ D, σ v = Force.free
  --> ⊢ ∃ ξ, (∀ (v : V), ξ v ∈ (fun x => KS.full) v) ∧ ∀ (τ : V → Force), (∀ v ∉ D, τ v = Force.free) → cavity U w η τ - lin D ξ τ ≤ cavity U w η σ - lin D ξ σ
  let ξ (a : Force) : Msg := match a with
    | .given => Kind.term.msg
    | .free => Kind.steiner.msg
    | .needed => Kind.root.msg
  refine ⟨fun v => ξ (σ v), fun _ => trivial, fun τ hτ => ?_⟩
  --> τ : V → Force;  hτ : ∀ v ∉ D, τ v = Force.free
  --> ⊢ cavity U w η τ - lin D (fun v => ξ (σ v)) τ ≤ cavity U w η σ - lin D (fun v => ξ (σ v)) σ
  obtain ⟨f, hf, e⟩ := exists_opt U w fun v => (σ v).act (η v)
  --> f : V → Role V;  hf : Feasible U f
  --> e : ∑ v ∈ U, pay w ((σ v).act (η v)) v (f v) = opt U w fun v => (σ v).act (η v)
  have key (v : V) (a b : Force) (ρ : Role V) :
      pay w (b.act (η v)) v ρ - pay w (a.act (η v)) v ρ ≤ (b.act (ξ a)).x - (a.act (ξ a)).x := by
    cases a <;> cases b <;> cases ρ <;>
      simp [ξ, pay, Force.act, lam_pos.le, Msg.x_nonneg, Msg.M_nonneg, Msg.x_le, Msg.M_le,
        (η v).x_le.trans (η v).M_le, le_add_of_le_of_nonneg (η v).M_le (η v).x_nonneg]
  have h1 := sum_le_sum fun v (_ : v ∈ U) => key v (σ v) (τ v) (f v)
  --> h1 : ∑ i ∈ U, (pay w ((τ i).act (η i)) i (f i) - pay w ((σ i).act (η i)) i (f i)) ≤ ∑ i ∈ U, (((τ i).act (ξ (σ i))).x - ((σ i).act (ξ (σ i))).x)
  conv_rhs at h1 => rw [← sum_subset hD fun v _ hv => by rw [hτ v hv, hσ v hv, sub_self]]
  --> h1 : … ≤ ∑ x ∈ D, (((τ x).act (ξ (σ x))).x - ((σ x).act (ξ (σ x))).x)
  rw [sum_sub_distrib, sum_sub_distrib] at h1
  --> h1 : ∑ x ∈ U, pay w ((τ x).act (η x)) x (f x) - ∑ x ∈ U, pay w ((σ x).act (η x)) x (f x) ≤ ∑ x ∈ D, ((τ x).act (ξ (σ x))).x - ∑ x ∈ D, ((σ x).act (ξ (σ x))).x
  have h2 := opt_le w (fun v => (τ v).act (η v)) hf
  --> h2 : (opt U w fun v => (τ v).act (η v)) ≤ ∑ v ∈ U, pay w ((τ v).act (η v)) v (f v)
  unfold cavity lin
  --> ⊢ (opt U w fun v => (τ v).act (η v)) - ∑ v ∈ D, ((τ v).act ((fun v => ξ (σ v)) v)).x ≤ (opt U w fun v => (σ v).act (η v)) - ∑ v ∈ D, ((σ v).act ((fun v => ξ (σ v)) v)).x
  linarith

/-- An optimum in which each vertex is a root, unless its role is strictly cheaper. -/
theorem exists_strict [Fintype V] (U : Finset V) (w : Sym2 V → ℝ) (η : V → Msg) :
    ∃ f, Feasible U f ∧ ∑ v ∈ U, pay w (η v) v (f v) ≤ opt U w η ∧
      ∀ v, f v ≠ .root → pay w (η v) v (f v) < (η v).M := by
  obtain ⟨f, hf, e⟩ := exists_opt U w η
  --> f : V → Role V;  hf : Feasible U f;  e : ∑ v ∈ U, pay w (η v) v (f v) = opt U w η
  refine ⟨fun v => if pay w (η v) v (f v) < (η v).M then f v else .root, ?_, ?_, by grind⟩
  --> ⊢ Feasible U fun v => if pay w (η v) v (f v) < (η v).M then f v else Role.root
  · intro v hv u h
    --> v : V;  hv : v ∈ U;  u : V
    --> h : (fun v => if pay w (η v) v (f v) < (η v).M then f v else Role.root) v = Role.ptr u
    --> ⊢ u ∈ U ∧ (fun v => …) u ≠ Role.out ∧ (fun v => if pay w (η v) v (f v) < (η v).M then f v else Role.root) u ≠ Role.ptr v
    have := hf v hv u
    --> this : f v = Role.ptr u → u ∈ U ∧ f u ≠ Role.out ∧ f u ≠ Role.ptr v
    grind
  --> ⊢ ∑ v ∈ U, pay w (η v) v ((fun v => if pay w (η v) v (f v) < (η v).M then f v else Role.root) v) ≤ opt U w η
  · exact e ▸ sum_le_sum fun v _ => by grind [pay]

/-- A vertex with neighbours `N` can take the role `ρ` while the vertices of `G` point to it. -/
structure Star (N : Finset V) (ρ : Role V) (G : Finset V) : Prop where
  sub : ∀ u ∈ G, u ∈ N ∧ ρ ≠ .out ∧ ρ ≠ .ptr u
  ptr : ∀ u, ρ = .ptr u → u ∈ N

/-- The cost of a star. -/
def price (w : Sym2 V → ℝ) (ξ : Msg) (v : V) (ρ : Role V) (G : Finset V) : ℝ :=
  pay w ξ v ρ + ∑ u ∈ G, w s(v, u)

variable [DecidableEq V]

/-- The forces that are left when a star at `v` is removed. -/
def push (v : V) (ρ : Role V) (G : Finset V) (τ : V → Force) (u : V) : Force :=
  if u ∈ G then .given else if ρ = .ptr u then .needed else if u = v then .free else τ u

theorem price_add_sum (h : G ⊆ N) (ξ : Msg) (g : V → ℝ) : price w ξ v ρ G + ∑ u ∈ N, g u =
    pay w ξ v ρ + ∑ u ∈ N, ((if u ∈ G then w s(v, u) else 0) + g u) := by
  rw [sum_add_distrib, sum_ite_mem, inter_eq_right.2 h, price, add_assoc]

theorem cavity_le [Fintype V] (hv : v ∈ U) (hN : N ⊆ U.erase v) (hw : ∀ e, 0 ≤ w e)
    (hτ : ∀ u ∈ N, τ u = .free) (h : Star N ρ G) :
    cavity U w η τ ≤ price w ((τ v).act (η v)) v ρ G + cavity (U.erase v) w η (push v ρ G τ) := by
  obtain ⟨h1, h2⟩ := h
  --> h1 : ∀ u ∈ G, u ∈ N ∧ ρ ≠ Role.out ∧ ρ ≠ Role.ptr u;  h2 : ∀ (u : V), ρ = Role.ptr u → u ∈ N
  obtain ⟨f, hf, e, hs⟩ := exists_strict (U.erase v) w fun u => (push v ρ G τ u).act (η u)
  --> f : V → Role V;  hf : Feasible (U.erase v) f
  --> e : ∑ v_1 ∈ U.erase v, pay w ((push v ρ G τ v_1).act (η v_1)) v_1 (f v_1) ≤ opt (U.erase v) w fun u => (push v ρ G τ u).act (η u)
  --> hs : ∀ (v_1 : V), f v_1 ≠ Role.root → pay w ((push v ρ G τ v_1).act (η v_1)) v_1 (f v_1) < ((push v ρ G τ v_1).act (η v_1)).M
  have need (u : V) (hu : ρ = .ptr u) : f u ≠ .out := fun h => by
    --> u : V;  hu : ρ = Role.ptr u;  h : f u = Role.out  ⊢ False
    simpa [h, pay, push, hu, show u ∉ G by grind, Force.act] using hs u
  have feas : Feasible U fun u => if u = v then ρ else if u ∈ G then .ptr v else f u := by
    intro a ha b h
    --> a : V;  ha : a ∈ U;  b : V
    --> h : (fun u => if u = v then ρ else if u ∈ G then Role.ptr v else f u) a = Role.ptr b
    --> ⊢ b ∈ U ∧ (fun u => …) b ≠ Role.out ∧ (fun u => if u = v then ρ else if u ∈ G then Role.ptr v else f u) b ≠ Role.ptr a
    have := fun ha => hf a ha b
    --> this : a ∈ U.erase v → f a = Role.ptr b → b ∈ U.erase v ∧ f b ≠ Role.out ∧ f b ≠ Role.ptr a
    have := fun hb => hf b hb a
    --> this : b ∈ U.erase v → f b = Role.ptr a → a ∈ U.erase v ∧ f a ≠ Role.out ∧ f a ≠ Role.ptr b
    grind
  unfold cavity
  --> ⊢ (opt U w fun v => (τ v).act (η v)) ≤ price w ((τ v).act (η v)) v ρ G + opt (U.erase v) w fun v_1 => (push v ρ G τ v_1).act (η v_1)
  grw [← e, opt_le w _ feas, price_add_sum fun u hu => hN (h1 u hu).1, ← add_sum_erase U _ hv,
    if_pos rfl]
  --> ⊢ pay w ((τ v).act (η v)) v ρ + ∑ x ∈ U.erase v, pay w ((τ x).act (η x)) x (if x = v then ρ else if x ∈ G then Role.ptr v else f x) ≤ pay w ((τ v).act (η v)) v ρ + ∑ u ∈ U.erase v, ((if u ∈ G then w s(v, u) else 0) + pay w ((push v ρ G τ u).act (η u)) u (f u))
  gcongr with u hu
  --> u : V;  hu : u ∈ U.erase v
  --> ⊢ pay w ((τ u).act (η u)) u (if u = v then ρ else if u ∈ G then Role.ptr v else f u) ≤ (if u ∈ G then w s(v, u) else 0) + …
  have huv := ne_of_mem_erase hu
  --> huv : u ≠ v
  by_cases hG : u ∈ G
  --> hG : u ∈ G
  · cases f u <;> simp [huv, hG, pay, push, Force.act, Sym2.eq_swap, hw]
  --> hG : u ∉ G
  by_cases hρ : ρ = .ptr u
  --> hρ : ρ = Role.ptr u
  · have := need u hρ
    --> this : f u ≠ Role.out
    cases hfu : f u <;> simp_all [pay, push, Force.act]
  --> hρ : ¬ρ = Role.ptr u
  · simp [huv, hG, hρ, push]

theorem exists_le_cavity [Fintype V] (hv : v ∈ U) (far : ∀ u ∈ U, w s(v, u) < lam → u ∈ N)
    (hτ : ∀ u ∈ N, τ u = .free) : ∃ ρ G, Star N ρ G ∧
    price w ((τ v).act (η v)) v ρ G + cavity (U.erase v) w η (push v ρ G τ) ≤ cavity U w η τ := by
  obtain ⟨f, hf, e, hs⟩ := exists_strict U w fun u => (τ u).act (η u)
  --> f : V → Role V;  hf : Feasible U f
  --> e : ∑ v ∈ U, pay w ((τ v).act (η v)) v (f v) ≤ opt U w fun u => (τ u).act (η u)
  --> hs : ∀ (v : V), f v ≠ Role.root → pay w ((τ v).act (η v)) v (f v) < ((τ v).act (η v)).M
  have near (a b : V) (h : f a = .ptr b) : w s(a, b) < lam := by
    simpa [h, pay] using (hs a (by simp [h])).trans_le (Msg.M_le _)
  have star : Star N (f v) {u ∈ U.erase v | f u = .ptr v} := by
    refine ⟨fun u hu => ?_, fun u hu => far u (hf v hv u hu).1 (near v u hu)⟩
    --> u : V;  hu : u ∈ {u ∈ U.erase v | f u = Role.ptr v}  ⊢ u ∈ N ∧ f v ≠ Role.out ∧ f v ≠ Role.ptr u
    obtain ⟨h1, h2⟩ := mem_filter.1 hu
    --> h1 : u ∈ U.erase v;  h2 : f u = Role.ptr v
    have h3 := mem_of_mem_erase h1
    --> h3 : u ∈ U
    exact ⟨far u h3 (Sym2.eq_swap ▸ near u v h2), (hf u h3 v h2).2⟩
  have feas : Feasible (U.erase v) fun u => if f u = .ptr v then .root else f u := by
    intro a ha b h
    --> a : V;  ha : a ∈ U.erase v;  b : V
    --> h : (fun u => if f u = Role.ptr v then Role.root else f u) a = Role.ptr b
    --> ⊢ b ∈ U.erase v ∧ (fun u => …) b ≠ Role.out ∧ (fun u => if f u = Role.ptr v then Role.root else f u) b ≠ Role.ptr a
    have := hf a (mem_of_mem_erase ha) b
    --> this : f a = Role.ptr b → b ∈ U ∧ f b ≠ Role.out ∧ f b ≠ Role.ptr a
    grind
  refine ⟨_, _, star, ?_⟩
  --> ⊢ price w ((τ v).act (η v)) v (f v) ({u ∈ U.erase v | f u = Role.ptr v}) + cavity (U.erase v) w η (push v (f v) ({u ∈ U.erase v | f u = Role.ptr v}) τ) ≤ cavity U w η τ
  unfold cavity
  --> ⊢ (… + opt (U.erase v) w fun v_1 => (push v (f v) … τ v_1).act (η v_1)) ≤ opt U w fun v => (τ v).act (η v)
  grw [← e, opt_le w _ feas, price_add_sum (filter_subset ..), ← add_sum_erase U _ hv]
  --> ⊢ pay w ((τ v).act (η v)) v (f v) + ∑ u ∈ U.erase v, ((if u ∈ {u ∈ U.erase v | f u = Role.ptr v} then w s(v, u) else 0) + pay w ((push v (f v) … τ u).act (η u)) u (if f u = Role.ptr v then Role.root else f u)) ≤ pay w ((τ v).act (η v)) v (f v) + ∑ x ∈ U.erase v, pay w ((τ x).act (η x)) x (f x)
  gcongr with u hu
  --> u : V;  hu : u ∈ U.erase v  ⊢ … + … ≤ pay w ((τ u).act (η u)) u (f u)
  obtain ⟨huv, hU⟩ := mem_erase.1 hu
  --> huv : u ≠ v;  hU : u ∈ U
  by_cases hG : f u = .ptr v
  --> hG : f u = Role.ptr v
  · simp [huv, hU, hG, pay, push, Force.act, Sym2.eq_swap]
  --> hG : ¬f u = Role.ptr v
  by_cases hρ : f v = .ptr u
  --> hρ : f v = Role.ptr u
  · have := (hf v hv u hρ).2.1
    --> this : f u ≠ Role.out
    simp only [push, mem_filter, hG, hρ, hτ u (star.ptr u hρ), and_false, if_false, if_true]
    --> ⊢ 0 + pay w (Force.needed.act (η u)) u (f u) ≤ pay w (Force.free.act (η u)) u (f u)
    cases hfu : f u <;> simp [pay, Force.act, hfu] at this ⊢
  --> hρ : ¬f v = Role.ptr u
  · simp [huv, hG, hρ, push]

theorem act_comb {ι : Type*} [Fintype ι] (a : Force) (ξ₀ : Msg) (w : ι → ℝ) (ξ : ι → Msg) :
    a.act (Msg.comb ξ₀ w ξ) = Msg.comb (a.act ξ₀) w ξ := by
  unfold Msg.comb
  --> ⊢ a.act (ξ₀ * ∏ i, Msg.edge (w i) (ξ i)) = a.act ξ₀ * ∏ i, Msg.edge (w i) (ξ i)
  generalize ∏ i, Msg.edge (w i) (ξ i) = ζ
  --> ζ : Msg  ⊢ a.act (ξ₀ * ζ) = a.act ξ₀ * ζ
  cases a <;> ext <;> simp [Force.act, Msg.mul_x, Msg.mul_M, ζ.x_nonneg, ζ.M_nonneg]

theorem price_add_lin (hτ : ∀ u ∈ N, τ u = .free) (h : Star N ρ G) (ξ₀ : Msg) (ξ : V → Msg) :
    price w ξ₀ v ρ G + lin N ξ (push v ρ G τ) = pay w ξ₀ v ρ +
      ∑ u ∈ N, ((if u ∈ G then w s(v, u) else if ρ = .ptr u then (ξ u).M else (ξ u).x) -
        min (ξ u).x (w s(v, u))) + ∑ u ∈ N, min (ξ u).x (w s(v, u)) := by
  rw [lin, price_add_sum fun u hu => (h.sub u hu).1, add_assoc, ← sum_add_distrib]
  --> ⊢ pay w ξ₀ v ρ + ∑ u ∈ N, ((if u ∈ G then w s(v, u) else 0) + ((push v ρ G τ u).act (ξ u)).x) = pay w ξ₀ v ρ + ∑ x ∈ N, ((if x ∈ G then w s(v, x) else if ρ = Role.ptr x then (ξ x).M else (ξ x).x) - min (ξ x).x (w s(v, x)) + min (ξ x).x (w s(v, x)))
  congr 1
  --> ⊢ ∑ u ∈ N, ((if u ∈ G then w s(v, u) else 0) + ((push v ρ G τ u).act (ξ u)).x) = ∑ x ∈ N, ((if x ∈ G then w s(v, x) else if ρ = Role.ptr x then (ξ x).M else (ξ x).x) - min (ξ x).x (w s(v, x)) + min (ξ x).x (w s(v, x)))
  refine sum_congr rfl fun u hu => ?_
  --> u : V;  hu : u ∈ N
  --> ⊢ (if u ∈ G then w s(v, u) else 0) + ((push v ρ G τ u).act (ξ u)).x = (if u ∈ G then w s(v, u) else if ρ = Role.ptr u then (ξ u).M else (ξ u).x) - min (ξ u).x (w s(v, u)) + min (ξ u).x (w s(v, u))
  simp only [push, hτ u hu, ite_self]
  --> ⊢ (if u ∈ G then w s(v, u) else 0) + ((if u ∈ G then Force.given else if ρ = Role.ptr u then Force.needed else Force.free).act (ξ u)).x = …
  split_ifs <;> simp [Force.act]

theorem comb_le (hτ : ∀ u ∈ N, τ u = .free) (h : Star N ρ G) (ξ₀ : Msg) (ξ : V → Msg) :
    (Msg.comb ξ₀ (fun u : N => w s(v, u)) fun u => ξ u).x + ∑ u ∈ N, min (ξ u).x (w s(v, u)) ≤
      price w ξ₀ v ρ G + lin N ξ (push v ρ G τ) := by
  rw [price_add_lin hτ h, add_le_add_iff_right]
  --> ⊢ … ≤ pay w ξ₀ v ρ + ∑ u ∈ N, ((if u ∈ G then w s(v, u) else if ρ = Role.ptr u then (ξ u).M else (ξ u).x) - min (ξ u).x (w s(v, u)))
  obtain ⟨h1, h2⟩ := h
  --> h1 : ∀ u ∈ G, u ∈ N ∧ ρ ≠ Role.out ∧ ρ ≠ Role.ptr u;  h2 : ∀ (u : V), ρ = Role.ptr u → u ∈ N
  cases ρ with
  | out =>
    --> h1 : ∀ u ∈ G, u ∈ N ∧ Role.out ≠ Role.out ∧ Role.out ≠ Role.ptr u
    --> h2 : ∀ (u : V), Role.out = Role.ptr u → u ∈ N
    --> ⊢ … ≤ pay w ξ₀ v Role.out + ∑ u ∈ N, ((if u ∈ G then w s(v, u) else if Role.out = Role.ptr u then (ξ u).M else (ξ u).x) - min (ξ u).x (w s(v, u)))
    grw [Msg.comb_x, min_le_right, ← sum_coe_sort N, pay]
    --> ⊢ ξ₀.x + ∑ i, max ((ξ ↑i).x - w s(v, ↑i)) 0 ≤ ξ₀.x + ∑ i, ((if ↑i ∈ G then w s(v, ↑i) else if Role.out = Role.ptr ↑i then (ξ ↑i).M else (ξ ↑i).x) - min (ξ ↑i).x (w s(v, ↑i)))
    gcongr with u
    --> u : ↥N;  a✝ : u ∈ univ
    --> ⊢ max ((ξ ↑u).x - w s(v, ↑u)) 0 ≤ (if ↑u ∈ G then w s(v, ↑u) else if Role.out = Role.ptr ↑u then (ξ ↑u).M else (ξ ↑u).x) - min (ξ ↑u).x (w s(v, ↑u))
    grind
  | root =>
    --> h1 : ∀ u ∈ G, u ∈ N ∧ Role.root ≠ Role.out ∧ Role.root ≠ Role.ptr u
    --> h2 : ∀ (u : V), Role.root = Role.ptr u → u ∈ N
    --> ⊢ … ≤ pay w ξ₀ v Role.root + ∑ u ∈ N, ((if u ∈ G then w s(v, u) else if Role.root = Role.ptr u then (ξ u).M else (ξ u).x) - min (ξ u).x (w s(v, u)))
    grw [Msg.x_le, Msg.comb_M_le_self]
    --> ⊢ ξ₀.M ≤ pay w ξ₀ v Role.root + ∑ u ∈ N, ((if u ∈ G then w s(v, u) else if Role.root = Role.ptr u then (ξ u).M else (ξ u).x) - min (ξ u).x (w s(v, u)))
    exact le_add_of_nonneg_right (sum_nonneg fun u hu => by grind)
  | ptr a =>
    --> a : V;  h1 : ∀ u ∈ G, u ∈ N ∧ Role.ptr a ≠ Role.out ∧ Role.ptr a ≠ Role.ptr u
    --> h2 : ∀ (u : V), Role.ptr a = Role.ptr u → u ∈ N
    --> ⊢ … ≤ pay w ξ₀ v (Role.ptr a) + ∑ u ∈ N, ((if u ∈ G then w s(v, u) else if Role.ptr a = Role.ptr u then (ξ u).M else (ξ u).x) - min (ξ u).x (w s(v, u)))
    grw [Msg.x_le, Msg.comb_M_le _ _ _ ⟨a, h2 a rfl⟩,
      ← single_le_sum (fun u hu => by grind [(ξ u).x_le]) (h2 a rfl)]
    --> ⊢ max (w s(v, ↑⟨a, ⋯⟩) + (ξ ↑⟨a, ⋯⟩).y) (ξ ↑⟨a, ⋯⟩).M ≤ pay w ξ₀ v (Role.ptr a) + ((if a ∈ G then w s(v, a) else if Role.ptr a = Role.ptr a then (ξ a).M else (ξ a).x) - min (ξ a).x (w s(v, a)))
    grind [pay, Msg.y]

theorem exists_eq_comb (hτ : ∀ u ∈ N, τ u = .free) (ξ₀ : Msg) (ξ : V → Msg) : ∃ ρ G, Star N ρ G ∧
    (Msg.comb ξ₀ (fun u : N => w s(v, u)) fun u => ξ u).x + ∑ u ∈ N, min (ξ u).x (w s(v, u)) =
      price w ξ₀ v ρ G + lin N ξ (push v ρ G τ) := by
  have hx := Msg.comb_x ξ₀ (fun u : N => w s(v, u)) fun u => ξ u
  --> hx : (ξ₀.comb (fun u => w s(v, ↑u)) fun u => ξ ↑u).x = min (ξ₀.comb (fun u => w s(v, ↑u)) fun u => ξ ↑u).M (ξ₀.x + ∑ i, max ((ξ ↑i).x - w s(v, ↑i)) 0)
  rcases min_eq_iff.1 hx.symm with ⟨e, -⟩ | ⟨e, -⟩
  --> e : (ξ₀.comb (fun u => w s(v, ↑u)) fun u => ξ ↑u).M = (ξ₀.comb (fun u => w s(v, ↑u)) fun u => ξ ↑u).x
  · rcases Msg.comb_M_eq ξ₀ (fun u : N => w s(v, u)) fun u => ξ u with hM | ⟨⟨a, ha⟩, hM⟩
    --> hM : (ξ₀.comb (fun u => w s(v, ↑u)) fun u => ξ ↑u).M = ξ₀.M
    · have star : Star N .root {u ∈ N | w s(v, u) < (ξ u).x} := ⟨by grind, by simp⟩
      refine ⟨_, _, star, ?_⟩
      --> ⊢ … = price w ξ₀ v Role.root ({u ∈ N | w s(v, u) < (ξ u).x}) + lin N ξ (push v Role.root ({u ∈ N | w s(v, u) < (ξ u).x}) τ)
      rw [price_add_lin hτ star, add_left_inj, ← e, hM, sum_eq_zero fun u hu => by grind, pay,
        add_zero]
    --> a : V;  ha : a ∈ N
    --> hM : (ξ₀.comb (fun u => w s(v, ↑u)) fun u => ξ ↑u).M = max (w s(v, ↑⟨a, ha⟩) + (ξ ↑⟨a, ha⟩).y) (ξ ↑⟨a, ha⟩).M
    · have star : Star N (.ptr a) {u ∈ N | u ≠ a ∧ w s(v, u) < (ξ u).x} := ⟨by grind, by grind⟩
      refine ⟨_, _, star, ?_⟩
      --> ⊢ … = price w ξ₀ v (Role.ptr a) ({u ∈ N | u ≠ a ∧ w s(v, u) < (ξ u).x}) + lin N ξ (push v (Role.ptr a) ({u ∈ N | u ≠ a ∧ w s(v, u) < (ξ u).x}) τ)
      rw [price_add_lin hτ star, add_left_inj, ← e, hM,
        sum_eq_single_of_mem a ha fun u hu _ => by grind]
      --> ⊢ max (w s(v, ↑⟨a, ha⟩) + (ξ ↑⟨a, ha⟩).y) (ξ ↑⟨a, ha⟩).M = pay w ξ₀ v (Role.ptr a) + ((if a ∈ {u ∈ N | u ≠ a ∧ w s(v, u) < (ξ u).x} then w s(v, a) else if Role.ptr a = Role.ptr a then (ξ a).M else (ξ a).x) - min (ξ a).x (w s(v, a)))
      grind [pay, Msg.y]
  --> e : ξ₀.x + ∑ i, max ((ξ ↑i).x - w s(v, ↑i)) 0 = (ξ₀.comb (fun u => w s(v, ↑u)) fun u => ξ ↑u).x
  · have star : Star N .out ∅ := ⟨by simp, by simp⟩
    refine ⟨_, _, star, ?_⟩
    --> ⊢ … = price w ξ₀ v Role.out ∅ + lin N ξ (push v Role.out ∅ τ)
    rw [price_add_lin hτ star, add_left_inj, ← e, ← sum_coe_sort N, pay]
    --> ⊢ ξ₀.x + ∑ i, max ((ξ ↑i).x - w s(v, ↑i)) 0 = ξ₀.x + ∑ i, ((if ↑i ∈ ∅ then w s(v, ↑i) else if Role.out = Role.ptr ↑i then (ξ ↑i).M else (ξ ↑i).x) - min (ξ ↑i).x (w s(v, ↑i)))
    congr 2 with u
    --> u : ↥N
    --> ⊢ max ((ξ ↑u).x - w s(v, ↑u)) 0 = (if ↑u ∈ ∅ then w s(v, ↑u) else if Role.out = Role.ptr ↑u then (ξ ↑u).M else (ξ ↑u).x) - min (ξ ↑u).x (w s(v, ↑u))
    grind

theorem Hull.step [Fintype V] (hv : v ∈ D) (hD : D ⊆ U) (hN : N ⊆ U \ D) (hw : ∀ e, 0 ≤ w e)
    (far : ∀ u ∈ U, w s(v, u) < lam → u ∈ N)
    (h : Hull (D.erase v ∪ N) (cavity (U.erase v) w η) S) :
    Hull D (cavity U w η) (update S v (parent (η v) fun u : N => (w s(v, u), S u))) := by
  have free {τ : V → Force} (hτ : ∀ u ∉ D, τ u = .free) : ∀ u ∈ N, τ u = .free := by grind
  have supp {τ ρ G} (hτ : ∀ u ∉ D, τ u = .free) (h : Star N ρ G) :
      ∀ u ∉ D.erase v ∪ N, push v ρ G τ u = .free := by
    obtain ⟨h1, h2⟩ := h
    --> h : Hull (D.erase v ∪ N) (cavity (U.erase v) w η) S
    --> h1 : ∀ u ∈ G, u ∈ N ∧ ρ ≠ Role.out ∧ ρ ≠ Role.ptr u;  h2 : ∀ (u : V), ρ = Role.ptr u → u ∈ N
    grind [push]
  have split {ρ G} (h : Star N ρ G) (τ ξ ζ) : lin D (update ξ v ζ) τ + lin N ξ (push v ρ G τ) =
      ((τ v).act ζ).x + lin (D.erase v ∪ N) ξ (push v ρ G τ) := by
    obtain ⟨h1, h2⟩ := h
    --> h : Hull (D.erase v ∪ N) (cavity (U.erase v) w η) S
    --> h1 : ∀ u ∈ G, u ∈ N ∧ ρ ≠ Role.out ∧ ρ ≠ Role.ptr u;  h2 : ∀ (u : V), ρ = Role.ptr u → u ∈ N
    unfold lin
    --> ⊢ ∑ v_1 ∈ D, ((τ v_1).act (update ξ v ζ v_1)).x + ∑ v_1 ∈ N, ((push v ρ G τ v_1).act (ξ v_1)).x = ((τ v).act ζ).x + ∑ v_1 ∈ D.erase v ∪ N, ((push v ρ G τ v_1).act (ξ v_1)).x
    rw [sum_union (by grind [disjoint_left]), ← add_sum_erase D _ hv, update_self, add_assoc]
    --> ⊢ ((τ v).act ζ).x + (∑ x ∈ D.erase v, ((τ x).act (update ξ v ζ x)).x + …) = ((τ v).act ζ).x + (∑ x ∈ D.erase v, ((push v ρ G τ x).act (ξ x)).x + ∑ x ∈ N, ((push v ρ G τ x).act (ξ x)).x)
    congr 2
    --> ⊢ ∑ x ∈ D.erase v, ((τ x).act (update ξ v ζ x)).x = ∑ x ∈ D.erase v, ((push v ρ G τ x).act (ξ x)).x
    exact sum_congr rfl fun u hu => by grind [push]
  intro σ hσ
  --> σ : V → Force;  hσ : ∀ v ∉ D, σ v = Force.free
  --> ⊢ ∃ ξ, (∀ (v_1 : V), ξ v_1 ∈ update S v … v_1) ∧ ∀ (τ : V → Force), (∀ v ∉ D, τ v = Force.free) → cavity U w η τ - lin D ξ τ ≤ cavity U w η σ - lin D ξ σ
  obtain ⟨ρ₁, G₁, s₁, h₁⟩ := exists_le_cavity (η := η) (hD hv) far (free hσ)
  --> ρ₁ : Role V;  G₁ : Finset V;  s₁ : Star N ρ₁ G₁
  --> h₁ : price w ((σ v).act (η v)) v ρ₁ G₁ + cavity (U.erase v) w η (push v ρ₁ G₁ σ) ≤ cavity U w η σ
  obtain ⟨ξ, hξ, h⟩ := h _ (supp hσ s₁)
  --> ξ : V → Msg;  hξ : ∀ (v : V), ξ v ∈ S v
  --> h : ∀ (τ : V → Force), (∀ v_1 ∉ D.erase v ∪ N, τ v_1 = Force.free) → cavity (U.erase v) w η τ - lin (D.erase v ∪ N) ξ τ ≤ cavity (U.erase v) w η (push v ρ₁ G₁ σ) - lin (D.erase v ∪ N) ξ (push v ρ₁ G₁ σ)
  refine ⟨update ξ v (Msg.comb (η v) (fun u : N => w s(v, u)) fun u => ξ u), fun u => ?_,
    fun τ hτ => ?_⟩
  --> u : V  ⊢ update ξ v ((η v).comb (fun u => w s(v, ↑u)) fun u => ξ ↑u) u ∈ update S v … u
  · rcases eq_or_ne u v with rfl | hu
    --> hv : u ∈ D;  far : ∀ u_1 ∈ U, w s(u, u_1) < lam → u_1 ∈ N
    --> h✝ : Hull (D.erase u ∪ N) (cavity (U.erase u) w η) S
    --> supp : ∀ {τ : V → Force} {ρ : Role V} {G : Finset V}, (∀ u ∉ D, τ u = Force.free) → Star N ρ G → ∀ u_1 ∉ D.erase u ∪ N, push u ρ G τ u_1 = Force.free
    --> split : ∀ {ρ : Role V} {G : Finset V}, Star N ρ G → ∀ (τ : V → Force) (ξ : V → Msg) (ζ : Msg), lin D (update ξ u ζ) τ + lin N ξ (push u ρ G τ) = ((τ u).act ζ).x + lin (D.erase u ∪ N) ξ (push u ρ G τ)
    --> h₁ : price w ((σ u).act (η u)) u ρ₁ G₁ + cavity (U.erase u) w η (push u ρ₁ G₁ σ) ≤ cavity U w η σ
    --> h : ∀ (τ : V → Force), (∀ v ∉ D.erase u ∪ N, τ v = Force.free) → cavity (U.erase u) w η τ - lin (D.erase u ∪ N) ξ τ ≤ cavity (U.erase u) w η (push u ρ₁ G₁ σ) - lin (D.erase u ∪ N) ξ (push u ρ₁ G₁ σ)
    --> ⊢ update ξ u ((η u).comb (fun u_1 => w s(u, ↑u_1)) fun u => ξ ↑u) u ∈ update S u (parent (η u) fun u_1 => (w s(u, ↑u_1), S ↑u_1)) u
    · simp only [update_self, mem_parent]
      --> ⊢ ∃ ξ_1, (∀ (i : ↥N), ξ_1 i ∈ S ↑i) ∧ (η u).comb (fun u_1 => w s(u, ↑u_1)) ξ_1 = (η u).comb (fun u_1 => w s(u, ↑u_1)) fun u => ξ ↑u
      exact ⟨_, fun u => hξ u, rfl⟩
    --> hu : u ≠ v
    · simpa [hu] using hξ u
  --> τ : V → Force;  hτ : ∀ v ∉ D, τ v = Force.free
  --> ⊢ cavity U w η τ - lin D (update ξ v ((η v).comb (fun u => w s(v, ↑u)) fun u => ξ ↑u)) τ ≤ cavity U w η σ - lin D (update ξ v ((η v).comb (fun u => w s(v, ↑u)) fun u => ξ ↑u)) σ
  obtain ⟨ρ₂, G₂, s₂, h₂⟩ := exists_eq_comb (w := w) (v := v) (free hτ) ((τ v).act (η v)) ξ
  --> ρ₂ : Role V;  G₂ : Finset V;  s₂ : Star N ρ₂ G₂
  --> h₂ : (((τ v).act (η v)).comb (fun u => w s(v, ↑u)) fun u => ξ ↑u).x + ∑ u ∈ N, min (ξ u).x (w s(v, u)) = price w ((τ v).act (η v)) v ρ₂ G₂ + lin N ξ (push v ρ₂ G₂ τ)
  have h₃ := cavity_le (η := η) (hD hv) (by grind) hw (free hτ) s₂
  --> h₃ : cavity U w η τ ≤ price w ((τ v).act (η v)) v ρ₂ G₂ + cavity (U.erase v) w η (push v ρ₂ G₂ τ)
  have h₄ := comb_le (w := w) (v := v) (free hσ) s₁ ((σ v).act (η v)) ξ
  --> h₄ : (((σ v).act (η v)).comb (fun u => w s(v, ↑u)) fun u => ξ ↑u).x + ∑ u ∈ N, min (ξ u).x (w s(v, u)) ≤ price w ((σ v).act (η v)) v ρ₁ G₁ + lin N ξ (push v ρ₁ G₁ σ)
  rw [← act_comb] at h₂ h₄
  --> h₂ : ((τ v).act ((η v).comb (fun u => w s(v, ↑u)) fun u => ξ ↑u)).x + ∑ u ∈ N, min (ξ u).x (w s(v, u)) = …
  --> h₄ : ((σ v).act ((η v).comb (fun u => w s(v, ↑u)) fun u => ξ ↑u)).x + ∑ u ∈ N, min (ξ u).x (w s(v, u)) ≤ …
  generalize Msg.comb (η v) (fun u : N => w s(v, u)) (fun u => ξ u) = ζ at *
  --> ζ : Msg;  h₂ : ((τ v).act ζ).x + ∑ u ∈ N, min (ξ u).x (w s(v, u)) = …
  --> h₄ : ((σ v).act ζ).x + ∑ u ∈ N, min (ξ u).x (w s(v, u)) ≤ …
  --> ⊢ cavity U w η τ - lin D (update ξ v ζ) τ ≤ cavity U w η σ - lin D (update ξ v ζ) σ
  linarith [h _ (supp hτ s₂), split s₁ σ ξ ζ, split s₂ τ ξ ζ]

theorem edge_eq_one {c : ℝ} (h : lam ≤ c) (S : KS) : KS.edge c S = 1 := by
  have e (ξ : Msg) : Msg.edge c ξ = 1 := by
    have := ξ.x_le
    have := ξ.M_le
    have := lam_pos
    ext <;> simp only [Msg.edge_x, Msg.edge_M, Msg.one_x, Msg.one_M, Msg.y] <;> grind
  exact SetLike.coe_injective (by simp [e, S.nonempty.image_const, Set.singleton_one])

omit [DecidableEq V] in
theorem parent_near (ξ₀ : Msg) (W : Finset V) (c : V → ℝ) (S : V → KS) :
    (parent ξ₀ fun u : W => (c u, S u)) =
      parent ξ₀ fun u : W.filter (c · < lam) => (c u, S u) := by
  unfold parent
  --> ⊢ {ξ₀} * ∏ i, KS.edge ((fun u => (c ↑u, S ↑u)) i).1 ((fun u => (c ↑u, S ↑u)) i).2 = {ξ₀} * ∏ i, KS.edge ((fun u => (c ↑u, S ↑u)) i).1 ((fun u => (c ↑u, S ↑u)) i).2
  rw [prod_coe_sort W fun u => KS.edge (c u) (S u), prod_coe_sort _ fun u => KS.edge (c u) (S u),
    prod_filter_of_ne fun u _ h => not_le.1 fun h' => h (edge_eq_one h' _)]

end

end St.Loc

end

section -- St.Local.Pi



/-! # Product measures, and the number of cheap edges at a vertex (owner: helper7) -/

namespace St.Loc

open Function MeasureTheory Filter Topology Problem
open scoped ENNReal

section

variable {ι κ X : Type*} [Fintype ι] [Fintype κ] [MeasurableSpace X] (μ ν : ι → Measure X)
  [∀ i, IsProbabilityMeasure (μ i)] [∀ i, IsProbabilityMeasure (ν i)] {A : Set (ι → X)}

theorem mp_comp {g : κ → ι} (hg : Injective g) :
    MeasurePreserving (fun (x : ι → X) k => x (g k)) (.pi μ) (.pi fun k => μ (g k)) :=
  ⟨by fun_prop, by
    --> ⊢ Measure.map (fun x k => x (g k)) (Measure.pi μ) = Measure.pi fun k => μ (g k)
    simpa only [Measure.infinitePi_eq_pi] using Measure.map_infinitePi_infinitePi_of_inj (P := μ) hg⟩

theorem mp_pair {i j : ι} (h : i ≠ j) :
    MeasurePreserving (fun x : ι → X => (x i, x j)) (.pi μ) ((μ i).prod (μ j)) :=
  ⟨by fun_prop, by
    --> ⊢ Measure.map (fun x => (x i, x j)) (Measure.pi μ) = (μ i).prod (μ j)
    simpa only [Measure.infinitePi_eq_pi] using Measure.infinitePi_map_eval_prod (P := μ) h⟩

theorem isProbabilityMeasure_ite (p : Prop) [Decidable p] (μ ν : Measure X)
    [IsProbabilityMeasure μ] [IsProbabilityMeasure ν] :
    IsProbabilityMeasure (if p then μ else ν) := by
  split_ifs <;> infer_instance

/-- Conditioning on the coordinates that satisfy `p`. -/
theorem pi_mix (p : ι → Prop) [DecidablePred p] (hA : MeasurableSet A) :
    Measure.pi (fun i => if p i then μ i else ν i) A =
      ∫⁻ x, Measure.pi ν {y | (fun i => if p i then x i else y i) ∈ A} ∂Measure.pi μ := by
  have := fun i => isProbabilityMeasure_ite (p i) (μ i) (ν i)
  --> this : ∀ (i : ι), IsProbabilityMeasure (if p i then μ i else ν i)
  have h (i : ι) : MeasurePreserving (fun z : X × X => if p i then z.1 else z.2)
      ((μ i).prod (ν i)) (if p i then μ i else ν i) := by
    split_ifs
    --> h✝ : p i  ⊢ MeasurePreserving (fun z => z.1) ((μ i).prod (ν i)) (μ i)
    exacts [measurePreserving_fst, measurePreserving_snd]
  have mp := (measurePreserving_pi _ _ h).comp
    (measurePreserving_arrowProdEquivProdArrow X X ι μ ν).symm
  --> mp : MeasurePreserving ((fun a i => if p i then (a i).1 else (a i).2) ∘ ⇑(MeasurableEquiv.arrowProdEquivProdArrow X X ι).symm) ((Measure.pi fun i => μ i).prod (Measure.pi fun i => ν i)) (Measure.pi fun i => if p i then μ i else ν i)
  rw [← mp.measure_preimage hA.nullMeasurableSet, Measure.prod_apply (mp.measurable hA)]
  --> ⊢ (∫⁻ (x : ι → X), (Measure.pi fun i => ν i) (Prod.mk x ⁻¹' (fun a i => if p i then (a i).1 else (a i).2) ∘ ⇑(MeasurableEquiv.arrowProdEquivProdArrow X X ι).symm ⁻¹' A) ∂Measure.pi fun i => μ i) = …
  rfl

variable [DecidableEq ι]

theorem measurable_pi_update (v : ι) (hA : MeasurableSet A) :
    Measurable fun a => Measure.pi μ {y | update y v a ∈ A} :=
  measurable_measure_prodMk_right (measurable_update' hA)

theorem lintegral_pi_update (v : ι) (hA : MeasurableSet A) :
    ∫⁻ a, Measure.pi μ {y | update y v a ∈ A} ∂μ v = Measure.pi μ A := by
  have h := pi_mix μ μ (· = v) hA
  --> h : (Measure.pi fun i => if i = v then μ i else μ i) A = ∫⁻ (x : ι → X), (Measure.pi μ) {y | (fun i => if i = v then x i else y i) ∈ A} ∂Measure.pi μ
  have e (x y : ι → X) : (fun i => if i = v then x i else y i) = update y v (x v) := by grind
  simp only [ite_self, e] at h
  --> h : (Measure.pi fun i => μ i) A = ∫⁻ (x : ι → X), (Measure.pi μ) {y | update y v (x v) ∈ A} ∂Measure.pi μ
  rw [h, ← (measurePreserving_eval μ v).lintegral_comp (measurable_pi_update μ v hA)]

end

variable {n : ℕ}

theorem scaled_nonneg (w : Edge n → unitInterval) (e : Edge n) : 0 ≤ scaled w e :=
  mul_nonneg (by positivity) (w e).2.1

theorem lintegral_binomAt (k : Kind) (κ : Kind → Measure KS) [∀ k, IsProbabilityMeasure (κ k)]
    (W : Finset (Vertex n)) (v : Vertex n) {f : KS → ℝ≥0∞} (hf : Measurable f) :
    ∫⁻ S, f S ∂binomAt k κ W = ∫⁻ w, ∫⁻ S, f (parent k.msg fun u : W => (scaled w s(v, u), S u))
      ∂Measure.pi fun u : Vertex n => κ (kind u) := by
  have inj : Injective fun u : W => s(v, u.1) := fun a b h => Subtype.ext (Sym2.congr_right.1 h)
  have mp := (measurePreserving_arrowProdEquivProdArrow _ _ W _ _).symm.comp
    ((mp_comp (fun _ : Edge n => (volume : Measure unitInterval)) inj).prod
      (mp_comp (fun u : Vertex n => κ (kind u)) (Subtype.val_injective (p := (· ∈ W)))))
  --> mp : MeasurePreserving (⇑(MeasurableEquiv.arrowProdEquivProdArrow (↑unitInterval) KS ↥W).symm ∘ Prod.map (fun x k => x s(v, ↑k)) fun x k => x ↑k) ((Measure.pi fun x => volume).prod (Measure.pi fun u => κ (kind u))) (Measure.pi fun i => volume.prod (κ (kind ↑i)))
  have m : Measurable fun z : W → unitInterval × KS =>
      parent k.msg fun u : W => (4 * n * ((z u).1 : ℝ), (z u).2) :=
    Continuous.measurable (by fun_prop)
  rw [binomAt, lintegral_map hf m]
  --> ⊢ (∫⁻ (a : ↥W → ↑unitInterval × KS), f (parent k.msg fun u => (4 * ↑n * ↑(a u).1, (a u).2)) ∂Measure.pi fun u => volume.prod (κ (kind ↑u))) = …
  exact (mp.lintegral_comp (hf.comp m)).symm.trans
    (lintegral_prod _ ((hf.comp m).comp mp.measurable).aemeasurable)

/-- The vertices of `W` whose edge to `v` could be worth using. -/
noncomputable def near (w : Edge n → unitInterval) (v : Vertex n) (W : Finset (Vertex n)) :
    Finset (Vertex n) := W.filter fun u => scaled w s(v, u) < lam

theorem volume_cheap (hn : 0 < n) (e : Edge n) :
    volume {w | scaled w e < lam} ≤ ENNReal.ofReal (lam / (4 * n)) := by
  have mp := … (left out)
  --> mp : MeasurePreserving (Subtype.val ∘ eval e) (Measure.pi fun x => volume) (volume.restrict unitInterval)
  calc volume {w | scaled w e < lam} = volume.restrict unitInterval (Set.Iio (lam / (4 * n))) := by
        rw [← mp.measure_preimage nullMeasurableSet_Iio]
        --> ⊢ volume {w | scaled w e < lam} = (Measure.pi fun x => volume) (Subtype.val ∘ eval e ⁻¹' Set.Iio (lam / (4 * ↑n)))
        have h4 : (0 : ℝ) < 4 * n := by positivity
        exact congrArg _ (Set.ext fun w => (lt_div_iff₀' h4).symm)
    _ ≤ volume (Set.Ico 0 (lam / (4 * n))) := by
        rw [Measure.restrict_apply measurableSet_Iio]
        --> ⊢ volume (Set.Iio (lam / (4 * ↑n)) ∩ unitInterval) ≤ volume (Set.Ico 0 (lam / (4 * ↑n)))
        exact measure_mono fun x h => ⟨h.2.1, h.1⟩
    _ = _ := by simp

theorem markov (v : Vertex n) (W : Finset (Vertex n)) (m : ℕ) :
    volume {w | m < (near w v W).card} ≤ ENNReal.ofReal (W.card * lam / (4 * n) / (m + 1)) := by
  have ms (u : Vertex n) : MeasurableSet {w | scaled w s(v, u) < lam} :=
    measurableSet_lt (by unfold scaled; fun_prop) measurable_const
  have e (w) : ∑ u ∈ W, {w | scaled w s(v, u) < lam}.indicator 1 w = ((near w v W).card : ℝ≥0∞) := by
    simp [near, Set.indicator_apply]
  have mi (u) (_ : u ∈ W) := (measurable_one (α := ℝ≥0∞)).indicator (ms u)
  --> mi : ∀ u ∈ W, Measurable ({w | scaled w s(v, u) < lam}.indicator 1)
  have h := meas_ge_le_lintegral_div (μ := volume) (W.measurable_sum mi).aemeasurable
    (ε := (m + 1 : ℕ)) (by simp) (by simp)
  --> h : volume {x | ↑(m + 1) ≤ ∑ i ∈ W, {w | scaled w s(v, i) < lam}.indicator 1 x} ≤ (∫⁻ (a : Edge n → ↑unitInterval), ∑ i ∈ W, {w | scaled w s(v, i) < lam}.indicator 1 a) / ↑(m + 1)
  rw [lintegral_finsetSum _ mi] at h
  --> h : … ≤ (∑ b ∈ W, ∫⁻ (a : Edge n → ↑unitInterval), {w | scaled w s(v, b) < lam}.indicator 1 a ∂volume) / ↑(m + 1)
  simp only [e, Nat.cast_le, lintegral_indicator_one (ms _)] at h
  --> h : volume {x | m + 1 ≤ (near x v W).card} ≤ (∑ x ∈ W, volume {w | scaled w s(v, x) < lam}) / ↑(m + 1)
  refine h.trans ?_
  --> ⊢ (∑ x ∈ W, volume {w | scaled w s(v, x) < lam}) / ↑(m + 1) ≤ …
  grw [Finset.sum_le_sum fun u _ => volume_cheap v.1.pos s(v, u)]
  --> ⊢ (∑ i ∈ W, ENNReal.ofReal (lam / (4 * ↑n))) / ↑(m + 1) ≤ ENNReal.ofReal (↑W.card * lam / (4 * ↑n) / (↑m + 1))
  rw [ENNReal.ofReal_div_of_pos (y := m + 1) (by positivity), mul_div_assoc,
    ENNReal.ofReal_mul (by positivity), ENNReal.ofReal_add (by positivity) zero_le_one]
  --> ⊢ … ≤ ENNReal.ofReal ↑W.card * ENNReal.ofReal (lam / (4 * ↑n)) / (ENNReal.ofReal ↑m + ENNReal.ofReal 1)
  simp

theorem few_near {δ : ℝ≥0∞} (hδ : 0 < δ) :
    ∃ m : ℕ, ∀ n (v : Vertex n) W, volume {w | m < (near w v W).card} ≤ δ := by
  have h := ENNReal.tendsto_ofReal ((tendsto_const_nhds (x := lam)).div_atTop
    (tendsto_atTop_add_const_right _ 1 tendsto_natCast_atTop_atTop))
  --> h : Tendsto (fun a => ENNReal.ofReal (lam / (↑a + 1))) atTop (𝓝 (ENNReal.ofReal 0))
  obtain ⟨m, hm⟩ := (h.eventually_le_const (u := δ) (by simpa)).exists
  --> m : ℕ;  hm : ENNReal.ofReal (lam / (↑m + 1)) ≤ δ
  refine ⟨m, fun n v W => ?_⟩
  --> n : ℕ;  v : Vertex n;  W : Finset (Vertex n)
  have hW : (W.card : ℝ) ≤ n * 4 := by exact_mod_cast W.card_le_univ.trans (by simp)
  have hn := v.1.pos
  --> hn : 0 < n
  have := lam_pos
  --> this : 0 < lam
  grw [markov, ← hm, hW]
  --> ⊢ ENNReal.ofReal (↑n * 4 * lam / (4 * ↑n) / (↑m + 1)) ≤ ENNReal.ofReal (lam / (↑m + 1))
  exact ENNReal.ofReal_le_ofReal (le_of_eq (by field_simp))

theorem none_near (K : ℕ) {δ : ℝ≥0∞} (hδ : 0 < δ) :
    ∀ᶠ n in atTop, ∀ (v : Vertex n) (D : Finset (Vertex n)), D.card ≤ K →
      volume {w | 0 < (near w v D).card} ≤ δ := by
  have h := ENNReal.tendsto_ofReal (tendsto_const_div_atTop_nhds_zero_nat (K * lam / 4))
  --> h : Tendsto (fun a => ENNReal.ofReal (↑K * lam / 4 / ↑a)) atTop (𝓝 (ENNReal.ofReal 0))
  filter_upwards [h.eventually_le_const (u := δ) (by simpa)] with n hn v D hD
  --> n : ℕ;  hn : ENNReal.ofReal (↑K * lam / 4 / ↑n) ≤ δ;  v : Vertex n;  D : Finset (Vertex n)
  --> hD : D.card ≤ K
  have := lam_pos
  --> this : 0 < lam
  grw [markov, ← hn, hD]
  --> ⊢ ENNReal.ofReal (↑K * lam / (4 * ↑n) / (↑0 + 1)) ≤ ENNReal.ofReal (↑K * lam / 4 / ↑n)
  simp [div_div]

end St.Loc

end

section -- St.Binom


/-! # Interface: binomial neighbourhoods are nearly Poisson, in total variation (owner: helper4) -/

namespace St

open MeasureTheory Filter Problem
open scoped ENNReal

theorem binomAt_le (ν : Kind → Measure KS) [∀ k, IsProbabilityMeasure (ν k)] (K : ℕ) {δ : ℝ≥0∞}
    (hδ : 0 < δ) :
    ∀ᶠ n in atTop, ∀ W : Finset (Vertex n), Wᶜ.card ≤ K → ∀ (k : Kind) (f : KS → ℝ≥0∞),
      Measurable f → (∀ S, f S ≤ 1) →
      ∫⁻ S, f S ∂binomAt k ν W ≤
        ∫⁻ S, f S ∂stepAt k (∑ j : Kind, ENNReal.ofReal j.prob • ν j) + δ := by
  obtain ⟨c, c1, hc⟩ : ∃ c > 1,
      ENNReal.ofReal (Real.exp (-((2 - c) * lam)) * Real.exp (c * lam)) < 1 + δ := by
    refine Eventually.exists_gt (ContinuousAt.eventually_lt
      (ENNReal.continuous_ofReal.comp (by fun_prop)).continuousAt continuousAt_const ?_)
    --> ⊢ ENNReal.ofReal (Real.exp (-((2 - 1) * lam)) * Real.exp (1 * lam)) < 1 + δ
    norm_num [← Real.exp_add]
    --> ⊢ 1 < 1 + δ
    exact ENNReal.lt_add_right ENNReal.one_ne_top hδ.ne'
  filter_upwards [Binom.eventually_prodLaw_le ν K c1] with n hn W hW k f mf hf
  --> n : ℕ
  --> hn : ∀ (W : Finset (Vertex n)), Wᶜ.card ≤ K → (Binom.prodLaw (fun p => KS.edge (4 * ↑n * ↑p.1) p.2) fun u => volume.prod (ν (kind ↑u))) ≤ ENNReal.ofReal (Real.exp (-((2 - c) * lam))) • Binom.mexp (ENNReal.ofReal c • Binom.rho (∑ j, ENNReal.ofReal j.prob • ν j))
  --> W : Finset (Vertex n);  hW : Wᶜ.card ≤ K;  k : Kind;  f : KS → ℝ≥0∞;  mf : Measurable f
  --> hf : ∀ (S : KS), f S ≤ 1
  specialize hn W hW
  --> hn : (Binom.prodLaw (fun p => KS.edge (4 * ↑n * ↑p.1) p.2) fun u => volume.prod (ν (kind ↑u))) ≤ ENNReal.ofReal (Real.exp (-((2 - c) * lam))) • Binom.mexp (ENNReal.ofReal c • Binom.rho (∑ j, ENNReal.ofReal j.prob • ν j))
  have := isProbabilityMeasure_mix ν
  --> this : IsProbabilityMeasure (∑ k, ENNReal.ofReal k.prob • ν k)
  generalize ∑ j : Kind, ENNReal.ofReal j.prob • ν j = μ at *
  --> μ : Measure KS;  hn : … ≤ … • Binom.mexp (ENNReal.ofReal c • Binom.rho μ)
  --> this : IsProbabilityMeasure μ  ⊢ ∫⁻ (S : KS), f S ∂binomAt k ν W ≤ ∫⁻ (S : KS), f S ∂stepAt k μ + δ
  have l0 := lam_pos
  --> l0 : 0 < lam
  have mg : Measurable fun S : KS => f ({k.msg} * S) := by fun_prop
  have m := Binom.measurable_confProd Binom.measurable_edge
  --> m : Measurable fun c => ∏ i, KS.edge (c.snd i).1 (c.snd i).2
  have := Measure.isProbabilityMeasure_map (μ := poi (child μ)) m.aemeasurable
  --> this : IsProbabilityMeasure (Measure.map (fun c => ∏ i, KS.edge (c.snd i).1 (c.snd i).2) (poi (child μ)))
  have key := (lintegral_mono' hn le_rfl).trans <| Binom.lintegral_le_add
    (P := (poi (child μ)).map fun c => ∏ i, KS.edge (c.2 i).1 (c.2 i).2) (δ := δ) ?_ ?_
    fun S => hf ({k.msg} * S)
  --> key : (∫⁻ (a : KS), f ({k.msg} * a) ∂Binom.prodLaw (fun p => KS.edge (4 * ↑n * ↑p.1) p.2) fun u => volume.prod (ν (kind ↑u))) ≤ ∫⁻ (x : KS), f ({k.msg} * x) ∂Measure.map (fun c => ∏ i, KS.edge (c.snd i).1 (c.snd i).2) (poi (child μ)) + δ
  · rw [Binom.prodLaw, lintegral_map mg m, lintegral_map mg (by fun_prop)] at key
    --> key : (∫⁻ (a : ↥W → ↑unitInterval × KS), f ({k.msg} * ∏ i, KS.edge (4 * ↑n * ↑(a i).1) (a i).2) ∂Measure.pi fun u => volume.prod (ν (kind ↑u))) ≤ ∫⁻ (a : Conf (ℝ × KS)), f ({k.msg} * ∏ i, KS.edge (a.snd i).1 (a.snd i).2) ∂poi (child μ) + δ
    rwa [binomAt, stepAt, lintegral_map mf (measurable_parent _), lintegral_map mf (by fun_prop)]
  --> ⊢ Measure.map (fun c => ∏ i, KS.edge (c.snd i).1 (c.snd i).2) (poi (child μ)) ≤ ENNReal.ofReal (Real.exp (-((2 - c) * lam))) • Binom.mexp (ENNReal.ofReal c • Binom.rho μ)
  · rw [Binom.map_poi Binom.measurable_edge, measureReal_def, Binom.child_univ,
      ENNReal.toReal_ofReal l0.le]
    --> ⊢ ENNReal.ofReal (Real.exp (-lam)) • Binom.mexp (Measure.map (fun p => KS.edge p.1 p.2) (child μ)) ≤ …
    gcongr ENNReal.ofReal (Real.exp (-?_)) • ?_
    --> ⊢ (2 - c) * lam ≤ lam
    · nlinarith
    --> ⊢ Binom.mexp (Measure.map (fun p => KS.edge p.1 p.2) (child μ)) ≤ Binom.mexp (ENNReal.ofReal c • Binom.rho μ)
    · refine Binom.mexp_mono ?_
      --> ⊢ Measure.map (fun p => KS.edge p.1 p.2) (child μ) ≤ ENNReal.ofReal c • Binom.rho μ
      grw [← c1.le, ENNReal.ofReal_one, one_smul]
  --> ⊢ (ENNReal.ofReal (Real.exp (-((2 - c) * lam))) • Binom.mexp (ENNReal.ofReal c • Binom.rho μ)) Set.univ ≤ 1 + δ
  · rw [Measure.smul_apply, Binom.mexp_univ (x := c * lam) _ (by positivity), smul_eq_mul,
      ← ENNReal.ofReal_mul (by positivity)]
    --> ⊢ ENNReal.ofReal (Real.exp (-((2 - c) * lam)) * Real.exp (c * lam)) ≤ 1 + δ
    · exact hc.le
    --> ⊢ (ENNReal.ofReal c • Binom.rho μ) Set.univ = ENNReal.ofReal (c * lam)
    · rw [Measure.smul_apply, Binom.rho_univ, smul_eq_mul, ENNReal.ofReal_mul' l0.le]

end St

end

section -- St.Local.Dom




/-! # The cavity function is dominated by independent sets of messages (owner: helper7) -/

namespace St.Loc

open Function MeasureTheory Filter Topology Problem
open scoped ENNReal

variable {n : ℕ} {U D : Finset (Vertex n)} {v : Vertex n}

/-- The dual form of: the costs `w` can be coupled with independent sets `S v` of laws `ν v`, so that
`Hull D (cav U w) S` fails with probability at most `δ`. -/
def Dom (U D : Finset (Vertex n)) (ν : Vertex n → Measure KS) (δ : ℝ≥0∞) : Prop :=
  ∀ (B : Set (Edge n → unitInterval)) (A : Set (Vertex n → KS)), MeasurableSet B →
    MeasurableSet A → (∀ S ∈ A, ∀ T, (∀ v ∈ D, T v = S v) → T ∈ A) →
    (∀ w ∈ B, ∀ S, Hull D (cav U w) S → S ∈ A) → volume B ≤ Measure.pi ν A + δ

theorem dom_full (hD : D ⊆ U) {ν : Vertex n → Measure KS} [∀ u, IsProbabilityMeasure (ν u)]
    (hν : ∀ u ∈ D, ν u = .dirac KS.full) (δ : ℝ≥0∞) : Dom U D ν δ := by
  intro B A _ _ dep h
  --> B : Set (Edge n → ↑unitInterval);  A : Set (Vertex n → KS);  a✝¹ : MeasurableSet B
  --> a✝ : MeasurableSet A;  dep : ∀ S ∈ A, ∀ (T : Vertex n → KS), (∀ v ∈ D, T v = S v) → T ∈ A
  --> h : ∀ w ∈ B, ∀ (S : Vertex n → KS), Hull D (cav U w) S → S ∈ A  ⊢ volume B ≤ (Measure.pi ν) A + δ
  rcases B.eq_empty_or_nonempty with rfl | ⟨w, hw⟩
  --> a✝ : MeasurableSet ∅;  h : ∀ w ∈ ∅, ∀ (S : Vertex n → KS), Hull D (cav U w) S → S ∈ A
  --> ⊢ volume ∅ ≤ (Measure.pi ν) A + δ
  · simp
  --> w : Edge n → ↑unitInterval;  hw : w ∈ B
  have sub : (D : Set (Vertex n)).pi (fun _ => {KS.full}) ⊆ A := dep _ (h w hw _ (hull_full hD))
  --> sub : ((↑D).pi fun x => {KS.full}) ⊆ A
  grw [← sub, Measure.pi_pi_finset, Finset.prod_eq_one fun u hu => by simp [hν u hu]]
  --> ⊢ volume B ≤ 1 + δ
  exact prob_le_one.trans le_self_add

theorem cav_erase (U : Finset (Vertex n)) (v : Vertex n) (w w' : Edge n → unitInterval) :
    cav (U.erase v) (fun e => if v ∈ e then w e else w' e) = cav (U.erase v) w' := by
  refine funext fun τ => iInf_congr fun f => Finset.sum_congr rfl fun a ha => ?_
  --> τ : Vertex n → Force;  f : { f // Feasible (U.erase v) f };  a : Vertex n;  ha : a ∈ U.erase v
  --> ⊢ pay (scaled …) ((fun v => (τ v).act (kind v).msg) a) a (↑f a) = pay (scaled w') ((fun v => (τ v).act (kind v).msg) a) a (↑f a)
  rcases h : f.1 a with _ | _ | b <;> try rfl
  --> b : Vertex n;  h : ↑f a = Role.ptr b  ⊢ pay … … a (Role.ptr b) = pay (scaled w') … a (Role.ptr b)
  simp [pay, scaled, (Finset.ne_of_mem_erase ha).symm, (Finset.ne_of_mem_erase (f.2 a ha b h).1).symm]

theorem hull_mix (hv : v ∈ D) (hD : D ⊆ U) {w w' : Edge n → unitInterval} {S : Vertex n → KS}
    (hw : near w v D = ∅) (h : Hull (D.erase v ∪ near w v (U \ D)) (cav (U.erase v) w') S) :
    Hull D (cav U fun e => if v ∈ e then w e else w' e)
      (update S v (parent (kind v).msg fun u : ↥(U \ D) => (scaled w s(v, u), S u))) := by
  have e (u : Vertex n) :
      scaled (fun e => if v ∈ e then w e else w' e) s(v, u) = scaled w s(v, u) := by simp [scaled]
  rw [← cav_erase U v w w'] at h
  --> h : Hull (D.erase v ∪ near w v (U \ D)) (cav (U.erase v) fun e => if v ∈ e then w e else w' e) S
  rw [parent_near _ (U \ D) fun u => scaled w s(v, u)]
  have := Hull.step hv hD (N := near w v (U \ D)) (Finset.filter_subset ..) (scaled_nonneg _)
    (fun u hu h => by
      --> u : Vertex n;  hu : u ∈ U;  h : scaled (fun e => if v ∈ e then w e else w' e) s(v, u) < lam
      --> ⊢ u ∈ near w v (U \ D)
      rw [e] at h
      --> h : scaled w s(v, u) < lam
      exact Finset.mem_filter.2
        ⟨Finset.mem_sdiff.2 ⟨hu, fun hu => Finset.filter_eq_empty_iff.1 hw hu h⟩, h⟩) h
  --> this : Hull D (cavity U (scaled fun e => if v ∈ e then w e else w' e) fun v => (kind v).msg) (update S v (parent (kind v).msg fun u => (scaled (fun e => if v ∈ e then w e else w' e) s(v, ↑u), S ↑u)))
  simp only [e] at this
  --> this : Hull D … (update S v (parent (kind v).msg fun u => (scaled w s(v, ↑u), S ↑u)))
  exact this

theorem dom_step (hv : v ∈ D) (hD : D ⊆ U) {ν : Vertex n → Measure KS} {κ : Kind → Measure KS}
    [∀ u, IsProbabilityMeasure (ν u)] [∀ k, IsProbabilityMeasure (κ k)] {δ₁ δ₂ δ₃ : ℝ≥0∞}
    (bin : ∀ f : KS → ℝ≥0∞, Measurable f → (∀ S, f S ≤ 1) →
      ∫⁻ S, f S ∂binomAt (kind v) κ (U \ D) ≤ ∫⁻ S, f S ∂ν v + δ₁)
    {bad : Set (Edge n → unitInterval)} (hbad : volume bad ≤ δ₃)
    (ih : ∀ w ∉ bad, near w v D = ∅ ∧ Dom (U.erase v) (D.erase v ∪ near w v (U \ D))
      (fun u => if u ∉ D then κ (kind u) else ν u) δ₂) : Dom U D ν (δ₁ + δ₂ + δ₃) := by
  intro B A hB hA dep h
  --> B : Set (Edge n → ↑unitInterval);  A : Set (Vertex n → KS);  hB : MeasurableSet B
  --> hA : MeasurableSet A;  dep : ∀ S ∈ A, ∀ (T : Vertex n → KS), (∀ v ∈ D, T v = S v) → T ∈ A
  --> h : ∀ w ∈ B, ∀ (S : Vertex n → KS), Hull D (cav U w) S → S ∈ A
  --> ⊢ volume B ≤ (Measure.pi ν) A + (δ₁ + δ₂ + δ₃)
  set f := fun T => Measure.pi ν {S | update S v T ∈ A}
  have mf : Measurable f := measurable_pi_update ν v hA
  let par (w : Edge n → unitInterval) (S : Vertex n → KS) :=
    parent (kind v).msg fun u : ↥(U \ D) => (scaled w s(v, u), S u)
  have key (w) (hw : w ∉ bad) : volume {w' : Edge n → _ | (fun e => if v ∈ e then w e else w' e) ∈ B}
      ≤ ∫⁻ S, f (par w S) ∂(Measure.pi fun u => κ (kind u)) + δ₂ := by
    obtain ⟨h1, h2⟩ := ih w hw
    --> h1 : near w v D = ∅
    --> h2 : Dom (U.erase v) (D.erase v ∪ near w v (U \ D)) (fun u => if u ∉ D then κ (kind u) else ν u) δ₂
    have mA : MeasurableSet {S | update S v (par w S) ∈ A} :=
      Continuous.measurable (by fun_prop) hA
    have par_congr (S T) (hT : ∀ u ∈ near w v (U \ D), T u = S u) : par w T = par w S := by
      simp only [par, parent_near _ (U \ D) fun u => scaled w s(v, u)]
      --> ⊢ (parent (kind v).msg fun u => (scaled w s(v, ↑u), T ↑u)) = parent (kind v).msg fun u => (scaled w s(v, ↑u), S ↑u)
      exact congrArg _ (funext fun u => by rw [hT u u.2])
    have mix : Measurable fun (w' : Edge n → unitInterval) e => if v ∈ e then w e else w' e :=
      measurable_pi_lambda _ fun e => by split_ifs <;> fun_prop
    refine (h2 _ _ (mix hB) mA (fun S hS T hT => ?_)
      fun w' hw' S hS => h _ hw' _ (hull_mix hv hD h1 hS)).trans ?_
    --> S : Vertex n → KS;  hS : S ∈ {S | update S v (par w S) ∈ A};  T : Vertex n → KS
    --> hT : ∀ v_1 ∈ D.erase v ∪ near w v (U \ D), T v_1 = S v_1  ⊢ T ∈ {S | update S v (par w S) ∈ A}
    · refine dep _ hS _ fun u hu => ?_
      --> u : Vertex n;  hu : u ∈ D  ⊢ update T v (par w T) u = update S v (par w S) u
      rw [par_congr S T fun u hu => hT u (Finset.mem_union_right _ hu)]
      --> ⊢ update T v (par w S) u = update S v (par w S) u
      rcases eq_or_ne u v with rfl | huv
      --> hv : u ∈ D
      --> bin : ∀ (f : KS → ℝ≥0∞), Measurable f → (∀ (S : KS), f S ≤ 1) → ∫⁻ (S : KS), f S ∂binomAt (kind u) κ (U \ D) ≤ ∫⁻ (S : KS), f S ∂ν u + δ₁
      --> ih : ∀ w ∉ bad, near w u D = ∅ ∧ Dom (U.erase u) (D.erase u ∪ near w u (U \ D)) … δ₂
      --> h1 : near w u D = ∅
      --> h2 : Dom (U.erase u) (D.erase u ∪ near w u (U \ D)) (fun u => if u ∉ D then κ (kind u) else ν u) δ₂
      --> mA : MeasurableSet {S | update S u (par w S) ∈ A}
      --> par_congr : ∀ (S T : Vertex n → KS), (∀ u_1 ∈ near w u (U \ D), T u_1 = S u_1) → par w T = par w S
      --> mix : Measurable fun w' e => if u ∈ e then w e else w' e;  hS : S ∈ {S | update S u (par w S) ∈ A}
      --> hT : ∀ v ∈ D.erase u ∪ near w u (U \ D), T v = S v  ⊢ update T u (par w S) u = update S u (par w S) u
      · simp
      --> huv : u ≠ v
      · simpa [huv] using hT u (by simp [huv, hu])
    --> ⊢ (Measure.pi fun u => if u ∉ D then κ (kind u) else ν u) {S | update S v (par w S) ∈ A} + δ₂ ≤ …
    rw [pi_mix (fun u => κ (kind u)) ν (· ∉ D) mA]
    --> ⊢ (∫⁻ (x : Vertex n → KS), (Measure.pi ν) {y | (fun i => if i ∉ D then x i else y i) ∈ {S | update S v (par w S) ∈ A}} ∂Measure.pi fun u => κ (kind u)) + δ₂ ≤ …
    gcongr with S
    --> S : Vertex n → KS
    --> ⊢ (Measure.pi ν) {y | (fun i => if i ∉ D then S i else y i) ∈ {S | update S v (par w S) ∈ A}} ≤ f (par w S)
    refine measure_mono fun T hT => dep _ hT _ fun u hu => ?_
    --> T : Vertex n → KS
    --> hT : T ∈ {y | (fun i => if i ∉ D then S i else y i) ∈ {S | update S v (par w S) ∈ A}};  u : Vertex n
    --> hu : u ∈ D
    --> ⊢ update T v (par w S) u = update (fun i => if i ∉ D then S i else T i) v (par w fun i => if i ∉ D then S i else T i) u
    rcases eq_or_ne u v with rfl | huv
    --> hv : u ∈ D
    --> bin : ∀ (f : KS → ℝ≥0∞), Measurable f → (∀ (S : KS), f S ≤ 1) → ∫⁻ (S : KS), f S ∂binomAt (kind u) κ (U \ D) ≤ ∫⁻ (S : KS), f S ∂ν u + δ₁
    --> ih : ∀ w ∉ bad, near w u D = ∅ ∧ Dom (U.erase u) (D.erase u ∪ near w u (U \ D)) … δ₂
    --> h1 : near w u D = ∅
    --> h2 : Dom (U.erase u) (D.erase u ∪ near w u (U \ D)) (fun u => if u ∉ D then κ (kind u) else ν u) δ₂
    --> mA : MeasurableSet {S | update S u (par w S) ∈ A}
    --> par_congr : ∀ (S T : Vertex n → KS), (∀ u_1 ∈ near w u (U \ D), T u_1 = S u_1) → par w T = par w S
    --> mix : Measurable fun w' e => if u ∈ e then w e else w' e
    --> hT : T ∈ {y | (fun i => if i ∉ D then S i else y i) ∈ {S | update S u (par w S) ∈ A}}
    --> ⊢ update T u (par w S) u = update … u … u
    · simp only [update_self]
      --> ⊢ par w S = par w fun i => if i ∉ D then S i else T i
      exact par_congr (fun i => if i ∉ D then S i else T i) S fun a ha =>
        (if_pos (Finset.mem_sdiff.1 (Finset.mem_filter.1 ha).1).2).symm
    --> huv : u ≠ v
    · simp [huv, hu]
  --> key : ∀ w ∉ bad, volume {w' | (fun e => if v ∈ e then w e else w' e) ∈ B} ≤ (∫⁻ (S : Vertex n → KS), f (par w S) ∂Measure.pi fun u => κ (kind u)) + δ₂
  have mb := measurableSet_toMeasurable volume bad
  --> mb : MeasurableSet (toMeasurable volume bad)
  calc volume B = ∫⁻ w : Edge n → unitInterval,
        volume {w' : Edge n → _ | (fun e => if v ∈ e then w e else w' e) ∈ B} := by
        simpa only [ite_self, ← volume_pi] using
          pi_mix (fun _ => volume) (fun _ => volume) (fun e : Edge n => v ∈ e) hB
    _ ≤ ∫⁻ w, (∫⁻ S, f (par w S) ∂(Measure.pi fun u => κ (kind u))) + δ₂ +
        (toMeasurable volume bad).indicator 1 w := by
        refine lintegral_mono fun w => ?_
        --> w : Edge n → ↑unitInterval
        --> ⊢ volume {w' | (fun e => if v ∈ e then w e else w' e) ∈ B} ≤ (∫⁻ (S : Vertex n → KS), f (par w S) ∂Measure.pi fun u => κ (kind u)) + δ₂ + (toMeasurable volume bad).indicator 1 w
        by_cases hw : w ∈ bad
        --> hw : w ∈ bad
        · rw [Set.indicator_of_mem (subset_toMeasurable _ _ hw)]
          --> ⊢ volume {w' | (fun e => if v ∈ e then w e else w' e) ∈ B} ≤ (∫⁻ (S : Vertex n → KS), f (par w S) ∂Measure.pi fun u => κ (kind u)) + δ₂ + 1 w
          exact prob_le_one.trans le_add_self
        --> hw : w ∉ bad
        · exact (key w hw).trans le_self_add
    _ ≤ _ := by
        rw [lintegral_add_right _ (measurable_one.indicator mb),
          lintegral_add_right _ measurable_const, ← lintegral_binomAt _ κ _ v mf,
          lintegral_indicator_one mb, measure_toMeasurable]
        --> ⊢ (∫⁻ (S : KS), f S ∂binomAt (kind v) κ (U \ D) + ∫⁻ (a : Edge n → ↑unitInterval), δ₂) + volume bad ≤ (Measure.pi ν) A + (δ₁ + δ₂ + δ₃)
        grw [bin f mf fun _ => prob_le_one, hbad, lintegral_pi_update ν v hA]
        --> ⊢ ((Measure.pi ν) A + δ₁ + ∫⁻ (a : Edge n → ↑unitInterval), δ₂) + δ₃ ≤ (Measure.pi ν) A + (δ₁ + δ₂ + δ₃)
        simp [add_assoc]

/-- The law of the set of messages of a vertex of a given kind, at distance `d` from the boundary. -/
noncomputable def lawK : ℕ → Kind → Measure KS
  | 0, _ => .dirac KS.full
  | d + 1, k => stepAt k (lawAt d)

instance isProbabilityMeasure_lawK (d : ℕ) (k : Kind) : IsProbabilityMeasure (lawK d k) := by
  cases d <;> rw [lawK] <;> infer_instance

theorem sum_lawK (d : ℕ) : ∑ k : Kind, ENNReal.ofReal k.prob • lawK d k = lawAt d := by
  cases d with
  | zero =>
    --> ⊢ ∑ k, ENNReal.ofReal k.prob • lawK 0 k = lawAt 0
    simp [lawK, lawAt_zero, ← Finset.sum_smul, Kind.sum_prob,
      ← ENNReal.ofReal_sum_of_nonneg fun (k : Kind) _ => k.prob_pos.le]
  --> ⊢ ∑ k, ENNReal.ofReal k.prob • lawK (d + 1) k = lawAt (d + 1)
  | succ d => rw [lawAt_succ]; /-> ⊢ ∑ k, ENNReal.ofReal k.prob • lawK (d + 1) k = step (lawAt d) -/ rfl

/-- Domination holds when `j` marked vertices have depth `d + 1`, and the others have depth `d`. -/
def Claim (d j : ℕ) : Prop :=
  ∀ (K : ℕ) (δ : ℝ≥0∞), 0 < δ → ∀ᶠ n in atTop, ∀ U D E : Finset (Vertex n), E ⊆ D → D ⊆ U →
    (U \ D)ᶜ.card ≤ K → E.card = j → ∀ ν : Vertex n → Measure KS,
    (∀ u, IsProbabilityMeasure (ν u)) →
    (∀ u ∈ D, ν u = lawK (if u ∈ E then d + 1 else d) (kind u)) → Dom U D ν δ

theorem card_le_of_compl {K : ℕ} (h : (U \ D)ᶜ.card ≤ K) : D.card ≤ K :=
  (Finset.card_le_card fun u hu => by rw [Finset.mem_compl]; grind).trans h

theorem Claim.succ {d j : ℕ} (h : Claim d j) : Claim d (j + 1) := by
  intro K δ hδ
  --> K : ℕ;  δ : ℝ≥0∞;  hδ : 0 < δ
  --> ⊢ ∀ᶠ (n : ℕ) in atTop, ∀ (U D E : Finset (Vertex n)), E ⊆ D → D ⊆ U → (U \ D)ᶜ.card ≤ K → E.card = j + 1 → ∀ (ν : Vertex n → Measure KS), (∀ (u : Vertex n), IsProbabilityMeasure (ν u)) → (∀ u ∈ D, ν u = lawK (if u ∈ E then d + 1 else d) (kind u)) → Dom U D ν δ
  have hε : 0 < δ / 2 / 2 := ENNReal.half_pos (ENNReal.half_pos hδ.ne').ne'
  obtain ⟨m, hm⟩ := few_near hε
  --> m : ℕ
  --> hm : ∀ (n : ℕ) (v : Vertex n) (W : Finset (Vertex n)), volume {w | m < (near w v W).card} ≤ δ / 2 / 2
  filter_upwards [h (K + m) _ hε, binomAt_le (lawK d) K hε, none_near K hε] with
    n ih bin none U D E hE hD hK hj ν _ hν
  --> n : ℕ
  --> ih : ∀ (U D E : Finset (Vertex n)), E ⊆ D → D ⊆ U → (U \ D)ᶜ.card ≤ K + m → E.card = j → ∀ (ν : Vertex n → Measure KS), (∀ (u : Vertex n), IsProbabilityMeasure (ν u)) → (∀ u ∈ D, ν u = lawK (if u ∈ E then d + 1 else d) (kind u)) → Dom U D ν (δ / 2 / 2)
  --> bin : ∀ (W : Finset (Vertex n)), Wᶜ.card ≤ K → ∀ (k : Kind) (f : KS → ℝ≥0∞), Measurable f → (∀ (S : KS), f S ≤ 1) → ∫⁻ (S : KS), f S ∂binomAt k (lawK d) W ≤ ∫⁻ (S : KS), f S ∂stepAt k (∑ j, ENNReal.ofReal j.prob • lawK d j) + δ / 2 / 2
  --> none : ∀ (v : Vertex n) (D : Finset (Vertex n)), D.card ≤ K → volume {w | 0 < (near w v D).card} ≤ δ / 2 / 2
  --> U D E : Finset (Vertex n);  hE : E ⊆ D;  hD : D ⊆ U;  hK : (U \ D)ᶜ.card ≤ K;  hj : E.card = j + 1
  --> ν : Vertex n → Measure KS;  a✝ : ∀ (u : Vertex n), IsProbabilityMeasure (ν u)
  --> hν : ∀ u ∈ D, ν u = lawK (if u ∈ E then d + 1 else d) (kind u)
  obtain ⟨v, E, hvE, rfl, rfl⟩ := Finset.card_eq_succ.1 hj
  --> v : Vertex n;  hvE : v ∉ E;  hE : insert v E ⊆ D
  --> hν : ∀ u ∈ D, ν u = lawK (if u ∈ insert v E then d + 1 else d) (kind u);  h : Claim d E.card
  --> ih : ∀ (U D E_1 : Finset (Vertex n)), E_1 ⊆ D → D ⊆ U → (U \ D)ᶜ.card ≤ K + m → E_1.card = E.card → ∀ (ν : Vertex n → Measure KS), … → (∀ u ∈ D, ν u = lawK (if u ∈ E_1 then d + 1 else d) (kind u)) → Dom U D ν (δ / 2 / 2)
  --> hj : (insert v E).card = E.card + 1
  obtain ⟨hv, hE⟩ := Finset.insert_subset_iff.1 hE
  --> hv : v ∈ D;  hE : E ⊆ D
  rw [show δ = δ / 2 / 2 + δ / 2 / 2 + (δ / 2 / 2 + δ / 2 / 2) by simp]
  --> ⊢ Dom U D ν (δ / 2 / 2 + δ / 2 / 2 + (δ / 2 / 2 + δ / 2 / 2))
  refine dom_step hv hD (κ := lawK d) ?_
    ((measure_union_le _ _).trans (add_le_add (none v D (card_le_of_compl hK)) (hm n v (U \ D))))
    fun w hw => ?_
  --> ⊢ ∀ (f : KS → ℝ≥0∞), Measurable f → (∀ (S : KS), f S ≤ 1) → ∫⁻ (S : KS), f S ∂binomAt (kind v) (lawK d) (U \ D) ≤ ∫⁻ (S : KS), f S ∂ν v + δ / 2 / 2
  · rw [hν v hv, if_pos (by simp), lawK, ← sum_lawK]
    --> ⊢ ∀ (f : KS → ℝ≥0∞), Measurable f → (∀ (S : KS), f S ≤ 1) → … ≤ ∫⁻ (S : KS), f S ∂stepAt (kind v) (∑ k, ENNReal.ofReal k.prob • lawK d k) + δ / 2 / 2
    exact bin _ hK _
  --> w : Edge n → ↑unitInterval;  hw : w ∉ {w | 0 < (near w v D).card} ∪ {w | m < (near w v (U \ D)).card}
  --> ⊢ near w v D = ∅ ∧ Dom (U.erase v) (D.erase v ∪ near w v (U \ D)) (fun u => if u ∉ D then lawK d (kind u) else ν u) (δ / 2 / 2)
  obtain ⟨h1, h2⟩ : near w v D = ∅ ∧ (near w v (U \ D)).card ≤ m := by simpa using hw
  have hN : near w v (U \ D) ⊆ U \ D := Finset.filter_subset ..
  generalize near w v (U \ D) = N at h2 hN
  --> N : Finset (Vertex n);  h2 : N.card ≤ m;  hN : N ⊆ U \ D
  --> ⊢ near w v D = ∅ ∧ Dom (U.erase v) (D.erase v ∪ N) (fun u => if u ∉ D then lawK d (kind u) else ν u) (δ / 2 / 2)
  refine ⟨h1, ih _ _ E ?_ ?_ ?_ rfl _ (fun u => isProbabilityMeasure_ite ..) fun u hu => ?_⟩ <;>
    clear ih bin none hm hw
  --> ⊢ E ⊆ D.erase v ∪ N
  · grind
  --> ⊢ D.erase v ∪ N ⊆ U.erase v
  · grind
  --> ⊢ (U.erase v \ (D.erase v ∪ N))ᶜ.card ≤ K + m
  · grw [← hK, ← h2, ← Finset.card_union_le]
    --> ⊢ (U.erase v \ (D.erase v ∪ N))ᶜ.card ≤ ((U \ D)ᶜ ∪ N).card
    exact Finset.card_le_card fun u => by simp only [Finset.mem_union, Finset.mem_compl]; /-> u : Vertex n  ⊢ u ∉ U.erase v \ (D.erase v ∪ N) → u ∉ U \ D ∨ u ∈ N -/ grind
  --> u : Vertex n;  hu : u ∈ D.erase v ∪ N
  --> ⊢ (if u ∉ D then lawK d (kind u) else ν u) = lawK (if u ∈ E then d + 1 else d) (kind u)
  · have := hν u
    --> this : u ∈ D → ν u = lawK (if u ∈ insert v E then d + 1 else d) (kind u)
    grind

theorem claim_zero (d : ℕ) : Claim d 0 := by
  induction d with
  | zero =>
    --> ⊢ Claim 0 0
    refine fun K δ _ => .of_forall fun n U D E _ hD _ hj ν _ hν => dom_full hD (fun u hu => ?_) δ
    --> K : ℕ;  δ : ℝ≥0∞;  x✝³ : 0 < δ;  n : ℕ;  U D E : Finset (Vertex n);  x✝² : E ⊆ D;  hD : D ⊆ U
    --> x✝¹ : (U \ D)ᶜ.card ≤ K;  hj : E.card = 0;  ν : Vertex n → Measure KS
    --> x✝ : ∀ (u : Vertex n), IsProbabilityMeasure (ν u)
    --> hν : ∀ u ∈ D, ν u = lawK (if u ∈ E then 0 + 1 else 0) (kind u);  u : Vertex n;  hu : u ∈ D
    --> ⊢ ν u = Measure.dirac KS.full
    simpa [Finset.card_eq_zero.1 hj, lawK] using hν u hu
  | succ d ih =>
    --> ih : Claim d 0  ⊢ Claim (d + 1) 0
    intro K δ hδ
    --> K : ℕ;  δ : ℝ≥0∞;  hδ : 0 < δ
    --> ⊢ ∀ᶠ (n : ℕ) in atTop, ∀ (U D E : Finset (Vertex n)), E ⊆ D → D ⊆ U → (U \ D)ᶜ.card ≤ K → E.card = 0 → ∀ (ν : Vertex n → Measure KS), (∀ (u : Vertex n), IsProbabilityMeasure (ν u)) → (∀ u ∈ D, ν u = lawK (if u ∈ E then d + 1 + 1 else d + 1) (kind u)) → Dom U D ν δ
    have h (j : ℕ) : Claim d j := Nat.rec ih (fun _ => Claim.succ) j
    filter_upwards [(Finset.Iic K).eventually_all.2 fun j _ => h j K δ hδ] with
      n h U D E _ hD hK hj ν hp hν
    --> n : ℕ
    --> h : ∀ i ∈ Finset.Iic K, ∀ (U D E : Finset (Vertex n)), E ⊆ D → D ⊆ U → (U \ D)ᶜ.card ≤ K → E.card = i → ∀ (ν : Vertex n → Measure KS), (∀ (u : Vertex n), IsProbabilityMeasure (ν u)) → (∀ u ∈ D, ν u = lawK (if u ∈ E then d + 1 else d) (kind u)) → Dom U D ν δ
    --> U D E : Finset (Vertex n);  a✝ : E ⊆ D;  hD : D ⊆ U;  hK : (U \ D)ᶜ.card ≤ K;  hj : E.card = 0
    --> ν : Vertex n → Measure KS;  hp : ∀ (u : Vertex n), IsProbabilityMeasure (ν u)
    --> hν : ∀ u ∈ D, ν u = lawK (if u ∈ E then d + 1 + 1 else d + 1) (kind u)
    refine h _ (Finset.mem_Iic.2 (card_le_of_compl hK)) U D D subset_rfl hD hK rfl ν hp fun u hu => ?_
    --> u : Vertex n;  hu : u ∈ D  ⊢ ν u = lawK (if u ∈ D then d + 1 else d) (kind u)
    simpa [Finset.card_eq_zero.1 hj, hu] using hν u hu

theorem eventually_dom (d K : ℕ) {δ : ℝ≥0∞} (hδ : 0 < δ) :
    ∀ᶠ n in atTop, ∀ D : Finset (Vertex n), D.card ≤ K →
      Dom .univ D (fun u => stepAt (kind u) (lawAt d)) δ := by
  filter_upwards [claim_zero (d + 1) K δ hδ] with n h D hD
  --> n : ℕ
  --> h : ∀ (U D E : Finset (Vertex n)), E ⊆ D → D ⊆ U → (U \ D)ᶜ.card ≤ K → E.card = 0 → ∀ (ν : Vertex n → Measure KS), (∀ (u : Vertex n), IsProbabilityMeasure (ν u)) → (∀ u ∈ D, ν u = lawK (if u ∈ E then d + 1 + 1 else d + 1) (kind u)) → Dom U D ν δ
  --> D : Finset (Vertex n);  hD : D.card ≤ K
  exact h _ D ∅ (by simp) (by simp) (by rwa [← Finset.compl_eq_univ_sdiff, compl_compl]) rfl _
    inferInstance fun u _ => by simp [lawK]

end St.Loc

end

section -- St.Local.Final


/-! # One or two marked vertices, as the depth tends to infinity (owner: helper7) -/

namespace St.Loc

open Function MeasureTheory Filter Topology TopologicalSpace Problem
open scoped ENNReal

section

variable {n : ℕ} {u v : Vertex n} {w : Edge n → unitInterval} {S : Vertex n → KS}

theorem lin_free (h : u ≠ v) (ξ : Vertex n → Msg) :
    lin {u, v} ξ (fun _ => .free) = (ξ u).x + (ξ v).x := Finset.sum_pair h

theorem lin_force2 (h : u ≠ v) (ξ : Vertex n → Msg) : lin {u, v} ξ (force2 u v) = (ξ v).M := by
  simp [lin, force2, Force.act, h, h.symm]

theorem lin_force2' (h : u ≠ v) (ξ : Vertex n → Msg) : lin {u, v} ξ (force2 v u) = (ξ u).M := by
  rw [Finset.pair_comm, lin_force2 h.symm]

theorem Hull.theta_le (h : Hull {u, v} (cav .univ w) S) (huv : u ≠ v) :
    ∃ a ∈ S u, ∃ b ∈ S v, theta w u v ≤ Msg.thr a b := by
  unfold theta Msg.thr
  --> ⊢ ∃ a ∈ S u, ∃ b ∈ S v, (cav Finset.univ w fun x => Force.free) - min (cav Finset.univ w (force2 u v)) (cav Finset.univ w (force2 v u)) ≤ a.x + b.x - min a.M b.M
  rcases min_choice (cav .univ w (force2 u v)) (cav .univ w (force2 v u)) with e | e
  --> e : min (cav Finset.univ w (force2 u v)) (cav Finset.univ w (force2 v u)) = cav Finset.univ w (force2 u v)
  · obtain ⟨ξ, hξ, h⟩ := h (force2 u v) (by grind [force2])
    --> ξ : Vertex n → Msg;  hξ : ∀ (v : Vertex n), ξ v ∈ S v
    --> h : ∀ (τ : Vertex n → Force), (∀ v_1 ∉ {u, v}, τ v_1 = Force.free) → cav Finset.univ w τ - lin {u, v} ξ τ ≤ cav Finset.univ w (force2 u v) - lin {u, v} ξ (force2 u v)
    refine ⟨_, hξ u, _, hξ v, ?_⟩
    --> ⊢ … ≤ (ξ u).x + (ξ v).x - min (ξ u).M (ξ v).M
    linarith [h (fun _ => .free) (by simp), lin_free huv ξ, lin_force2 huv ξ,
      min_le_right (ξ u).M (ξ v).M]
  --> e : min (cav Finset.univ w (force2 u v)) (cav Finset.univ w (force2 v u)) = cav Finset.univ w (force2 v u)
  · obtain ⟨ξ, hξ, h⟩ := h (force2 v u) (by grind [force2])
    --> ξ : Vertex n → Msg;  hξ : ∀ (v : Vertex n), ξ v ∈ S v
    --> h : ∀ (τ : Vertex n → Force), (∀ v_1 ∉ {u, v}, τ v_1 = Force.free) → cav Finset.univ w τ - lin {u, v} ξ τ ≤ cav Finset.univ w (force2 v u) - lin {u, v} ξ (force2 v u)
    refine ⟨_, hξ u, _, hξ v, ?_⟩
    --> ⊢ … ≤ (ξ u).x + (ξ v).x - min (ξ u).M (ξ v).M
    linarith [h (fun _ => .free) (by simp), lin_free huv ξ, lin_force2' huv ξ,
      min_le_left (ξ u).M (ξ v).M]

theorem Hull.le_theta (h : Hull {u, v} (cav .univ w) S) (huv : u ≠ v) :
    ∃ a ∈ S u, ∃ b ∈ S v, Msg.thr a b ≤ theta w u v := by
  obtain ⟨ξ, hξ, h⟩ := h (fun _ => .free) (by simp)
  --> ξ : Vertex n → Msg;  hξ : ∀ (v : Vertex n), ξ v ∈ S v
  --> h : ∀ (τ : Vertex n → Force), (∀ v_1 ∉ {u, v}, τ v_1 = Force.free) → cav Finset.univ w τ - lin {u, v} ξ τ ≤ (cav Finset.univ w fun x => Force.free) - lin {u, v} ξ fun x => Force.free
  refine ⟨_, hξ u, _, hξ v, ?_⟩
  --> ⊢ (ξ u).thr (ξ v) ≤ theta w u v
  have h1 := h (force2 u v) (by simp +contextual [force2])
  --> h1 : cav Finset.univ w (force2 u v) - lin {u, v} ξ (force2 u v) ≤ (cav Finset.univ w fun x => Force.free) - lin {u, v} ξ fun x => Force.free
  have h2 := h (force2 v u) (by simp +contextual [force2])
  --> h2 : cav Finset.univ w (force2 v u) - lin {u, v} ξ (force2 v u) ≤ (cav Finset.univ w fun x => Force.free) - lin {u, v} ξ fun x => Force.free
  simp only [lin_free huv, lin_force2 huv, lin_force2' huv] at h1 h2
  --> h1 : cav Finset.univ w (force2 u v) - (ξ v).M ≤ (cav Finset.univ w fun x => Force.free) - ((ξ u).x + (ξ v).x)
  --> h2 : cav Finset.univ w (force2 v u) - (ξ u).M ≤ (cav Finset.univ w fun x => Force.free) - ((ξ u).x + (ξ v).x)
  unfold theta Msg.thr
  --> ⊢ (ξ u).x + (ξ v).x - min (ξ u).M (ξ v).M ≤ (cav Finset.univ w fun x => Force.free) - min (cav Finset.univ w (force2 u v)) (cav Finset.univ w (force2 v u))
  clear * - h1 h2
  grind

theorem Hull.level_le (h : Hull {v} (cav .univ w) S) : level w v ≤ KS.Mp (S v) := by
  obtain ⟨ξ, hξ, h⟩ := h (force1 v .given) (by simp [force1])
  --> ξ : Vertex n → Msg;  hξ : ∀ (v : Vertex n), ξ v ∈ S v
  --> h : ∀ (τ : Vertex n → Force), (∀ v_1 ∉ {v}, τ v_1 = Force.free) → cav Finset.univ w τ - lin {v} ξ τ ≤ cav Finset.univ w (force1 v Force.given) - lin {v} ξ (force1 v Force.given)
  have h1 := h (force1 v .needed) (by simp [force1])
  --> h1 : cav Finset.univ w (force1 v Force.needed) - lin {v} ξ (force1 v Force.needed) ≤ cav Finset.univ w (force1 v Force.given) - lin {v} ξ (force1 v Force.given)
  have e (a : Force) : lin {v} ξ (force1 v a) = (a.act (ξ v)).x := by simp [lin, force1]
  simp only [e, Force.act, Kind.root_x] at h1
  --> h1 : cav Finset.univ w (force1 v Force.needed) - (ξ v).M ≤ cav Finset.univ w (force1 v Force.given) - 0
  unfold level
  --> ⊢ cav Finset.univ w (force1 v Force.needed) - cav Finset.univ w (force1 v Force.given) ≤ (S v).Mp
  linarith [KS.le_Mp (hξ v)]

end

theorem portmanteau {X : Type*} [MetricSpace X] [MeasurableSpace X] [OpensMeasurableSpace X]
    {P : ℕ → ProbabilityMeasure X} {Q : ProbabilityMeasure X} (h : Tendsto P atTop (𝓝 Q))
    {C : Set X} (hC : IsClosed C) {δ : ℝ≥0∞} (hδ : 0 < δ) :
    ∀ᶠ d in atTop, (P d : Measure X) C < (Q : Measure X) C + δ :=
  eventually_lt_of_limsup_lt ((ProbabilityMeasure.limsup_measure_closed_le_of_tendsto h hC).trans_lt
    (ENNReal.lt_add_right (measure_ne_top _ _) hδ.ne'))

theorem toReal_le_of_halves {a b c : ℝ≥0∞} {δ : ℝ} (hδ : 0 < δ) (hc : c ≠ ∞)
    (h1 : a ≤ b + .ofReal (δ / 2)) (h2 : b < c + .ofReal (δ / 2)) : a.toReal ≤ c.toReal + δ := by
  refine ENNReal.toReal_le_of_le_ofReal (by positivity) ?_
  --> ⊢ a ≤ ENNReal.ofReal (c.toReal + δ)
  grw [h1, h2, add_assoc, ← ENNReal.ofReal_add (half_pos hδ).le (half_pos hδ).le, add_halves,
    ENNReal.ofReal_add ENNReal.toReal_nonneg hδ.le, ENNReal.ofReal_toReal hc]

variable {μ : Measure KS} [IsProbabilityMeasure μ] {δ : ℝ}

theorem tendsto_stepAt (hμ : IsLimit μ) (k : Kind) :
    Tendsto (β := ProbabilityMeasure KS) (fun d => ⟨stepAt k (lawAt d), inferInstance⟩) atTop
      (𝓝 ⟨stepAt k μ, inferInstance⟩) :=
  ProbabilityMeasure.tendsto_iff_forall_integral_tendsto.2 fun f => hμ k f f.continuous

theorem local_one (hμ : IsLimit μ) {C : Set KS} (hC : IsClosed C) (hδ : 0 < δ) :
    ∀ᶠ n in atTop, ∀ (v : Vertex n) B, IsClosed B →
      (∀ w ∈ B, ∀ S, Hull {v} (cav .univ w) S → S v ∈ C) →
      volume.real B ≤ (stepAt (kind v) μ).real C + δ := by
  have hε := ENNReal.ofReal_pos.2 (half_pos hδ)
  --> hε : 0 < ENNReal.ofReal (δ / 2)
  obtain ⟨d, hd⟩ := (eventually_all.2 fun k => portmanteau (tendsto_stepAt hμ k) hC hε).exists
  --> d : ℕ;  hd : ∀ (i : Kind), ↑⟨stepAt i (lawAt d), ⋯⟩ C < ↑⟨stepAt i μ, ⋯⟩ C + ENNReal.ofReal (δ / 2)
  filter_upwards [eventually_dom d 1 hε] with n dom v B hB h
  --> n : ℕ
  --> dom : ∀ (D : Finset (Vertex n)), D.card ≤ 1 → Dom Finset.univ D (fun u => stepAt (kind u) (lawAt d)) (ENNReal.ofReal (δ / 2))
  --> v : Vertex n;  B : Set (Edge n → ↑unitInterval);  hB : IsClosed B
  --> h : ∀ w ∈ B, ∀ (S : Vertex n → KS), Hull {v} (cav Finset.univ w) S → S v ∈ C
  have mp := measurePreserving_eval (fun u : Vertex n => stepAt (kind u) (lawAt d)) v
  --> mp : MeasurePreserving (eval v) (Measure.pi fun u => stepAt (kind u) (lawAt d)) (stepAt (kind v) (lawAt d))
  have h1 := dom {v} le_rfl B _ hB.measurableSet (mp.measurable hC.measurableSet)
    (fun S hS T hT => by simpa [hT v] using hS) h
  --> h1 : volume B ≤ (Measure.pi fun u => stepAt (kind u) (lawAt d)) (eval v ⁻¹' C) + ENNReal.ofReal (δ / 2)
  rw [mp.measure_preimage hC.nullMeasurableSet] at h1
  --> h1 : volume B ≤ (stepAt (kind v) (lawAt d)) C + ENNReal.ofReal (δ / 2)
  exact toReal_le_of_halves hδ (measure_ne_top _ _) h1 (hd _)

theorem local_two (hμ : IsLimit μ) {p : Msg → Msg → Prop}
    (hp : IsClosed {z : Msg × Msg | p z.1 z.2}) (hδ : 0 < δ) :
    ∀ᶠ n in atTop, ∀ u v : Vertex n, u ≠ v → ∀ B, IsClosed B →
      (∀ w ∈ B, ∀ S, Hull {u, v} (cav .univ w) S → ∃ a ∈ S u, ∃ b ∈ S v, p a b) →
      volume.real B ≤ ((stepAt (kind u) μ).prod (stepAt (kind v) μ)).real
        {S | ∃ a ∈ S.1, ∃ b ∈ S.2, p a b} + δ := by
  have hε := ENNReal.ofReal_pos.2 (half_pos hδ)
  --> hε : 0 < ENNReal.ofReal (δ / 2)
  have hC : IsClosed {S : KS × KS | ∃ a ∈ S.1, ∃ b ∈ S.2, p a b} := by
    convert (NonemptyCompacts.isClosed_inter_nonempty_of_isClosed hp).preimage
      NonemptyCompacts.continuous_prod using 1
    --> ⊢ {S | ∃ a ∈ S.1, ∃ b ∈ S.2, p a b} = (fun p => p.1 ×ˢ p.2) ⁻¹' {K | (↑K ∩ {z | p z.1 z.2}).Nonempty}
    exact Set.ext fun S => ⟨fun ⟨a, ha, b, hb, h⟩ => ⟨(a, b), ⟨ha, hb⟩, h⟩,
      fun ⟨z, hz, h⟩ => ⟨z.1, hz.1, z.2, hz.2, h⟩⟩
  obtain ⟨d, hd⟩ := (eventually_all.2 fun k : Kind × Kind =>
    portmanteau ((ProbabilityMeasure.continuous_prod.tendsto _).comp
      ((tendsto_stepAt hμ k.1).prodMk_nhds (tendsto_stepAt hμ k.2))) hC hε).exists
  --> d : ℕ
  --> hd : ∀ (i : Kind × Kind), ↑(((fun μ => μ.1.prod μ.2) ∘ fun c => (⟨stepAt i.1 (lawAt c), ⋯⟩, ⟨stepAt i.2 (lawAt c), ⋯⟩)) d) {S | ∃ a ∈ S.1, ∃ b ∈ S.2, p a b} < ↑((⟨stepAt i.1 μ, ⋯⟩, ⟨stepAt i.2 μ, ⋯⟩).1.prod (⟨stepAt i.1 μ, ⋯⟩, ⟨stepAt i.2 μ, ⋯⟩).2) {S | ∃ a ∈ S.1, ∃ b ∈ S.2, p a b} + ENNReal.ofReal (δ / 2)
  filter_upwards [eventually_dom d 2 hε] with n dom u v huv B hB h
  --> n : ℕ
  --> dom : ∀ (D : Finset (Vertex n)), D.card ≤ 2 → Dom Finset.univ D (fun u => stepAt (kind u) (lawAt d)) (ENNReal.ofReal (δ / 2))
  --> u v : Vertex n;  huv : u ≠ v;  B : Set (Edge n → ↑unitInterval);  hB : IsClosed B
  --> h : ∀ w ∈ B, ∀ (S : Vertex n → KS), Hull {u, v} (cav Finset.univ w) S → ∃ a ∈ S u, ∃ b ∈ S v, p a b
  have mp := mp_pair (fun u : Vertex n => stepAt (kind u) (lawAt d)) huv
  --> mp : MeasurePreserving (fun x => (x u, x v)) (Measure.pi fun u => stepAt (kind u) (lawAt d)) ((stepAt (kind u) (lawAt d)).prod (stepAt (kind v) (lawAt d)))
  have h1 := dom {u, v} Finset.card_le_two B _ hB.measurableSet (mp.measurable hC.measurableSet)
    (fun S hS T hT => by simpa [hT u, hT v] using hS) h
  --> h1 : volume B ≤ (Measure.pi fun u => stepAt (kind u) (lawAt d)) ((fun x => (x u, x v)) ⁻¹' {S | ∃ a ∈ S.1, ∃ b ∈ S.2, p a b}) + ENNReal.ofReal (δ / 2)
  rw [mp.measure_preimage hC.nullMeasurableSet] at h1
  --> h1 : volume B ≤ ((stepAt (kind u) (lawAt d)).prod (stepAt (kind v) (lawAt d))) {S | ∃ a ∈ S.1, ∃ b ∈ S.2, p a b} + ENNReal.ofReal (δ / 2)
  exact toReal_le_of_halves hδ (measure_ne_top _ _) h1 (hd (kind u, kind v))

theorem continuous_thr : Continuous fun z : Msg × Msg => Msg.thr z.1 z.2 := by
  unfold Msg.thr; /-> ⊢ Continuous fun z => z.1.x + z.2.x - min z.1.M z.2.M -/ fun_prop

theorem continuous_theta {n : ℕ} (u v : Vertex n) : Continuous fun w => theta w u v := by
  unfold theta; /-> ⊢ Continuous fun w => (cav Finset.univ w fun x => Force.free) - min (cav Finset.univ w (force2 u v)) (cav Finset.univ w (force2 v u)) -/ fun_prop

theorem continuous_level {n : ℕ} (v : Vertex n) : Continuous fun w => level w v := by
  unfold level; /-> ⊢ Continuous fun w => cav Finset.univ w (force1 v Force.needed) - cav Finset.univ w (force1 v Force.given) -/ fun_prop

end St.Loc

end

section -- St.Local


/-! # Interface: cavity quantities of the finite graph are bounded by those of the tree
(owner: helper7) -/

namespace St

open MeasureTheory Filter Problem

variable {μ : Measure KS} [IsProbabilityMeasure μ]

theorem le_theta_local (hμ : IsLimit μ) (r : ℝ) {δ : ℝ} (hδ : 0 < δ) :
    ∀ᶠ n in atTop, ∀ u v : Vertex n, u ≠ v →
      volume.real {w | r ≤ theta w u v} ≤ ((stepAt (kind u) μ).prod (stepAt (kind v) μ)).real
        {p | ∃ a ∈ p.1, ∃ b ∈ p.2, r ≤ Msg.thr a b} + δ := by
  filter_upwards [Loc.local_two hμ (p := fun a b => r ≤ Msg.thr a b)
    (isClosed_le continuous_const Loc.continuous_thr) hδ] with n h u v huv
  --> n : ℕ
  --> h : ∀ (u v : Vertex n), u ≠ v → ∀ (B : Set (Edge n → ↑unitInterval)), IsClosed B → (∀ w ∈ B, ∀ (S : Vertex n → KS), Loc.Hull {u, v} (cav Finset.univ w) S → ∃ a ∈ S u, ∃ b ∈ S v, r ≤ a.thr b) → volume.real B ≤ ((stepAt (kind u) μ).prod (stepAt (kind v) μ)).real {S | ∃ a ∈ S.1, ∃ b ∈ S.2, r ≤ a.thr b} + δ
  --> u v : Vertex n;  huv : u ≠ v
  refine h u v huv _ (isClosed_le continuous_const (Loc.continuous_theta u v)) fun w hw S hS => ?_
  --> w : Edge n → ↑unitInterval;  hw : w ∈ {w | r ≤ theta w u v};  S : Vertex n → KS
  --> hS : Loc.Hull {u, v} (cav Finset.univ w) S  ⊢ ∃ a ∈ S u, ∃ b ∈ S v, r ≤ a.thr b
  obtain ⟨a, ha, b, hb, h⟩ := hS.theta_le huv
  --> a : Msg;  ha : a ∈ S u;  b : Msg;  hb : b ∈ S v;  h : theta w u v ≤ a.thr b
  exact ⟨a, ha, b, hb, le_trans hw h⟩

theorem theta_le_local (hμ : IsLimit μ) (r : ℝ) {δ : ℝ} (hδ : 0 < δ) :
    ∀ᶠ n in atTop, ∀ u v : Vertex n, u ≠ v →
      volume.real {w | theta w u v ≤ r} ≤ ((stepAt (kind u) μ).prod (stepAt (kind v) μ)).real
        {p | ∃ a ∈ p.1, ∃ b ∈ p.2, Msg.thr a b ≤ r} + δ := by
  filter_upwards [Loc.local_two hμ (p := fun a b => Msg.thr a b ≤ r)
    (isClosed_le Loc.continuous_thr continuous_const) hδ] with n h u v huv
  --> n : ℕ
  --> h : ∀ (u v : Vertex n), u ≠ v → ∀ (B : Set (Edge n → ↑unitInterval)), IsClosed B → (∀ w ∈ B, ∀ (S : Vertex n → KS), Loc.Hull {u, v} (cav Finset.univ w) S → ∃ a ∈ S u, ∃ b ∈ S v, a.thr b ≤ r) → volume.real B ≤ ((stepAt (kind u) μ).prod (stepAt (kind v) μ)).real {S | ∃ a ∈ S.1, ∃ b ∈ S.2, a.thr b ≤ r} + δ
  --> u v : Vertex n;  huv : u ≠ v
  refine h u v huv _ (isClosed_le (Loc.continuous_theta u v) continuous_const) fun w hw S hS => ?_
  --> w : Edge n → ↑unitInterval;  hw : w ∈ {w | theta w u v ≤ r};  S : Vertex n → KS
  --> hS : Loc.Hull {u, v} (cav Finset.univ w) S  ⊢ ∃ a ∈ S u, ∃ b ∈ S v, a.thr b ≤ r
  obtain ⟨a, ha, b, hb, h⟩ := hS.le_theta huv
  --> a : Msg;  ha : a ∈ S u;  b : Msg;  hb : b ∈ S v;  h : a.thr b ≤ theta w u v
  exact ⟨a, ha, b, hb, h.trans hw⟩

theorem le_level_local (hμ : IsLimit μ) (r : ℝ) {δ : ℝ} (hδ : 0 < δ) :
    ∀ᶠ n in atTop, ∀ v : Vertex n,
      volume.real {w | r ≤ level w v} ≤ (stepAt (kind v) μ).real {S | r ≤ KS.Mp S} + δ := by
  filter_upwards [Loc.local_one hμ (isClosed_le (continuous_const (y := r)) KS.continuous_Mp) hδ]
    with n h v
  --> n : ℕ
  --> h : ∀ (v : Vertex n) (B : Set (Edge n → ↑unitInterval)), IsClosed B → (∀ w ∈ B, ∀ (S : Vertex n → KS), Loc.Hull {v} (cav Finset.univ w) S → r ≤ (S v).Mp) → volume.real B ≤ (stepAt (kind v) μ).real {b | r ≤ b.Mp} + δ
  --> v : Vertex n
  exact h v _ (isClosed_le continuous_const (Loc.continuous_level v)) fun w hw S hS =>
    le_trans hw hS.level_le

end St

end

section -- St.Tail


/-! # Tail functions of a law, without using that it is stationary (owner: lead) -/

namespace St

open Real Set MeasureTheory TopologicalSpace Filter Topology

/-- Fubini for an indicator. -/
theorem layer_cake {X : Type*} [MeasurableSpace X] (ν : Measure X) [IsFiniteMeasure ν]
    {p : X → ℝ → Prop} (hp : MeasurableSet {q : X × ℝ | p q.1 q.2}) {a b : ℝ} (hab : a ≤ b) :
    ∫ u in a..b, ν.real {x | p x u} = ∫ x, volume.real ({u | p x u} ∩ Ioc a b) ∂ν := by
  have h1 := Measure.prod_apply (μ := ν) (ν := volume.restrict (Ioc a b)) hp
  --> h1 : (ν.prod (volume.restrict (Ioc a b))) {q | p q.1 q.2} = ∫⁻ (x : X), (volume.restrict (Ioc a b)) (Prod.mk x ⁻¹' {q | p q.1 q.2}) ∂ν
  have h2 := Measure.prod_apply_symm (μ := ν) (ν := volume.restrict (Ioc a b)) hp
  --> h2 : (ν.prod (volume.restrict (Ioc a b))) {q | p q.1 q.2} = ∫⁻ (y : ℝ) in Ioc a b, ν ((fun x => (x, y)) ⁻¹' {q | p q.1 q.2})
  have m1 := measurable_measure_prodMk_left (ν := volume.restrict (Ioc a b)) hp
  --> m1 : Measurable fun x => (volume.restrict (Ioc a b)) (Prod.mk x ⁻¹' {q | p q.1 q.2})
  have m2 := measurable_measure_prodMk_right (μ := ν) hp
  --> m2 : Measurable fun y => ν ((fun x => (x, y)) ⁻¹' {q | p q.1 q.2})
  have e1 := integral_toReal (μ := ν) m1.aemeasurable (.of_forall fun _ => measure_lt_top _ _)
  --> e1 : ∫ (a_1 : X), ((volume.restrict (Ioc a b)) (Prod.mk a_1 ⁻¹' {q | p q.1 q.2})).toReal ∂ν = (∫⁻ (a_1 : X), (volume.restrict (Ioc a b)) (Prod.mk a_1 ⁻¹' {q | p q.1 q.2}) ∂ν).toReal
  have e2 := integral_toReal (μ := volume.restrict (Ioc a b)) m2.aemeasurable
    (.of_forall fun _ => measure_lt_top _ _)
  --> e2 : ∫ (a : ℝ) in Ioc a b, (ν ((fun x => (x, a)) ⁻¹' {q | p q.1 q.2})).toReal = (∫⁻ (a : ℝ) in Ioc a b, ν ((fun x => (x, a)) ⁻¹' {q | p q.1 q.2})).toReal
  rw [intervalIntegral.integral_of_le hab]
  --> ⊢ ∫ (x : ℝ) in Ioc a b, ν.real {x_1 | p x_1 x} ∂volume = ∫ (x : X), volume.real ({u | p x u} ∩ Ioc a b) ∂ν
  refine e2.trans ?_
  --> ⊢ (∫⁻ (a : ℝ) in Ioc a b, ν ((fun x => (x, a)) ⁻¹' {q | p q.1 q.2})).toReal = …
  rw [← h2, h1, ← e1]
  --> ⊢ ∫ (a_1 : X), ((volume.restrict (Ioc a b)) (Prod.mk a_1 ⁻¹' {q | p q.1 q.2})).toReal ∂ν = …
  simp [measureReal_def, Measure.restrict_apply']

variable {μ : Measure KS} {f g : KS → ℝ} {t u : ℝ}

theorem KS.integrable [IsFiniteMeasure μ] (hf : Continuous f) : Integrable f μ :=
  hf.integrable_of_hasCompactSupport (.of_compactSpace f)

theorem tailP_nonneg : 0 ≤ tailP μ f t := measureReal_nonneg

theorem tailP_le_one [IsProbabilityMeasure μ] : tailP μ f t ≤ 1 := measureReal_le_one

theorem tailP_antitone [IsFiniteMeasure μ] : Antitone (tailP μ f) :=
  fun _ _ h => measureReal_mono fun _ h' => h.trans_lt h'

theorem tailP_mono [IsFiniteMeasure μ] (h : ∀ S, f S ≤ g S) : tailP μ f t ≤ tailP μ g t :=
  measureReal_mono fun S h' => lt_of_lt_of_le h' (h S)

theorem tailP_eq_zero (h : ∀ S, f S ≤ t) : tailP μ f t = 0 := by
  simp [tailP, fun S => not_lt.2 (h S)]

theorem tailP_intervalIntegrable [IsFiniteMeasure μ] {a b : ℝ} :
    IntervalIntegrable (tailP μ f) volume a b := tailP_antitone.intervalIntegrable

theorem one_sub_tailP [IsProbabilityMeasure μ] (hf : Measurable f) :
    1 - tailP μ f t = μ.real {S | f S ≤ t} := by
  rw [tailP, ← probReal_compl_eq_one_sub (measurableSet_lt measurable_const hf)]
  --> ⊢ μ.real {a | t < f a}ᶜ = μ.real {S | f S ≤ t}
  congr 1; ext; /-> x✝ : KS  ⊢ x✝ ∈ {a | t < f a}ᶜ ↔ x✝ ∈ {S | f S ≤ t} -/ simp

theorem tailP_continuousWithinAt [IsProbabilityMeasure μ] (hf : Measurable f) :
    ContinuousWithinAt (tailP μ f) (Ici t) t := by
  have := Measure.isProbabilityMeasure_map (μ := μ) hf.aemeasurable
  --> this : IsProbabilityMeasure (Measure.map f μ)
  have h : tailP μ f = fun t => 1 - ProbabilityTheory.cdf (μ.map f) t := by
    ext t
    --> ⊢ tailP μ f t = 1 - ↑(ProbabilityTheory.cdf (Measure.map f μ)) t
    rw [ProbabilityTheory.cdf_eq_real, map_measureReal_apply hf measurableSet_Iic]
    --> ⊢ tailP μ f t = 1 - μ.real (f ⁻¹' Iic t)
    linarith [show 1 - tailP μ f t = μ.real (f ⁻¹' Iic t) from one_sub_tailP hf]
  rw [h]
  --> ⊢ ContinuousWithinAt (fun t => 1 - ↑(ProbabilityTheory.cdf (Measure.map f μ)) t) (Ici t) t
  exact continuousWithinAt_const.sub ((ProbabilityTheory.cdf _).right_continuous t)

theorem integral_tailP [IsFiniteMeasure μ] (hf : Measurable f) (h : ∀ S, f S ≤ lam)
    (ht : t ≤ lam) : ∫ u in t..lam, tailP μ f u = ∫ S, max (f S - t) 0 ∂μ := by
  refine (layer_cake μ (p := fun S u => u < f S)
    (measurableSet_lt measurable_snd (hf.comp measurable_fst)) ht).trans ?_
  --> ⊢ ∫ (x : KS), volume.real ({u | u < f x} ∩ Ioc t lam) ∂μ = ∫ (S : KS), max (f S - t) 0 ∂μ
  congr 1; ext S
  --> S : KS  ⊢ volume.real ({u | u < f S} ∩ Ioc t lam) = max (f S - t) 0
  rw [← Real.volume_real_Ioo]
  --> ⊢ volume.real ({u | u < f S} ∩ Ioc t lam) = volume.real (Ioo t (f S))
  congr 1; ext u
  --> u : ℝ  ⊢ u ∈ {u | u < f S} ∩ Ioc t lam ↔ u ∈ Ioo t (f S)
  have := h S
  --> this : f S ≤ lam
  grind

theorem integral_one_sub_tailP [IsProbabilityMeasure μ] (hf : Measurable f) (h : ∀ S, 0 ≤ f S)
    (ht : 0 ≤ t) : ∫ u in (0 : ℝ)..t, (1 - tailP μ f u) = ∫ S, max (t - f S) 0 ∂μ := by
  simp only [one_sub_tailP hf]
  --> ⊢ ∫ (u : ℝ) in 0..t, μ.real {S | f S ≤ u} = ∫ (S : KS), max (t - f S) 0 ∂μ
  refine (layer_cake μ (p := fun S u => f S ≤ u)
    (measurableSet_le (hf.comp measurable_fst) measurable_snd) ht).trans ?_
  --> ⊢ ∫ (x : KS), volume.real ({u | f x ≤ u} ∩ Ioc 0 t) ∂μ = ∫ (S : KS), max (t - f S) 0 ∂μ
  congr 1; ext S
  --> S : KS  ⊢ volume.real ({u | f S ≤ u} ∩ Ioc 0 t) = max (t - f S) 0
  refine (measureReal_congr (ae_eq_set_inter (ae_eq_refl _) Ioc_ae_eq_Icc)).trans ?_
  --> ⊢ volume.real ({u | f S ≤ u} ∩ Icc 0 t) = max (t - f S) 0
  rw [← Real.volume_real_Icc]
  --> ⊢ volume.real ({u | f S ≤ u} ∩ Icc 0 t) = volume.real (Icc (f S) t)
  congr 1; ext u
  --> u : ℝ  ⊢ u ∈ {u | f S ≤ u} ∩ Icc 0 t ↔ u ∈ Icc (f S) t
  have := h S
  --> this : 0 ≤ f S
  grind

theorem Rm_eq_integral [IsFiniteMeasure μ] (ht : t ≤ lam) :
    Rm μ t = ∫ S, max (KS.xm S - t) 0 ∂μ :=
  integral_tailP KS.continuous_xm.measurable (fun S => (KS.xm_mem S).2) ht

theorem Rp_eq_integral [IsFiniteMeasure μ] (ht : t ≤ lam) :
    Rp μ t = ∫ S, max (KS.xp S - t) 0 ∂μ :=
  integral_tailP KS.continuous_xp.measurable (fun S => (KS.xp_mem S).2) ht

theorem Rm_zero [IsFiniteMeasure μ] : Rm μ 0 = ∫ S, KS.xm S ∂μ := by
  simp [Rm_eq_integral lam_pos.le, KS.xm_nonneg]

theorem Rp_zero [IsFiniteMeasure μ] : Rp μ 0 = ∫ S, KS.xp S ∂μ := by
  simp [Rp_eq_integral lam_pos.le, fun S => (KS.xp_mem S).1]

theorem Rm_nonneg (ht : t ≤ lam) : 0 ≤ Rm μ t :=
  intervalIntegral.integral_nonneg ht fun _ _ => tailP_nonneg

theorem Rp_nonneg (ht : t ≤ lam) : 0 ≤ Rp μ t :=
  intervalIntegral.integral_nonneg ht fun _ _ => tailP_nonneg

theorem Rm_le_Rp [IsFiniteMeasure μ] (ht : t ≤ lam) : Rm μ t ≤ Rp μ t :=
  intervalIntegral.integral_mono ht tailP_intervalIntegrable tailP_intervalIntegrable
    fun _ => tailP_mono KS.xm_le_xp

theorem zetaP_eq_integral [IsProbabilityMeasure μ] (ht : 0 ≤ t) :
    zetaP μ t = eps + ∫ S, max (KS.xp S) (t - KS.ym S) ∂μ := by
  rw [zetaP, Rp_zero,
    integral_one_sub_tailP KS.continuous_Mt.measurable (fun S => (KS.Mt_mem S).1) ht, add_assoc,
    ← integral_add (KS.integrable (by fun_prop)) (KS.integrable (by fun_prop))]
  --> ⊢ eps + ∫ (a : KS), a.xp + max (t - a.Mt) 0 ∂μ = eps + ∫ (S : KS), max S.xp (t - S.ym) ∂μ
  congr 2; ext S
  --> S : KS  ⊢ S.xp + max (t - S.Mt) 0 = max S.xp (t - S.ym)
  unfold KS.Mt; /-> ⊢ S.xp + max (t - (S.xp + S.ym)) 0 = max S.xp (t - S.ym) -/ grind

theorem zetaM_eq_integral [IsProbabilityMeasure μ] (ht : 0 ≤ t) :
    zetaM μ t = ∫ S, (KS.xm S + max (t - KS.Mp S) 0) ∂μ := by
  rw [zetaM, Rm_zero,
    integral_one_sub_tailP KS.continuous_Mp.measurable (fun S => (KS.Mp_mem S).1) ht,
    ← integral_add (KS.integrable (by fun_prop)) (KS.integrable (by fun_prop))]

theorem Hm_of_le (h : t ≤ u) : Hm μ t u = Xm μ u :=
  congrArg μ.real <| Set.ext fun S => ⟨And.right, fun h' => ⟨by grind [KS.xm_le_Mm S], h'⟩⟩

theorem Ht_of_le (h : t ≤ u) : Ht μ t u = Xp μ u :=
  congrArg μ.real <| Set.ext fun S => ⟨And.right, fun h' => ⟨by grind [KS.xp_le_Mt S], h'⟩⟩

theorem Hp_of_le (h : t ≤ u) : Hp μ t u = Xp μ u := by
  refine congrArg μ.real <| Set.ext fun S => Iff.trans ?_ (KS.lt_hi_iff Msg.continuous_x).symm
  --> S : KS  ⊢ S ∈ {S | ∃ ξ ∈ S, t < ξ.M ∧ u < ξ.x} ↔ ∃ ξ ∈ S, u < ξ.x
  exact exists_congr fun ξ => and_congr_right fun _ =>
    ⟨And.right, fun h' => ⟨by linarith [ξ.x_le], h'⟩⟩

theorem dens_measureReal {X : Type*} [MeasurableSpace X] (ν : Measure X) [IsProbabilityMeasure ν]
    {s : ℝ → Set X} (hs : Antitone s) : Dens fun u => ν.real (s u) :=
  ⟨Antitone.measurable fun _ _ h => measureReal_mono (hs h), fun _ => measureReal_nonneg,
    fun _ => measureReal_le_one⟩

theorem dens_Hm [IsProbabilityMeasure μ] : Dens (Hm μ t) :=
  dens_measureReal μ fun _ _ h _ h' => ⟨h'.1, h.trans_lt h'.2⟩

theorem dens_Ht [IsProbabilityMeasure μ] : Dens (Ht μ t) :=
  dens_measureReal μ fun _ _ h _ h' => ⟨h'.1, h.trans_lt h'.2⟩

theorem dens_Hp [IsProbabilityMeasure μ] : Dens (Hp μ t) :=
  dens_measureReal μ fun _ _ h _ ⟨ξ, h1, h2, h3⟩ => ⟨ξ, h1, h2, h.trans_lt h3⟩

theorem Dens.intervalIntegrable {H : ℝ → ℝ} (h : Dens H) (a b : ℝ) :
    IntervalIntegrable H volume a b :=
  (intervalIntegrable_const (c := (1 : ℝ))).mono_fun h.meas.aestronglyMeasurable
    (.of_forall fun u => by simpa [abs_of_nonneg (h.nonneg u)] using h.le_one u)

end St

end

section -- St.Energy.Formula


/-! # The energy is the mean square of the threshold of the messages `(x⁻, M⁻)` -/

namespace St.En

open Real Set MeasureTheory Filter Topology KS

noncomputable section

theorem hasDerivAt_posSq (x : ℝ) : HasDerivAt (fun x : ℝ => max x 0 ^ 2) (2 * max x 0) x := by
  refine hasDerivAt_of_hasDerivAt_of_ne' (x := 0) (g := fun x : ℝ => 2 * max x 0) (fun y hy => ?_)
    (by fun_prop) (by fun_prop) x
  --> y : ℝ;  hy : y ≠ 0  ⊢ HasDerivAt (fun x => max x 0 ^ 2) (2 * max y 0) y
  rcases hy.lt_or_gt with h | h
  --> h : y < 0
  · rw [max_eq_right h.le, mul_zero]
    --> ⊢ HasDerivAt (fun x => max x 0 ^ 2) 0 y
    refine (hasDerivAt_const y (0 : ℝ)).congr_of_eventuallyEq ?_
    --> ⊢ (fun x => max x 0 ^ 2) =ᶠ[𝓝 y] fun x => 0
    filter_upwards [eventually_lt_nhds h] with z hz
    --> z : ℝ;  hz : z < 0  ⊢ max z 0 ^ 2 = 0
    simp [hz.le]
  --> h : 0 < y
  · rw [max_eq_left h.le]
    --> ⊢ HasDerivAt (fun x => max x 0 ^ 2) (2 * y) y
    refine (show HasDerivAt (fun x : ℝ => x ^ 2) (2 * y) y by
      simpa using hasDerivAt_pow 2 y).congr_of_eventuallyEq ?_
    --> ⊢ (fun x => max x 0 ^ 2) =ᶠ[𝓝 y] fun x => x ^ 2
    filter_upwards [eventually_gt_nhds h] with z hz
    --> z : ℝ;  hz : 0 < z  ⊢ max z 0 ^ 2 = z ^ 2
    simp [hz.le]

theorem integral_pos_part (c a b : ℝ) :
    ∫ t in a..b, max (c - t) 0 = (max (c - a) 0 ^ 2 - max (c - b) 0 ^ 2) / 2 := by
  rw [intervalIntegral.integral_comp_sub_left (fun x : ℝ => max x 0),
    ← intervalIntegral.integral_eq_sub_of_hasDerivAt (fun x _ => hasDerivAt_posSq x)
      (Continuous.intervalIntegrable (by fun_prop) _ _), intervalIntegral.integral_const_mul]
  --> ⊢ ∫ (x : ℝ) in c - b..c - a, max x 0 = (2 * ∫ (x : ℝ) in c - b..c - a, max x 0) / 2
  ring

/-- Cutting an integral at `m`, whatever happens at `m` itself. -/
theorem integral_cut {P : ℝ → Prop} [DecidablePred P] {m : ℝ} (hm : m ∈ Icc 0 lam)
    (h1 : ∀ t, t < m → P t) (h2 : ∀ t, P t → t ≤ m) (f : ℝ → ℝ) :
    ∫ t in (0 : ℝ)..lam, (if P t then f t else 0) = ∫ t in (0 : ℝ)..m, f t := by
  rw [← intervalIntegral.integral_indicator hm]
  --> ⊢ (∫ (t : ℝ) in 0..lam, if P t then f t else 0) = ∫ (x : ℝ) in 0..lam, {x | x ≤ m}.indicator f x
  refine intervalIntegral.integral_congr_ae ?_
  --> ⊢ ∀ᵐ (x : ℝ), x ∈ uIoc 0 lam → (if P x then f x else 0) = {x | x ≤ m}.indicator f x
  filter_upwards [Measure.ae_ne volume m] with t ht _
  --> t : ℝ;  ht : t ≠ m;  a✝ : t ∈ uIoc 0 lam  ⊢ (if P t then f t else 0) = {x | x ≤ m}.indicator f t
  rcases ht.lt_or_gt with h | h
  --> h : t < m
  · simp [h1 t h, h.le]
  --> h : m < t
  · simp [mt (h2 t) h.not_ge, h]

theorem swap_bounded {X : Type*} [MeasurableSpace X] (ν : Measure X) [IsFiniteMeasure ν]
    {k : ℝ → X → ℝ} (hk : Measurable fun q : ℝ × X => k q.1 q.2) (C : ℝ)
    (hC : ∀ t ∈ Ioc 0 lam, ∀ x, k t x ∈ Icc 0 C) :
    ∫ t in (0 : ℝ)..lam, ∫ x, k t x ∂ν = ∫ x, (∫ t in (0 : ℝ)..lam, k t x) ∂ν := by
  simp only [intervalIntegral.integral_of_le lam_pos.le]
  --> ⊢ ∫ (t : ℝ) in Ioc 0 lam, ∫ (x : X), k t x ∂ν ∂volume = ∫ (x : X), ∫ (t : ℝ) in Ioc 0 lam, k t x ∂volume ∂ν
  refine integral_integral_swap (.of_mem_Icc 0 C hk.aemeasurable ?_)
  --> ⊢ ∀ᵐ (ω : ℝ × X) ∂(volume.restrict (Ioc 0 lam)).prod ν, Function.uncurry k ω ∈ Icc 0 C
  filter_upwards [Measure.quasiMeasurePreserving_fst.ae (ae_restrict_mem measurableSet_Ioc)]
    with q hq using hC q.1 hq q.2

theorem integral_mul_prob {X : Type*} [MeasurableSpace X] (ν : Measure X) [IsFiniteMeasure ν]
    {P : ℝ → X → Prop} (hP : MeasurableSet {q : ℝ × X | P q.1 q.2}) {f : X → ℝ}
    (hf : ∀ x, f x ∈ Icc 0 lam) (h1 : ∀ x r, r < f x → P r x) (h2 : ∀ x r, P r x → r ≤ f x) :
    ∫ r in (0 : ℝ)..lam, r * ν.real {x | P r x} = (∫ x, f x ^ 2 ∂ν) / 2 := by
  classical
  have e (r : ℝ) : r * ν.real {x | P r x} = ∫ x, (if P r x then r else 0) ∂ν := by
    rw [mul_comm]
    --> ⊢ ν.real {x | P r x} * r = ∫ (x : X), if P r x then r else 0 ∂ν
    exact (integral_indicator_const r (measurable_prodMk_left hP)).symm
  simp only [e]
  --> ⊢ ∫ (r : ℝ) in 0..lam, ∫ (x : X), if P r x then r else 0 ∂ν = (∫ (x : X), f x ^ 2 ∂ν) / 2
  rw [swap_bounded ν (Measurable.ite hP measurable_fst measurable_const) lam
    (fun t ht x => by grind), ← integral_div]
  --> ⊢ ∫ (x : X), ∫ (t : ℝ) in 0..lam, if P t x then t else 0 ∂ν = ∫ (a : X), f a ^ 2 / 2 ∂ν
  congr 1; ext x
  --> x : X  ⊢ (∫ (t : ℝ) in 0..lam, if P t x then t else 0) = f x ^ 2 / 2
  rw [integral_cut (hf x) (h1 x) (h2 x)]
  --> ⊢ ∫ (t : ℝ) in 0..f x, t = f x ^ 2 / 2
  simp

/-- The threshold of the messages `(x⁻, M⁻)`. -/
def tau (p : KS × KS) : ℝ := max (xm p.1 + xm p.2 - min (Mm p.1) (Mm p.2)) 0

@[fun_prop] theorem continuous_tau : Continuous tau := by unfold tau; /-> ⊢ Continuous fun p => max (p.1.xm + p.2.xm - min p.1.Mm p.2.Mm) 0 -/ fun_prop

theorem tau_mem (p : KS × KS) : tau p ∈ Icc 0 lam := by
  have := xm_le_Mm p.1
  --> this : p.1.xm ≤ p.1.Mm
  have := xm_le_Mm p.2
  --> this : p.2.xm ≤ p.2.Mm
  have := xm_mem p.1
  --> this : p.1.xm ∈ Icc 0 lam
  have := xm_mem p.2
  --> this : p.2.xm ∈ Icc 0 lam
  unfold tau; /-> ⊢ max (p.1.xm + p.2.xm - min p.1.Mm p.2.Mm) 0 ∈ Icc 0 lam -/ grind

def ker (t : ℝ) (p : KS × KS) : ℝ :=
  if t < min (Mm p.1) (Mm p.2) then max (xm p.1 + xm p.2 - t) 0 else 0

theorem measurable_ker : Measurable fun q : ℝ × KS × KS => ker q.1 q.2 :=
  Measurable.ite (isOpen_lt (by fun_prop) (by fun_prop)).measurableSet
    (Continuous.measurable (by fun_prop)) measurable_const

theorem ker_mem {t : ℝ} (ht : 0 ≤ t) (p : KS × KS) : ker t p ∈ Icc 0 (2 * lam) := by
  have := xm_mem p.1
  --> this : p.1.xm ∈ Icc 0 lam
  have := xm_mem p.2
  --> this : p.2.xm ∈ Icc 0 lam
  unfold ker; /-> ⊢ (if t < min p.1.Mm p.2.Mm then max (p.1.xm + p.2.xm - t) 0 else 0) ∈ Icc 0 (2 * lam) -/ grind

variable (μ : Measure KS) [IsProbabilityMeasure μ]

theorem integrable_two {f : KS × KS → ℝ} (hf : Continuous f) : Integrable f (μ.prod μ) :=
  hf.integrable_of_hasCompactSupport (.of_compactSpace f)

theorem integrable_ker {t : ℝ} (ht : 0 ≤ t) : Integrable (ker t) (μ.prod μ) :=
  .of_mem_Icc 0 (2 * lam) (measurable_ker.comp measurable_prodMk_left).aemeasurable
    (.of_forall (ker_mem ht))

theorem Jm_eq {t : ℝ} (ht : t ∈ Icc 0 lam) : Jm μ t = (∫ p, ker t p ∂μ.prod μ) / 2 := by
  set a : KS → ℝ := {S | t < Mm S}.indicator 1
  set b : KS → ℝ := fun S => max (xm S - t) 0
  have ms : MeasurableSet {S | t < Mm S} := (isOpen_lt continuous_const continuous_Mm).measurableSet
  have ia : Integrable a μ := (integrable_const _).indicator ms
  have ib : Integrable b μ := KS.integrable (by fun_prop)
  have ea : ∫ S, a S ∂μ = Fm μ t := integral_indicator_one ms
  have eb : ∫ S, b S ∂μ = Rm μ t := (Rm_eq_integral ht.2).symm
  have e : ∫ u in (0 : ℝ)..t, Hm μ t u * Hm μ t (t - u) =
      ∫ p, (ker t p - (a p.1 * b p.2 + b p.1 * a p.2)) ∂μ.prod μ := by
    simp only [Hm, ← measureReal_prod_prod]
    --> ⊢ ∫ (u : ℝ) in 0..t, (μ.prod μ).real ({S | t < S.Mm ∧ u < S.xm} ×ˢ {S | t < S.Mm ∧ t - u < S.xm}) = …
    refine (layer_cake (μ.prod μ)
      (p := fun p u => (t < Mm p.1 ∧ u < xm p.1) ∧ t < Mm p.2 ∧ t - u < xm p.2) ?_ ht.1).trans ?_
    --> ⊢ MeasurableSet {q | (t < q.1.1.Mm ∧ q.2 < q.1.1.xm) ∧ t < q.1.2.Mm ∧ t - q.2 < q.1.2.xm}
    · refine IsOpen.measurableSet (.and (.and ?_ ?_) (.and ?_ ?_)) <;>
        exact isOpen_lt (by fun_prop) (by fun_prop)
    --> ⊢ ∫ (x : KS × KS), volume.real ({u | (t < x.1.Mm ∧ u < x.1.xm) ∧ t < x.2.Mm ∧ t - u < x.2.xm} ∩ Ioc 0 t) ∂μ.prod μ = …
    congr 1; ext p
    --> p : KS × KS
    --> ⊢ volume.real ({u | (t < p.1.Mm ∧ u < p.1.xm) ∧ t < p.2.Mm ∧ t - u < p.2.xm} ∩ Ioc 0 t) = …
    have h1 := xm_le_Mm p.1
    --> h1 : p.1.xm ≤ p.1.Mm
    have h2 := xm_le_Mm p.2
    --> h2 : p.2.xm ≤ p.2.Mm
    have h3 := xm_nonneg p.1
    --> h3 : 0 ≤ p.1.xm
    have h4 := xm_nonneg p.2
    --> h4 : 0 ≤ p.2.xm
    have h5 := ht.1
    --> h5 : 0 ≤ t
    refine (measureReal_congr (ae_eq_set_inter (ae_eq_refl _) Ioo_ae_eq_Ioc.symm)).trans ?_
    --> ⊢ volume.real (… ∩ Ioo 0 t) = …
    by_cases c1 : t < Mm p.1 <;> by_cases c2 : t < Mm p.2
    --> c1 : t < p.1.Mm;  c2 : t < p.2.Mm
    · trans volume.real (Ioo (max (t - xm p.2) 0) (min (xm p.1) t))
      --> ⊢ … = volume.real (Ioo (max (t - p.2.xm) 0) (min p.1.xm t))
      · congr 1; ext u; /-> u : ℝ  ⊢ u ∈ … ∩ Ioo 0 t ↔ u ∈ Ioo (max (t - p.2.xm) 0) (min p.1.xm t) -/ grind
      --> ⊢ volume.real (Ioo (max (t - p.2.xm) 0) (min p.1.xm t)) = ker t p - (a p.1 * b p.2 + b p.1 * a p.2)
      · simp only [Real.volume_real_Ioo, ker, a, b, indicator, mem_ofPred_eq, lt_min_iff, c1, c2,
          and_self, if_true, Pi.one_apply, one_mul, mul_one]
        --> ⊢ max (min p.1.xm t - max (t - p.2.xm) 0) 0 = max (p.1.xm + p.2.xm - t) 0 - (max (p.2.xm - t) 0 + max (p.1.xm - t) 0)
        grind
    --> c1 : t < p.1.Mm;  c2 : ¬t < p.2.Mm
    · simp [ker, a, b, c1, c2]; /-> ⊢ p.2.xm ≤ t -/ linarith
    --> c1 : ¬t < p.1.Mm;  c2 : t < p.2.Mm
    · simp [ker, a, b, c1, c2]; /-> ⊢ p.1.xm ≤ t -/ linarith
    --> c1 : ¬t < p.1.Mm;  c2 : ¬t < p.2.Mm
    · simp [ker, a, b, c1, c2]
  rw [Jm, e, integral_sub (integrable_ker μ ht.1) (by exact (ia.mul_prod ib).add (ib.mul_prod ia)),
    integral_add (ia.mul_prod ib) (ib.mul_prod ia), integral_prod_mul, integral_prod_mul, ea, eb]
  --> ⊢ Fm μ t * Rm μ t + (∫ (a : KS × KS), ker t a ∂μ.prod μ - (Fm μ t * Rm μ t + Rm μ t * Fm μ t)) / 2 = …
  ring

theorem Jm_antitoneOn : AntitoneOn (Jm μ) (Icc 0 lam) := by
  intro s hs t ht h
  --> s : ℝ;  hs : s ∈ Icc 0 lam;  t : ℝ;  ht : t ∈ Icc 0 lam;  h : s ≤ t  ⊢ Jm μ t ≤ Jm μ s
  rw [Jm_eq μ hs, Jm_eq μ ht]
  --> ⊢ (∫ (p : KS × KS), ker t p ∂μ.prod μ) / 2 ≤ (∫ (p : KS × KS), ker s p ∂μ.prod μ) / 2
  refine div_le_div_of_nonneg_right
    (integral_mono (integrable_ker μ ht.1) (integrable_ker μ hs.1) fun p => ?_) two_pos.le
  --> p : KS × KS  ⊢ ker t p ≤ ker s p
  unfold ker; /-> ⊢ (if t < min p.1.Mm p.2.Mm then max (p.1.xm + p.2.xm - t) 0 else 0) ≤ if s < min p.1.Mm p.2.Mm then max (p.1.xm + p.2.xm - s) 0 else 0 -/ grind

theorem integral_Rm : ∫ t in (0 : ℝ)..lam, Rm μ t = (∫ S, xm S ^ 2 ∂μ) / 2 := by
  rw [intervalIntegral.integral_congr (g := fun t => ∫ S, max (xm S - t) 0 ∂μ)
      fun t ht => Rm_eq_integral (uIcc_of_le lam_pos.le ▸ ht).2,
    swap_bounded μ (Continuous.measurable (by fun_prop)) lam
      (fun t ht S => by have := xm_mem S; grind), ← integral_div]
  --> ⊢ ∫ (x : KS), ∫ (t : ℝ) in 0..lam, max (x.xm - t) 0 ∂μ = ∫ (a : KS), a.xm ^ 2 / 2 ∂μ
  congr 1; ext S
  --> S : KS  ⊢ ∫ (t : ℝ) in 0..lam, max (S.xm - t) 0 = S.xm ^ 2 / 2
  simp [integral_pos_part, (xm_mem S).1, (xm_mem S).2]

theorem integral_Jm : ∫ t in (0 : ℝ)..lam, Jm μ t =
    (∫ p, ((xm p.1 + xm p.2) ^ 2 - tau p ^ 2) ∂μ.prod μ) / 2 / 2 := by
  rw [intervalIntegral.integral_congr (g := fun t => (∫ p, ker t p ∂μ.prod μ) / 2)
      fun t ht => Jm_eq μ (uIcc_of_le lam_pos.le ▸ ht), intervalIntegral.integral_div,
    swap_bounded _ measurable_ker _ fun t ht => ker_mem ht.1.le]
  --> ⊢ (∫ (x : KS × KS), ∫ (t : ℝ) in 0..lam, ker t x ∂μ.prod μ) / 2 = …
  congr 1
  --> ⊢ ∫ (x : KS × KS), ∫ (t : ℝ) in 0..lam, ker t x ∂μ.prod μ = …
  rw [← integral_div]
  --> ⊢ … = ∫ (a : KS × KS), ((a.1.xm + a.2.xm) ^ 2 - tau a ^ 2) / 2 ∂μ.prod μ
  congr 1; ext p
  --> p : KS × KS  ⊢ ∫ (t : ℝ) in 0..lam, ker t p = ((p.1.xm + p.2.xm) ^ 2 - tau p ^ 2) / 2
  unfold ker
  --> ⊢ (∫ (t : ℝ) in 0..lam, if t < min p.1.Mm p.2.Mm then max (p.1.xm + p.2.xm - t) 0 else 0) = …
  rw [integral_cut ⟨le_min (Mm_mem p.1).1 (Mm_mem p.2).1, min_le_of_left_le (Mm_mem p.1).2⟩
    (fun _ => id) (fun _ => le_of_lt), integral_pos_part, sub_zero,
    max_eq_left (add_nonneg (xm_nonneg _) (xm_nonneg _)), tau]

theorem integral_both {f : KS → ℝ} (hf : Continuous f) :
    ∫ p, (f p.1 + f p.2) ∂μ.prod μ = 2 * ∫ S, f S ∂μ := by
  rw [integral_add (integrable_two μ (by fun_prop)) (integrable_two μ (by fun_prop)),
    integral_fun_fst, integral_fun_snd]
  --> ⊢ μ.real univ • ∫ (x : KS), f x ∂μ + μ.real univ • ∫ (y : KS), f y ∂μ = 2 * ∫ (S : KS), f S ∂μ
  simp [two_mul]

theorem integral_tau_sq : ∫ p, tau p ^ 2 ∂μ.prod μ = 4 * energy μ := by
  rw [energy, integral_Rm, integral_Jm, Rm_zero,
    integral_sub (integrable_two μ (by fun_prop)) (integrable_two μ (by fun_prop))]
  --> ⊢ … = 4 * ((∫ (S : KS), S.xm ∂μ) ^ 2 / 2 + (∫ (S : KS), S.xm ^ 2 ∂μ) / 2 - (∫ (a : KS × KS), (a.1.xm + a.2.xm) ^ 2 ∂μ.prod μ - ∫ (a : KS × KS), tau a ^ 2 ∂μ.prod μ) / 2 / 2)
  simp only [add_sq', mul_assoc]
  --> ⊢ … = 4 * (… - (∫ (a : KS × KS), a.1.xm ^ 2 + a.2.xm ^ 2 + 2 * (a.1.xm * a.2.xm) ∂μ.prod μ - ∫ (p : KS × KS), tau p ^ 2 ∂μ.prod μ) / 2 / 2)
  rw [integral_add (integrable_two μ (by fun_prop)) (integrable_two μ (by fun_prop)),
    integral_both μ (f := fun S => xm S ^ 2) (by fun_prop), integral_const_mul, integral_prod_mul]
  --> ⊢ … = 4 * (… - (2 * ∫ (S : KS), S.xm ^ 2 ∂μ + 2 * ((∫ (x : KS), x.xm ∂μ) * ∫ (y : KS), y.xm ∂μ) - …) / 2 / 2)
  ring

theorem integral_tau_sq_add {f g : KS → ℝ} (hf : Continuous f) (hg : Continuous g) :
    ∫ p, (tau p ^ 2 + 2 * lam * ((f p.1 - g p.1) + (f p.2 - g p.2))) ∂μ.prod μ =
      4 * (energy μ + lam * ((∫ S, f S ∂μ) - ∫ S, g S ∂μ)) := by
  rw [integral_add (integrable_two μ (by fun_prop)) (integrable_two μ (by fun_prop)),
    integral_tau_sq, integral_const_mul, integral_both μ (f := fun S => f S - g S) (by fun_prop),
    integral_sub (KS.integrable hf) (KS.integrable hg)]
  --> ⊢ 4 * energy μ + 2 * lam * (2 * (∫ (a : KS), f a ∂μ - ∫ (a : KS), g a ∂μ)) = …
  ring

theorem integral_mul_mono {f g : ℝ → ℝ} (hf : Antitone f) (hg : Antitone g)
    (h : ∀ r ∈ Icc 0 lam, f r ≤ g r) :
    ∫ r in (0 : ℝ)..lam, r * f r ≤ ∫ r in (0 : ℝ)..lam, r * g r :=
  intervalIntegral.integral_mono_on lam_pos.le
    (hf.intervalIntegrable.continuousOn_mul continuousOn_id)
    (hg.intervalIntegrable.continuousOn_mul continuousOn_id)
    fun r hr => mul_le_mul_of_nonneg_left (h r hr) hr.1

theorem possible_le :
    (∫ r in (0 : ℝ)..lam, r * (μ.prod μ).real {p | ∃ a ∈ p.1, ∃ b ∈ p.2, r ≤ Msg.thr a b}) / 2 ≤
      energy μ + lam * (Rp μ 0 - Rm μ 0) := by
  set d : KS × KS → ℝ := fun p => (xp p.1 - xm p.1) + (xp p.2 - xm p.2) with hd
  set f : KS × KS → ℝ := fun p => min lam (tau p + d p) with hf
  have d0 (p) : 0 ≤ d p := add_nonneg (sub_nonneg.2 (xm_le_xp _)) (sub_nonneg.2 (xm_le_xp _))
  have fm (p) : f p ∈ Icc 0 lam :=
    ⟨le_min lam_pos.le (add_nonneg (tau_mem p).1 (d0 p)), min_le_left _ _⟩
  have h1 := integral_mul_mono
    (f := fun r => (μ.prod μ).real {p | ∃ a ∈ p.1, ∃ b ∈ p.2, r ≤ Msg.thr a b})
    (g := fun r => (μ.prod μ).real {p | r ≤ f p})
    (fun _ _ h => measureReal_mono fun p ⟨a, ha, b, hb, h'⟩ => ⟨a, ha, b, hb, h.trans h'⟩)
    (fun _ _ h => measureReal_mono fun p h' => h.trans h')
    (fun r hr => measureReal_mono fun p ⟨a, ha, b, hb, h⟩ => le_min hr.2 (by
      --> r : ℝ;  hr : r ∈ Icc 0 lam;  p : KS × KS;  x✝ : p ∈ {p | ∃ a ∈ p.1, ∃ b ∈ p.2, r ≤ a.thr b};  a : Msg
      --> ha : a ∈ p.1;  b : Msg;  hb : b ∈ p.2;  h : r ≤ a.thr b  ⊢ r ≤ tau p + d p
      have h1 : _ ≤ tau p := le_max_left _ _
      --> h1 : p.1.xm + p.2.xm - min p.1.Mm p.2.Mm ≤ tau p
      have h2 := min_le_min (Mm_le ha) (Mm_le hb)
      --> h2 : min p.1.Mm p.2.Mm ≤ min a.M b.M
      unfold Msg.thr at h
      --> h : r ≤ a.x + b.x - min a.M b.M
      simp only [hd]
      --> ⊢ r ≤ tau p + (p.1.xp - p.1.xm + (p.2.xp - p.2.xm))
      linarith [le_xp ha, le_xp hb]))
  --> h1 : ∫ (r : ℝ) in 0..lam, r * (μ.prod μ).real {p | ∃ a ∈ p.1, ∃ b ∈ p.2, r ≤ a.thr b} ≤ ∫ (r : ℝ) in 0..lam, r * (μ.prod μ).real {p | r ≤ f p}
  rw [integral_mul_prob (μ.prod μ) (P := fun r p => r ≤ f p)
    (isClosed_le (by fun_prop) (by fun_prop)).measurableSet fm (fun _ _ => le_of_lt)
    (fun _ _ => id)] at h1
  --> h1 : … ≤ (∫ (x : KS × KS), f x ^ 2 ∂μ.prod μ) / 2
  have h2 : ∫ p, f p ^ 2 ∂μ.prod μ ≤ ∫ p, (tau p ^ 2 + 2 * lam * d p) ∂μ.prod μ := by
    refine integral_mono (integrable_two μ (by fun_prop)) (integrable_two μ (by fun_prop))
      fun p => ?_
    --> p : KS × KS  ⊢ f p ^ 2 ≤ tau p ^ 2 + 2 * lam * d p
    have h : f p - tau p ≤ d p := sub_le_iff_le_add'.2 (min_le_right _ _)
    have := mul_le_mul h (add_le_add (fm p).2 (tau_mem p).2) (add_nonneg (fm p).1 (tau_mem p).1)
      (d0 p)
    --> this : (f p - tau p) * (f p + tau p) ≤ d p * (lam + lam)
    dsimp only
    linarith
  rw [integral_tau_sq_add μ continuous_xp continuous_xm, ← Rp_zero, ← Rm_zero] at h2
  --> h2 : ∫ (p : KS × KS), f p ^ 2 ∂μ.prod μ ≤ 4 * (energy μ + lam * (Rp μ 0 - Rm μ 0))
  linarith

theorem le_certain :
    energy μ - lam * ((∫ t in (0 : ℝ)..lam, Fp μ t) - ∫ t in (0 : ℝ)..lam, Fm μ t) ≤
      (∫ r in (0 : ℝ)..lam,
        r * (1 - (μ.prod μ).real {p | ∃ a ∈ p.1, ∃ b ∈ p.2, Msg.thr a b ≤ r})) / 2 := by
  set d : KS × KS → ℝ := fun p => (Mm p.1 - Mp p.1) + (Mm p.2 - Mp p.2) with hd
  set f : KS × KS → ℝ := fun p => max 0 (tau p + d p) with hf
  have d0 (p) : d p ≤ 0 := add_nonpos (sub_nonpos.2 (Mm_le_Mp _)) (sub_nonpos.2 (Mm_le_Mp _))
  have fm (p) : f p ∈ Icc 0 lam :=
    ⟨le_max_left _ _, max_le lam_pos.le (by linarith [(tau_mem p).2, d0 p])⟩
  have h1 := integral_mul_mono (f := fun r => (μ.prod μ).real {p | r < f p})
    (g := fun r => 1 - (μ.prod μ).real {p | ∃ a ∈ p.1, ∃ b ∈ p.2, Msg.thr a b ≤ r})
    (fun _ _ h => measureReal_mono fun p h' => h.trans_lt h')
    (fun _ _ h => sub_le_sub_left
      (measureReal_mono (by exact fun p ⟨a, ha, b, hb, h'⟩ => ⟨a, ha, b, hb, h'.trans h⟩)) _)
    (fun r hr => by
      --> r : ℝ;  hr : r ∈ Icc 0 lam
      --> ⊢ (μ.prod μ).real {p | r < f p} ≤ 1 - (μ.prod μ).real {p | ∃ a ∈ p.1, ∃ b ∈ p.2, a.thr b ≤ r}
      rw [le_sub_comm, ← probReal_compl_eq_one_sub
        (isOpen_lt (by fun_prop) (by fun_prop)).measurableSet]
      --> ⊢ (μ.prod μ).real {p | ∃ a ∈ p.1, ∃ b ∈ p.2, a.thr b ≤ r} ≤ (μ.prod μ).real {b | r < f b}ᶜ
      refine measureReal_mono fun p ⟨a, ha, b, hb, h⟩ => not_lt.2 (max_le hr.1 ?_)
      --> p : KS × KS;  x✝ : p ∈ {p | ∃ a ∈ p.1, ∃ b ∈ p.2, a.thr b ≤ r};  a : Msg;  ha : a ∈ p.1;  b : Msg
      --> hb : b ∈ p.2;  h : a.thr b ≤ r  ⊢ tau p + d p ≤ r
      have := xm_le ha
      --> this : p.1.xm ≤ a.x
      have := xm_le hb
      --> this : p.2.xm ≤ b.x
      have := le_Mp ha
      --> this : a.M ≤ p.1.Mp
      have := le_Mp hb
      --> this : b.M ≤ p.2.Mp
      have := Mm_le ha
      --> this : p.1.Mm ≤ a.M
      have := Mm_le hb
      --> this : p.2.Mm ≤ b.M
      have := hr.1
      --> this : 0 ≤ r
      unfold Msg.thr at h
      --> h : a.x + b.x - min a.M b.M ≤ r
      simp only [hd, tau]
      --> ⊢ max (p.1.xm + p.2.xm - min p.1.Mm p.2.Mm) 0 + (p.1.Mm - p.1.Mp + (p.2.Mm - p.2.Mp)) ≤ r
      clear d0 fm hf hd
      grind)
  --> h1 : ∫ (r : ℝ) in 0..lam, r * (μ.prod μ).real {p | r < f p} ≤ ∫ (r : ℝ) in 0..lam, r * (1 - (μ.prod μ).real {p | ∃ a ∈ p.1, ∃ b ∈ p.2, a.thr b ≤ r})
  rw [integral_mul_prob (μ.prod μ) (P := fun r p => r < f p)
    (isOpen_lt (by fun_prop) (by fun_prop)).measurableSet fm (fun _ _ => id)
    (fun _ _ => le_of_lt)] at h1
  --> h1 : (∫ (x : KS × KS), f x ^ 2 ∂μ.prod μ) / 2 ≤ …
  have h2 : ∫ p, (tau p ^ 2 + 2 * lam * d p) ∂μ.prod μ ≤ ∫ p, f p ^ 2 ∂μ.prod μ := by
    refine integral_mono (integrable_two μ (by fun_prop)) (integrable_two μ (by fun_prop))
      fun p => ?_
    --> p : KS × KS  ⊢ tau p ^ 2 + 2 * lam * d p ≤ f p ^ 2
    have h : tau p - f p ≤ -d p := by linarith [show _ ≤ f p from le_max_right _ _]
    have := mul_le_mul h (add_le_add (fm p).2 (tau_mem p).2) (add_nonneg (fm p).1 (tau_mem p).1)
      (neg_nonneg.2 (d0 p))
    --> this : (tau p - f p) * (f p + tau p) ≤ -d p * (lam + lam)
    dsimp only
    linarith
  rw [integral_tau_sq_add μ continuous_Mm continuous_Mp] at h2
  --> h2 : 4 * (energy μ + lam * (∫ (S : KS), S.Mm ∂μ - ∫ (S : KS), S.Mp ∂μ)) ≤ ∫ (p : KS × KS), f p ^ 2 ∂μ.prod μ
  rw [integral_tailP continuous_Mp.measurable (fun S => (Mp_mem S).2) lam_pos.le,
    integral_tailP continuous_Mm.measurable (fun S => (Mm_mem S).2) lam_pos.le]
  --> ⊢ energy μ - lam * (∫ (S : KS), max (S.Mp - 0) 0 ∂μ - ∫ (S : KS), max (S.Mm - 0) 0 ∂μ) ≤ …
  simp only [sub_zero, max_eq_left (Mp_mem _).1, max_eq_left (Mm_mem _).1]
  --> ⊢ energy μ - lam * (∫ (S : KS), S.Mp ∂μ - ∫ (S : KS), S.Mm ∂μ) ≤ …
  linarith

end

end St.En

end

section -- St.Energy


/-! # Interface: the formula for the energy (owner: lead) -/

namespace St

open MeasureTheory

variable (μ : Measure KS) [IsProbabilityMeasure μ]

theorem integral_possible_le :
    (∫ r in (0 : ℝ)..lam, r * (μ.prod μ).real {p | ∃ a ∈ p.1, ∃ b ∈ p.2, r ≤ Msg.thr a b}) / 2 ≤
      energy μ + lam * (Rp μ 0 - Rm μ 0) := En.possible_le μ

theorem le_integral_certain :
    energy μ - lam * ((∫ t in (0 : ℝ)..lam, Fp μ t) - ∫ t in (0 : ℝ)..lam, Fm μ t) ≤
      (∫ r in (0 : ℝ)..lam,
        r * (1 - (μ.prod μ).real {p | ∃ a ∈ p.1, ∃ b ∈ p.2, Msg.thr a b ≤ r})) / 2 :=
  En.le_certain μ

end St

end

section -- St.Poisson.General


/-! # General facts about Poisson processes: void probabilities, Mecke's bound, comparison -/

namespace St.Rde

open Real Set MeasureTheory
open scoped Nat ENNReal

variable {X : Type*} [MeasurableSpace X] (ν : Measure X) [IsFiniteMeasure ν] {A : Set X}

theorem hasSum_exp (x : ℝ) : HasSum (fun n : ℕ => x ^ n / (n ! : ℝ)) (exp x) := by
  rw [exp_eq_exp_ℝ]
  exact NormedSpace.expSeries_div_hasSum_exp x

theorem hasSum_poi {s : Set (Conf X)} (hs : MeasurableSet s) :
    HasSum (fun n : ℕ => exp (-ν.real univ) *
      ((Measure.pi fun _ : Fin n => ν).real {z | (⟨n, z⟩ : Conf X) ∈ s} / (n ! : ℝ)))
      ((poi ν).real s) := by
  have h := measure_ne_top (poi ν) s
  --> h : (poi ν) s ≠ ∞
  rw [measureReal_def (poi ν)]
  --> ⊢ HasSum … ((poi ν) s).toReal
  rw [poi_apply ν hs] at h ⊢
  --> h : ∑' (n : ℕ), ENNReal.ofReal (rexp (-ν.real univ) / ↑n !) * (Measure.pi fun x => ν) {z | ⟨n, z⟩ ∈ s} ≠ ∞
  --> ⊢ HasSum … (∑' (n : ℕ), ENNReal.ofReal (rexp (-ν.real univ) / ↑n !) * (Measure.pi fun x => ν) {z | ⟨n, z⟩ ∈ s}).toReal
  rw [ENNReal.tsum_toReal_eq (ENNReal.ne_top_of_tsum_ne_top h)]
  --> ⊢ HasSum … (∑' (a : ℕ), (ENNReal.ofReal (rexp (-ν.real univ) / ↑a !) * (Measure.pi fun x => ν) {z | ⟨a, z⟩ ∈ s}).toReal)
  refine (ENNReal.hasSum_toReal h).congr_fun fun n => ?_
  --> n : ℕ
  --> ⊢ … = (ENNReal.ofReal (rexp (-ν.real univ) / ↑n !) * (Measure.pi fun x => ν) {z | ⟨n, z⟩ ∈ s}).toReal
  rw [ENNReal.toReal_mul, ENNReal.toReal_ofReal (by positivity), ← measureReal_def]
  --> ⊢ … = rexp (-ν.real univ) / ↑n ! * (Measure.pi fun x => ν).real {z | ⟨n, z⟩ ∈ s}
  ring

theorem poi_real_eq {s : Set (Conf X)} (hs : MeasurableSet s) {a : ℝ}
    (h : HasSum (fun n : ℕ =>
      (Measure.pi fun _ : Fin n => ν).real {z | (⟨n, z⟩ : Conf X) ∈ s} / (n ! : ℝ)) a) :
    (poi ν).real s = exp (-ν.real univ) * a :=
  (hasSum_poi ν hs).unique (h.mul_left _)

theorem measurableSet_conf {p : Conf X → Prop}
    (h : ∀ n, Measurable fun z : Fin n → X => p ⟨n, z⟩) : MeasurableSet {c | p c} :=
  (Conf.measurable_iff.2 h).setOf

theorem measurableSet_void (hA : MeasurableSet A) :
    MeasurableSet {c : Conf X | ∀ i, c.2 i ∉ A} :=
  measurableSet_conf fun _ => .forall fun i => (hA.mem.comp (measurable_pi_apply i)).not

theorem void (hA : MeasurableSet A) : (poi ν).real {c | ∀ i, c.2 i ∉ A} = exp (-ν.real A) := by
  rw [poi_real_eq ν (measurableSet_void hA) (a := exp (ν.real Aᶜ)), ← exp_add,
    measureReal_compl hA]
  --> ⊢ rexp (-ν.real univ + (ν.real univ - ν.real A)) = rexp (-ν.real A)
  · congr 1; /-> ⊢ -ν.real univ + (ν.real univ - ν.real A) = -ν.real A -/ ring
  --> ⊢ HasSum (fun n => (Measure.pi fun x => ν).real {z | ⟨n, z⟩ ∈ …} / ↑n !) (rexp (ν.real Aᶜ))
  · refine (hasSum_exp _).congr_fun fun n => ?_
    --> n : ℕ
    --> ⊢ (Measure.pi fun x => ν).real {z | ⟨n, z⟩ ∈ {c | ∀ (i : Fin c.fst), c.snd i ∉ A}} / ↑n ! = ν.real Aᶜ ^ n / ↑n !
    have : {z : Fin n → X | (⟨n, z⟩ : Conf X) ∈ {c : Conf X | ∀ i, c.2 i ∉ A}} =
        univ.pi fun _ => Aᶜ := by
      ext; /-> x✝ : Fin n → X  ⊢ x✝ ∈ {z | ⟨n, z⟩ ∈ {c | ∀ (i : Fin c.fst), c.snd i ∉ A}} ↔ x✝ ∈ univ.pi fun x => Aᶜ -/ simp
    --> this : {z | ⟨n, z⟩ ∈ {c | ∀ (i : Fin c.fst), c.snd i ∉ A}} = univ.pi fun x => Aᶜ
    rw [this, measureReal_def, Measure.pi_pi]
    --> ⊢ (∏ i, ν Aᶜ).toReal / ↑n ! = ν.real Aᶜ ^ n / ↑n !
    simp [measureReal_def]

theorem ae_poi {p : X → Prop} (h : ∀ᵐ x ∂ν, p x) : ∀ᵐ c ∂poi ν, ∀ i, p (c.2 i) := by
  obtain ⟨A, h1, h2, h3⟩ := exists_measurable_superset_of_null (ae_iff.1 h)
  --> A : Set X;  h1 : {a | ¬p a} ⊆ A;  h2 : MeasurableSet A;  h3 : ν A = 0
  have h4 : poi ν {c | ∀ i, c.2 i ∉ A} = 1 := by
    simpa [measureReal_def, h3, ENNReal.toReal_eq_one_iff] using void ν h2
  filter_upwards [(mem_ae_iff_prob_eq_one (measurableSet_void h2)).2 h4] with c hc i
  --> c : Conf X;  hc : ∀ (i : Fin c.fst), c.snd i ∉ A;  i : Fin c.fst
  by_contra hn
  --> hn : ¬p (c.snd i)  ⊢ False
  exact hc i (h1 hn)

/-- A union bound by Mecke's formula. -/
theorem mecke_le {E : Set (Conf X)} (hE : MeasurableSet E) {Q : X → Set (Conf X)}
    (hQ : ∀ n, MeasurableSet {p : X × (Fin n → X) | (⟨n, p.2⟩ : Conf X) ∈ Q p.1})
    (h0 : ∀ z, (⟨0, z⟩ : Conf X) ∉ E)
    (h : ∀ n z, (⟨n + 1, z⟩ : Conf X) ∈ E →
      ∃ i, (⟨n, fun j => z (i.succAbove j)⟩ : Conf X) ∈ Q (z i)) :
    poi ν E ≤ ∫⁻ x, poi ν (Q x) ∂ν := by
  have hQ' (x) : MeasurableSet (Q x) :=
    Conf.measurableSet_iff.2 fun n => measurable_prodMk_left (hQ n)
  have hm (n) : Measurable fun x => Measure.pi (fun _ : Fin n => ν)
      {z | (⟨n, z⟩ : Conf X) ∈ Q x} := measurable_measure_prodMk_left (hQ n)
  --> hm : ∀ (n : ℕ), Measurable fun x => (Measure.pi fun x => ν) {z | ⟨n, z⟩ ∈ Q x}
  simp only [poi_apply ν (hQ' _)]
  --> ⊢ (poi ν) E ≤ ∫⁻ (x : X), ∑' (n : ℕ), ENNReal.ofReal (rexp (-ν.real univ) / ↑n !) * (Measure.pi fun x => ν) {z | ⟨n, z⟩ ∈ Q x} ∂ν
  rw [poi_apply ν hE, tsum_eq_zero_add' ENNReal.summable,
    lintegral_tsum fun n => ((hm n).const_mul _).aemeasurable]
  --> ⊢ ENNReal.ofReal (rexp (-ν.real univ) / ↑0!) * (Measure.pi fun x => ν) {z | ⟨0, z⟩ ∈ E} + ∑' (b : ℕ), ENNReal.ofReal (rexp (-ν.real univ) / ↑(b + 1)!) * (Measure.pi fun x => ν) {z | ⟨b + 1, z⟩ ∈ E} ≤ ∑' (i : ℕ), ∫⁻ (a : X), ENNReal.ofReal (rexp (-ν.real univ) / ↑i !) * (Measure.pi fun x => ν) {z | ⟨i, z⟩ ∈ Q a} ∂ν
  simp only [h0, ofPred_false, measure_empty, mul_zero, zero_add]
  --> ⊢ ∑' (b : ℕ), ENNReal.ofReal (rexp (-ν.real univ) / ↑(b + 1)!) * (Measure.pi fun x => ν) {z | ⟨b + 1, z⟩ ∈ E} ≤ ∑' (i : ℕ), ∫⁻ (a : X), ENNReal.ofReal (rexp (-ν.real univ) / ↑i !) * (Measure.pi fun x => ν) {z | ⟨i, z⟩ ∈ Q a} ∂ν
  refine ENNReal.tsum_le_tsum fun n => ?_
  --> n : ℕ
  --> ⊢ ENNReal.ofReal (rexp (-ν.real univ) / ↑(n + 1)!) * (Measure.pi fun x => ν) {z | ⟨n + 1, z⟩ ∈ E} ≤ ∫⁻ (a : X), ENNReal.ofReal (rexp (-ν.real univ) / ↑n !) * (Measure.pi fun x => ν) {z | ⟨n, z⟩ ∈ Q a} ∂ν
  have e : ENNReal.ofReal (exp (-ν.real univ) / (n ! : ℝ)) =
      ENNReal.ofReal (exp (-ν.real univ) / ((n + 1)! : ℝ)) * ((n + 1 : ℕ) : ℝ≥0∞) := by
    rw [← ENNReal.ofReal_natCast, ← ENNReal.ofReal_mul (by positivity), Nat.factorial_succ]
    --> ⊢ … = ENNReal.ofReal (rexp (-ν.real univ) / ↑((n + 1) * n !) * ↑(n + 1))
    congr 1
    --> ⊢ rexp (-ν.real univ) / ↑n ! = rexp (-ν.real univ) / ↑((n + 1) * n !) * ↑(n + 1)
    push_cast
    --> ⊢ rexp (-ν.real univ) / ↑n ! = rexp (-ν.real univ) / ((↑n + 1) * ↑n !) * (↑n + 1)
    field_simp
  rw [lintegral_const_mul _ (hm n), e, mul_assoc]
  --> ⊢ … ≤ ENNReal.ofReal (rexp (-ν.real univ) / ↑(n + 1)!) * (↑(n + 1) * ∫⁻ (a : X), … ∂ν)
  gcongr
  --> ⊢ … ≤ ↑(n + 1) * …
  calc _ ≤ Measure.pi (fun _ : Fin (n + 1) => ν)
        (⋃ i, MeasurableEquiv.piFinSuccAbove (fun _ => X) i ⁻¹'
          {p : X × (Fin n → X) | (⟨n, p.2⟩ : Conf X) ∈ Q p.1}) :=
        measure_mono fun z hz => mem_iUnion.2 (h n z hz)
    _ ≤ _ := measure_iUnion_fintype_le _ _
    _ = _ := by
      simp only [(measurePreserving_piFinSuccAbove (fun _ : Fin (n + 1) => ν)
        _).measure_preimage_equiv, Measure.prod_apply (hQ n)]
      --> ⊢ ∑ x, ∫⁻ (x : X), (Measure.pi fun j => ν) (Prod.mk x ⁻¹' {p | ⟨n, p.2⟩ ∈ Q p.1}) ∂ν = ↑(n + 1) * ∫⁻ (a : X), (Measure.pi fun j => ν) {z | ⟨n, z⟩ ∈ Q a} ∂ν
      simp

omit [IsFiniteMeasure ν] in
theorem poi_le_poi {s t : Set (Conf X)} (hs : MeasurableSet s) (ht : MeasurableSet t)
    (h : ∀ n, Measure.pi (fun _ : Fin n => ν) {z | (⟨n, z⟩ : Conf X) ∈ s} ≤
      Measure.pi (fun _ : Fin n => ν) {z | (⟨n, z⟩ : Conf X) ∈ t}) : poi ν s ≤ poi ν t := by
  rw [poi_apply ν hs, poi_apply ν ht]
  --> ⊢ ∑' (n : ℕ), ENNReal.ofReal (rexp (-ν.real univ) / ↑n !) * (Measure.pi fun x => ν) {z | ⟨n, z⟩ ∈ s} ≤ ∑' (n : ℕ), ENNReal.ofReal (rexp (-ν.real univ) / ↑n !) * (Measure.pi fun x => ν) {z | ⟨n, z⟩ ∈ t}
  exact ENNReal.tsum_le_tsum fun n => mul_le_mul_right (h n) _

/-- It is enough to compare two sets on every line in one direction. -/
theorem pi_le_of_line {ι : Type*} [Fintype ι] [DecidableEq ι] {s t : Set (ι → X)}
    (hs : MeasurableSet s) (ht : MeasurableSet t) (k : ι)
    (h : ∀ z, ν {x | Function.update z k x ∈ s} ≤ ν {x | Function.update z k x ∈ t}) :
    Measure.pi (fun _ => ν) s ≤ Measure.pi (fun _ => ν) t := by
  rw [← lintegral_indicator_one hs, ← lintegral_indicator_one ht]
  --> ⊢ (∫⁻ (a : ι → X), s.indicator 1 a ∂Measure.pi fun x => ν) ≤ ∫⁻ (a : ι → X), t.indicator 1 a ∂Measure.pi fun x => ν
  refine lintegral_le_of_lmarginal_le {k} (measurable_one.indicator hs)
    (measurable_one.indicator ht) fun z => ?_
  --> z : ι → X  ⊢ (∫⋯∫⁻_{k}, s.indicator 1 ∂fun x => ν) z ≤ (∫⋯∫⁻_{k}, t.indicator 1 ∂fun x => ν) z
  simp only [lmarginal_singleton]
  --> ⊢ ∫⁻ (xᵢ : X), s.indicator 1 (Function.update z k xᵢ) ∂ν ≤ ∫⁻ (xᵢ : X), t.indicator 1 (Function.update z k xᵢ) ∂ν
  exact (lintegral_indicator_one (measurable_update z hs)).le.trans
    ((h z).trans (lintegral_indicator_one (measurable_update z ht)).ge)

end St.Rde

end

section -- St.Poisson.Cdf


/-! # The distribution function of a compound Poisson variable -/

namespace St.Rde

open Real Set MeasureTheory
open scoped Nat ENNReal

variable {H : ℝ → ℝ} {u v : ℝ}

theorem intervalIntegrable_of_mono (hH : Dens H) {f : ℝ → ℝ} (hf : MonotoneOn f (Ici 0))
    (hu : 0 ≤ u) (huv : u ≤ v) : IntervalIntegrable (fun a => H a * f (v - a)) volume 0 u := by
  have h : IntervalIntegrable (fun a => f (v - a)) volume 0 u := by
    refine AntitoneOn.intervalIntegrable fun a ha b hb hab => ?_
    --> a : ℝ;  ha : a ∈ uIcc 0 u;  b : ℝ;  hb : b ∈ uIcc 0 u;  hab : a ≤ b  ⊢ f (v - b) ≤ f (v - a)
    rw [uIcc_of_le hu] at ha hb
    --> ha : a ∈ Icc 0 u;  hb : b ∈ Icc 0 u
    exact hf (sub_nonneg.2 (hb.2.trans huv)) (sub_nonneg.2 (ha.2.trans huv)) (by linarith)
  rw [intervalIntegrable_iff] at h ⊢
  --> h : IntegrableOn (fun a => f (v - a)) (uIoc 0 u) volume
  --> ⊢ IntegrableOn (fun a => H a * f (v - a)) (uIoc 0 u) volume
  exact h.bdd_mul (c := 1) hH.meas.aestronglyMeasurable
    (.of_forall fun a => by simpa [abs_of_nonneg (hH.nonneg a)] using hH.le_one a)

theorem convPow_nonneg (hH : Dens H) (n : ℕ) (hu : 0 ≤ u) : 0 ≤ convPow H n u := by
  induction n generalizing u with
  --> ⊢ 0 ≤ convPow H 0 u
  | zero => exact zero_le_one
  | succ n ih =>
    --> ih : ∀ {u : ℝ}, 0 ≤ u → 0 ≤ convPow H n u  ⊢ 0 ≤ convPow H (n + 1) u
    exact intervalIntegral.integral_nonneg hu fun a ha =>
      mul_nonneg (hH.nonneg a) (ih (sub_nonneg.2 ha.2))

theorem convPow_mono (hH : Dens H) (n : ℕ) : MonotoneOn (convPow H n) (Ici 0) := by
  induction n with
  --> ⊢ MonotoneOn (convPow H 0) (Ici 0)
  | zero => exact fun _ _ _ _ _ => le_rfl
  | succ n ih =>
    --> ih : MonotoneOn (convPow H n) (Ici 0)  ⊢ MonotoneOn (convPow H (n + 1)) (Ici 0)
    intro u hu v hv huv
    --> u : ℝ;  hu : u ∈ Ici 0;  v : ℝ;  hv : v ∈ Ici 0;  huv : u ≤ v
    --> ⊢ convPow H (n + 1) u ≤ convPow H (n + 1) v
    refine (intervalIntegral.integral_mono_on hu (intervalIntegrable_of_mono hH ih hu le_rfl)
      (intervalIntegrable_of_mono hH ih hu huv) fun a ha => ?_).trans
      (intervalIntegral.integral_mono_interval le_rfl hu huv
        (ae_restrict_of_forall_mem measurableSet_Ioc fun a ha => ?_)
        (intervalIntegrable_of_mono hH ih hv le_rfl))
    --> a : ℝ;  ha : a ∈ Icc 0 u  ⊢ H a * convPow H n (u - a) ≤ H a * convPow H n (v - a)
    · exact mul_le_mul_of_nonneg_left
        (ih (sub_nonneg.2 ha.2) (sub_nonneg.2 (ha.2.trans huv)) (by linarith)) (hH.nonneg a)
    --> a : ℝ;  ha : a ∈ Ioc 0 v  ⊢ 0 a ≤ (fun u => H u * convPow H n (v - u)) a
    · exact mul_nonneg (hH.nonneg a) (convPow_nonneg hH n (sub_nonneg.2 ha.2))

theorem norm_convPow_le (hH : Dens H) (n : ℕ) (hu : 0 ≤ u) : ‖convPow H n u‖ ≤ u ^ n := by
  induction n generalizing u with
  --> ⊢ ‖convPow H 0 u‖ ≤ u ^ 0
  | zero => simp [convPow]
  | succ n ih =>
    --> ih : ∀ {u : ℝ}, 0 ≤ u → ‖convPow H n u‖ ≤ u ^ n  ⊢ ‖convPow H (n + 1) u‖ ≤ u ^ (n + 1)
    refine (intervalIntegral.norm_integral_le_of_norm_le_const (C := u ^ n) fun a ha => ?_).trans
      (by rw [sub_zero, abs_of_nonneg hu, pow_succ])
    --> a : ℝ;  ha : a ∈ uIoc 0 u  ⊢ ‖H a * convPow H n (u - a)‖ ≤ u ^ n
    rw [uIoc_of_le hu] at ha
    --> ha : a ∈ Ioc 0 u
    rw [norm_mul, norm_of_nonneg (hH.nonneg a)]
    --> ⊢ H a * ‖convPow H n (u - a)‖ ≤ u ^ n
    exact (mul_le_of_le_one_left (norm_nonneg _) (hH.le_one a)).trans
      ((ih (sub_nonneg.2 ha.2)).trans (pow_le_pow_left₀ (sub_nonneg.2 ha.2) (by linarith [ha.1]) n))

variable {X : Type*} [MeasurableSpace X] (ν : Measure X) {A : Set X} {g : X → ℝ}

/-- The contribution of `n` points. -/
noncomputable def cdfN (A : Set X) (g : X → ℝ) (n : ℕ) (u : ℝ) : ℝ :=
  (Measure.pi fun _ : Fin n => ν).real {z | (∀ i, z i ∉ A) ∧ ∑ i, g (z i) ≤ u}

theorem measurable_cdfN (hA : MeasurableSet A) (hg : Measurable g) (n : ℕ) (u : ℝ) :
    Measurable fun z : Fin n → X => (∀ i, z i ∉ A) ∧ ∑ i, g (z i) ≤ u :=
  .and (.forall fun i => (hA.mem.comp (measurable_pi_apply i)).not) (by fun_prop)

theorem cdfN_neg (hg0 : ∀ x, 0 ≤ g x) (n : ℕ) (hu : u < 0) : cdfN ν A g n u = 0 := by
  have (z : Fin n → X) : ¬∑ i, g (z i) ≤ u :=
    (hu.trans_le (Finset.sum_nonneg fun _ _ => hg0 _)).not_ge
  simp [cdfN, this]

variable [IsFiniteMeasure ν]

theorem cdfN_mono (n : ℕ) : Monotone (cdfN ν A g n) :=
  fun _ _ h => measureReal_mono fun _ h' => ⟨h'.1, h'.2.trans h⟩

theorem cdfN_succ (hA : MeasurableSet A) (hg : Measurable g) (n : ℕ) (u : ℝ) :
    cdfN ν A g (n + 1) u = ∫ x in Aᶜ, cdfN ν A g n (u - g x) ∂ν := by
  have h := (measurePreserving_piFinSuccAbove (fun _ : Fin (n + 1) => ν) 0).symm
  --> h : MeasurePreserving (⇑(MeasurableEquiv.piFinSuccAbove (fun x => X) 0).symm) (ν.prod (Measure.pi fun j => ν)) (Measure.pi fun x => ν)
  have m := h.measurable (measurable_cdfN hA hg (n + 1) u).setOf
  --> m : MeasurableSet (⇑(MeasurableEquiv.piFinSuccAbove (fun x => X) 0).symm ⁻¹' {a | (∀ (i : Fin (n + 1)), a i ∉ A) ∧ ∑ i, g (a i) ≤ u})
  rw [cdfN, measureReal_def, ← h.measure_preimage_equiv, Measure.prod_apply m,
    ← integral_toReal (measurable_measure_prodMk_left m).aemeasurable
      (.of_forall fun _ => measure_lt_top _ _), ← integral_indicator hA.compl]
  --> ⊢ ∫ (a : X), ((Measure.pi fun j => ν) (Prod.mk a ⁻¹' ⇑(MeasurableEquiv.piFinSuccAbove (fun x => X) 0).symm ⁻¹' {a | (∀ (i : Fin (n + 1)), a i ∉ A) ∧ ∑ i, g (a i) ≤ u})).toReal ∂ν = ∫ (x : X), Aᶜ.indicator (fun x => cdfN ν A g n (u - g x)) x ∂ν
  congr 1; ext x
  --> x : X  ⊢ ((Measure.pi fun j => ν) (Prod.mk x ⁻¹' …)).toReal = …
  by_cases hx : x ∈ A <;>
    simp [cdfN, measureReal_def, Fin.forall_fin_succ, Fin.sum_univ_succ, hx, le_sub_iff_add_le']

theorem map_eq_withDensity (hg : Measurable g) (hH : Dens H)
    (h : ∀ v, 0 ≤ v → ν.real {x | x ∉ A ∧ 0 < g x ∧ g x ≤ v} = ∫ a in (0 : ℝ)..v, H a) :
    (ν.restrict (Aᶜ ∩ {x | 0 < g x})).map g =
      (volume.restrict (Ioi 0)).withDensity fun a => .ofReal (H a) := by
  refine Measure.ext_of_Iic _ _ fun v => ?_
  --> v : ℝ
  --> ⊢ (Measure.map g (ν.restrict (Aᶜ ∩ {x | 0 < g x}))) (Iic v) = (… fun a => ENNReal.ofReal (H a)) (Iic v)
  have e : g ⁻¹' Iic v ∩ (Aᶜ ∩ {x | 0 < g x}) = {x | x ∉ A ∧ 0 < g x ∧ g x ≤ v} :=
    Set.ext fun x => ⟨fun h => ⟨h.2.1, h.2.2, h.1⟩, fun h => ⟨h.2.2, h.1, h.2.1⟩⟩
  rw [Measure.map_apply hg measurableSet_Iic, Measure.restrict_apply (hg measurableSet_Iic), e,
    withDensity_apply _ measurableSet_Iic, Measure.restrict_restrict measurableSet_Iic,
    Iic_inter_Ioi]
  --> ⊢ ν {x | x ∉ A ∧ 0 < g x ∧ g x ≤ v} = ∫⁻ (a : ℝ) in Ioc 0 v, ENNReal.ofReal (H a)
  rcases le_total 0 v with hv | hv
  --> hv : 0 ≤ v
  · rw [← ofReal_integral_eq_lintegral_ofReal (hH.intervalIntegrable 0 v).1 (.of_forall hH.nonneg),
      ← intervalIntegral.integral_of_le hv, ← h v hv, ofReal_measureReal]
  --> hv : v ≤ 0
  · have (x : X) : ¬(0 < g x ∧ g x ≤ v) := fun h => hv.not_gt (h.1.trans_le h.2)
    simp [this, hv]

theorem cdfN_succ' (hA : MeasurableSet A) (hg : Measurable g) (hg0 : ∀ x, 0 ≤ g x) (hH : Dens H)
    (h : ∀ v, 0 ≤ v → ν.real {x | x ∉ A ∧ 0 < g x ∧ g x ≤ v} = ∫ a in (0 : ℝ)..v, H a) (n : ℕ)
    (hu : 0 ≤ u) :
    cdfN ν A g (n + 1) u = ν.real (A ∪ {x | 0 < g x})ᶜ * cdfN ν A g n u +
      ∫ a in (0 : ℝ)..u, H a * cdfN ν A g n (u - a) := by
  have m : Measurable fun a => cdfN ν A g n (u - a) := (cdfN_mono ν n).measurable.comp (by fun_prop)
  have hP : MeasurableSet {x | 0 < g x} := hg measurableSet_Ioi
  have i : Integrable (fun x => cdfN ν A g n (u - g x)) ν :=
    .of_mem_Icc 0 (cdfN ν A g n u) (m.comp hg).aemeasurable
      (.of_forall fun x => ⟨measureReal_nonneg, cdfN_mono ν n (sub_le_self _ (hg0 x))⟩)
  rw [cdfN_succ ν hA hg, ← integral_inter_add_sdiff hP i.integrableOn, add_comm]
  --> ⊢ ∫ (x : X) in Aᶜ \ {x | 0 < g x}, cdfN ν A g n (u - g x) ∂ν + ∫ (x : X) in Aᶜ ∩ {x | 0 < g x}, cdfN ν A g n (u - g x) ∂ν = …
  congr 1
  --> ⊢ ∫ (x : X) in Aᶜ \ {x | 0 < g x}, cdfN ν A g n (u - g x) ∂ν = ν.real (A ∪ {x | 0 < g x})ᶜ * cdfN ν A g n u
  · rw [← smul_eq_mul, ← setIntegral_const, compl_union]
    --> ⊢ … = ∫ (x : X) in Aᶜ ∩ {x | 0 < g x}ᶜ, cdfN ν A g n u ∂ν
    refine setIntegral_congr_fun (hA.compl.diff hP) fun x hx => ?_
    --> x : X;  hx : x ∈ Aᶜ \ {x | 0 < g x}  ⊢ cdfN ν A g n (u - g x) = cdfN ν A g n u
    simp only [le_antisymm (not_lt.1 hx.2) (hg0 x), sub_zero]
  --> ⊢ ∫ (x : X) in Aᶜ ∩ {x | 0 < g x}, cdfN ν A g n (u - g x) ∂ν = ∫ (a : ℝ) in 0..u, H a * cdfN ν A g n (u - a)
  · rw [← integral_map hg.aemeasurable m.aestronglyMeasurable, map_eq_withDensity ν hg hH h,
      integral_withDensity_eq_integral_toReal_smul hH.meas.ennreal_ofReal (by simp),
      intervalIntegral.integral_of_le hu]
    --> ⊢ ∫ (x : ℝ) in Ioi 0, (ENNReal.ofReal (H x)).toReal • cdfN ν A g n (u - x) ∂volume = ∫ (x : ℝ) in Ioc 0 u, H x * cdfN ν A g n (u - x) ∂volume
    simp only [ENNReal.toReal_ofReal (hH.nonneg _), smul_eq_mul]
    --> ⊢ ∫ (x : ℝ) in Ioi 0, H x * cdfN ν A g n (u - x) ∂volume = …
    refine setIntegral_eq_of_subset_of_forall_sdiff_eq_zero measurableSet_Ioi Ioc_subset_Ioi_self
      fun a ha => ?_
    --> a : ℝ;  ha : a ∈ Ioi 0 \ Ioc 0 u  ⊢ H a * cdfN ν A g n (u - a) = 0
    rw [cdfN_neg ν hg0 n (sub_neg.2 (not_le.1 fun h => ha.2 ⟨ha.1, h⟩)), mul_zero]

theorem cdfN_eq (hA : MeasurableSet A) (hg : Measurable g) (hg0 : ∀ x, 0 ≤ g x) (hH : Dens H)
    (h : ∀ v, 0 ≤ v → ν.real {x | x ∉ A ∧ 0 < g x ∧ g x ≤ v} = ∫ a in (0 : ℝ)..v, H a) (n : ℕ)
    (hu : 0 ≤ u) :
    cdfN ν A g n u = ∑ k ∈ Finset.range (n + 1),
      (n.choose k : ℝ) * (convPow H k u * ν.real (A ∪ {x | 0 < g x})ᶜ ^ (n - k)) := by
  induction n generalizing u with
  --> ⊢ cdfN ν A g 0 u = ∑ k ∈ Finset.range (0 + 1), ↑(Nat.choose 0 k) * (convPow H k u * ν.real (A ∪ {x | 0 < g x})ᶜ ^ (0 - k))
  | zero => simp [cdfN, hu, convPow, measureReal_def]
  | succ n ih =>
    --> ih : ∀ {u : ℝ}, 0 ≤ u → cdfN ν A g n u = ∑ k ∈ Finset.range (n + 1), ↑(n.choose k) * (convPow H k u * ν.real (A ∪ {x | 0 < g x})ᶜ ^ (n - k))
    --> ⊢ cdfN ν A g (n + 1) u = ∑ k ∈ Finset.range (n + 1 + 1), ↑((n + 1).choose k) * (convPow H k u * ν.real (A ∪ {x | 0 < g x})ᶜ ^ (n + 1 - k))
    rw [cdfN_succ' ν hA hg hg0 hH h n hu]
    --> ⊢ ν.real (A ∪ {x | 0 < g x})ᶜ * cdfN ν A g n u + ∫ (a : ℝ) in 0..u, H a * cdfN ν A g n (u - a) = …
    generalize ν.real (A ∪ {x | 0 < g x})ᶜ = c at ih ⊢
    --> c : ℝ
    --> ih : ∀ {u : ℝ}, 0 ≤ u → cdfN ν A g n u = ∑ k ∈ Finset.range (n + 1), ↑(n.choose k) * (convPow H k u * c ^ (n - k))
    --> ⊢ c * cdfN ν A g n u + … = ∑ k ∈ Finset.range (n + 1 + 1), ↑((n + 1).choose k) * (convPow H k u * c ^ (n + 1 - k))
    rw [Finset.sum_choose_succ_mul (fun k j => convPow H k u * c ^ j)]
    --> ⊢ … = ∑ i ∈ Finset.range (n + 1), ↑(n.choose i) * (convPow H i u * c ^ (n + 1 - i)) + ∑ i ∈ Finset.range (n + 1), ↑(n.choose i) * (convPow H (i + 1) u * c ^ (n - i))
    congr 1
    --> ⊢ c * cdfN ν A g n u = ∑ i ∈ Finset.range (n + 1), ↑(n.choose i) * (convPow H i u * c ^ (n + 1 - i))
    · rw [ih hu, Finset.mul_sum]
      --> ⊢ ∑ i ∈ Finset.range (n + 1), c * (↑(n.choose i) * (convPow H i u * c ^ (n - i))) = …
      exact Finset.sum_congr rfl fun k hk => by
        --> k : ℕ;  hk : k ∈ Finset.range (n + 1)
        --> ⊢ c * (↑(n.choose k) * (convPow H k u * c ^ (n - k))) = ↑(n.choose k) * (convPow H k u * c ^ (n + 1 - k))
        rw [Nat.sub_add_comm (Finset.mem_range_succ_iff.1 hk)]; /-> ⊢ c * (↑(n.choose k) * (convPow H k u * c ^ (n - k))) = ↑(n.choose k) * (convPow H k u * c ^ (n - k + 1)) -/ ring
    --> ⊢ ∫ (a : ℝ) in 0..u, H a * cdfN ν A g n (u - a) = ∑ i ∈ Finset.range (n + 1), ↑(n.choose i) * (convPow H (i + 1) u * c ^ (n - i))
    · simp only [convPow, ← intervalIntegral.integral_mul_const,
        ← intervalIntegral.integral_const_mul]
      --> ⊢ … = ∑ x ∈ Finset.range (n + 1), ∫ (x_1 : ℝ) in 0..u, ↑(n.choose x) * (H x_1 * convPow H x (u - x_1) * c ^ (n - x))
      rw [← intervalIntegral.integral_finsetSum fun k _ =>
        ((intervalIntegrable_of_mono hH (convPow_mono hH k) hu le_rfl).mul_const _).const_mul _]
      --> ⊢ … = ∫ (x : ℝ) in 0..u, ∑ i ∈ Finset.range (n + 1), ↑(n.choose i) * (H x * convPow H i (u - x) * c ^ (n - i))
      refine intervalIntegral.integral_congr fun a ha => ?_
      --> a : ℝ;  ha : a ∈ uIcc 0 u
      --> ⊢ H a * cdfN ν A g n (u - a) = ∑ i ∈ Finset.range (n + 1), ↑(n.choose i) * (H a * convPow H i (u - a) * c ^ (n - i))
      rw [uIcc_of_le hu] at ha
      --> ha : a ∈ Icc 0 u
      simp only [ih (sub_nonneg.2 ha.2), Finset.mul_sum]
      --> ⊢ ∑ i ∈ Finset.range (n + 1), H a * (↑(n.choose i) * (convPow H i (u - a) * c ^ (n - i))) = …
      exact Finset.sum_congr rfl fun k _ => by ring

theorem cdf_eq (hA : MeasurableSet A) (hg : Measurable g) (hg0 : ∀ x, 0 ≤ g x) (hH : Dens H)
    (h : ∀ v, 0 ≤ v → ν.real {x | x ∉ A ∧ 0 < g x ∧ g x ≤ v} = ∫ a in (0 : ℝ)..v, H a)
    (hu : 0 ≤ u) :
    (poi ν).real {c | (∀ i, c.2 i ∉ A) ∧ ∑ i, g (c.2 i) ≤ u} =
      exp (-ν.real (A ∪ {x | 0 < g x})) * expConv H u := by
  have hP : MeasurableSet {x | 0 < g x} := hg measurableSet_Ioi
  have m : MeasurableSet {c : Conf X | (∀ i, c.2 i ∉ A) ∧ ∑ i, g (c.2 i) ≤ u} :=
    measurableSet_conf fun n => measurable_cdfN hA hg n u
  have s : Summable fun n => ‖convPow H n u / (n ! : ℝ)‖ :=
    (hasSum_exp u).summable.of_nonneg_of_le (fun _ => norm_nonneg _) fun n => by
      --> n : ℕ  ⊢ ‖convPow H n u / ↑n !‖ ≤ u ^ n / ↑n !
      rw [norm_div, Real.norm_natCast]
      --> ⊢ ‖convPow H n u‖ / ↑n ! ≤ u ^ n / ↑n !
      gcongr
      --> ⊢ ‖convPow H n u‖ ≤ u ^ n
      exact norm_convPow_le hH n hu
  rw [poi_real_eq ν m ((hasSum_sum_range_mul_of_summable_norm s
    (hasSum_exp (ν.real (A ∪ {x | 0 < g x})ᶜ)).summable.norm).congr_fun fun n => ?_)]
  --> ⊢ rexp (-ν.real univ) * ((∑' (n : ℕ), convPow H n u / ↑n !) * ∑' (n : ℕ), ν.real (A ∪ {x | 0 < g x})ᶜ ^ n / ↑n !) = …
  · rw [(hasSum_exp _).tsum_eq, measureReal_compl (hA.union hP), exp_sub, exp_neg, exp_neg, expConv]
    --> ⊢ (rexp (ν.real univ))⁻¹ * ((∑' (n : ℕ), convPow H n u / ↑n !) * (rexp (ν.real univ) / rexp (ν.real (A ∪ {x | 0 < g x})))) = (rexp (ν.real (A ∪ {x | 0 < g x})))⁻¹ * ∑' (n : ℕ), convPow H n u / ↑n !
    field_simp
  --> n : ℕ
  --> ⊢ (Measure.pi fun x => ν).real {z | ⟨n, z⟩ ∈ …} / ↑n ! = ∑ k ∈ Finset.range (n + 1), convPow H k u / ↑k ! * (ν.real (A ∪ {x | 0 < g x})ᶜ ^ (n - k) / ↑(n - k)!)
  · change cdfN ν A g n u / _ = _
    --> ⊢ cdfN ν A g n u / ↑n ! = …
    rw [cdfN_eq ν hA hg hg0 hH h n hu, Finset.sum_div]
    --> ⊢ ∑ i ∈ Finset.range (n + 1), ↑(n.choose i) * (convPow H i u * ν.real (A ∪ {x | 0 < g x})ᶜ ^ (n - i)) / ↑n ! = …
    refine Finset.sum_congr rfl fun k hk => ?_
    --> k : ℕ;  hk : k ∈ Finset.range (n + 1)
    --> ⊢ ↑(n.choose k) * (convPow H k u * …) / ↑n ! = convPow H k u / ↑k ! * (ν.real (A ∪ {x | 0 < g x})ᶜ ^ (n - k) / ↑(n - k)!)
    rw [Nat.cast_choose ℝ (Finset.mem_range_succ_iff.1 hk)]
    --> ⊢ ↑n ! / (↑k ! * ↑(n - k)!) * … / ↑n ! = …
    field_simp

end St.Rde

end

section -- St.Poisson


/-! # Interface: general facts about Poisson processes (owner: helper5) -/

namespace St

open Real Set MeasureTheory

variable {X : Type*} [MeasurableSpace X] (ν : Measure X) [IsFiniteMeasure ν] {A : Set X}

theorem poi_void (hA : MeasurableSet A) :
    (poi ν).real {c | ∀ i, c.2 i ∉ A} = exp (-ν.real A) := Rde.void ν hA

/-- The distribution function of a compound Poisson variable, with no point in `A`. -/
theorem poi_cdf (hA : MeasurableSet A) {g : X → ℝ} (hg : Measurable g) (hg0 : ∀ x, 0 ≤ g x)
    {H : ℝ → ℝ} (hH : Dens H)
    (h : ∀ v, 0 ≤ v → ν.real {x | x ∉ A ∧ 0 < g x ∧ g x ≤ v} = ∫ a in (0 : ℝ)..v, H a)
    {u : ℝ} (hu : 0 ≤ u) :
    (poi ν).real {c | (∀ i, c.2 i ∉ A) ∧ ∑ i, g (c.2 i) ≤ u} =
      exp (-ν.real (A ∪ {x | 0 < g x})) * expConv H u := Rde.cdf_eq ν hA hg hg0 hH h hu

end St

end

section -- St.RDE.Prob



/-! # Probabilities of events about the children of a vertex -/

namespace St.Rde

open Real Set MeasureTheory

noncomputable section

/-- The probability of an event about the children. -/
def Pr (μ : Measure KS) (E : Conf (ℝ × KS) → Prop) : ℝ := (poi (child μ)).real {c | E c}

/-- The probability of an event about the kind and the children. -/
def PP (μ : Measure KS) (E : Kind → Conf (ℝ × KS) → Prop) : ℝ := ∑ k : Kind, k.prob * Pr μ (E k)

/-- Every child is further away than its threshold. -/
def Above {ι : Type*} (s : KS → ℝ) (z : ι → ℝ × KS) : Prop := ∀ i, s (z i).2 < (z i).1

/-- All costs are positive. -/
def Pos {ι : Type*} (z : ι → ℝ × KS) : Prop := ∀ i, 0 < (z i).1

/-- The total gain from the children. -/
def gain {ι : Type*} [Fintype ι] (x : KS → ℝ) (z : ι → ℝ × KS) : ℝ :=
  ∑ i, max (x (z i).2 - (z i).1) 0

end

/-- A measurable function with values in `[0, lam]`. -/
structure Bdd (s : KS → ℝ) : Prop where
  meas : Measurable s
  mem : ∀ S, s S ∈ Icc 0 lam

theorem bdd_xm : Bdd KS.xm := ⟨KS.continuous_xm.measurable, KS.xm_mem⟩

theorem bdd_xp : Bdd KS.xp := ⟨KS.continuous_xp.measurable, KS.xp_mem⟩

theorem Bdd.max {s x : KS → ℝ} (hx : Bdd x) (hs : Bdd s) : Bdd fun S => max (x S) (s S) :=
  ⟨hx.meas.max hs.meas, fun S => ⟨le_max_of_le_left (hx.mem S).1, max_le (hx.mem S).2 (hs.mem S).2⟩⟩

theorem gain_nonneg {ι : Type*} [Fintype ι] (x : KS → ℝ) (z : ι → ℝ × KS) : 0 ≤ gain x z :=
  Finset.sum_nonneg fun _ _ => le_max_right _ _

theorem measurable_gain {n : ℕ} {x : KS → ℝ} (hx : Measurable x) :
    Measurable fun z : Fin n → ℝ × KS => gain x z := by
  unfold gain; /-> ⊢ Measurable fun z => ∑ i, max (x (z i).2 - (z i).1) 0 -/ fun_prop

theorem measurable_above {n : ℕ} {s : KS → ℝ} (hs : Measurable s) :
    Measurable fun z : Fin n → ℝ × KS => Above s z :=
  .forall fun i => Measurable.lt (by fun_prop) (by fun_prop)

variable {μ : Measure KS} [IsProbabilityMeasure μ] {E E' : Conf (ℝ × KS) → Prop}
  {K K' : Kind → Conf (ℝ × KS) → Prop} {s x : KS → ℝ} {H : ℝ → ℝ} {t u : ℝ}

theorem Bdd.integrable (hs : Bdd s) : Integrable s μ :=
  Integrable.of_mem_Icc 0 lam hs.meas.aemeasurable (.of_forall hs.mem)

omit [IsProbabilityMeasure μ] in
theorem ae_child : ∀ᵐ x ∂child μ, x.1 ∈ Ioc 0 lam :=
  Measure.quasiMeasurePreserving_fst.ae (ae_restrict_mem measurableSet_Ioc)

theorem Pr_mono (h : ∀ c, Pos c.2 → E c → E' c) : Pr μ E ≤ Pr μ E' := by
  refine ENNReal.toReal_mono (measure_ne_top _ _) (measure_mono_ae ?_)
  --> ⊢ {c | E c} ≤ᵐ[poi (child μ)] {c | E' c}
  filter_upwards [ae_poi _ ae_child] with c hc
  --> c : Conf (ℝ × KS);  hc : ∀ (i : Fin c.fst), (c.snd i).1 ∈ Ioc 0 lam  ⊢ {c | E c} c ≤ {c | E' c} c
  exact h c fun i => (hc i).1

theorem Pr_congr (h : ∀ c, Pos c.2 → (E c ↔ E' c)) : Pr μ E = Pr μ E' :=
  le_antisymm (Pr_mono fun c hc => (h c hc).1) (Pr_mono fun c hc => (h c hc).2)

omit [IsProbabilityMeasure μ] in
theorem Pr_nonneg : 0 ≤ Pr μ E := measureReal_nonneg

theorem Pr_le_one : Pr μ E ≤ 1 := measureReal_le_one

omit [IsProbabilityMeasure μ] in
@[simp] theorem Pr_false : Pr μ (fun _ => False) = 0 := by simp [Pr]

@[simp] theorem Pr_true : Pr μ (fun _ => True) = 1 := by simp [Pr]

theorem PP_mono (h : ∀ k c, Pos c.2 → K k c → K' k c) : PP μ K ≤ PP μ K' :=
  Finset.sum_le_sum fun k _ => mul_le_mul_of_nonneg_left (Pr_mono (h k)) k.prob_pos.le

theorem PP_congr (h : ∀ k c, Pos c.2 → (K k c ↔ K' k c)) : PP μ K = PP μ K' :=
  Finset.sum_congr rfl fun k _ => by rw [Pr_congr (h k)]

omit [IsProbabilityMeasure μ] in
theorem PP_nonroot (ht : t ∈ Ico 0 lam) :
    PP μ (fun k c => t < k.msg.M ∧ E c) = exp (-eps) * Pr μ E := by
  simp [PP, Kind.sum_univ, ht.2, ht.1.not_gt, Kind.prob]
  --> ⊢ ((4⁻¹ * rexp (-eps) * Pr μ fun c => E c) + 3 / 4 * rexp (-eps) * Pr μ fun c => E c) = rexp (-eps) * Pr μ E
  ring

omit [IsProbabilityMeasure μ] in
theorem PP_steiner : PP μ (fun k c => k = .steiner ∧ E c) = bb eps * Pr μ E := by
  simp [PP, Kind.sum_univ, Kind.prob, bb]

theorem stat (hμ : step μ = μ) {p : KS → Prop} (hp : Measurable p) :
    μ.real {S | p S} = PP μ fun k c => p (parent k.msg c.2) := by
  conv_lhs => rw [← hμ, step_real]
  --> ⊢ ∑ k, k.prob * (stepAt k μ).real {S | p S} = PP μ fun k c => p (parent k.msg c.snd)
  simp only [stepAt_real _ _ hp.setOf]
  --> ⊢ ∑ x, x.prob * (poi (child μ)).real {c | parent x.msg c.snd ∈ {S | p S}} = …
  rfl

theorem child_real {A : Set (ℝ × KS)} (hA : MeasurableSet A) :
    (child μ).real A = ∫ S, volume.real ({w | (w, S) ∈ A} ∩ Ioc 0 lam) ∂μ := by
  rw [measureReal_def, Measure.prod_apply_symm hA, ← integral_toReal
    (measurable_measure_prodMk_right hA).aemeasurable (.of_forall fun _ => measure_lt_top _ _)]
  --> ⊢ ∫ (a : KS), ((volume.restrict (Ioc 0 lam)) ((fun x => (x, a)) ⁻¹' A)).toReal ∂μ = …
  simp only [Measure.restrict_apply' measurableSet_Ioc]
  --> ⊢ ∫ (a : KS), (volume ((fun x => (x, a)) ⁻¹' A ∩ Ioc 0 lam)).toReal ∂μ = …
  rfl

theorem volume_real_between {A : Set ℝ} {a l : ℝ} (hl : 0 ≤ l) (h1 : Ioo a (a + l) ⊆ A)
    (h2 : A ⊆ Icc a (a + l)) : volume.real A = l := by
  have : volume A = .ofReal l :=
    le_antisymm (by simpa using measure_mono (μ := volume) h2)
      (by simpa using measure_mono (μ := volume) h1)
  rw [measureReal_def, this, ENNReal.toReal_ofReal hl]

/-- The probability that no cost is in `(a, a + s]`. -/
theorem Pr_avoid {ok : ℝ × KS → Prop} (hok : Measurable ok) (a : KS → ℝ)
    (h0 : ∀ S, 0 ≤ a S ∧ 0 ≤ s S ∧ a S + s S ≤ lam)
    (h : ∀ w S, 0 < w → (ok (w, S) ↔ w ≤ a S ∨ a S + s S < w)) :
    Pr μ (fun c => ∀ i, ok (c.2 i)) = exp (-∫ S, s S ∂μ) := by
  have h1 := poi_void (child μ) hok.not.setOf
  --> h1 : (poi (child μ)).real {c | ∀ (i : Fin c.fst), c.snd i ∉ {a | ¬ok a}} = rexp (-(child μ).real {a | ¬ok a})
  simp only [mem_ofPred_eq, not_not] at h1
  --> h1 : (poi (child μ)).real {c | ∀ (i : Fin c.fst), ok (c.snd i)} = rexp (-(child μ).real {a | ¬ok a})
  rw [Pr, h1, child_real hok.not.setOf]
  --> ⊢ rexp (-∫ (S : KS), volume.real ({w | (w, S) ∈ {a | ¬ok a}} ∩ Ioc 0 lam) ∂μ) = rexp (-∫ (S : KS), s S ∂μ)
  congr 3; ext S
  --> S : KS  ⊢ volume.real ({w | (w, S) ∈ {a | ¬ok a}} ∩ Ioc 0 lam) = s S
  have := h0 S
  --> this : 0 ≤ a S ∧ 0 ≤ s S ∧ a S + s S ≤ lam
  refine volume_real_between (a := a S) this.2.1 (fun w => ?_) fun w => ?_ <;>
    · have := h w S
      simp only [mem_inter_iff, mem_ofPred_eq, mem_Ioo, mem_Ioc, mem_Icc]
      clear h h0 h1
      grind

theorem Pr_above (hs : Bdd s) : Pr μ (fun c => Above s c.2) = exp (-∫ S, s S ∂μ) :=
  Pr_avoid (ok := fun p => s p.2 < p.1) ((hs.meas.comp measurable_snd).lt measurable_fst)
    (fun _ => 0) (fun S => by simpa using hs.mem S) fun w S hw => by simp [hw.not_ge]

theorem Pr_cdf {ok : ℝ × KS → Prop} (hok : Measurable ok) (hx : Bdd x)
    (h0 : ∀ w S, x S < w → ok (w, S)) (hH : Dens H)
    (h : ∀ᵐ g, 0 < g → H g = μ.real {S | g < x S ∧ ok (x S - g, S)}) (hu : 0 ≤ u) :
    Pr μ (fun c => (∀ i, ok (c.2 i)) ∧ gain x c.2 ≤ u) = exp (-∫ S, x S ∂μ) * expConv H u := by
  have hm := hx.meas
  --> hm : Measurable x
  have hg : Measurable fun p : ℝ × KS => max (x p.2 - p.1) 0 := by fun_prop
  have h1 := poi_cdf (child μ) hok.not.setOf hg (fun _ => le_max_right _ _) hH (fun v hv => ?_) hu
  --> h1 : (poi (child μ)).real {c | (∀ (i : Fin c.fst), c.snd i ∉ {a | ¬ok a}) ∧ ∑ i, max (x (c.snd i).2 - (c.snd i).1) 0 ≤ u} = rexp (-(child μ).real ({a | ¬ok a} ∪ {x_1 | 0 < max (x x_1.2 - x_1.1) 0})) * expConv H u
  · simp only [mem_ofPred_eq, not_not] at h1
    --> h1 : (poi (child μ)).real {c | (∀ (i : Fin c.fst), ok (c.snd i)) ∧ …} = …
    refine h1.trans ?_
    --> ⊢ rexp (-(child μ).real ({a | ¬ok a} ∪ {x_1 | 0 < max (x x_1.2 - x_1.1) 0})) * expConv H u = …
    rw [child_real (hok.not.setOf.union (measurableSet_lt measurable_const hg))]
    --> ⊢ rexp (-∫ (S : KS), volume.real ({w | (w, S) ∈ {a | ¬ok a} ∪ {a | 0 < max (x a.2 - a.1) 0}} ∩ Ioc 0 lam) ∂μ) * expConv H u = …
    congr 4; ext S
    --> S : KS  ⊢ volume.real ({w | (w, S) ∈ {a | ¬ok a} ∪ {a | 0 < max (x a.2 - a.1) 0}} ∩ Ioc 0 lam) = x S
    obtain ⟨h2, h3⟩ := hx.mem S
    --> h2 : 0 ≤ x S;  h3 : x S ≤ lam
    refine volume_real_between (a := 0) h2 (fun w => ?_) fun w => ?_ <;>
      · have := h0 w S
        simp only [mem_inter_iff, mem_union, mem_ofPred_eq, mem_Ioo, mem_Ioc, mem_Icc]
        clear h h0 h1
        grind
  --> v : ℝ;  hv : 0 ≤ v
  --> ⊢ (child μ).real {x_1 | x_1 ∉ {a | ¬ok a} ∧ 0 < max (x x_1.2 - x_1.1) 0 ∧ max (x x_1.2 - x_1.1) 0 ≤ v} = ∫ (a : ℝ) in 0..v, H a
  · rw [intervalIntegral.integral_congr_ae (h.mono fun g hg hg' => hg (uIoc_of_le hv ▸ hg').1),
      layer_cake μ (p := fun S g => g < x S ∧ ok (x S - g, S))
        (Measurable.setOf (by fun_prop)) hv,
      child_real (Measurable.setOf (by simp only [mem_ofPred_eq]; /-> ⊢ Measurable fun x_1 => ¬¬ok x_1 ∧ 0 < max (x x_1.2 - x_1.1) 0 ∧ max (x x_1.2 - x_1.1) 0 ≤ v -/ fun_prop))]
    --> ⊢ ∫ (S : KS), volume.real ({w | (w, S) ∈ {a | a ∉ {a | ¬ok a} ∧ 0 < max (x a.2 - a.1) 0 ∧ max (x a.2 - a.1) 0 ≤ v}} ∩ Ioc 0 lam) ∂μ = ∫ (x_1 : KS), volume.real ({u | u < x x_1 ∧ ok (x x_1 - u, x_1)} ∩ Ioc 0 v) ∂μ
    congr 1; ext S
    --> S : KS  ⊢ … = volume.real ({u | u < x S ∧ ok (x S - u, S)} ∩ Ioc 0 v)
    rw [measureReal_def, measureReal_def, ← MeasurePreserving.measure_preimage_equiv
      (f := MeasurableEquiv.subLeft (x S)) (Measure.measurePreserving_sub_left volume (x S))]
    --> ⊢ (volume (⇑(MeasurableEquiv.subLeft (x S)) ⁻¹' …)).toReal = (volume …).toReal
    congr 2; ext g
    --> g : ℝ  ⊢ g ∈ ⇑(MeasurableEquiv.subLeft (x S)) ⁻¹' … ↔ g ∈ {u | u < x S ∧ ok (x S - u, S)} ∩ Ioc 0 v
    obtain ⟨h2, h3⟩ := hx.mem S
    --> h2 : 0 ≤ x S;  h3 : x S ≤ lam
    change (¬¬ok (x S - g, S) ∧ 0 < max (x S - (x S - g)) 0 ∧ max (x S - (x S - g)) 0 ≤ v) ∧
      0 < x S - g ∧ x S - g ≤ lam ↔ (g < x S ∧ ok (x S - g, S)) ∧ 0 < g ∧ g ≤ v
    clear h h0
    grind

theorem Pr_gain (hs : Bdd s) (hx : Bdd x) (hH : Dens H)
    (h : ∀ g, 0 < g → H g = μ.real {S | s S + g < x S}) (hu : 0 ≤ u) :
    Pr μ (fun c => Above s c.2 ∧ gain x c.2 ≤ u) =
      exp (-∫ S, max (x S) (s S) ∂μ) * expConv H u := by
  rw [← Pr_cdf (ok := fun p => s p.2 < p.1) ((hs.meas.comp measurable_snd).lt measurable_fst)
    (hx.max hs) (fun w S hw => (le_max_right _ _).trans_lt hw) hH (.of_forall fun g hg => ?_) hu]
  --> ⊢ … = Pr μ fun c => (∀ (i : Fin c.fst), s (c.snd i).2 < (c.snd i).1) ∧ gain (fun S => max (x S) (s S)) c.snd ≤ u
  · refine Pr_congr fun c _ => and_congr_right fun hc => ?_
    --> c : Conf (ℝ × KS);  x✝ : Pos c.snd;  hc : Above s c.snd
    --> ⊢ gain x c.snd ≤ u ↔ gain (fun S => max (x S) (s S)) c.snd ≤ u
    rw [gain, gain, Finset.sum_congr rfl fun i _ => ?_]
    --> i : Fin c.fst;  x✝ : i ∈ Finset.univ
    --> ⊢ max (x (c.snd i).2 - (c.snd i).1) 0 = max (max (x (c.snd i).2) (s (c.snd i).2) - (c.snd i).1) 0
    have := hc i
    --> this : s (c.snd i).2 < (c.snd i).1
    clear h
    grind
  --> g : ℝ;  hg : 0 < g
  --> ⊢ H g = μ.real {S | g < max (x S) (s S) ∧ s (max (x S) (s S) - g, S).2 < (max (x S) (s S) - g, S).1}
  · rw [h g hg]
    --> ⊢ μ.real {S | s S + g < x S} = …
    congr 2; ext S
    --> S : KS
    --> ⊢ s S + g < x S ↔ g < max (x S) (s S) ∧ s (max (x S) (s S) - g, S).2 < (max (x S) (s S) - g, S).1
    have := (hs.mem S).1
    --> this : 0 ≤ s S
    clear h
    grind

theorem integral_max (hs : Bdd s) (hx : Bdd x)
    (h : ∀ g, 0 < g → H g = μ.real {S | s S + g < x S}) :
    ∫ S, max (x S) (s S) ∂μ = ∫ S, s S ∂μ + ∫ g in (0 : ℝ)..lam, H g := by
  have h1 : ∫ g in (0 : ℝ)..lam, H g = ∫ g in (0 : ℝ)..lam, tailP μ (fun S => x S - s S) g := by
    refine intervalIntegral.integral_congr_ae (.of_forall fun g hg => ?_)
    --> g : ℝ;  hg : g ∈ uIoc 0 lam  ⊢ H g = tailP μ (fun S => x S - s S) g
    rw [h g (uIoc_of_le lam_pos.le ▸ hg).1, tailP]
    --> ⊢ μ.real {S | s S + g < x S} = μ.real {S | g < x S - s S}
    simp only [lt_sub_iff_add_lt']
  rw [h1, integral_tailP (f := fun S => x S - s S) (hx.meas.sub hs.meas)
    (fun S => by linarith [(hx.mem S).2, (hs.mem S).1]) lam_pos.le, ← sub_eq_iff_eq_add',
    ← integral_sub (hx.max hs).integrable hs.integrable]
  --> ⊢ ∫ (a : KS), max (x a) (s a) - s a ∂μ = ∫ (S : KS), max (x S - s S - 0) 0 ∂μ
  congr 1; ext S
  --> S : KS  ⊢ max (x S) (s S) - s S = max (x S - s S - 0) 0
  clear h h1
  grind

end St.Rde

end

section -- St.RDE.Det


/-! # Deterministic facts about the set of messages of a parent -/

namespace St.Rde

open Real Set MeasureTheory KS

noncomputable section

/-- A child has `m ≤ t` for all choices iff its cost is at most this. -/
def sp (t : ℝ) (S : KS) : ℝ := if Mp S ≤ t then t - yp S else 0

/-- A child has `m̃ ≤ t` iff its cost is at most this. -/
def st (t : ℝ) (S : KS) : ℝ := if Mt S ≤ t then t - ym S else 0

/-- A child has `m ≤ t` for some choice iff its cost is at most this. -/
def sm (t : ℝ) (S : KS) : ℝ := sSup ((fun ξ : Msg => t - ξ.y) '' (S ∩ {ξ | ξ.M ≤ t}))

/-- The greatest `x` above the level `t`. -/
def xa (t : ℝ) (S : KS) : ℝ := sSup (Msg.x '' (S ∩ {ξ | t < ξ.M}))

/-- The gain from the children other than `k`. -/
def rest {ι : Type*} [Fintype ι] (x : KS → ℝ) (z : ι → ℝ × KS) (k : ι) : ℝ :=
  gain x z - max (x (z k).2 - (z k).1) 0

end

variable {t u w g : ℝ} {S : KS} {ξ₀ η ζ : Msg}

theorem y_eq (ξ : Msg) : ξ.y = ξ.M - ξ.x := rfl

theorem Mt_eq (S : KS) : Mt S = xp S + ym S := rfl

theorem bdd_sp (ht : t ∈ Ico 0 lam) : Bdd (sp t) := by
  refine ⟨.ite (measurableSet_le (by fun_prop) (by fun_prop)) (by fun_prop) (by fun_prop),
    fun S => ?_⟩
  --> S : KS  ⊢ sp t S ∈ Icc 0 lam
  have := yp_le_Mp S
  --> this : S.yp ≤ S.Mp
  have := (yp_mem S).1
  --> this : 0 ≤ S.yp
  unfold sp; /-> ⊢ (if S.Mp ≤ t then t - S.yp else 0) ∈ Icc 0 lam -/ grind

theorem bdd_st (ht : t ∈ Ico 0 lam) : Bdd (st t) := by
  refine ⟨.ite (measurableSet_le (by fun_prop) (by fun_prop)) (by fun_prop) (by fun_prop),
    fun S => ?_⟩
  --> S : KS  ⊢ st t S ∈ Icc 0 lam
  have := Mt_eq S
  --> this : S.Mt = S.xp + S.ym
  have := (xp_mem S).1
  --> this : 0 ≤ S.xp
  have := (ym_mem S).1
  --> this : 0 ≤ S.ym
  unfold st; /-> ⊢ (if S.Mt ≤ t then t - S.ym else 0) ∈ Icc 0 lam -/ grind

theorem sp_lt_iff (hw : 0 < w) : sp t S < w ↔ t < max (w + yp S) (Mp S) := by
  unfold sp; /-> ⊢ (if S.Mp ≤ t then t - S.yp else 0) < w ↔ t < max (w + S.yp) S.Mp -/ grind

theorem sp_lt_iff' (hw : 0 < w) : sp t S < w ↔ ∃ ξ ∈ S, t < max (w + ξ.y) ξ.M := by
  simp only [sp_lt_iff hw, lt_max_iff, ← sub_lt_iff_lt_add', yp, Mp, lt_hi_iff Msg.continuous_y,
    lt_hi_iff Msg.continuous_M, and_or_left, exists_or]

theorem st_lt_iff (hw : 0 < w) : st t S < w ↔ t < w + ym S + max (xp S - w) 0 := by
  unfold st Mt; /-> ⊢ (if S.xp + S.ym ≤ t then t - S.ym else 0) < w ↔ t < w + S.ym + max (S.xp - w) 0 -/ grind

theorem isCompact_sm (t : ℝ) (S : KS) :
    IsCompact ((fun ξ : Msg => t - ξ.y) '' (S ∩ {ξ | ξ.M ≤ t})) :=
  (S.isCompact.inter_right (isClosed_le (by fun_prop) (by fun_prop))).image (by fun_prop)

theorem sm_eq_zero (h : t < Mm S) : sm t S = 0 := by
  have : (S : Set Msg) ∩ {ξ | ξ.M ≤ t} = ∅ :=
    eq_empty_of_forall_notMem fun ξ h' => h.not_ge ((Mm_le h'.1).trans h'.2)
  simp [sm, this]

theorem le_sm (h : η ∈ S) (h' : η.M ≤ t) : t - η.y ≤ sm t S :=
  le_csSup (isCompact_sm t S).bddAbove ⟨η, ⟨h, h'⟩, rfl⟩

theorem exists_sm (h : Mm S ≤ t) : ∃ ξ ∈ S, ξ.M ≤ t ∧ t - ξ.y = sm t S := by
  obtain ⟨η, hη⟩ := (lo_le_iff Msg.continuous_M).1 h
  --> η : Msg;  hη : η ∈ S ∧ η.M ≤ t
  obtain ⟨ξ, h1, h2⟩ := (isCompact_sm t S).sSup_mem ⟨_, η, hη, rfl⟩
  --> ξ : Msg;  h1 : ξ ∈ ↑S ∩ {ξ | ξ.M ≤ t}
  --> h2 : (fun ξ => t - ξ.y) ξ = sSup ((fun ξ => t - ξ.y) '' (↑S ∩ {ξ | ξ.M ≤ t}))
  exact ⟨ξ, h1.1, h1.2, h2⟩

theorem sm_mem (ht : 0 ≤ t) (S : KS) : sm t S ∈ Icc 0 t := by
  rcases lt_or_ge t (Mm S) with h | h
  --> h : t < S.Mm
  · simp [sm_eq_zero h, ht]
  --> h : S.Mm ≤ t
  · obtain ⟨ξ, -, h1, h2⟩ := exists_sm h
    --> ξ : Msg;  h1 : ξ.M ≤ t;  h2 : t - ξ.y = sm t S
    constructor <;> linarith [ξ.y_nonneg, ξ.y_le]

theorem le_sm_iff (hw : 0 < w) : w ≤ sm t S ↔ ∃ ξ ∈ S, max (w + ξ.y) ξ.M ≤ t := by
  constructor
  --> ⊢ w ≤ sm t S → ∃ ξ ∈ S, max (w + ξ.y) ξ.M ≤ t
  · intro h
    --> h : w ≤ sm t S
    obtain ⟨ξ, h1, h2, h3⟩ := exists_sm (t := t) (S := S)
      (not_lt.1 fun h' => by linarith [sm_eq_zero h'])
    --> ξ : Msg;  h1 : ξ ∈ S;  h2 : ξ.M ≤ t;  h3 : t - ξ.y = sm t S
    exact ⟨ξ, h1, max_le (by linarith) h2⟩
  --> ⊢ (∃ ξ ∈ S, max (w + ξ.y) ξ.M ≤ t) → w ≤ sm t S
  · rintro ⟨ξ, h1, h2⟩
    --> ξ : Msg;  h1 : ξ ∈ S;  h2 : max (w + ξ.y) ξ.M ≤ t
    rw [max_le_iff] at h2
    --> h2 : w + ξ.y ≤ t ∧ ξ.M ≤ t
    linarith [le_sm h1 h2.2, h2.1]

theorem sm_lt_iff (hw : 0 < w) : sm t S < w ↔ ∀ ξ ∈ S, t < max (w + ξ.y) ξ.M := by
  rw [← not_le, le_sm_iff hw]
  --> ⊢ (¬∃ ξ ∈ S, max (w + ξ.y) ξ.M ≤ t) ↔ ∀ ξ ∈ S, t < max (w + ξ.y) ξ.M
  simp only [not_exists, not_and, not_le]

theorem bdd_sm (ht : t ∈ Ico 0 lam) : Bdd (sm t) := by
  refine ⟨measurable_of_Ici fun w => ?_, fun S => ⟨(sm_mem ht.1 S).1, (sm_mem ht.1 S).2.trans ht.2.le⟩⟩
  --> w : ℝ  ⊢ MeasurableSet (sm t ⁻¹' Ici w)
  rcases lt_or_ge 0 w with hw | hw
  --> hw : 0 < w
  · simp only [preimage, mem_Ici, le_sm_iff hw]
    --> ⊢ MeasurableSet {x | ∃ ξ ∈ x, max (w + ξ.y) ξ.M ≤ t}
    exact (isClosed_exists (isClosed_le (by fun_prop) (by fun_prop))).measurableSet
  --> hw : w ≤ 0
  · simp [preimage, fun S => hw.trans (sm_mem ht.1 S).1]

theorem xm_le_sm (h : Mm S ≤ t) : xm S ≤ sm t S := by
  obtain ⟨ξ, h1, h2, h3⟩ := exists_sm h
  --> ξ : Msg;  h1 : ξ ∈ S;  h2 : ξ.M ≤ t;  h3 : t - ξ.y = sm t S
  linarith [xm_le h1, y_eq ξ]

theorem le_xa (h : η ∈ S) (h' : t < η.M) : η.x ≤ xa t S :=
  le_csSup ⟨xp S, forall_mem_image.2 fun _ h => le_xp h.1⟩ ⟨η, ⟨h, h'⟩, rfl⟩

theorem xa_nonneg (t : ℝ) (S : KS) : 0 ≤ xa t S :=
  Real.sSup_nonneg (forall_mem_image.2 fun ξ _ => ξ.x_nonneg)

theorem lt_xa_iff (hg : 0 ≤ g) : g < xa t S ↔ ∃ ξ ∈ S, t < ξ.M ∧ g < ξ.x := by
  refine ⟨fun h => ?_, fun ⟨ξ, h1, h2, h3⟩ => h3.trans_le (le_xa h1 h2)⟩
  --> h : g < xa t S  ⊢ ∃ ξ ∈ S, t < ξ.M ∧ g < ξ.x
  contrapose! h
  --> h : ∀ ξ ∈ S, t < ξ.M → ξ.x ≤ g  ⊢ xa t S ≤ g
  exact Real.sSup_le (forall_mem_image.2 fun ξ h' => h ξ h'.1 h'.2) hg

theorem xa_eq_zero (h : Mp S ≤ t) : xa t S = 0 := by
  refine le_antisymm (not_lt.1 fun h' => ?_) (xa_nonneg t S)
  --> h' : 0 < xa t S  ⊢ False
  obtain ⟨ξ, h1, h2, -⟩ := (lt_xa_iff le_rfl).1 h'
  --> ξ : Msg;  h1 : ξ ∈ S;  h2 : t < ξ.M
  linarith [le_Mp h1]

theorem bdd_xa (t : ℝ) : Bdd (xa t) := by
  refine ⟨measurable_of_Ioi fun g => ?_, fun S => ⟨xa_nonneg t S,
    Real.sSup_le (forall_mem_image.2 fun ξ _ => ξ.x_le.trans ξ.M_le) lam_pos.le⟩⟩
  --> g : ℝ  ⊢ MeasurableSet (xa t ⁻¹' Ioi g)
  rcases le_or_gt 0 g with hg | hg
  --> hg : 0 ≤ g
  · simp only [preimage, mem_Ioi, lt_xa_iff hg]
    --> ⊢ MeasurableSet {x | ∃ ξ ∈ x, t < ξ.M ∧ g < ξ.x}
    exact (isOpen_exists ((isOpen_lt (by fun_prop) (by fun_prop)).and
      (isOpen_lt (by fun_prop) (by fun_prop)))).measurableSet
  --> hg : g < 0
  · simp [preimage, fun S => hg.trans_le (xa_nonneg t S)]

variable {ι : Type*} [Fintype ι] {z : ι → ℝ × KS}

theorem lt_Mm_parent (hz : Pos z) : t < Mm (parent ξ₀ z) ↔ t < ξ₀.M ∧ Above (sm t) z := by
  classical
  simp only [Mm, lt_lo_iff Msg.continuous_M, Above, sm_lt_iff (hz _)]
  --> ⊢ (∀ ξ ∈ parent ξ₀ z, t < ξ.M) ↔ t < ξ₀.M ∧ ∀ (i : ι), ∀ ξ ∈ (z i).2, t < max ((z i).1 + ξ.y) ξ.M
  constructor
  --> ⊢ (∀ ξ ∈ parent ξ₀ z, t < ξ.M) → t < ξ₀.M ∧ ∀ (i : ι), ∀ ξ ∈ (z i).2, t < max ((z i).1 + ξ.y) ξ.M
  · intro h
    --> h : ∀ ξ ∈ parent ξ₀ z, t < ξ.M
    choose ξ hξ using fun i => (z i).2.nonempty
    --> ξ : ι → Msg;  hξ : ∀ (i : ι), ξ i ∈ ↑(z i).2
    refine ⟨((Msg.lt_comb_M ..).1 (h _ (mem_parent.2 ⟨ξ, hξ, rfl⟩))).1, fun i η hη => ?_⟩
    --> i : ι;  η : Msg;  hη : η ∈ (z i).2  ⊢ t < max ((z i).1 + η.y) η.M
    simpa using ((Msg.lt_comb_M ..).1 (h _ (mem_parent.2 ⟨Function.update ξ i η,
      (Function.forall_update_iff ξ fun i η => η ∈ (z i).2).2 ⟨hη, fun j _ => hξ j⟩, rfl⟩))).2 i
  --> ⊢ (t < ξ₀.M ∧ ∀ (i : ι), ∀ ξ ∈ (z i).2, t < max ((z i).1 + ξ.y) ξ.M) → ∀ ξ ∈ parent ξ₀ z, t < ξ.M
  · intro h ζ hζ
    --> h : t < ξ₀.M ∧ ∀ (i : ι), ∀ ξ ∈ (z i).2, t < max ((z i).1 + ξ.y) ξ.M;  ζ : Msg;  hζ : ζ ∈ parent ξ₀ z
    --> ⊢ t < ζ.M
    obtain ⟨ξ, hξ, rfl⟩ := mem_parent.1 hζ
    --> ξ : ι → Msg;  hξ : ∀ (i : ι), ξ i ∈ (z i).2;  hζ : ξ₀.comb (fun i => (z i).1) ξ ∈ parent ξ₀ z
    --> ⊢ t < (ξ₀.comb (fun i => (z i).1) ξ).M
    exact (Msg.lt_comb_M ..).2 ⟨h.1, fun i => h.2 i _ (hξ i)⟩

theorem lt_Mp_parent (hz : Pos z) : t < Mp (parent ξ₀ z) ↔ t < ξ₀.M ∧ Above (sp t) z := by
  simp only [Mp, lt_hi_iff Msg.continuous_M, Above, sp_lt_iff' (hz _)]
  --> ⊢ (∃ ξ ∈ parent ξ₀ z, t < ξ.M) ↔ t < ξ₀.M ∧ ∀ (i : ι), ∃ ξ ∈ (z i).2, t < max ((z i).1 + ξ.y) ξ.M
  constructor
  --> ⊢ (∃ ξ ∈ parent ξ₀ z, t < ξ.M) → t < ξ₀.M ∧ ∀ (i : ι), ∃ ξ ∈ (z i).2, t < max ((z i).1 + ξ.y) ξ.M
  · rintro ⟨ζ, hζ, h⟩
    --> ζ : Msg;  hζ : ζ ∈ parent ξ₀ z;  h : t < ζ.M
    obtain ⟨ξ, hξ, rfl⟩ := mem_parent.1 hζ
    --> ξ : ι → Msg;  hξ : ∀ (i : ι), ξ i ∈ (z i).2;  hζ : ξ₀.comb (fun i => (z i).1) ξ ∈ parent ξ₀ z
    --> h : t < (ξ₀.comb (fun i => (z i).1) ξ).M
    rw [Msg.lt_comb_M] at h
    --> h : t < ξ₀.M ∧ ∀ (i : ι), t < max ((z i).1 + (ξ i).y) (ξ i).M
    exact ⟨h.1, fun i => ⟨_, hξ i, h.2 i⟩⟩
  --> ⊢ (t < ξ₀.M ∧ ∀ (i : ι), ∃ ξ ∈ (z i).2, t < max ((z i).1 + ξ.y) ξ.M) → ∃ ξ ∈ parent ξ₀ z, t < ξ.M
  · rintro ⟨h1, h2⟩
    --> h1 : t < ξ₀.M;  h2 : ∀ (i : ι), ∃ ξ ∈ (z i).2, t < max ((z i).1 + ξ.y) ξ.M
    choose ξ hξ h2 using h2
    --> ξ : ι → Msg;  hξ : ∀ (i : ι), ξ i ∈ (z i).2;  h2 : ∀ (i : ι), t < max ((z i).1 + (ξ i).y) (ξ i).M
    exact ⟨_, mem_parent.2 ⟨ξ, hξ, rfl⟩, (Msg.lt_comb_M ..).2 ⟨h1, h2⟩⟩

theorem exists_gain {x : KS → ℝ} (hx : ∀ S : KS, ∃ ξ ∈ S, ξ.x = x S) (ξ₀ : Msg)
    (z : ι → ℝ × KS) : ∃ ζ ∈ parent ξ₀ z, ζ.x = min ζ.M (ξ₀.x + gain x z) := by
  choose ξ h1 h2 using fun i => hx (z i).2
  --> ξ : ι → Msg;  h1 : ∀ (i : ι), ξ i ∈ (z i).2;  h2 : ∀ (i : ι), (ξ i).x = x (z i).2
  exact ⟨_, mem_parent.2 ⟨ξ, h1, rfl⟩, by rw [Msg.comb_x, gain]; /-> ⊢ min (ξ₀.comb (fun i => (z i).1) ξ).M (ξ₀.x + ∑ i, max ((ξ i).x - (z i).1) 0) = min (ξ₀.comb (fun i => (z i).1) ξ).M (ξ₀.x + ∑ i, max (x (z i).2 - (z i).1) 0) -/ simp only [h2]⟩

/-- Choose `η` for the child `k`, and maximise the other gains. -/
theorem exists_rest (ξ₀ : Msg) {k : ι} (hη : η ∈ (z k).2) :
    ∃ ζ ∈ parent ξ₀ z, ζ.M ≤ (z k).1 + η.y + max (η.x - (z k).1) 0 ∧
      ζ.x = min ζ.M (ξ₀.x + (max (η.x - (z k).1) 0 + rest xp z k)) := by
  classical
  choose ξ h1 h2 using fun i => exists_xp (z i).2
  --> ξ : ι → Msg;  h1 : ∀ (i : ι), ξ i ∈ (z i).2;  h2 : ∀ (i : ι), (ξ i).x = (z i).2.xp
  refine ⟨_, mem_parent.2 ⟨Function.update ξ k η,
    (Function.forall_update_iff ξ fun i η => η ∈ (z i).2).2 ⟨hη, fun j _ => h1 j⟩, rfl⟩,
    (Msg.comb_M_le _ _ _ k).trans (by rw [Msg.max_eq_add_gain, Function.update_self]), ?_⟩
  --> ⊢ (ξ₀.comb (fun i => (z i).1) (Function.update ξ k η)).x = min (ξ₀.comb (fun i => (z i).1) (Function.update ξ k η)).M …
  rw [Msg.comb_x, rest, gain, ← Finset.sum_erase_eq_sub (Finset.mem_univ k),
    ← Finset.add_sum_erase _ _ (Finset.mem_univ k), Function.update_self]
  --> ⊢ min … (ξ₀.x + (max (η.x - (z k).1) 0 + ∑ x ∈ Finset.univ.erase k, max ((Function.update ξ k η x).x - (z x).1) 0)) = min (ξ₀.comb (fun i => (z i).1) (Function.update ξ k η)).M (ξ₀.x + (max (η.x - (z k).1) 0 + ∑ x ∈ Finset.univ.erase k, max ((z x).2.xp - (z x).1) 0))
  congr 3
  --> ⊢ ∑ x ∈ Finset.univ.erase k, max ((Function.update ξ k η x).x - (z x).1) 0 = ∑ x ∈ Finset.univ.erase k, max ((z x).2.xp - (z x).1) 0
  exact Finset.sum_congr rfl fun i hi => by rw [Function.update_of_ne (Finset.ne_of_mem_erase hi), h2]

theorem sum_sub_le {f g : ι → ℝ} (h : ∀ i, f i ≤ g i) (k : ι) :
    ∑ i, f i - f k ≤ ∑ i, g i - g k := by
  classical
  simp only [← Finset.sum_erase_eq_sub (Finset.mem_univ k)]
  --> ⊢ ∑ i ∈ Finset.univ.erase k, f i ≤ ∑ i ∈ Finset.univ.erase k, g i
  exact Finset.sum_le_sum fun i _ => h i

theorem x_le_gain (h : ζ ∈ parent ξ₀ z) : ζ.x ≤ ξ₀.x + gain xp z := by
  obtain ⟨ξ, hξ, rfl⟩ := mem_parent.1 h
  --> ξ : ι → Msg;  hξ : ∀ (i : ι), ξ i ∈ (z i).2;  h : ξ₀.comb (fun i => (z i).1) ξ ∈ parent ξ₀ z
  --> ⊢ (ξ₀.comb (fun i => (z i).1) ξ).x ≤ ξ₀.x + gain xp z
  rw [Msg.comb_x, gain]
  --> ⊢ min (ξ₀.comb (fun i => (z i).1) ξ).M (ξ₀.x + ∑ i, max ((ξ i).x - (z i).1) 0) ≤ ξ₀.x + ∑ i, max ((z i).2.xp - (z i).1) 0
  refine min_le_of_right_le ?_
  --> ⊢ ξ₀.x + ∑ i, max ((ξ i).x - (z i).1) 0 ≤ ξ₀.x + ∑ i, max ((z i).2.xp - (z i).1) 0
  gcongr with i
  --> i : ι;  a✝ : i ∈ Finset.univ  ⊢ (ξ i).x ≤ (z i).2.xp
  exact le_xp (hξ i)

theorem gain_le_x (h : ζ ∈ parent ξ₀ z) : min ζ.M (ξ₀.x + gain xm z) ≤ ζ.x := by
  obtain ⟨ξ, hξ, rfl⟩ := mem_parent.1 h
  --> ξ : ι → Msg;  hξ : ∀ (i : ι), ξ i ∈ (z i).2;  h : ξ₀.comb (fun i => (z i).1) ξ ∈ parent ξ₀ z
  --> ⊢ min (ξ₀.comb (fun i => (z i).1) ξ).M (ξ₀.x + gain xm z) ≤ (ξ₀.comb (fun i => (z i).1) ξ).x
  rw [Msg.comb_x, gain]
  --> ⊢ min (ξ₀.comb (fun i => (z i).1) ξ).M (ξ₀.x + ∑ i, max ((z i).2.xm - (z i).1) 0) ≤ min (ξ₀.comb (fun i => (z i).1) ξ).M (ξ₀.x + ∑ i, max ((ξ i).x - (z i).1) 0)
  gcongr with i
  --> i : ι;  a✝ : i ∈ Finset.univ  ⊢ (z i).2.xm ≤ (ξ i).x
  exact xm_le (hξ i)

theorem x_le_gain_xa (h : ζ ∈ parent ξ₀ z) (ht : t < ζ.M) : ζ.x ≤ ξ₀.x + gain (xa t) z := by
  obtain ⟨ξ, hξ, rfl⟩ := mem_parent.1 h
  --> ξ : ι → Msg;  hξ : ∀ (i : ι), ξ i ∈ (z i).2;  h : ξ₀.comb (fun i => (z i).1) ξ ∈ parent ξ₀ z
  --> ht : t < (ξ₀.comb (fun i => (z i).1) ξ).M  ⊢ (ξ₀.comb (fun i => (z i).1) ξ).x ≤ ξ₀.x + gain (xa t) z
  rw [Msg.comb_x, gain]
  --> ⊢ min (ξ₀.comb (fun i => (z i).1) ξ).M (ξ₀.x + ∑ i, max ((ξ i).x - (z i).1) 0) ≤ ξ₀.x + ∑ i, max (xa t (z i).2 - (z i).1) 0
  refine min_le_of_right_le (add_le_add le_rfl (Finset.sum_le_sum fun i _ => ?_))
  --> i : ι;  x✝ : i ∈ Finset.univ  ⊢ max ((ξ i).x - (z i).1) 0 ≤ max (xa t (z i).2 - (z i).1) 0
  have h1 := ((Msg.lt_comb_M ..).1 ht).2 i
  --> h1 : t < max ((z i).1 + (ξ i).y) (ξ i).M
  have h2 := le_xa (t := t) (hξ i)
  --> h2 : t < (ξ i).M → (ξ i).x ≤ xa t (z i).2
  have h3 := y_eq (ξ i)
  --> h3 : (ξ i).y = (ξ i).M - (ξ i).x
  clear h ht hξ
  grind

theorem exists_le_y (h : ζ ∈ parent ξ₀ z) :
    ζ.M = ξ₀.M ∨ ∃ k, ∃ η ∈ (z k).2, ζ.M = max ((z k).1 + η.y) η.M ∧
      (z k).1 + η.y - ξ₀.x - rest xp z k ≤ ζ.y := by
  obtain ⟨ξ, hξ, rfl⟩ := mem_parent.1 h
  --> ξ : ι → Msg;  hξ : ∀ (i : ι), ξ i ∈ (z i).2;  h : ξ₀.comb (fun i => (z i).1) ξ ∈ parent ξ₀ z
  --> ⊢ (ξ₀.comb (fun i => (z i).1) ξ).M = ξ₀.M ∨ ∃ k, ∃ η ∈ (z k).2, (ξ₀.comb (fun i => (z i).1) ξ).M = max ((z k).1 + η.y) η.M ∧ (z k).1 + η.y - ξ₀.x - rest xp z k ≤ (ξ₀.comb (fun i => (z i).1) ξ).y
  refine (Msg.comb_M_eq ..).imp_right fun ⟨k, hk⟩ => ⟨k, _, hξ k, hk, ?_⟩
  --> x✝ : ∃ i, (ξ₀.comb (fun i => (z i).1) ξ).M = max ((z i).1 + (ξ i).y) (ξ i).M;  k : ι
  --> hk : (ξ₀.comb (fun i => (z i).1) ξ).M = max ((z k).1 + (ξ k).y) (ξ k).M
  --> ⊢ (z k).1 + (ξ k).y - ξ₀.x - rest xp z k ≤ (ξ₀.comb (fun i => (z i).1) ξ).y
  have h1 := sum_sub_le (fun i => max_le_max_right 0 (sub_le_sub_right (le_xp (hξ i)) (z i).1)) k
  --> h1 : ∑ i, max ((ξ i).x - (z i).1) 0 - max ((ξ k).x - (z k).1) 0 ≤ ∑ i, max ((z i).2.xp - (z i).1) 0 - max ((z k).2.xp - (z k).1) 0
  have h2 := (Msg.comb_x ξ₀ (fun i => (z i).1) ξ).le.trans (min_le_right _ _)
  --> h2 : (ξ₀.comb (fun i => (z i).1) ξ).x ≤ ξ₀.x + ∑ i, max ((ξ i).x - (z i).1) 0
  rw [y_eq (Msg.comb ..), hk, Msg.max_eq_add_gain, rest, gain]
  --> ⊢ (z k).1 + (ξ k).y - ξ₀.x - (∑ i, max ((z i).2.xp - (z i).1) 0 - max ((z k).2.xp - (z k).1) 0) ≤ (z k).1 + (ξ k).y + max ((ξ k).x - (z k).1) 0 - (ξ₀.comb (fun i => (z i).1) ξ).x
  linarith

theorem y_le_rest (h : ζ ∈ parent ξ₀ z) (h0 : 0 < ζ.y) (k : ι) :
    ζ.y ≤ (z k).1 + yp (z k).2 - ξ₀.x - rest xm z k := by
  obtain ⟨ξ, hξ, rfl⟩ := mem_parent.1 h
  --> ξ : ι → Msg;  hξ : ∀ (i : ι), ξ i ∈ (z i).2;  h : ξ₀.comb (fun i => (z i).1) ξ ∈ parent ξ₀ z
  --> h0 : 0 < (ξ₀.comb (fun i => (z i).1) ξ).y
  --> ⊢ (ξ₀.comb (fun i => (z i).1) ξ).y ≤ (z k).1 + (z k).2.yp - ξ₀.x - rest xm z k
  have h1 := sum_sub_le (fun i => max_le_max_right 0 (sub_le_sub_right (xm_le (hξ i)) (z i).1)) k
  --> h1 : ∑ i, max ((z i).2.xm - (z i).1) 0 - max ((z k).2.xm - (z k).1) 0 ≤ ∑ i, max ((ξ i).x - (z i).1) 0 - max ((ξ k).x - (z k).1) 0
  have h2 := Msg.comb_M_le ξ₀ (fun i => (z i).1) ξ k
  --> h2 : (ξ₀.comb (fun i => (z i).1) ξ).M ≤ max ((z k).1 + (ξ k).y) (ξ k).M
  rw [Msg.max_eq_add_gain] at h2
  --> h2 : (ξ₀.comb (fun i => (z i).1) ξ).M ≤ (z k).1 + (ξ k).y + max ((ξ k).x - (z k).1) 0
  rw [y_eq] at h0 ⊢
  --> h0 : 0 < (ξ₀.comb (fun i => (z i).1) ξ).M - (ξ₀.comb (fun i => (z i).1) ξ).x
  --> ⊢ (ξ₀.comb (fun i => (z i).1) ξ).M - (ξ₀.comb (fun i => (z i).1) ξ).x ≤ …
  rw [rest, gain]
  --> ⊢ … ≤ (z k).1 + (z k).2.yp - ξ₀.x - (∑ i, max ((z i).2.xm - (z i).1) 0 - max ((z k).2.xm - (z k).1) 0)
  rcases min_le_iff.1 (Msg.comb_x ξ₀ (fun i => (z i).1) ξ).ge with h3 | h3 <;>
    linarith [le_yp (hξ k)]

theorem yp_parent (h : ξ₀.M ≤ ξ₀.x) : yp (parent ξ₀ z) = 0 := by
  refine le_antisymm ((hi_le_iff Msg.continuous_y).2 fun ζ hζ => ?_) (yp_mem _).1
  --> ζ : Msg;  hζ : ζ ∈ parent ξ₀ z  ⊢ ζ.y ≤ 0
  have h1 := gain_le_x hζ
  --> h1 : min ζ.M (ξ₀.x + gain xm z) ≤ ζ.x
  obtain ⟨ξ, -, e⟩ := mem_parent.1 hζ
  --> ξ : ι → Msg;  e : ξ₀.comb (fun i => (z i).1) ξ = ζ
  have h2 : ζ.M ≤ ξ₀.M := e ▸ Msg.comb_M_le_self ..
  rcases min_le_iff.1 h1 with h3 | h3 <;> linarith [y_eq ζ, gain_nonneg xm z]

theorem yp_parent_kind {k : Kind} (h : k ≠ .steiner) : yp (parent k.msg z) = 0 :=
  yp_parent (by cases k <;> simp at h ⊢)

theorem xm_parent_le : xm (parent ξ₀ z) ≤ ξ₀.x + gain xm z := by
  obtain ⟨ζ, h1, h2⟩ := exists_gain exists_xm ξ₀ z
  --> ζ : Msg;  h1 : ζ ∈ parent ξ₀ z;  h2 : ζ.x = min ζ.M (ξ₀.x + gain xm z)
  exact (xm_le h1).trans (h2.le.trans (min_le_right _ _))

theorem xp_parent_le : xp (parent ξ₀ z) ≤ ξ₀.x + gain xp z :=
  (hi_le_iff Msg.continuous_x).2 fun _ => x_le_gain

theorem Hm_event (hz : Pos z) (hu : u ≤ t) :
    t < Mm (parent ξ₀ z) ∧ xm (parent ξ₀ z) ≤ u ↔
      t < ξ₀.M ∧ Above (sm t) z ∧ ξ₀.x + gain xm z ≤ u := by
  rw [← and_assoc, ← lt_Mm_parent hz]
  --> ⊢ t < (parent ξ₀ z).Mm ∧ (parent ξ₀ z).xm ≤ u ↔ t < (parent ξ₀ z).Mm ∧ ξ₀.x + gain xm z ≤ u
  refine and_congr_right fun h => ⟨fun h' => ?_, xm_parent_le.trans⟩
  --> h : t < (parent ξ₀ z).Mm;  h' : (parent ξ₀ z).xm ≤ u  ⊢ ξ₀.x + gain xm z ≤ u
  obtain ⟨ζ, h1, h2⟩ := exists_xm (parent ξ₀ z)
  --> ζ : Msg;  h1 : ζ ∈ parent ξ₀ z;  h2 : ζ.x = (parent ξ₀ z).xm
  rcases min_le_iff.1 (gain_le_x h1) with h3 | h3 <;> linarith [Mm_le h1]

theorem Ht_event (hz : Pos z) (hu : u ≤ t) :
    t < Mt (parent ξ₀ z) ∧ xp (parent ξ₀ z) ≤ u ↔
      t < ξ₀.M ∧ Above (st t) z ∧ ξ₀.x + gain xp z ≤ u := by
  have h0 : xp (parent ξ₀ z) ≤ _ := xp_parent_le
  --> h0 : (parent ξ₀ z).xp ≤ ξ₀.x + gain xp z
  have e := Mt_eq (parent ξ₀ z)
  --> e : (parent ξ₀ z).Mt = (parent ξ₀ z).xp + (parent ξ₀ z).ym
  have key (h : 0 < ym (parent ξ₀ z)) : ξ₀.x + gain xp z ≤ xp (parent ξ₀ z) := by
    obtain ⟨ζ, h1, h2⟩ := exists_gain exists_xp ξ₀ z
    --> ζ : Msg;  h1 : ζ ∈ parent ξ₀ z;  h2 : ζ.x = min ζ.M (ξ₀.x + gain xp z)
    rcases min_le_iff.1 h2.ge with h3 | h3 <;> linarith [ym_le h1, le_xp h1, y_eq ζ]
  simp only [Above, st_lt_iff (hz _)]
  --> ⊢ … ↔ t < ξ₀.M ∧ (∀ (i : ι), t < (z i).1 + (z i).2.ym + max ((z i).2.xp - (z i).1) 0) ∧ ξ₀.x + gain xp z ≤ u
  constructor
  --> ⊢ t < (parent ξ₀ z).Mt ∧ (parent ξ₀ z).xp ≤ u → t < ξ₀.M ∧ (∀ (i : ι), t < (z i).1 + (z i).2.ym + max ((z i).2.xp - (z i).1) 0) ∧ ξ₀.x + gain xp z ≤ u
  · rintro ⟨h1, h2⟩
    --> h1 : t < (parent ξ₀ z).Mt;  h2 : (parent ξ₀ z).xp ≤ u
    refine ⟨((lt_Mp_parent hz).1 (h1.trans_le (Mt_le_Mp _))).1, fun k => ?_,
      (key (by linarith)).trans h2⟩
    --> k : ι  ⊢ t < (z k).1 + (z k).2.ym + max ((z k).2.xp - (z k).1) 0
    obtain ⟨η, h3, h4⟩ := exists_ym (z k).2
    --> η : Msg;  h3 : η ∈ (z k).2;  h4 : η.y = (z k).2.ym
    obtain ⟨ζ, h5, h6, h7⟩ := exists_rest ξ₀ h3
    --> ζ : Msg;  h5 : ζ ∈ parent ξ₀ z;  h6 : ζ.M ≤ (z k).1 + η.y + max (η.x - (z k).1) 0
    --> h7 : ζ.x = min ζ.M (ξ₀.x + (max (η.x - (z k).1) 0 + rest xp z k))
    rw [rest] at h7
    --> h7 : ζ.x = min ζ.M (ξ₀.x + (max (η.x - (z k).1) 0 + (gain xp z - max ((z k).2.xp - (z k).1) 0)))
    rcases min_le_iff.1 h7.ge with h8 | h8 <;> linarith [ym_le h5, y_eq ζ]
  --> ⊢ … → t < (parent ξ₀ z).Mt ∧ (parent ξ₀ z).xp ≤ u
  · rintro ⟨h1, h2, h3⟩
    --> h1 : t < ξ₀.M;  h2 : ∀ (i : ι), t < (z i).1 + (z i).2.ym + max ((z i).2.xp - (z i).1) 0
    --> h3 : ξ₀.x + gain xp z ≤ u
    have h4 : t < ξ₀.x + gain xp z + ym (parent ξ₀ z) := by
      obtain ⟨ζ, h4, h5⟩ := exists_ym (parent ξ₀ z)
      --> ζ : Msg;  h4 : ζ ∈ parent ξ₀ z;  h5 : ζ.y = (parent ξ₀ z).ym
      rcases exists_le_y h4 with h6 | ⟨k, η, h6, -, h7⟩
      --> h6 : ζ.M = ξ₀.M
      · linarith [x_le_gain h4, y_eq ζ]
      --> k : ι;  η : Msg;  h6 : η ∈ (z k).2;  h7 : (z k).1 + η.y - ξ₀.x - rest xp z k ≤ ζ.y
      · rw [rest] at h7
        --> h7 : (z k).1 + η.y - ξ₀.x - (gain xp z - max ((z k).2.xp - (z k).1) 0) ≤ ζ.y
        linarith [h2 k, ym_le h6]
    exact ⟨by linarith [key (by linarith)], h0.trans h3⟩

theorem steiner_iff {k : Kind} {G : ℝ} {p : Prop} (ht : t ∈ Ico 0 lam) (hu : u ≤ t) (hG : 0 ≤ G) :
    t < k.msg.M ∧ p ∧ k.msg.x + G ≤ u ↔ k = .steiner ∧ p ∧ G ≤ u := by
  have : ¬lam + G ≤ u := by linarith [ht.2]
  cases k <;> simp [ht.2, ht.1.not_gt, this]

end St.Rde

end

section -- St.RDE.Tails


/-! # The Volterra equations for the tails of a stationary law -/

namespace St.Rde

open Real Set MeasureTheory KS

variable {μ : Measure KS} [IsProbabilityMeasure μ] {t u : ℝ}

theorem Fm_eq (hμ : step μ = μ) (ht : t ∈ Ico 0 lam) :
    Fm μ t = exp (-eps) * exp (-∫ S, sm t S ∂μ) := by
  rw [← Pr_above (bdd_sm ht), ← PP_nonroot ht]
  --> ⊢ Fm μ t = PP μ fun k c => t < k.msg.M ∧ Above (sm t) c.snd
  exact (stat hμ (by fun_prop)).trans (PP_congr fun k c => lt_Mm_parent)

theorem Fp_eq (hμ : step μ = μ) (ht : t ∈ Ico 0 lam) :
    Fp μ t = exp (-eps) * exp (-∫ S, sp t S ∂μ) := by
  rw [← Pr_above (bdd_sp ht), ← PP_nonroot ht]
  --> ⊢ Fp μ t = PP μ fun k c => t < k.msg.M ∧ Above (sp t) c.snd
  exact (stat hμ (by fun_prop)).trans (PP_congr fun k c => lt_Mp_parent)

theorem Fm_pos' (hμ : step μ = μ) (ht : t ∈ Ico 0 lam) : 0 < Fm μ t := by
  rw [Fm_eq hμ ht]; /-> ⊢ 0 < rexp (-eps) * rexp (-∫ (S : KS), sm t S ∂μ) -/ positivity

theorem mul_le_integral {f : KS → ℝ} (hf : Integrable f μ) (h0 : ∀ S, 0 ≤ f S) {p : KS → Prop}
    (ht : 0 ≤ t) (h : ∀ S, p S → t ≤ f S) : t * μ.real {S | p S} ≤ ∫ S, f S ∂μ :=
  (mul_le_mul_of_nonneg_left (measureReal_mono h) ht).trans
    (mul_meas_ge_le_integral_of_nonneg (.of_forall h0) hf t)

theorem Fp_le_exp' (hμ : step μ = μ) (ht : t ∈ Ico 0 lam) :
    Fp μ t ≤ exp (-(eps + t * (1 - Fp μ t) / 4)) := by
  have h1 := mul_le_integral (μ := μ) (bdd_sp ht).integrable (fun S => ((bdd_sp ht).mem S).1)
    (p := fun S => Mp S ≤ t ∧ yp S ≤ 0) ht.1 fun S h => by simpa [sp, h.1] using h.2
  --> h1 : t * μ.real {S | S.Mp ≤ t ∧ S.yp ≤ 0} ≤ ∫ (S : KS), sp t S ∂μ
  have h2 : 1 - Fp μ t ≤ 4 * μ.real {S | Mp S ≤ t ∧ yp S ≤ 0} := by
    rw [one_sub_tailP (by fun_prop), stat hμ (by fun_prop), stat hμ (by fun_prop)]
    --> ⊢ (PP μ fun k c => (parent k.msg c.snd).Mp ≤ t) ≤ 4 * PP μ fun k c => (parent k.msg c.snd).Mp ≤ t ∧ (parent k.msg c.snd).yp ≤ 0
    have e : Pr μ (fun c => Mp (parent Kind.steiner.msg c.2) ≤ t) =
        Pr μ (fun c => Mp (parent Kind.term.msg c.2) ≤ t) :=
      Pr_congr fun c hc => by simp only [← not_lt, lt_Mp_parent hc]; /-> c : Conf (ℝ × KS);  hc : Pos c.snd  ⊢ ¬(t < Kind.steiner.msg.M ∧ Above (sp t) c.snd) ↔ ¬(t < Kind.term.msg.M ∧ Above (sp t) c.snd) -/ rfl
    simp only [PP, Kind.sum_univ, e, yp_parent_kind (k := .root) (by simp),
      yp_parent_kind (k := .term) (by simp), le_refl, and_true]
    have a1 := mul_nonneg Kind.root.prob_pos.le
      (Pr_nonneg (μ := μ) (E := fun c => Mp (parent Kind.root.msg c.2) ≤ t))
    --> a1 : 0 ≤ Kind.root.prob * Pr μ fun c => (parent Kind.root.msg c.snd).Mp ≤ t  ⊢ (long)
    have a2 := mul_nonneg Kind.steiner.prob_pos.le (Pr_nonneg (μ := μ)
      (E := fun c => Mp (parent Kind.steiner.msg c.2) ≤ t ∧ yp (parent Kind.steiner.msg c.2) ≤ 0))
    --> a2 : 0 ≤ Kind.steiner.prob * Pr μ fun c => (parent Kind.steiner.msg c.snd).Mp ≤ t ∧ (parent Kind.steiner.msg c.snd).yp ≤ 0
    --> ⊢ (long)
    simp only [Kind.prob] at a1 a2 ⊢
    --> a1 : 0 ≤ (1 - rexp (-eps)) * Pr μ fun c => (parent Kind.root.msg c.snd).Mp ≤ t
    --> a2 : 0 ≤ 3 / 4 * rexp (-eps) * …  ⊢ (long)
    linarith
  conv_lhs => rw [Fp_eq hμ ht, ← exp_add]
  --> ⊢ rexp (-eps + -∫ (S : KS), sp t S ∂μ) ≤ rexp (-(eps + t * (1 - Fp μ t) / 4))
  exact exp_le_exp.2 (by linarith [mul_le_mul_of_nonneg_left h2 ht.1])

theorem le_zetaP' (hμ : step μ = μ) (ht : t ∈ Ico 0 lam) : t / 4 ≤ zetaP μ t := by
  have h1 := mul_le_integral (μ := μ) (f := fun S => max (xp S) (t - ym S))
    (KS.integrable (by fun_prop)) (fun S => le_max_of_le_left (xp_mem S).1)
    (p := fun S => yp S ≤ 0) ht.1 fun S h => le_max_of_le_right (by linarith [ym_le_yp S])
  --> h1 : t * μ.real {S | S.yp ≤ 0} ≤ ∫ (S : KS), max S.xp (t - S.ym) ∂μ
  have h2 : 1 / 4 ≤ μ.real {S | yp S ≤ 0} := by
    rw [stat hμ (by fun_prop)]
    --> ⊢ 1 / 4 ≤ PP μ fun k c => (parent k.msg c.snd).yp ≤ 0
    simp only [PP, Kind.sum_univ, yp_parent_kind (k := .root) (by simp),
      yp_parent_kind (k := .term) (by simp), le_refl, Pr_true]
    --> ⊢ 1 / 4 ≤ Kind.root.prob * 1 + Kind.term.prob * 1 + Kind.steiner.prob * Pr μ fun c => (parent Kind.steiner.msg c.snd).yp ≤ 0
    refine le_add_of_le_of_nonneg ?_ (mul_nonneg Kind.steiner.prob_pos.le Pr_nonneg)
    --> ⊢ 1 / 4 ≤ Kind.root.prob * 1 + Kind.term.prob * 1
    simp only [Kind.prob]
    --> ⊢ 1 / 4 ≤ (1 - rexp (-eps)) * 1 + 1 / 4 * rexp (-eps) * 1
    linarith [exp_le_one_iff.2 (neg_nonpos.2 eps_pos.le)]
  rw [zetaP_eq_integral ht.1]
  --> ⊢ t / 4 ≤ eps + ∫ (S : KS), max S.xp (t - S.ym) ∂μ
  linarith [mul_le_mul_of_nonneg_left h2 ht.1, eps_pos]

theorem real_and_add {X : Type*} [MeasurableSpace X] (ν : Measure X) [IsFiniteMeasure ν]
    (p : X → Prop) {q : X → Prop} (hq : Measurable q) :
    ν.real {S | p S ∧ q S} + ν.real {S | p S ∧ ¬q S} = ν.real {S | p S} :=
  measureReal_inter_add_sdiff (s := {S | p S}) hq.setOf

theorem real_split (p : KS → Prop) {f : KS → ℝ} (hf : Measurable f) (u : ℝ) :
    μ.real {S | p S ∧ u < f S} = μ.real {S | p S} - μ.real {S | p S ∧ f S ≤ u} := by
  rw [← real_and_add μ p (q := fun S => u < f S) (by fun_prop)]
  --> ⊢ μ.real {S | p S ∧ u < f S} = μ.real {S | p S ∧ u < f S} + μ.real {S | p S ∧ ¬u < f S} - μ.real {S | p S ∧ f S ≤ u}
  simp

theorem integral_split {H X : ℝ → ℝ} (hH : Dens H) (ht : t ≤ lam) (h : ∀ u, t ≤ u → H u = X u) :
    ∫ g in (0 : ℝ)..lam, H g = (∫ u in t..lam, X u) + ∫ g in (0 : ℝ)..t, H g := by
  rw [← intervalIntegral.integral_add_adjacent_intervals (hH.intervalIntegrable 0 t)
    (hH.intervalIntegrable t lam), add_comm]
  --> ⊢ (∫ (x : ℝ) in t..lam, H x) + ∫ (x : ℝ) in 0..t, H x = (∫ (u : ℝ) in t..lam, X u) + ∫ (g : ℝ) in 0..t, H g
  congr 1
  --> ⊢ ∫ (x : ℝ) in t..lam, H x = ∫ (u : ℝ) in t..lam, X u
  exact intervalIntegral.integral_congr fun u hu => h u (uIcc_of_le ht ▸ hu).1

theorem Hm_eq' (hμ : step μ = μ) (ht : t ∈ Ico 0 lam) (hu : u ∈ Icc 0 t) :
    Hm μ t u = Psi t (Fm μ t) (Rm μ t) (Hm μ t) u := by
  have hH (g : ℝ) (hg : 0 < g) : Hm μ t g = μ.real {S | sm t S + g < xm S} := by
    unfold Hm
    --> ⊢ μ.real {S | t < S.Mm ∧ g < S.xm} = μ.real {S | sm t S + g < S.xm}
    congr 2; ext S
    --> S : KS  ⊢ t < S.Mm ∧ g < S.xm ↔ sm t S + g < S.xm
    have := sm_eq_zero (t := t) (S := S)
    --> this : t < S.Mm → sm t S = 0
    have := xm_le_sm (t := t) (S := S)
    --> this : S.Mm ≤ t → S.xm ≤ sm t S
    grind
  refine (real_split _ bdd_xm.meas u).trans (congrArg (Fm μ t - ·) ?_)
  --> ⊢ μ.real {S | t < S.Mm ∧ S.xm ≤ u} = Fm μ t * bb (Rm μ t + ∫ (g : ℝ) in 0..t, Hm μ t g) * expConv (Hm μ t) u
  rw [stat hμ (by fun_prop),
    PP_congr fun k c hc => (Hm_event hc hu.2).trans (steiner_iff ht hu.2 (gain_nonneg _ _)),
    PP_steiner, Pr_gain (bdd_sm ht) bdd_xm dens_Hm hH hu.1, integral_max (bdd_sm ht) bdd_xm hH,
    integral_split dens_Hm ht.2.le fun _ => Hm_of_le, Fm_eq hμ ht]
  --> ⊢ bb eps * (rexp (-(∫ (S : KS), sm t S ∂μ + ((∫ (u : ℝ) in t..lam, Xm μ u) + ∫ (g : ℝ) in 0..t, Hm μ t g))) * expConv (Hm μ t) u) = rexp (-eps) * rexp (-∫ (S : KS), sm t S ∂μ) * … * expConv (Hm μ t) u
  simp only [bb, Rm, neg_add, exp_add]
  --> ⊢ 3 / 4 * rexp (-eps) * (rexp (-∫ (S : KS), sm t S ∂μ) * (rexp (-∫ (u : ℝ) in t..lam, Xm μ u) * rexp (-∫ (g : ℝ) in 0..t, Hm μ t g)) * expConv (Hm μ t) u) = … * (3 / 4 * (rexp (-∫ (u : ℝ) in t..lam, Xm μ u) * rexp (-∫ (g : ℝ) in 0..t, Hm μ t g))) * expConv (Hm μ t) u
  ring

theorem Hp_le' (hμ : step μ = μ) (ht : t ∈ Ico 0 lam) (hu : u ∈ Icc 0 t) :
    Hp μ t u ≤ Psi t (Fp μ t) (Rp μ t) (Hp μ t) u := by
  have h0 (g : ℝ) (hg : 0 ≤ g) : Hp μ t g = μ.real {S | t < Mp S ∧ g < xa t S} := by
    simp only [Hp, ← lt_xa_iff hg]
    --> ⊢ μ.real {S | g < xa t S} = μ.real {S | t < S.Mp ∧ g < xa t S}
    congr 2; ext S
    --> S : KS  ⊢ g < xa t S ↔ t < S.Mp ∧ g < xa t S
    have := xa_eq_zero (t := t) (S := S)
    --> this : S.Mp ≤ t → xa t S = 0
    grind
  have hH (g : ℝ) (hg : 0 < g) : Hp μ t g = μ.real {S | sp t S + g < xa t S} := by
    rw [h0 g hg.le]
    --> ⊢ μ.real {S | t < S.Mp ∧ g < xa t S} = μ.real {S | sp t S + g < xa t S}
    congr 2; ext S
    --> S : KS  ⊢ t < S.Mp ∧ g < xa t S ↔ sp t S + g < xa t S
    have := xa_eq_zero (t := t) (S := S)
    --> this : S.Mp ≤ t → xa t S = 0
    have := yp_le_Mp S
    --> this : S.yp ≤ S.Mp
    clear h0
    unfold sp; /-> ⊢ t < S.Mp ∧ g < xa t S ↔ (if S.Mp ≤ t then t - S.yp else 0) + g < xa t S -/ grind
  rw [h0 u hu.1, real_split _ (bdd_xa t).meas]
  --> ⊢ μ.real {S | t < S.Mp} - μ.real {S | t < S.Mp ∧ xa t S ≤ u} ≤ Psi t (Fp μ t) (Rp μ t) (Hp μ t) u
  refine sub_le_sub_left ?_ _
  --> ⊢ Fp μ t * bb (Rp μ t + ∫ (g : ℝ) in 0..t, Hp μ t g) * expConv (Hp μ t) u ≤ μ.real {S | t < S.Mp ∧ xa t S ≤ u}
  have hm := (bdd_xa t).meas
  --> hm : Measurable (xa t)
  rw [stat hμ (by fun_prop)]
  --> ⊢ … ≤ PP μ fun k c => t < (parent k.msg c.snd).Mp ∧ xa t (parent k.msg c.snd) ≤ u
  refine le_of_eq_of_le ?_ (PP_mono
    (K := fun k c => k = .steiner ∧ Above (sp t) c.2 ∧ gain (xa t) c.2 ≤ u) ?_)
  --> ⊢ … = PP μ fun k c => k = Kind.steiner ∧ Above (sp t) c.snd ∧ gain (xa t) c.snd ≤ u
  · rw [PP_steiner, Pr_gain (bdd_sp ht) (bdd_xa t) dens_Hp hH hu.1,
      integral_max (bdd_sp ht) (bdd_xa t) hH, integral_split dens_Hp ht.2.le fun _ => Hp_of_le,
      Fp_eq hμ ht]
    --> ⊢ rexp (-eps) * rexp (-∫ (S : KS), sp t S ∂μ) * … * expConv (Hp μ t) u = bb eps * (rexp (-(∫ (S : KS), sp t S ∂μ + ((∫ (u : ℝ) in t..lam, Xp μ u) + ∫ (g : ℝ) in 0..t, Hp μ t g))) * expConv (Hp μ t) u)
    simp only [bb, Rp, neg_add, exp_add]
    --> ⊢ … * (3 / 4 * (rexp (-∫ (u : ℝ) in t..lam, Xp μ u) * rexp (-∫ (g : ℝ) in 0..t, Hp μ t g))) * expConv (Hp μ t) u = 3 / 4 * rexp (-eps) * (rexp (-∫ (S : KS), sp t S ∂μ) * (rexp (-∫ (u : ℝ) in t..lam, Xp μ u) * rexp (-∫ (g : ℝ) in 0..t, Hp μ t g)) * expConv (Hp μ t) u)
    ring
  --> ⊢ ∀ (k : Kind) (c : Conf (ℝ × KS)), Pos c.snd → k = Kind.steiner ∧ Above (sp t) c.snd ∧ gain (xa t) c.snd ≤ u → …
  · rintro k c hc ⟨rfl, h1, h2⟩
    --> c : Conf (ℝ × KS);  hc : Pos c.snd;  h1 : Above (sp t) c.snd;  h2 : gain (xa t) c.snd ≤ u
    --> ⊢ t < (parent Kind.steiner.msg c.snd).Mp ∧ xa t (parent Kind.steiner.msg c.snd) ≤ u
    refine ⟨(lt_Mp_parent hc).2 ⟨ht.2, h1⟩, not_lt.1 fun h => ?_⟩
    --> h : u < xa t (parent Kind.steiner.msg c.snd)  ⊢ False
    obtain ⟨ζ, h3, h4, h5⟩ := (lt_xa_iff hu.1).1 h
    --> ζ : Msg;  h3 : ζ ∈ parent Kind.steiner.msg c.snd;  h4 : t < ζ.M;  h5 : u < ζ.x
    linarith [x_le_gain_xa h3 h4, Kind.steiner_x]

theorem Ht_eq' (hμ : step μ = μ) (ht : t ∈ Ico 0 lam) (hu : u ∈ Icc 0 t) :
    Ht μ t u = Ft μ t - bb (zetaP μ t) * expConv (Ht μ t) u := by
  have hH (g : ℝ) (hg : 0 < g) : Ht μ t g = μ.real {S | st t S + g < xp S} := by
    unfold Ht
    --> ⊢ μ.real {S | t < S.Mt ∧ g < S.xp} = μ.real {S | st t S + g < S.xp}
    congr 2; ext S
    --> S : KS  ⊢ t < S.Mt ∧ g < S.xp ↔ st t S + g < S.xp
    unfold st Mt; /-> ⊢ t < S.xp + S.ym ∧ g < S.xp ↔ (if S.xp + S.ym ≤ t then t - S.ym else 0) + g < S.xp -/ grind
  have e (S : KS) : max (xp S) (st t S) = max (xp S) (t - ym S) := by
    have := (xp_mem S).1
    --> this : 0 ≤ S.xp
    clear hH
    unfold st Mt; /-> ⊢ max S.xp (if S.xp + S.ym ≤ t then t - S.ym else 0) = max S.xp (t - S.ym) -/ grind
  refine (real_split _ bdd_xp.meas u).trans (congrArg (Ft μ t - ·) ?_)
  --> ⊢ μ.real {S | t < S.Mt ∧ S.xp ≤ u} = bb (zetaP μ t) * expConv (Ht μ t) u
  rw [stat hμ (by fun_prop),
    PP_congr fun k c hc => (Ht_event hc hu.2).trans (steiner_iff ht hu.2 (gain_nonneg _ _)),
    PP_steiner, Pr_gain (bdd_st ht) bdd_xp dens_Ht hH hu.1, zetaP_eq_integral ht.1]
  --> ⊢ bb eps * (rexp (-∫ (S : KS), max S.xp (st t S) ∂μ) * expConv (Ht μ t) u) = bb (eps + ∫ (S : KS), max S.xp (t - S.ym) ∂μ) * expConv (Ht μ t) u
  simp only [bb, e, neg_add, exp_add]
  --> ⊢ 3 / 4 * rexp (-eps) * (rexp (-∫ (S : KS), max S.xp (t - S.ym) ∂μ) * expConv (Ht μ t) u) = 3 / 4 * (rexp (-eps) * rexp (-∫ (S : KS), max S.xp (t - S.ym) ∂μ)) * expConv (Ht μ t) u
  ring

end St.Rde

end

section -- St.RDE.Super


/-! # A supersolution that links `F⁻` to `R⁺` -/

namespace St.Rde

open Real Set MeasureTheory KS

variable {μ : Measure KS} [IsProbabilityMeasure μ] {t u : ℝ} {s d : KS → ℝ} {n : ℕ}

/-! ## Shifting the windows -/

/-- The child `k` is in the window `(c, c + s]`, and far enough from its right end. -/
def Ev (s c : KS → ℝ) (u : ℝ) (z : Fin n → ℝ × KS) (k : Fin n) : Prop :=
  c (z k).2 < (z k).1 ∧ (z k).1 ≤ c (z k).2 + s (z k).2 ∧
    u < c (z k).2 + s (z k).2 - (z k).1 + rest xp z k

theorem measurable_ev {c : Fin n → KS → ℝ} (hs : Measurable s) (hc : ∀ k, Measurable (c k)) :
    Measurable fun z : Fin n → ℝ × KS => ∃ k, Ev s (c k) u z k :=
  .exists fun k => by
    --> ⊢ Measurable fun z => Ev s (c k) u z k
    have := hc k
    --> this : Measurable (c k)
    unfold Ev rest gain
    --> ⊢ Measurable fun z => c k (z k).2 < (z k).1 ∧ (z k).1 ≤ c k (z k).2 + s (z k).2 ∧ u < c k (z k).2 + s (z k).2 - (z k).1 + (∑ i, max ((z i).2.xp - (z i).1) 0 - max ((z k).2.xp - (z k).1) 0)
    fun_prop

theorem shift_line {D : Set ℝ} (hD : IsLowerSet D) {s d : ℝ} (hd : 0 ≤ d) (hds : d + s ≤ lam)
    (r : ℝ) :
    volume (({w | 0 < w ∧ w ≤ 0 + s ∧ u < 0 + s - w + r} ∪ D) ∩ Ioc 0 lam) ≤
      volume (({w | d < w ∧ w ≤ d + s ∧ u < d + s - w + r} ∪ D) ∩ Ioc 0 lam) := by
  by_cases h : {w | 0 < w ∧ w ≤ 0 + s ∧ u < 0 + s - w + r} ⊆ D
  --> h : {w | 0 < w ∧ w ≤ 0 + s ∧ u < 0 + s - w + r} ⊆ D
  · rw [union_eq_right.2 h]
    --> ⊢ volume (D ∩ Ioc 0 lam) ≤ volume (({w | d < w ∧ w ≤ d + s ∧ u < d + s - w + r} ∪ D) ∩ Ioc 0 lam)
    exact measure_mono (inter_subset_inter_left _ subset_union_right)
  --> h : ¬{w | 0 < w ∧ w ≤ 0 + s ∧ u < 0 + s - w + r} ⊆ D
  · obtain ⟨v, ⟨h1, h2, h3⟩, h4⟩ := not_subset.1 h
    --> v : ℝ;  h4 : v ∉ D;  h1 : 0 < v;  h2 : v ≤ 0 + s;  h3 : u < 0 + s - v + r
    refine (measure_mono fun w hw => ?_).trans (measure_preimage_add volume d _).le
    --> w : ℝ;  hw : w ∈ ({w | 0 < w ∧ w ≤ 0 + s ∧ u < 0 + s - w + r} ∪ D) ∩ Ioc 0 lam
    --> ⊢ w ∈ (fun h => d + h) ⁻¹' (({w | d < w ∧ w ≤ d + s ∧ u < d + s - w + r} ∪ D) ∩ Ioc 0 lam)
    have h5 : w ∈ D → w < v := fun h' => not_le.1 fun h'' => h4 (hD h'' h')
    simp only [mem_preimage, mem_inter_iff, mem_union, mem_ofPred_eq, mem_Ioc] at hw ⊢
    --> hw : (0 < w ∧ w ≤ 0 + s ∧ u < 0 + s - w + r ∨ w ∈ D) ∧ 0 < w ∧ w ≤ lam
    --> ⊢ (d < d + w ∧ d + w ≤ d + s ∧ u < d + s - (d + w) + r ∨ d + w ∈ D) ∧ 0 < d + w ∧ d + w ≤ lam
    clear h hD h4
    grind

theorem rest_eq (x : KS → ℝ) (z : Fin n → ℝ × KS) (k : Fin n) :
    rest x z k = ∑ i ∈ Finset.univ.erase k, max (x (z i).2 - (z i).1) 0 :=
  (Finset.sum_erase_eq_sub (Finset.mem_univ k)).symm

theorem rest_update_self (x : KS → ℝ) (z : Fin n → ℝ × KS) (k : Fin n) (p : ℝ × KS) :
    rest x (Function.update z k p) k = rest x z k := by
  rw [rest_eq, rest_eq]
  --> ⊢ ∑ i ∈ Finset.univ.erase k, max (x (Function.update z k p i).2 - (Function.update z k p i).1) 0 = ∑ i ∈ Finset.univ.erase k, max (x (z i).2 - (z i).1) 0
  exact Finset.sum_congr rfl fun i hi => by rw [Function.update_of_ne (Finset.ne_of_mem_erase hi)]

theorem rest_update_anti (x : KS → ℝ) (z : Fin n → ℝ × KS) (k l : Fin n) (S : KS) {v w : ℝ}
    (h : v ≤ w) : rest x (Function.update z k (w, S)) l ≤ rest x (Function.update z k (v, S)) l := by
  rw [rest_eq, rest_eq]
  --> ⊢ ∑ i ∈ Finset.univ.erase l, max (x (Function.update z k (w, S) i).2 - (Function.update z k (w, S) i).1) 0 ≤ ∑ i ∈ Finset.univ.erase l, max (x (Function.update z k (v, S) i).2 - (Function.update z k (v, S) i).1) 0
  refine Finset.sum_le_sum fun i _ => ?_
  --> i : Fin n;  x✝ : i ∈ Finset.univ.erase l
  --> ⊢ max (x (Function.update z k (w, S) i).2 - (Function.update z k (w, S) i).1) 0 ≤ max (x (Function.update z k (v, S) i).2 - (Function.update z k (v, S) i).1) 0
  rcases eq_or_ne i k with rfl | hi
  --> ⊢ max (x (Function.update z i (w, S) i).2 - (Function.update z i (w, S) i).1) 0 ≤ max (x (Function.update z i (v, S) i).2 - (Function.update z i (v, S) i).1) 0
  · simp only [Function.update_self]
    --> ⊢ max (x S - w) 0 ≤ max (x S - v) 0
    gcongr
  --> hi : i ≠ k
  · simp only [Function.update_of_ne hi, le_refl]

theorem shift_one {c c' : Fin n → KS → ℝ} (hs : Measurable s) (hc : ∀ k, Measurable (c k))
    (hc' : ∀ k, Measurable (c' k)) (k : Fin n) (h0 : ∀ S, c k S = 0)
    (h1 : ∀ S, 0 ≤ c' k S ∧ c' k S + s S ≤ lam) (h2 : ∀ l, l ≠ k → c' l = c l) :
    Measure.pi (fun _ : Fin n => child μ) {z | ∃ l, Ev s (c l) u z l} ≤
      Measure.pi (fun _ : Fin n => child μ) {z | ∃ l, Ev s (c' l) u z l} := by
  have m := measurable_ev (u := u) hs hc
  --> m : Measurable fun z => ∃ k, Ev s (c k) u z k
  have m' := measurable_ev (u := u) hs hc'
  --> m' : Measurable fun z => ∃ k, Ev s (c' k) u z k
  refine pi_le_of_line _ m.setOf m'.setOf k fun z => ?_
  --> z : Fin n → ℝ × KS
  --> ⊢ (child μ) {x | Function.update z k x ∈ {z | ∃ l, Ev s (c l) u z l}} ≤ (child μ) {x | Function.update z k x ∈ {z | ∃ l, Ev s (c' l) u z l}}
  refine (Measure.prod_apply_symm (measurable_update z m.setOf)).le.trans
    (le_trans (lintegral_mono fun S => ?_)
      (Measure.prod_apply_symm (measurable_update z m'.setOf)).ge)
  --> S : KS
  --> ⊢ (volume.restrict (Ioc 0 lam)) ((fun x => (x, S)) ⁻¹' Function.update z k ⁻¹' {a | ∃ k, Ev s (c k) u a k}) ≤ (volume.restrict (Ioc 0 lam)) ((fun x => (x, S)) ⁻¹' Function.update z k ⁻¹' {a | ∃ k, Ev s (c' k) u a k})
  have hD : IsLowerSet {w | ∃ l, l ≠ k ∧ Ev s (c l) u (Function.update z k (w, S)) l} := by
    rintro w v h ⟨l, hl, h'⟩
    --> w v : ℝ;  h : v ≤ w;  l : Fin n;  hl : l ≠ k;  h' : Ev s (c l) u (Function.update z k (w, S)) l
    --> ⊢ v ∈ {w | ∃ l, l ≠ k ∧ Ev s (c l) u (Function.update z k (w, S)) l}
    refine ⟨l, hl, ?_⟩
    --> ⊢ Ev s (c l) u (Function.update z k (v, S)) l
    simp only [Ev, Function.update_of_ne hl] at h' ⊢
    --> h' : c l (z l).2 < (z l).1 ∧ (z l).1 ≤ c l (z l).2 + s (z l).2 ∧ u < c l (z l).2 + s (z l).2 - (z l).1 + rest xp (Function.update z k (w, S)) l
    --> ⊢ c l (z l).2 < (z l).1 ∧ (z l).1 ≤ c l (z l).2 + s (z l).2 ∧ u < c l (z l).2 + s (z l).2 - (z l).1 + rest xp (Function.update z k (v, S)) l
    exact ⟨h'.1, h'.2.1, by linarith [h'.2.2, rest_update_anti xp z k l S h]⟩
  have e (a : Fin n → KS → ℝ) (ha : ∀ l, l ≠ k → a l = c l) :
      (fun w => (w, S)) ⁻¹' (Function.update z k ⁻¹' {z | ∃ l, Ev s (a l) u z l}) =
        {w | a k S < w ∧ w ≤ a k S + s S ∧ u < a k S + s S - w + rest xp z k} ∪
          {w | ∃ l, l ≠ k ∧ Ev s (c l) u (Function.update z k (w, S)) l} := by
    ext w
    --> w : ℝ
    --> ⊢ w ∈ (fun w => (w, S)) ⁻¹' Function.update z k ⁻¹' {z | ∃ l, Ev s (a l) u z l} ↔ w ∈ {w | a k S < w ∧ w ≤ a k S + s S ∧ u < a k S + s S - w + rest xp z k} ∪ {w | ∃ l, l ≠ k ∧ Ev s (c l) u (Function.update z k (w, S)) l}
    have : Ev s (a k) u (Function.update z k (w, S)) k ↔
        a k S < w ∧ w ≤ a k S + s S ∧ u < a k S + s S - w + rest xp z k := by
      simp only [Ev, Function.update_self, rest_update_self]
    constructor
    --> ⊢ w ∈ (fun w => (w, S)) ⁻¹' Function.update z k ⁻¹' {z | ∃ l, Ev s (a l) u z l} → w ∈ {w | a k S < w ∧ w ≤ a k S + s S ∧ u < a k S + s S - w + rest xp z k} ∪ {w | ∃ l, l ≠ k ∧ Ev s (c l) u (Function.update z k (w, S)) l}
    · rintro ⟨l, hl⟩
      --> l : Fin n;  hl : Ev s (a l) u (Function.update z k ((fun w => (w, S)) w)) l
      rcases eq_or_ne l k with rfl | h
      --> h0 : ∀ (S : KS), c l S = 0;  h1 : ∀ (S : KS), 0 ≤ c' l S ∧ c' l S + s S ≤ lam
      --> h2 : ∀ (l_1 : Fin n), l_1 ≠ l → c' l_1 = c l_1
      --> hD : IsLowerSet {w | ∃ l_1, l_1 ≠ l ∧ Ev s (c l_1) u (Function.update z l (w, S)) l_1}
      --> ha : ∀ (l_1 : Fin n), l_1 ≠ l → a l_1 = c l_1
      --> this : Ev s (a l) u (Function.update z l (w, S)) l ↔ a l S < w ∧ w ≤ a l S + s S ∧ u < a l S + s S - w + rest xp z l
      --> hl : Ev s (a l) u (Function.update z l ((fun w => (w, S)) w)) l
      --> ⊢ w ∈ {w | a l S < w ∧ w ≤ a l S + s S ∧ u < a l S + s S - w + rest xp z l} ∪ {w | ∃ l_1, l_1 ≠ l ∧ Ev s (c l_1) u (Function.update z l (w, S)) l_1}
      exacts [.inl (this.1 hl), .inr ⟨l, h, ha l h ▸ hl⟩]
    --> ⊢ … → w ∈ (fun w => (w, S)) ⁻¹' Function.update z k ⁻¹' {z | ∃ l, Ev s (a l) u z l}
    · rintro (h | ⟨l, h, hl⟩)
      --> h : w ∈ {w | a k S < w ∧ w ≤ a k S + s S ∧ u < a k S + s S - w + rest xp z k}
      exacts [⟨k, this.2 h⟩, ⟨l, ha l h ▸ hl⟩]
  rw [e c fun _ _ => rfl, e c' h2, h0, Measure.restrict_apply' measurableSet_Ioc,
    Measure.restrict_apply' measurableSet_Ioc]
  --> ⊢ volume (({w | 0 < w ∧ w ≤ 0 + s S ∧ u < 0 + s S - w + rest xp z k} ∪ {w | ∃ l, l ≠ k ∧ Ev s (c l) u (Function.update z k (w, S)) l}) ∩ Ioc 0 lam) ≤ volume (({w | c' k S < w ∧ w ≤ c' k S + s S ∧ u < c' k S + s S - w + rest xp z k} ∪ {w | ∃ l, l ≠ k ∧ Ev s (c l) u (Function.update z k (w, S)) l}) ∩ Ioc 0 lam)
  exact shift_line hD (h1 S).1 (h1 S).2 _

theorem shift_pi (hs : Measurable s) (hd : Measurable d) (h : ∀ S, 0 ≤ d S ∧ d S + s S ≤ lam) :
    Measure.pi (fun _ : Fin n => child μ) {z | ∃ l, Ev s 0 u z l} ≤
      Measure.pi (fun _ : Fin n => child μ) {z | ∃ l, Ev s d u z l} := by
  have m (T : Finset (Fin n)) (l : Fin n) : Measurable (if l ∈ T then d else 0) := by
    split_ifs
    --> h✝ : l ∈ T  ⊢ Measurable d
    exacts [hd, measurable_zero]
  have key (T : Finset (Fin n)) : Measure.pi (fun _ : Fin n => child μ) {z | ∃ l, Ev s 0 u z l} ≤
      Measure.pi (fun _ : Fin n => child μ) {z | ∃ l, Ev s (if l ∈ T then d else 0) u z l} := by
    induction T using Finset.induction_on with
    --> ⊢ … ≤ (Measure.pi fun x => child μ) {z | ∃ l, Ev s (if l ∈ ∅ then d else 0) u z l}
    | empty => simp
    | insert k T hk ih =>
      --> k : Fin n;  hk : k ∉ T
      --> ih : (Measure.pi fun x => child μ) {z | ∃ l, Ev s 0 u z l} ≤ (Measure.pi fun x => child μ) {z | ∃ l, Ev s (if l ∈ T then d else 0) u z l}
      --> ⊢ … ≤ (Measure.pi fun x => child μ) {z | ∃ l, Ev s (if l ∈ insert k T then d else 0) u z l}
      exact ih.trans (shift_one hs (m _) (m _) k (by simp [hk]) (by simpa using h)
        fun l hl => by simp [hl])
  --> key : ∀ (T : Finset (Fin n)), (Measure.pi fun x => child μ) {z | ∃ l, Ev s 0 u z l} ≤ (Measure.pi fun x => child μ) {z | ∃ l, Ev s (if l ∈ T then d else 0) u z l}
  simpa using key .univ

theorem measurableSet_ev (hs : Measurable s) (hd : Measurable d) :
    MeasurableSet {c : Conf (ℝ × KS) | ∃ k, Ev s d u c.2 k} :=
  measurableSet_conf (p := fun c => ∃ k, Ev s d u c.2 k) fun m =>
    measurable_ev (n := m) (u := u) (c := fun _ => d) hs fun _ => hd

theorem shift_all (hs : Measurable s) (hd : Measurable d) (h : ∀ S, 0 ≤ d S ∧ d S + s S ≤ lam) :
    Pr μ (fun c => ∃ k, Ev s 0 u c.2 k) ≤ Pr μ (fun c => ∃ k, Ev s d u c.2 k) :=
  ENNReal.toReal_mono (measure_ne_top _ _) (poi_le_poi _ (measurableSet_ev hs measurable_zero)
    (measurableSet_ev hs hd) fun m => shift_pi (n := m) hs hd h)

/-! ## The comparison -/

noncomputable def ZZ (t : ℝ) (S : KS) : ℝ := max (xp S) (t - ym S)

@[fun_prop] theorem continuous_ZZ (t : ℝ) : Continuous (ZZ t) := by unfold ZZ; /-> ⊢ Continuous fun S => max S.xp (t - S.ym) -/ fun_prop

theorem bdd_ZZ (ht : t ∈ Ico 0 lam) : Bdd (ZZ t) :=
  ⟨(continuous_ZZ t).measurable, fun S => ⟨le_max_of_le_left (xp_mem S).1,
    max_le (xp_mem S).2 (by linarith [ht.2, ym_nonneg S])⟩⟩

theorem sm_le_ZZ (t : ℝ) (S : KS) : sm t S ≤ ZZ t S := by
  rcases lt_or_ge t (Mm S) with h | h
  --> h : t < S.Mm
  · exact le_max_of_le_left (sm_eq_zero h ▸ (xp_mem S).1)
  --> h : S.Mm ≤ t
  · obtain ⟨ξ, h1, -, h2⟩ := exists_sm h
    --> ξ : Msg;  h1 : ξ ∈ S;  h2 : t - ξ.y = sm t S
    exact le_max_of_le_right (by linarith [ym_le h1])

theorem ZZ_eq_xp {S : KS} (h : sm t S < ZZ t S) : ZZ t S = xp S := by
  obtain ⟨ξ, h1, h2⟩ := exists_ym S
  --> ξ : Msg;  h1 : ξ ∈ S;  h2 : ξ.y = S.ym
  have := le_sm (t := t) h1
  --> this : ξ.M ≤ t → t - ξ.y ≤ sm t S
  have := le_xp h1
  --> this : ξ.x ≤ S.xp
  have := y_eq ξ
  --> this : ξ.y = ξ.M - ξ.x
  unfold ZZ at *
  --> h : sm t S < max S.xp (t - S.ym)  ⊢ max S.xp (t - S.ym) = S.xp
  grind

theorem exists_ZZ (t : ℝ) (S : KS) : ∃ ξ ∈ S, ZZ t S ≤ max ξ.x (t - ξ.y) := by
  obtain ⟨ξ, h1, h2⟩ := exists_xp S
  --> ξ : Msg;  h1 : ξ ∈ S;  h2 : ξ.x = S.xp
  obtain ⟨η, h3, h4⟩ := exists_ym S
  --> η : Msg;  h3 : η ∈ S;  h4 : η.y = S.ym
  rcases max_choice (xp S) (t - ym S) with h | h
  --> h : max S.xp (t - S.ym) = S.xp
  · exact ⟨ξ, h1, le_max_of_le_left (h2 ▸ h.le)⟩
  --> h : max S.xp (t - S.ym) = t - S.ym
  · exact ⟨η, h3, le_max_of_le_right (h4 ▸ h.le)⟩

variable {ξ₀ : Msg} {z : Fin n → ℝ × KS}

theorem ev_of_lt_sm (hz : Pos z) (h0 : t < ξ₀.M) (hu : 0 ≤ u) (h : u < sm t (parent ξ₀ z)) :
    ∃ k, Ev (sm t) 0 (u - ξ₀.x) z k := by
  obtain ⟨ζ, h1, h2, h3⟩ := exists_sm (t := t) (S := parent ξ₀ z)
    (not_lt.1 fun h' => by linarith [sm_eq_zero h'])
  --> ζ : Msg;  h1 : ζ ∈ parent ξ₀ z;  h2 : ζ.M ≤ t;  h3 : t - ζ.y = sm t (parent ξ₀ z)
  obtain h4 | ⟨k, η, h4, h5, h6⟩ := exists_le_y h1
  --> h4 : ζ.M = ξ₀.M
  · linarith
  --> k : Fin n;  η : Msg;  h4 : η ∈ (z k).2;  h5 : ζ.M = max ((z k).1 + η.y) η.M
  --> h6 : (z k).1 + η.y - ξ₀.x - rest xp z k ≤ ζ.y
  rw [h5, max_le_iff] at h2
  --> h2 : (z k).1 + η.y ≤ t ∧ η.M ≤ t
  have := le_sm h4 h2.2
  --> this : t - η.y ≤ sm t (z k).2
  refine ⟨k, hz k, ?_, ?_⟩ <;> rw [Pi.zero_apply] <;> linarith [h2.1]

theorem lt_ZZ_of_rest (hu : u < t) {k : Fin n}
    (h : u - ξ₀.x < ZZ t (z k).2 - (z k).1 + rest xp z k) : u < ZZ t (parent ξ₀ z) := by
  obtain ⟨η, h1, h2⟩ := exists_ZZ t (z k).2
  --> η : Msg;  h1 : η ∈ (z k).2;  h2 : ZZ t (z k).2 ≤ max η.x (t - η.y)
  obtain ⟨ζ, h3, h4, h5⟩ := exists_rest ξ₀ h1
  --> ζ : Msg;  h3 : ζ ∈ parent ξ₀ z;  h4 : ζ.M ≤ (z k).1 + η.y + max (η.x - (z k).1) 0
  --> h5 : ζ.x = min ζ.M (ξ₀.x + (max (η.x - (z k).1) 0 + rest xp z k))
  refine lt_of_lt_of_le ?_ (max_le_max (le_xp h3) (sub_le_sub_left (ym_le h3) t))
  --> ⊢ u < max ζ.x (t - ζ.y)
  have := y_eq ζ
  --> this : ζ.y = ζ.M - ζ.x
  clear h1 h3
  grind

theorem lt_ZZ_of_gain (hu : u < t) (h : u < ξ₀.x + gain xp z) : u < ZZ t (parent ξ₀ z) := by
  obtain ⟨ζ, h3, h4⟩ := exists_gain exists_xp ξ₀ z
  --> ζ : Msg;  h3 : ζ ∈ parent ξ₀ z;  h4 : ζ.x = min ζ.M (ξ₀.x + gain xp z)
  refine lt_of_lt_of_le ?_ (max_le_max (le_xp h3) (sub_le_sub_left (ym_le h3) t))
  --> ⊢ u < max ζ.x (t - ζ.y)
  have := y_eq ζ
  --> this : ζ.y = ζ.M - ζ.x
  clear h3
  grind

/-- The child is not in the shifted window. -/
def Ok (t : ℝ) (p : ℝ × KS) : Prop := p.1 ≤ ZZ t p.2 - sm t p.2 ∨ ZZ t p.2 < p.1

theorem measurable_ok (ht : t ∈ Ico 0 lam) : Measurable (Ok t) := by
  have := (bdd_sm ht).meas
  --> this : Measurable (sm t)
  unfold Ok; /-> ⊢ Measurable fun p => p.1 ≤ ZZ t p.2 - sm t p.2 ∨ ZZ t p.2 < p.1 -/ fun_prop

theorem Pr_and_add (E : Conf (ℝ × KS) → Prop) {E' : Conf (ℝ × KS) → Prop} (h : Measurable E') :
    Pr μ (fun c => E c ∧ E' c) + Pr μ (fun c => E c ∧ ¬E' c) = Pr μ E := real_and_add _ E h

theorem super_at (ht : t ∈ Ico 0 lam) (hu : u ∈ Ico 0 t) (ξ₀ : Msg) :
    Pr μ (fun c => t < ξ₀.M ∧ ∀ i, Ok t (c.2 i)) ≤
      Pr μ (fun c => u < ZZ t (parent ξ₀ c.2) ∧ sm t (parent ξ₀ c.2) ≤ u) +
        Pr μ (fun c => t < ξ₀.M ∧ (∀ i, Ok t (c.2 i)) ∧ ξ₀.x + gain (ZZ t) c.2 ≤ u) := by
  by_cases h0 : t < ξ₀.M
  swap
  --> h0 : ¬t < ξ₀.M
  · simp [h0, Pr_nonneg]
  --> h0 : t < ξ₀.M
  simp only [h0, true_and]
  --> ⊢ (Pr μ fun c => ∀ (i : Fin c.fst), Ok t (c.snd i)) ≤ … + Pr μ fun c => …
  have h1 := Pr_and_add (μ := μ) (fun c => u < ZZ t (parent ξ₀ c.2))
    (E' := fun c => sm t (parent ξ₀ c.2) ≤ u)
    (((bdd_sm ht).meas.comp (measurable_parent ξ₀)).le' measurable_const)
  --> h1 : ((Pr μ fun c => u < ZZ t (parent ξ₀ c.snd) ∧ sm t (parent ξ₀ c.snd) ≤ u) + Pr μ fun c => u < ZZ t (parent ξ₀ c.snd) ∧ ¬sm t (parent ξ₀ c.snd) ≤ u) = Pr μ fun c => u < ZZ t (parent ξ₀ c.snd)
  have h2 := Pr_and_add (μ := μ) (fun c => u < ZZ t (parent ξ₀ c.2))
    (E' := fun c => ∀ i, Ok t (c.2 i))
    (Conf.measurable_iff.2 fun n => .forall fun i => (measurable_ok ht).comp (measurable_pi_apply i))
  --> h2 : ((Pr μ fun c => u < ZZ t (parent ξ₀ c.snd) ∧ ∀ (i : Fin c.fst), Ok t (c.snd i)) + Pr μ fun c => u < ZZ t (parent ξ₀ c.snd) ∧ ¬∀ (i : Fin c.fst), Ok t (c.snd i)) = Pr μ fun c => u < ZZ t (parent ξ₀ c.snd)
  have h3 := Pr_and_add (μ := μ) (fun c => ∀ i, Ok t (c.2 i))
    (E' := fun c => ξ₀.x + gain (ZZ t) c.2 ≤ u)
    (Conf.measurable_iff.2 fun n => ((measurable_gain (bdd_ZZ ht).meas).const_add _).le'
      measurable_const)
  --> h3 : ((Pr μ fun c => (∀ (i : Fin c.fst), Ok t (c.snd i)) ∧ ξ₀.x + gain (ZZ t) c.snd ≤ u) + Pr μ fun c => (∀ (i : Fin c.fst), Ok t (c.snd i)) ∧ ¬ξ₀.x + gain (ZZ t) c.snd ≤ u) = Pr μ fun c => ∀ (i : Fin c.fst), Ok t (c.snd i)
  have h4 : Pr μ (fun c => u < ZZ t (parent ξ₀ c.2) ∧ ¬sm t (parent ξ₀ c.2) ≤ u) ≤
      Pr μ (fun c => u < ZZ t (parent ξ₀ c.2) ∧ ¬∀ i, Ok t (c.2 i)) := by
    refine (Pr_mono fun c hc h => ev_of_lt_sm hc h0 hu.1 (not_le.1 h.2)).trans
      ((shift_all (d := fun S => ZZ t S - sm t S) (bdd_sm ht).meas
        ((bdd_ZZ ht).meas.sub (bdd_sm ht).meas) fun S =>
          ⟨sub_nonneg.2 (sm_le_ZZ t S), by simpa using ((bdd_ZZ ht).mem S).2⟩).trans (Pr_mono ?_))
    --> ⊢ ∀ (c : Conf (ℝ × KS)), Pos c.snd → (∃ k, Ev (sm t) (fun S => ZZ t S - sm t S) (u - ξ₀.x) c.snd k) → …
    rintro c hc ⟨k, h⟩
    --> c : Conf (ℝ × KS);  hc : Pos c.snd;  k : Fin c.fst
    --> h : Ev (sm t) (fun S => ZZ t S - sm t S) (u - ξ₀.x) c.snd k
    simp only [Ev, sub_add_cancel] at h
    --> h : ZZ t (c.snd k).2 - sm t (c.snd k).2 < (c.snd k).1 ∧ (c.snd k).1 ≤ ZZ t (c.snd k).2 ∧ u - ξ₀.x < ZZ t (c.snd k).2 - (c.snd k).1 + rest xp c.snd k
    exact ⟨lt_ZZ_of_rest hu.2 h.2.2, fun h' => (h' k).elim h.1.not_ge h.2.1.not_gt⟩
  have h5 : Pr μ (fun c => (∀ i, Ok t (c.2 i)) ∧ ¬ξ₀.x + gain (ZZ t) c.2 ≤ u) ≤
      Pr μ (fun c => u < ZZ t (parent ξ₀ c.2) ∧ ∀ i, Ok t (c.2 i)) := by
    refine Pr_mono fun c hc h => ⟨lt_ZZ_of_gain hu.2 ((not_le.1 h.2).trans_le
      (add_le_add le_rfl (Finset.sum_le_sum fun i _ => ?_))), h.1⟩
    --> c : Conf (ℝ × KS);  hc : Pos c.snd
    --> h : (∀ (i : Fin c.fst), Ok t (c.snd i)) ∧ ¬ξ₀.x + gain (ZZ t) c.snd ≤ u;  i : Fin c.fst
    --> x✝ : i ∈ Finset.univ  ⊢ max (ZZ t (c.snd i).2 - (c.snd i).1) 0 ≤ max ((c.snd i).2.xp - (c.snd i).1) 0
    rcases h.1 i with h | h
    --> h : (c.snd i).1 ≤ ZZ t (c.snd i).2 - sm t (c.snd i).2
    · rw [ZZ_eq_xp (by linarith [hc i])]
    --> h : ZZ t (c.snd i).2 < (c.snd i).1
    · exact le_max_of_le_right (max_le (by linarith) le_rfl)
  linarith

/-- The supersolution. Its value at `t` is changed to make the inequality there trivial. -/
noncomputable def Hs (μ : Measure KS) (t g : ℝ) : ℝ :=
  if g = t then 1 else μ.real {S | g < ZZ t S ∧ sm t S ≤ g}

theorem measurableSet_Hs (ht : t ∈ Ico 0 lam) :
    MeasurableSet {q : KS × ℝ | q.2 < ZZ t q.1 ∧ sm t q.1 ≤ q.2} := by
  have := (bdd_sm ht).meas
  --> this : Measurable (sm t)
  exact Measurable.setOf (by fun_prop)

theorem dens_Hs (ht : t ∈ Ico 0 lam) : Dens (Hs μ t) := by
  refine ⟨.ite (measurableSet_singleton t) measurable_const
    (measurable_measure_prodMk_right (measurableSet_Hs ht)).ennreal_toReal, fun g => ?_,
    fun g => ?_⟩ <;> unfold Hs <;> split_ifs <;> simp

omit [IsProbabilityMeasure μ] in
theorem ae_Hs : ∀ᵐ g, Hs μ t g = μ.real {S | g < ZZ t S ∧ sm t S ≤ g} :=
  (Measure.ae_ne volume t).mono fun _ h => if_neg h

theorem integral_Hs (hμ : step μ = μ) (ht : t ∈ Ico 0 lam) :
    Rp μ t + ∫ g in (0 : ℝ)..t, Hs μ t g = zetaP μ t + log (Fm μ t) := by
  have e (S : KS) : volume.real ({g | g < ZZ t S ∧ sm t S ≤ g} ∩ Ioc 0 t) =
      ZZ t S - max (xp S - t) 0 - sm t S := by
    have h1 : ZZ t S - max (xp S - t) 0 = min (ZZ t S) t := by
      have := ym_nonneg S
      --> this : 0 ≤ S.ym
      unfold ZZ; /-> ⊢ max S.xp (t - S.ym) - max (S.xp - t) 0 = min (max S.xp (t - S.ym)) t -/ grind
    obtain ⟨h2, h3⟩ := sm_mem ht.1 S
    --> h2 : 0 ≤ sm t S;  h3 : sm t S ≤ t
    rw [h1]
    --> ⊢ volume.real ({g | g < ZZ t S ∧ sm t S ≤ g} ∩ Ioc 0 t) = min (ZZ t S) t - sm t S
    refine volume_real_between (a := sm t S) (sub_nonneg.2 (le_min (sm_le_ZZ t S) h3))
      (fun g => ?_) fun g => ?_ <;>
      · simp only [mem_inter_iff, mem_ofPred_eq, mem_Ioo, mem_Ioc, mem_Icc]
        clear h1
        grind
  rw [intervalIntegral.integral_congr_ae (ae_Hs.mono fun g hg _ => hg),
    layer_cake μ (p := fun S g => g < ZZ t S ∧ sm t S ≤ g) (measurableSet_Hs ht) ht.1]
  --> ⊢ Rp μ t + ∫ (x : KS), volume.real ({u | u < ZZ t x ∧ sm t x ≤ u} ∩ Ioc 0 t) ∂μ = zetaP μ t + log (Fm μ t)
  simp only [e]
  --> ⊢ Rp μ t + ∫ (x : KS), ZZ t x - max (x.xp - t) 0 - sm t x ∂μ = zetaP μ t + log (Fm μ t)
  rw [integral_sub (KS.integrable (by fun_prop)) (bdd_sm ht).integrable,
    integral_sub (bdd_ZZ ht).integrable (KS.integrable (by fun_prop)), Rp_eq_integral ht.2.le,
    zetaP_eq_integral ht.1, Fm_eq hμ ht, ← exp_add, log_exp]
  --> ⊢ ∫ (S : KS), max (S.xp - t) 0 ∂μ + (∫ (a : KS), ZZ t a ∂μ - ∫ (a : KS), max (a.xp - t) 0 ∂μ - ∫ (a : KS), sm t a ∂μ) = eps + ∫ (S : KS), max S.xp (t - S.ym) ∂μ + (-eps + -∫ (S : KS), sm t S ∂μ)
  unfold ZZ
  --> ⊢ ∫ (S : KS), max (S.xp - t) 0 ∂μ + (∫ (a : KS), max a.xp (t - a.ym) ∂μ - ∫ (a : KS), max (a.xp - t) 0 ∂μ - ∫ (a : KS), sm t a ∂μ) = …
  ring

theorem Psi_le_Hs (hμ : step μ = μ) (ht : t ∈ Ico 0 lam) (hu : u ∈ Icc 0 t) :
    Psi t (Fm μ t) (Rp μ t) (Hs μ t) u ≤ Hs μ t u := by
  have h1 : Pr μ (fun c => ∀ i, Ok t (c.2 i)) = exp (-∫ S, sm t S ∂μ) :=
    Pr_avoid (measurable_ok ht) (fun S => ZZ t S - sm t S)
      (fun S => ⟨sub_nonneg.2 (sm_le_ZZ t S), (sm_mem ht.1 S).1,
        by simpa using ((bdd_ZZ ht).mem S).2⟩) fun w S _ => by simp [Ok]
  have h2 := Pr_cdf (μ := μ) (measurable_ok ht) (bdd_ZZ ht) (fun w S => .inr) (dens_Hs (μ := μ) ht)
    (ae_Hs.mono fun g hg h0 => hg.trans (by congr 2; ext S; clear hg; unfold Ok; grind)) hu.1
  --> h2 : (Pr μ fun c => (∀ (i : Fin c.fst), Ok t (c.snd i)) ∧ gain (ZZ t) c.snd ≤ u) = rexp (-∫ (S : KS), ZZ t S ∂μ) * expConv (Hs μ t) u
  have h3 : Psi t (Fm μ t) (Rp μ t) (Hs μ t) u =
      Fm μ t - bb eps * Pr μ (fun c => (∀ i, Ok t (c.2 i)) ∧ gain (ZZ t) c.2 ≤ u) := by
    have := Fm_pos' hμ ht
    --> this : 0 < Fm μ t
    rw [Psi, integral_Hs hμ ht, h2, zetaP_eq_integral ht.1]
    --> ⊢ Fm μ t - Fm μ t * bb (eps + ∫ (S : KS), max S.xp (t - S.ym) ∂μ + log (Fm μ t)) * expConv (Hs μ t) u = Fm μ t - bb eps * (rexp (-∫ (S : KS), ZZ t S ∂μ) * expConv (Hs μ t) u)
    simp only [bb, neg_add, exp_add, exp_neg (log _), exp_log this, ZZ]
    --> ⊢ Fm μ t - Fm μ t * (3 / 4 * (rexp (-eps) * rexp (-∫ (S : KS), max S.xp (t - S.ym) ∂μ) * (Fm μ t)⁻¹)) * expConv (Hs μ t) u = Fm μ t - 3 / 4 * rexp (-eps) * (rexp (-∫ (S : KS), max S.xp (t - S.ym) ∂μ) * expConv (Hs μ t) u)
    field_simp
  rw [h3, Hs]
  --> ⊢ (Fm μ t - bb eps * Pr μ fun c => (∀ (i : Fin c.fst), Ok t (c.snd i)) ∧ gain (ZZ t) c.snd ≤ u) ≤ if u = t then 1 else μ.real {S | u < ZZ t S ∧ sm t S ≤ u}
  split_ifs with h
  --> h : u = t
  --> ⊢ (Fm μ t - bb eps * Pr μ fun c => (∀ (i : Fin c.fst), Ok t (c.snd i)) ∧ gain (ZZ t) c.snd ≤ u) ≤ 1
  · exact (sub_le_self _ (mul_nonneg (bb_pos _).le Pr_nonneg)).trans tailP_le_one
  --> h : ¬u = t
  --> ⊢ (Fm μ t - bb eps * Pr μ fun c => (∀ (i : Fin c.fst), Ok t (c.snd i)) ∧ gain (ZZ t) c.snd ≤ u) ≤ μ.real {S | u < ZZ t S ∧ sm t S ≤ u}
  have := (bdd_sm ht).meas
  --> this : Measurable (sm t)
  rw [sub_le_iff_le_add, Fm_eq hμ ht, ← h1, ← PP_nonroot ht, ← PP_steiner,
    ← PP_congr fun k c _ => steiner_iff ht hu.2 (gain_nonneg (ZZ t) c.2), stat hμ (by fun_prop)]
  --> ⊢ (PP μ fun k c => t < k.msg.M ∧ ∀ (i : Fin c.fst), Ok t (c.snd i)) ≤ (PP μ fun k c => u < ZZ t (parent k.msg c.snd) ∧ sm t (parent k.msg c.snd) ≤ u) + PP μ fun k c => t < k.msg.M ∧ (∀ (i : Fin c.fst), Ok t (c.snd i)) ∧ k.msg.x + gain (ZZ t) c.snd ≤ u
  simp only [PP, ← Finset.sum_add_distrib, ← mul_add]
  --> ⊢ (∑ x, x.prob * Pr μ fun c => t < x.msg.M ∧ ∀ (i : Fin c.fst), Ok t (c.snd i)) ≤ ∑ x, x.prob * ((Pr μ fun c => u < ZZ t (parent x.msg c.snd) ∧ sm t (parent x.msg c.snd) ≤ u) + Pr μ fun c => t < x.msg.M ∧ (∀ (i : Fin c.fst), Ok t (c.snd i)) ∧ x.msg.x + gain (ZZ t) c.snd ≤ u)
  exact Finset.sum_le_sum fun k _ =>
    mul_le_mul_of_nonneg_left (super_at ht ⟨hu.1, hu.2.lt_of_ne h⟩ _) k.prob_pos.le

end St.Rde

end

section -- St.RDE.Incr


/-! # The increments of `F⁺` -/

namespace St.Rde

open Real Set MeasureTheory KS
open scoped ENNReal

noncomputable section

def Hi (μ : Measure KS) (t u : ℝ) : ℝ := μ.real {S | t < Mp S ∧ u < xm S}

def bi (μ : Measure KS) (t : ℝ) : ℝ := bb (eps + ∫ S, max (xm S) (sp t S) ∂μ)

end

/-- The children with `m⁺ ∈ (t, t']`. -/
def band (t t' : ℝ) : Set (ℝ × KS) := {p | p.1 ∈ Ioc (sp t p.2) (sp t' p.2)}

variable {μ : Measure KS} [IsProbabilityMeasure μ] {t t' u v : ℝ} {φ γ : ℝ → ℝ}

theorem dens_Hi : Dens (Hi μ t) := dens_measureReal μ fun _ _ h _ h' => ⟨h'.1, h.trans_lt h'.2⟩

theorem bi_le (ht : t ∈ Ico 0 lam) : bi μ t ≤ bb (zetaM μ t) := by
  unfold bi bb
  --> ⊢ 3 / 4 * rexp (-(eps + ∫ (S : KS), max S.xm (sp t S) ∂μ)) ≤ 3 / 4 * rexp (-zetaM μ t)
  gcongr
  --> ⊢ zetaM μ t ≤ eps + ∫ (S : KS), max S.xm (sp t S) ∂μ
  rw [zetaM_eq_integral ht.1]
  --> ⊢ ∫ (S : KS), S.xm + max (t - S.Mp) 0 ∂μ ≤ eps + ∫ (S : KS), max S.xm (sp t S) ∂μ
  refine le_add_of_nonneg_of_le eps_pos.le
    (integral_mono (KS.integrable (by fun_prop)) (bdd_xm.max (bdd_sp ht)).integrable fun S => ?_)
  --> S : KS  ⊢ S.xm + max (t - S.Mp) 0 ≤ max S.xm (sp t S)
  have := xm_add_yp_le_Mp S
  --> this : S.xm + S.yp ≤ S.Mp
  simp only [sp]
  --> ⊢ S.xm + max (t - S.Mp) 0 ≤ max S.xm (if S.Mp ≤ t then t - S.yp else 0)
  grind

theorem bi_mul (ht : t ∈ Ico 0 lam) (hu : 0 ≤ u) :
    bi μ t * expConv (Hi μ t) u = bb eps * Pr μ fun c => Above (sp t) c.2 ∧ gain xm c.2 ≤ u := by
  have hH (g : ℝ) (hg : 0 < g) : Hi μ t g = μ.real {S | sp t S + g < xm S} := by
    unfold Hi
    --> ⊢ μ.real {S | t < S.Mp ∧ g < S.xm} = μ.real {S | sp t S + g < S.xm}
    congr 2; ext S
    --> S : KS  ⊢ t < S.Mp ∧ g < S.xm ↔ sp t S + g < S.xm
    have := xm_add_yp_le_Mp S
    --> this : S.xm + S.yp ≤ S.Mp
    unfold sp; /-> ⊢ t < S.Mp ∧ g < S.xm ↔ (if S.Mp ≤ t then t - S.yp else 0) + g < S.xm -/ grind
  rw [Pr_gain (bdd_sp ht) bdd_xm dens_Hi hH hu]
  --> ⊢ bi μ t * expConv (Hi μ t) u = bb eps * (rexp (-∫ (S : KS), max S.xm (sp t S) ∂μ) * expConv (Hi μ t) u)
  simp only [bi, bb, neg_add, exp_add]
  --> ⊢ 3 / 4 * (rexp (-eps) * …) * expConv (Hi μ t) u = 3 / 4 * rexp (-eps) * (rexp (-∫ (S : KS), max S.xm (sp t S) ∂μ) * expConv (Hi μ t) u)
  ring

theorem Hi_le (hμ : step μ = μ) (ht : t ∈ Ico 0 lam) (hu : 0 ≤ u) :
    Hi μ t u ≤ Fp μ t - bi μ t * expConv (Hi μ t) u := by
  refine (real_split _ bdd_xm.meas u).le.trans (sub_le_sub_left ?_ _)
  --> ⊢ bi μ t * expConv (Hi μ t) u ≤ μ.real {S | t < S.Mp ∧ S.xm ≤ u}
  rw [stat hμ (by fun_prop), bi_mul ht hu, ← PP_steiner]
  --> ⊢ (PP μ fun k c => k = Kind.steiner ∧ Above (sp t) c.snd ∧ gain xm c.snd ≤ u) ≤ PP μ fun k c => t < (parent k.msg c.snd).Mp ∧ (parent k.msg c.snd).xm ≤ u
  refine PP_mono ?_
  --> ⊢ ∀ (k : Kind) (c : Conf (ℝ × KS)), Pos c.snd → … → …
  rintro k c hc ⟨rfl, h1, h2⟩
  --> c : Conf (ℝ × KS);  hc : Pos c.snd;  h1 : Above (sp t) c.snd;  h2 : gain xm c.snd ≤ u
  --> ⊢ t < (parent Kind.steiner.msg c.snd).Mp ∧ (parent Kind.steiner.msg c.snd).xm ≤ u
  exact ⟨(lt_Mp_parent hc).2 ⟨ht.2, h1⟩, xm_parent_le.trans (by simpa using h2)⟩

theorem measurableSet_band (ht : t ∈ Ico 0 lam) (ht' : t' ∈ Ico 0 lam) :
    MeasurableSet (band t t') := by
  have := (bdd_sp ht).meas
  --> this : Measurable (sp t)
  have := (bdd_sp ht').meas
  --> this : Measurable (sp t')
  exact Measurable.setOf (by simp only [mem_Ioc]; /-> ⊢ Measurable fun p => sp t p.2 < p.1 ∧ p.1 ≤ sp t' p.2 -/ fun_prop)

theorem mem_of_band (ht : t ∈ Ico 0 lam) {p : ℝ × KS} (hp : p ∈ band t t') :
    p.1 + yp p.2 ∈ Icc 0 t' := by
  have h0 : 0 < p.1 := ((bdd_sp ht).mem _).1.trans_lt hp.1
  exact ⟨add_nonneg h0.le (yp_mem _).1,
    (le_max_left _ _).trans (not_lt.1 ((sp_lt_iff h0).not.1 hp.2.not_gt))⟩

theorem mecke_band (hμ : step μ = μ) (ht : t ∈ Ico 0 lam) (ht' : t' ∈ Ico 0 lam)
    (hγ : ∀ u ∈ Icc 0 t', bi μ t * expConv (Hi μ t) u ≤ γ u) (hv : 0 ≤ v) :
    μ ({S | v < yp S} ∩ {S | Mp S ∈ Ioc t t'}) ≤
      ∫⁻ p in {p | v < p.1 + yp p.2} ∩ band t t', .ofReal (γ (p.1 + yp p.2 - v)) ∂child μ := by
  set D := {p : ℝ × KS | v < p.1 + yp p.2} ∩ band t t'
  --> ⊢ … ≤ ∫⁻ (p : ℝ × KS) in D, … ∂child μ
  have hD : MeasurableSet D := (Measurable.setOf (by fun_prop)).inter (measurableSet_band ht ht')
  have hs := (bdd_sp ht).meas
  --> hs : Measurable (sp t)
  have h1 : μ.real {S | v < yp S ∧ t < Mp S ∧ Mp S ≤ t'} ≤ bb eps * Pr μ fun c =>
      Above (sp t) c.2 ∧ ∃ k, c.2 k ∈ D ∧ rest xm c.2 k ≤ (c.2 k).1 + yp (c.2 k).2 - v := by
    rw [stat hμ (by fun_prop), ← PP_steiner]
    --> ⊢ (PP μ fun k c => v < (parent k.msg c.snd).yp ∧ t < (parent k.msg c.snd).Mp ∧ (parent k.msg c.snd).Mp ≤ t') ≤ PP μ fun k c => k = Kind.steiner ∧ …
    refine PP_mono fun k c hc ⟨h1, h2, h3⟩ => ?_
    --> k : Kind;  c : Conf (ℝ × KS);  hc : Pos c.snd
    --> x✝ : v < (parent k.msg c.snd).yp ∧ t < (parent k.msg c.snd).Mp ∧ (parent k.msg c.snd).Mp ≤ t'
    --> h1 : v < (parent k.msg c.snd).yp;  h2 : t < (parent k.msg c.snd).Mp
    --> h3 : (parent k.msg c.snd).Mp ≤ t'
    --> ⊢ k = Kind.steiner ∧ Above (sp t) c.snd ∧ ∃ k, c.snd k ∈ D ∧ rest xm c.snd k ≤ (c.snd k).1 + (c.snd k).2.yp - v
    obtain rfl : k = .steiner := by
      by_contra h
      --> h : ¬k = Kind.steiner  ⊢ False
      exact hv.not_gt (h1.trans_eq (yp_parent_kind h))
    --> ⊢ Kind.steiner = Kind.steiner ∧ …
    obtain ⟨ζ, h4, h5⟩ := exists_yp (parent Kind.steiner.msg c.2)
    --> ζ : Msg;  h4 : ζ ∈ parent Kind.steiner.msg c.snd;  h5 : ζ.y = (parent Kind.steiner.msg c.snd).yp
    have h6 := ((lt_Mp_parent hc).1 h2).2
    --> h6 : Above (sp t) c.snd
    obtain ⟨k, hk⟩ := not_forall.1 fun h => h3.not_gt ((lt_Mp_parent hc).2 ⟨ht'.2, h⟩)
    --> k : Fin c.fst;  hk : ¬sp t' (c.snd k).2 < (c.snd k).1
    have h7 := y_le_rest h4 (by linarith) k
    --> h7 : ζ.y ≤ (c.snd k).1 + (c.snd k).2.yp - Kind.steiner.msg.x - rest xm c.snd k
    have h8 : 0 ≤ rest xm c.2 k := sub_nonneg.2 (Finset.single_le_sum
      (f := fun i => max (xm (c.2 i).2 - (c.2 i).1) 0) (by simp) (Finset.mem_univ k))
    rw [Kind.steiner_x] at h7
    --> h7 : ζ.y ≤ (c.snd k).1 + (c.snd k).2.yp - 0 - rest xm c.snd k
    exact ⟨rfl, h6, k, ⟨by rw [mem_ofPred_eq]; linarith, h6 k, not_lt.1 hk⟩, by linarith⟩
  have h2 := mecke_le (child μ)
    (E := {c | Above (sp t) c.2 ∧ ∃ k, c.2 k ∈ D ∧ rest xm c.2 k ≤ (c.2 k).1 + yp (c.2 k).2 - v})
    (Q := fun p => {c | p ∈ D ∧ Above (sp t) c.2 ∧ gain xm c.2 ≤ p.1 + yp p.2 - v}) ?_ ?_ ?_ ?_
  --> h2 : (poi (child μ)) {c | Above (sp t) c.snd ∧ ∃ k, c.snd k ∈ D ∧ rest xm c.snd k ≤ (c.snd k).1 + (c.snd k).2.yp - v} ≤ ∫⁻ (x : ℝ × KS), (poi (child μ)) {c | x ∈ D ∧ Above (sp t) c.snd ∧ gain xm c.snd ≤ x.1 + x.2.yp - v} ∂child μ
  · have h3 := ENNReal.ofReal_le_ofReal h1
    --> h3 : ENNReal.ofReal (μ.real {S | v < S.yp ∧ t < S.Mp ∧ S.Mp ≤ t'}) ≤ ENNReal.ofReal (bb eps * Pr μ fun c => Above (sp t) c.snd ∧ ∃ k, c.snd k ∈ D ∧ rest xm c.snd k ≤ (c.snd k).1 + (c.snd k).2.yp - v)
    rw [ENNReal.ofReal_mul (bb_pos _).le, Pr, ofReal_measureReal, ofReal_measureReal] at h3
    --> h3 : μ … ≤ ENNReal.ofReal (bb eps) * (poi (child μ)) {c | …}
    refine h3.trans ((mul_le_mul_right h2 _).trans ?_)
    --> ⊢ ENNReal.ofReal (bb eps) * ∫⁻ (x : ℝ × KS), (poi (child μ)) {c | x ∈ D ∧ Above (sp t) c.snd ∧ gain xm c.snd ≤ x.1 + x.2.yp - v} ∂child μ ≤ …
    rw [← lintegral_const_mul' _ _ ENNReal.ofReal_ne_top, ← lintegral_indicator hD]
    --> ⊢ ∫⁻ (a : ℝ × KS), ENNReal.ofReal (bb eps) * (poi (child μ)) {c | a ∈ D ∧ Above (sp t) c.snd ∧ gain xm c.snd ≤ a.1 + a.2.yp - v} ∂child μ ≤ ∫⁻ (a : ℝ × KS), D.indicator (fun p => …) a ∂child μ
    refine lintegral_mono fun p => ?_
    --> p : ℝ × KS
    --> ⊢ ENNReal.ofReal (bb eps) * (poi (child μ)) {c | p ∈ D ∧ Above (sp t) c.snd ∧ gain xm c.snd ≤ p.1 + p.2.yp - v} ≤ D.indicator … p
    by_cases hp : p ∈ D
    --> hp : p ∈ D
    · have h4 : p.1 + yp p.2 - v ∈ Icc 0 t' :=
        ⟨sub_nonneg.2 (le_of_lt hp.1), by linarith [(mem_of_band ht hp.2).2]⟩
      have h5 := ENNReal.ofReal_le_ofReal (hγ _ h4)
      --> h5 : ENNReal.ofReal (bi μ t * expConv (Hi μ t) (p.1 + p.2.yp - v)) ≤ ENNReal.ofReal (γ (p.1 + p.2.yp - v))
      rw [bi_mul ht h4.1, ENNReal.ofReal_mul (bb_pos _).le, Pr, ofReal_measureReal] at h5
      --> h5 : ENNReal.ofReal (bb eps) * (poi (child μ)) {c | Above (sp t) c.snd ∧ gain xm c.snd ≤ p.1 + p.2.yp - v} ≤ …
      simpa only [hp, true_and, indicator_of_mem] using h5
    --> hp : p ∉ D
    · simp [hp]
  --> ⊢ MeasurableSet {c | Above (sp t) c.snd ∧ ∃ k, c.snd k ∈ D ∧ rest xm c.snd k ≤ (c.snd k).1 + (c.snd k).2.yp - v}
  · refine measurableSet_conf fun n => ?_
    --> n : ℕ
    --> ⊢ Measurable fun z => Above (sp t) ⟨n, z⟩.snd ∧ ∃ k, ⟨n, z⟩.snd k ∈ D ∧ rest xm ⟨n, z⟩.snd k ≤ (⟨n, z⟩.snd k).1 + (⟨n, z⟩.snd k).2.yp - v
    change Measurable fun z : Fin n → ℝ × KS =>
      Above (sp t) z ∧ ∃ k, z k ∈ D ∧ rest xm z k ≤ (z k).1 + yp (z k).2 - v
    refine (measurable_above hs).and (.exists fun k => (hD.mem.comp (measurable_pi_apply k)).and ?_)
    --> k : Fin n  ⊢ Measurable fun z => rest xm z k ≤ (z k).1 + (z k).2.yp - v
    unfold rest gain
    --> ⊢ Measurable fun z => ∑ i, max ((z i).2.xm - (z i).1) 0 - max ((z k).2.xm - (z k).1) 0 ≤ (z k).1 + (z k).2.yp - v
    fun_prop
  --> ⊢ ∀ (n : ℕ), MeasurableSet {p | ⟨n, p.2⟩ ∈ {c | p.1 ∈ D ∧ Above (sp t) c.snd ∧ gain xm c.snd ≤ p.1.1 + p.1.2.yp - v}}
  · exact fun n => Measurable.setOf (.and (hD.mem.comp measurable_fst)
      (.and ((measurable_above (n := n) hs).comp measurable_snd)
        (((measurable_gain (n := n) bdd_xm.meas).comp measurable_snd).le' (by fun_prop))))
  --> ⊢ ∀ (z : Fin 0 → ℝ × KS), ⟨0, z⟩ ∉ {c | Above (sp t) c.snd ∧ ∃ k, c.snd k ∈ D ∧ rest xm c.snd k ≤ (c.snd k).1 + (c.snd k).2.yp - v}
  · rintro z ⟨-, k, -⟩
    --> z : Fin 0 → ℝ × KS;  k : Fin ⟨0, z⟩.fst  ⊢ False
    exact k.elim0
  --> ⊢ ∀ (n : ℕ) (z : Fin (n + 1) → ℝ × KS), ⟨n + 1, z⟩ ∈ {c | Above (sp t) c.snd ∧ ∃ k, c.snd k ∈ D ∧ rest xm c.snd k ≤ (c.snd k).1 + (c.snd k).2.yp - v} → ∃ i, ⟨n, fun j => z (i.succAbove j)⟩ ∈ {c | z i ∈ D ∧ Above (sp t) c.snd ∧ gain xm c.snd ≤ (z i).1 + (z i).2.yp - v}
  · rintro n z ⟨h3, k, h4, h5⟩
    --> n : ℕ;  z : Fin (n + 1) → ℝ × KS;  h3 : Above (sp t) ⟨n + 1, z⟩.snd;  k : Fin ⟨n + 1, z⟩.fst
    --> h4 : ⟨n + 1, z⟩.snd k ∈ D
    --> h5 : rest xm ⟨n + 1, z⟩.snd k ≤ (⟨n + 1, z⟩.snd k).1 + (⟨n + 1, z⟩.snd k).2.yp - v
    refine ⟨k, h4, fun j => h3 _, le_of_eq_of_le ?_ h5⟩
    --> ⊢ gain xm ⟨n, fun j => z (k.succAbove j)⟩.snd = rest xm ⟨n + 1, z⟩.snd k
    simp only [rest, gain]
    --> ⊢ ∑ x, max ((z (k.succAbove x)).2.xm - (z (k.succAbove x)).1) 0 = ∑ x, max ((z x).2.xm - (z x).1) 0 - max ((z k).2.xm - (z k).1) 0
    rw [Fin.sum_univ_succAbove _ k]
    --> ⊢ … = max ((z k).2.xm - (z k).1) 0 + ∑ i, max ((z (k.succAbove i)).2.xm - (z (k.succAbove i)).1) 0 - max ((z k).2.xm - (z k).1) 0
    ring

theorem lintegral_triangle {X : Type*} [MeasurableSpace X] (ν : Measure X) [SFinite ν] {B : Set X}
    (hB : MeasurableSet B) {a : X → ℝ} (ha : Measurable a) (f : ℝ → ℝ → ℝ)
    (hf : Continuous (Function.uncurry f))
    (h : ∀ x ∈ B, 0 ≤ a x ∧ ∀ v ∈ Icc 0 (a x), 0 ≤ f (a x) v) :
    ∫⁻ x in B, .ofReal (∫ v in (0 : ℝ)..a x, f (a x) v) ∂ν =
      ∫⁻ v in Ioi 0, ∫⁻ x in {x | v < a x} ∩ B, .ofReal (f (a x) v) ∂ν := by
  have hm (v : ℝ) : MeasurableSet {x | v < a x} := measurableSet_lt measurable_const ha
  simp only [← Measure.restrict_restrict (hm _), ← lintegral_indicator (hm _)]
  --> ⊢ … = ∫⁻ (v : ℝ) in Ioi 0, ∫⁻ (a_1 : X) in B, {x | v < a x}.indicator (fun x => ENNReal.ofReal (f (a x) v)) a_1 ∂ν
  rw [lintegral_lintegral_swap]
  --> ⊢ … = ∫⁻ (y : X) in B, ∫⁻ (x : ℝ) in Ioi 0, {x_1 | x < a x_1}.indicator (fun x_1 => ENNReal.ofReal (f (a x_1) x)) y ∂ν
  · refine setLIntegral_congr_fun hB fun x hx => ?_
    --> x : X;  hx : x ∈ B
    --> ⊢ … = ∫⁻ (x_1 : ℝ) in Ioi 0, {x | x_1 < a x}.indicator (fun x => ENNReal.ofReal (f (a x) x_1)) x
    rw [intervalIntegral.integral_of_le (h x hx).1, integral_Ioc_eq_integral_Ioo,
      ofReal_integral_eq_lintegral_ofReal
        ((hf.uncurry_left _).integrableOn_Icc.mono_set Ioo_subset_Icc_self)
        (ae_restrict_of_forall_mem measurableSet_Ioo fun v hv =>
          (h x hx).2 v (Ioo_subset_Icc_self hv)),
      ← Iio_inter_Ioi, ← Measure.restrict_restrict measurableSet_Iio,
      ← lintegral_indicator measurableSet_Iio]
    --> ⊢ ∫⁻ (a_1 : ℝ) in Ioi 0, (Iio (a x)).indicator (fun x_1 => ENNReal.ofReal (f (a x) x_1)) a_1 ∂volume = …
    rfl
  --> ⊢ AEMeasurable (Function.uncurry fun v => {x | v < a x}.indicator fun x => ENNReal.ofReal (f (a x) v)) ((volume.restrict (Ioi 0)).prod (ν.restrict B))
  · exact (Measurable.ite (measurableSet_lt measurable_fst (ha.comp measurable_snd))
      (hf.measurable.comp ((ha.comp measurable_snd).prodMk measurable_fst)).ennreal_ofReal
      measurable_const).aemeasurable

theorem lintegral_band (ht : t ∈ Ico 0 lam) (ht' : t' ∈ Ico 0 lam) {f : ℝ × KS → ℝ≥0∞}
    (hf : Measurable f) :
    ∫⁻ p in band t t', f p ∂child μ = ∫⁻ S, (∫⁻ w in Ioc (sp t S) (sp t' S), f (w, S)) ∂μ := by
  rw [← lintegral_indicator (measurableSet_band ht ht'),
    lintegral_prod_symm' _ (hf.indicator (measurableSet_band ht ht'))]
  --> ⊢ ∫⁻ (y : KS), ∫⁻ (x : ℝ) in Ioc 0 lam, (band t t').indicator f (x, y) ∂volume ∂μ = …
  refine lintegral_congr fun S => ?_
  --> S : KS  ⊢ ∫⁻ (x : ℝ) in Ioc 0 lam, (band t t').indicator f (x, S) ∂volume = …
  conv_rhs => rw [← Measure.restrict_restrict_of_subset
    (Ioc_subset_Ioc ((bdd_sp ht).mem S).1 ((bdd_sp ht').mem S).2),
    ← lintegral_indicator measurableSet_Ioc]
  --> ⊢ … = ∫⁻ (a : ℝ) in Ioc 0 lam, (Ioc (sp t S) (sp t' S)).indicator (fun w => f (w, S)) a
  rfl

theorem sp_mono (h : t ≤ t') (S : KS) : sp t S ≤ sp t' S := by
  have := yp_le_Mp S
  --> this : S.yp ≤ S.Mp
  unfold sp; /-> ⊢ (if S.Mp ≤ t then t - S.yp else 0) ≤ if S.Mp ≤ t' then t' - S.yp else 0 -/ grind

theorem integral_sp (h : t ≤ t') (hφ : Continuous φ) (S : KS) :
    ∫ w in sp t S..sp t' S, (1 - φ (w + yp S)) =
      (sp t' - sp t - {S | Mp S ≤ t'}.indicator (fun _ => ∫ v in (0 : ℝ)..t', φ v)
        + {S | Mp S ≤ t}.indicator (fun _ => ∫ v in (0 : ℝ)..t, φ v)
        + {S | Mp S ∈ Ioc t t'}.indicator (fun S => ∫ v in (0 : ℝ)..yp S, φ v)) S := by
  rw [intervalIntegral.integral_sub intervalIntegrable_const
    (Continuous.intervalIntegrable (by fun_prop) _ _), intervalIntegral.integral_comp_add_right,
    ← intervalIntegral.integral_interval_sub_left (hφ.intervalIntegrable 0 _)
      (hφ.intervalIntegrable 0 _)]
  --> ⊢ (∫ (x : ℝ) in sp t S..sp t' S, 1) - ((∫ (x : ℝ) in 0..sp t' S + S.yp, φ x) - ∫ (x : ℝ) in 0..sp t S + S.yp, φ x) = …
  rcases le_or_gt (Mp S) t with h1 | h1
  --> h1 : S.Mp ≤ t
  · simp [sp, h1, h1.trans h, h1.not_gt]
    --> ⊢ t' - t - ((∫ (x : ℝ) in 0..t', φ x) - ∫ (x : ℝ) in 0..t, φ x) = (t' - t - ∫ (x : ℝ) in 0..t', φ x) + ∫ (x : ℝ) in 0..t, φ x
    ring
  --> h1 : t < S.Mp
  rcases le_or_gt (Mp S) t' with h2 | h2
  --> h2 : S.Mp ≤ t'
  · simp [sp, h1, h2, h1.not_ge]
    --> ⊢ t' - S.yp - ((∫ (x : ℝ) in 0..t', φ x) - ∫ (x : ℝ) in 0..S.yp, φ x) = (t' - S.yp - ∫ (x : ℝ) in 0..t', φ x) + ∫ (x : ℝ) in 0..S.yp, φ x
    ring
  --> h2 : t' < S.Mp
  · simp [sp, h1.not_ge, h2.not_ge]

theorem increment (hμ : step μ = μ) (ht : t ∈ Ico 0 lam) (htt : t' ∈ Ioo t lam)
    (cφ : Continuous φ) (cγ : Continuous γ) (hφ : ∀ u ∈ Icc 0 t', 0 ≤ φ u)
    (hγ : ∀ u ∈ Icc 0 t', bi μ t * expConv (Hi μ t) u ≤ γ u)
    (h : ∀ u ∈ Icc 0 t', φ u + ∫ v in (0 : ℝ)..u, φ v * γ (u - v) = 1) :
    (1 - Fp μ t') * (∫ v in (0 : ℝ)..t', φ v) - (1 - Fp μ t) * (∫ v in (0 : ℝ)..t, φ v)
      ≤ log (Fp μ t) - log (Fp μ t') := by
  have ht' : t' ∈ Ico 0 lam := ⟨ht.1.trans htt.1.le, htt.2⟩
  have hB : MeasurableSet {S | Mp S ∈ Ioc t t'} := continuous_Mp.measurable measurableSet_Ioc
  have hL (t : ℝ) : MeasurableSet {S | Mp S ≤ t} := continuous_Mp.measurable measurableSet_Iic
  have hD := measurableSet_band ht ht'
  --> hD : MeasurableSet (band t t')
  have p1 (u) (hu : u ∈ Icc 0 t') (v) (hv : v ∈ Icc 0 u) : 0 ≤ φ v * γ (u - v) := by
    have h1 : u - v ∈ Icc 0 t' := ⟨sub_nonneg.2 hv.2, by linarith [hu.2, hv.1]⟩
    refine mul_nonneg (hφ v ⟨hv.1, hv.2.trans hu.2⟩) (le_trans ?_ (hγ _ h1))
    --> ⊢ 0 ≤ bi μ t * expConv (Hi μ t) (u - v)
    rw [bi_mul ht h1.1]
    --> ⊢ 0 ≤ bb eps * Pr μ fun c => Above (sp t) c.snd ∧ gain xm c.snd ≤ u - v
    exact mul_nonneg (bb_pos _).le Pr_nonneg
  have p2 (S) (hS : Mp S ∈ Ioc t t') (v) (hv : v ∈ Icc 0 (yp S)) : 0 ≤ φ v :=
    hφ v ⟨hv.1, hv.2.trans ((yp_le_Mp S).trans hS.2)⟩
  have p3 (S w) (hw : w ∈ Ioc (sp t S) (sp t' S)) : 0 ≤ 1 - φ (w + yp S) := by
    have h1 : w + yp S ∈ Icc 0 t' := mem_of_band ht (p := (w, S)) hw
    linarith [h _ h1, intervalIntegral.integral_nonneg (μ := volume) h1.1 (p1 _ h1)]
  have key : ∫⁻ S in {S | Mp S ∈ Ioc t t'}, .ofReal (∫ v in (0 : ℝ)..yp S, φ v) ∂μ ≤
      ∫⁻ S, .ofReal (∫ w in sp t S..sp t' S, (1 - φ (w + yp S))) ∂μ := calc
    _ = _ := lintegral_triangle μ hB continuous_yp.measurable (fun _ v => φ v) (by fun_prop)
      fun S hS => ⟨(yp_mem S).1, p2 S hS⟩
    _ ≤ ∫⁻ v in Ioi 0, ∫⁻ p in {p | v < p.1 + yp p.2} ∩ band t t',
        .ofReal (φ v * γ (p.1 + yp p.2 - v)) ∂child μ := by
      refine setLIntegral_mono' measurableSet_Ioi fun v hv => ?_
      --> v : ℝ;  hv : v ∈ Ioi 0
      --> ⊢ ∫⁻ (x : KS) in {x | v < x.yp} ∩ {S | S.Mp ∈ Ioc t t'}, ENNReal.ofReal (φ v) ∂μ ≤ ∫⁻ (p : ℝ × KS) in {p | v < p.1 + p.2.yp} ∩ band t t', ENNReal.ofReal (φ v * γ (p.1 + p.2.yp - v)) ∂child μ
      rcases le_total (φ v) 0 with h1 | h1
      --> h1 : φ v ≤ 0
      · simp [ENNReal.ofReal_of_nonpos h1]
      --> h1 : 0 ≤ φ v
      simp only [ENNReal.ofReal_mul h1]
      --> ⊢ … ≤ ∫⁻ (p : ℝ × KS) in {p | v < p.1 + p.2.yp} ∩ band t t', ENNReal.ofReal (φ v) * ENNReal.ofReal (γ (p.1 + p.2.yp - v)) ∂child μ
      rw [setLIntegral_const, lintegral_const_mul' _ _ ENNReal.ofReal_ne_top]
      --> ⊢ ENNReal.ofReal (φ v) * μ ({x | v < x.yp} ∩ {S | S.Mp ∈ Ioc t t'}) ≤ ENNReal.ofReal (φ v) * ∫⁻ (a : ℝ × KS) in {p | v < p.1 + p.2.yp} ∩ band t t', ENNReal.ofReal (γ (a.1 + a.2.yp - v)) ∂child μ
      exact mul_le_mul_right (mecke_band hμ ht ht' hγ (le_of_lt hv)) _
    _ = _ := (lintegral_triangle (child μ) hD (a := fun p => p.1 + yp p.2) (by fun_prop)
      (fun a v => φ v * γ (a - v)) (by fun_prop)
      fun p hp => ⟨(mem_of_band ht hp).1, p1 _ (mem_of_band ht hp)⟩).symm
    _ = ∫⁻ p in band t t', .ofReal (1 - φ (p.1 + yp p.2)) ∂child μ :=
      setLIntegral_congr_fun hD fun p hp => congrArg _ (eq_sub_of_add_eq' (h _ (mem_of_band ht hp)))
    _ = _ := by
      rw [lintegral_band ht ht' (by fun_prop)]
      --> ⊢ ∫⁻ (S : KS), ∫⁻ (w : ℝ) in Ioc (sp t S) (sp t' S), ENNReal.ofReal (1 - φ ((w, S).1 + (w, S).2.yp)) ∂μ = …
      refine lintegral_congr fun S => ?_
      --> S : KS
      --> ⊢ ∫⁻ (w : ℝ) in Ioc (sp t S) (sp t' S), ENNReal.ofReal (1 - φ ((w, S).1 + (w, S).2.yp)) = ENNReal.ofReal (∫ (w : ℝ) in sp t S..sp t' S, 1 - φ (w + S.yp))
      rw [intervalIntegral.integral_of_le (sp_mono htt.1.le S), ofReal_integral_eq_lintegral_ofReal
        (Continuous.integrableOn_Ioc (by fun_prop))
        (ae_restrict_of_forall_mem measurableSet_Ioc (p3 S))]
  have i0 : Integrable (fun S => ∫ v in (0 : ℝ)..yp S, φ v) μ :=
    KS.integrable ((intervalIntegral.continuous_primitive cφ.intervalIntegrable 0).comp
      continuous_yp)
  have i1 (t : ℝ) := (integrable_const (μ := μ) (∫ v in (0 : ℝ)..t, φ v)).indicator (hL t)
  --> i1 : ∀ (t : ℝ), Integrable ({S | S.Mp ≤ t}.indicator fun x => ∫ (v : ℝ) in 0..t, φ v) μ
  have i2 : Integrable (sp t' - sp t) μ := (bdd_sp ht').integrable.sub (bdd_sp ht).integrable
  have p4 (S) : 0 ≤ ∫ w in sp t S..sp t' S, (1 - φ (w + yp S)) := by
    rw [intervalIntegral.integral_of_le (sp_mono htt.1.le S)]
    --> ⊢ 0 ≤ ∫ (x : ℝ) in Ioc (sp t S) (sp t' S), 1 - φ (x + S.yp) ∂volume
    exact setIntegral_nonneg measurableSet_Ioc (p3 S)
  have e := funext (integral_sp htt.1.le cφ)
  --> e : (fun x => ∫ (w : ℝ) in sp t x..sp t' x, 1 - φ (w + x.yp)) = ((sp t' - sp t - {S | S.Mp ≤ t'}.indicator fun x => ∫ (v : ℝ) in 0..t', φ v) + {S | S.Mp ≤ t}.indicator fun x => ∫ (v : ℝ) in 0..t, φ v) + {S | S.Mp ∈ Ioc t t'}.indicator fun S => ∫ (v : ℝ) in 0..S.yp, φ v
  rw [← ofReal_integral_eq_lintegral_ofReal i0.restrict (ae_restrict_of_forall_mem hB fun S hS =>
      intervalIntegral.integral_nonneg (yp_mem S).1 (p2 S hS)),
    ← ofReal_integral_eq_lintegral_ofReal
      (e ▸ ((i2.sub (i1 t')).add (i1 t)).add (i0.indicator hB)) (.of_forall p4),
    ENNReal.ofReal_le_ofReal_iff (integral_nonneg p4), e,
    integral_add' ((i2.sub (i1 t')).add (i1 t)) (i0.indicator hB),
    integral_add' (i2.sub (i1 t')) (i1 t), integral_sub' i2 (i1 t'),
    integral_sub' (bdd_sp ht').integrable (bdd_sp ht).integrable,
    integral_indicator_const _ (hL t), integral_indicator_const _ (hL t'), integral_indicator hB,
    smul_eq_mul, smul_eq_mul] at key
  --> key : ∫ (x : KS) in {S | S.Mp ∈ Ioc t t'}, ∫ (v : ℝ) in 0..x.yp, φ v ∂μ ≤ ((∫ (a : KS), sp t' a ∂μ - ∫ (a : KS), sp t a ∂μ - μ.real {S | S.Mp ≤ t'} * ∫ (v : ℝ) in 0..t', φ v) + μ.real {S | S.Mp ≤ t} * ∫ (v : ℝ) in 0..t, φ v) + ∫ (x : KS) in {S | S.Mp ∈ Ioc t t'}, ∫ (v : ℝ) in 0..x.yp, φ v ∂μ
  rw [one_sub_tailP continuous_Mp.measurable, one_sub_tailP continuous_Mp.measurable, Fp_eq hμ ht,
    Fp_eq hμ ht', ← exp_add, ← exp_add, log_exp, log_exp]
  --> ⊢ (μ.real {S | S.Mp ≤ t'} * ∫ (v : ℝ) in 0..t', φ v) - μ.real {S | S.Mp ≤ t} * ∫ (v : ℝ) in 0..t, φ v ≤ -eps + -∫ (S : KS), sp t S ∂μ - (-eps + -∫ (S : KS), sp t' S ∂μ)
  linarith

end St.Rde

end

section -- St.RDE



/-! # Interface: consequences of stationarity (owner: helper5) -/

namespace St

open Real Set MeasureTheory

variable {μ : Measure KS} [IsProbabilityMeasure μ] {t : ℝ}

theorem Fm_pos (hμ : step μ = μ) (ht : t ∈ Ico 0 lam) : 0 < Fm μ t := Rde.Fm_pos' hμ ht

theorem Fp_le_exp (hμ : step μ = μ) (ht : t ∈ Ico 0 lam) :
    Fp μ t ≤ exp (-(eps + t * (1 - Fp μ t) / 4)) := Rde.Fp_le_exp' hμ ht

theorem le_zetaP (hμ : step μ = μ) (ht : t ∈ Ico 0 lam) : t / 4 ≤ zetaP μ t := Rde.le_zetaP' hμ ht

theorem Hm_eq (hμ : step μ = μ) (ht : t ∈ Ico 0 lam) :
    ∀ u ∈ Icc 0 t, Hm μ t u = Psi t (Fm μ t) (Rm μ t) (Hm μ t) u :=
  fun _ => Rde.Hm_eq' hμ ht

theorem Hp_le (hμ : step μ = μ) (ht : t ∈ Ico 0 lam) :
    ∀ u ∈ Icc 0 t, Hp μ t u ≤ Psi t (Fp μ t) (Rp μ t) (Hp μ t) u :=
  fun _ => Rde.Hp_le' hμ ht

theorem Ht_eq (hμ : step μ = μ) (ht : t ∈ Ico 0 lam) :
    ∀ u ∈ Icc 0 t, Ht μ t u = Ft μ t - bb (zetaP μ t) * expConv (Ht μ t) u :=
  fun _ => Rde.Ht_eq' hμ ht

theorem exists_super (hμ : step μ = μ) (ht : t ∈ Ico 0 lam) :
    ∃ H, Dens H ∧ Rp μ t + ∫ g in (0 : ℝ)..t, H g = zetaP μ t + log (Fm μ t) ∧
      ∀ u ∈ Icc 0 t, Psi t (Fm μ t) (Rp μ t) H u ≤ H u :=
  ⟨Rde.Hs μ t, Rde.dens_Hs ht, Rde.integral_Hs hμ ht, fun _ => Rde.Psi_le_Hs hμ ht⟩

theorem Fp_increment (hμ : step μ = μ) (ht : t ∈ Ico 0 lam) :
    ∃ H b, Dens H ∧ 0 ≤ b ∧ b ≤ bb (zetaM μ t) ∧ (∀ u, 0 ≤ u → H u ≤ Fp μ t - b * expConv H u) ∧
      ∀ t' ∈ Ioo t lam, ∀ φ γ : ℝ → ℝ, Continuous φ → Continuous γ →
        (∀ u ∈ Icc 0 t', 0 ≤ φ u) → (∀ u ∈ Icc 0 t', b * expConv H u ≤ γ u) →
        (∀ u ∈ Icc 0 t', φ u + ∫ v in (0 : ℝ)..u, φ v * γ (u - v) = 1) →
        (1 - Fp μ t') * (∫ v in (0 : ℝ)..t', φ v) - (1 - Fp μ t) * (∫ v in (0 : ℝ)..t, φ v)
          ≤ log (Fp μ t) - log (Fp μ t') :=
  ⟨Rde.Hi μ t, Rde.bi μ t, Rde.dens_Hi, (bb_pos _).le, Rde.bi_le ht, fun _ => Rde.Hi_le hμ ht,
    fun _ ht' _ _ => Rde.increment hμ ht ht'⟩

/-! Two corollaries of `Fp_le_exp`. -/

theorem mul_Fp_le (hμ : step μ = μ) (ht : t ∈ Ico 0 lam) : t * Fp μ t ≤ 4 := by
  have h := Fp_le_exp hμ ht
  --> h : Fp μ t ≤ rexp (-(eps + t * (1 - Fp μ t) / 4))
  have h0 : 0 < Fp μ t := (Fm_pos hμ ht).trans_le (tailP_mono KS.Mm_le_Mp)
  have h1 : Fp μ t ≤ 1 := tailP_le_one
  rw [exp_neg, ← one_div, le_div_iff₀ (exp_pos _)] at h
  --> h : Fp μ t * rexp (eps + t * (1 - Fp μ t) / 4) ≤ 1
  have h2 := mul_le_mul_of_nonneg_left (add_one_le_exp (eps + t * (1 - Fp μ t) / 4)) h0.le
  --> h2 : Fp μ t * (eps + t * (1 - Fp μ t) / 4 + 1) ≤ Fp μ t * rexp (eps + t * (1 - Fp μ t) / 4)
  by_contra! h3
  --> h3 : 4 < t * Fp μ t  ⊢ False
  nlinarith [mul_pos h0 eps_pos, mul_nonneg (sub_nonneg.2 h3.le) (sub_nonneg.2 h1)]

theorem Fp_le_tail (hμ : step μ = μ) (ht : t ∈ Ico 0 lam) : Fp μ t ≤ exp (1 - t / 4) :=
  (Fp_le_exp hμ ht).trans (exp_le_exp.2 (by linarith [mul_Fp_le hμ ht, eps_pos]))

end St

end

section -- St.Opt.Mean





/-! # The mean of the relaxed optimum -/

namespace St.Op

open Problem Function MeasureTheory Filter Topology Set

noncomputable section

variable {n : ℕ}

/-! ## Integrating out the cost of one edge -/

theorem measurePreserving_resample (e : Edge n) :
    MeasurePreserving (fun p : unitInterval × (Edge n → unitInterval) => update p.2 e p.1)
      (volume.prod volume) volume := by
  have m : Measurable fun p : unitInterval × (Edge n → unitInterval) => update p.2 e p.1 := by
    fun_prop
  refine ⟨m, (Measure.pi_eq fun s hs => ?_).symm⟩
  --> s : Edge n → Set ↑unitInterval;  hs : ∀ (i : Edge n), MeasurableSet (s i)
  --> ⊢ (Measure.map (fun p => update p.2 e p.1) (volume.prod volume)) (univ.pi s) = ∏ i, volume (s i)
  have h : (fun p : unitInterval × (Edge n → unitInterval) => update p.2 e p.1) ⁻¹' univ.pi s =
      s e ×ˢ univ.pi (update s e univ) := by
    ext p
    --> p : ↑unitInterval × (Edge n → ↑unitInterval)
    --> ⊢ p ∈ (fun p => update p.2 e p.1) ⁻¹' univ.pi s ↔ p ∈ s e ×ˢ univ.pi (update s e univ)
    simp only [mem_preimage, mem_univ_pi, mem_prod, forall_update_iff p.2 fun i x => x ∈ s i,
      forall_update_iff s fun i x => p.2 i ∈ x, mem_univ, true_and]
  rw [Measure.map_apply m (.univ_pi hs), h, Measure.prod_prod, volume_pi_pi,
    ← Finset.mul_prod_erase _ _ (Finset.mem_univ e), ← Finset.mul_prod_erase _ _ (Finset.mem_univ e),
    update_self, measure_univ, one_mul]
  --> ⊢ volume (s e) * ∏ x ∈ Finset.univ.erase e, volume (update s e univ x) = volume (s e) * ∏ x ∈ Finset.univ.erase e, volume (s x)
  congr 1
  --> ⊢ ∏ x ∈ Finset.univ.erase e, volume (update s e univ x) = ∏ x ∈ Finset.univ.erase e, volume (s x)
  exact Finset.prod_congr rfl fun i hi => by rw [update_of_ne (Finset.ne_of_mem_erase hi)]

theorem integrable_mul {f : ℝ → ℝ} (hf : Dens f) :
    IntervalIntegrable (fun r => r * f r) volume 0 lam :=
  (hf.intervalIntegrable _ _).continuousOn_mul continuousOn_id

section

variable {P : ℝ → ℝ → Prop} [DecidableRel P] (hP : MeasurableSet {q : ℝ × ℝ | P q.1 q.2})
include hP

theorem integrable_edge (u v : Vertex n) : Integrable fun w : Edge n → unitInterval =>
    if P (scaled w s(u, v)) (th w u v) then scaled w s(u, v) else 0 := by
  have c : Continuous fun w : Edge n → unitInterval => scaled w s(u, v) := by unfold scaled; /-> ⊢ Continuous fun w => 4 * ↑n * ↑(w s(u, v)) -/ fun_prop
  refine .of_mem_Icc 0 (4 * n) (Measurable.ite ((c.prodMk (continuous_th u v)).measurable hP)
    c.measurable measurable_const).aemeasurable (.of_forall fun w => ?_)
  --> w : Edge n → ↑unitInterval
  --> ⊢ (if P (scaled w s(u, v)) (th w u v) then scaled w s(u, v) else 0) ∈ Icc 0 (4 * ↑n)
  split_ifs
  --> h✝ : P (scaled w s(u, v)) (th w u v)  ⊢ scaled w s(u, v) ∈ Icc 0 (4 * ↑n)
  exacts [⟨scaled_nonneg _, scaled_le _⟩, ⟨le_rfl, by positivity⟩]

omit [DecidableRel P] in
theorem dens_edge (u v : Vertex n) : Dens fun r => volume.real {w | P r (th w u v)} :=
  ⟨(measurable_measure_prodMk_left (ν := volume)
    ((measurable_id.prodMap (continuous_th u v).measurable) hP)).ennreal_toReal,
    fun _ => measureReal_nonneg, fun _ => measureReal_le_one⟩

theorem integral_edge (hle : ∀ r t, P r t → r ≤ t) (hn : lam ≤ 4 * n) (u v : Vertex n) :
    ∫ w : Edge n → unitInterval, (if P (scaled w s(u, v)) (th w u v) then scaled w s(u, v) else 0) =
      (∫ r in (0 : ℝ)..lam, r * volume.real {w | P r (th w u v)}) / (4 * n) := by
  have mp := measurePreserving_resample s(u, v)
  --> mp : MeasurePreserving (fun p => update p.2 s(u, v) p.1) (volume.prod volume) volume
  have int := integrable_edge hP u v
  --> int : Integrable (fun w => if P (scaled w s(u, v)) (th w u v) then scaled w s(u, v) else 0) volume
  set g : ℝ → ℝ := fun r => r * volume.real {w | P r (th w u v)} with hg
  --> ⊢ … = intervalIntegral g 0 lam volume / (4 * ↑n)
  have e (r : ℝ) : ∫ w, (if P r (th w u v) then r else 0) = g r := by
    have m : MeasurableSet {w | P r (th w u v)} :=
      ((continuous_const (y := r)).prodMk (continuous_th u v)).measurable hP
    simpa [indicator_apply, hg, mul_comm] using integral_indicator_const (μ := volume) r m
  conv_lhs => rw [← mp.map_eq]
  --> ⊢ ∫ (w : Edge n → ↑unitInterval), … ∂Measure.map (fun p => update p.2 s(u, v) p.1) (volume.prod volume) = …
  rw [integral_map mp.aemeasurable (by rw [mp.map_eq]; /-> ⊢ AEStronglyMeasurable (fun w => if P (scaled w s(u, v)) (th w u v) then scaled w s(u, v) else 0) volume -/ exact int.1),
    integral_prod _ (by exact mp.integrable_comp_of_integrable int)]
  --> ⊢ (∫ (x : ↑unitInterval) (y : Edge n → ↑unitInterval), if P (scaled (update (x, y).2 s(u, v) (x, y).1) s(u, v)) (th (update (x, y).2 s(u, v) (x, y).1) u v) then scaled (update (x, y).2 s(u, v) (x, y).1) s(u, v) else 0) = …
  simp only [th_update, scaled, update_self, e]
  --> ⊢ ∫ (x : ↑unitInterval), g (4 * ↑n * ↑x) = intervalIntegral g 0 lam volume / (4 * ↑n)
  rw [unitInterval.measurePreserving_coe.integral_comp unitInterval.measurableEmbedding_coe
    fun x => g (4 * n * x), integral_Icc_eq_integral_Ioc,
    ← intervalIntegral.integral_of_le zero_le_one,
    intervalIntegral.integral_comp_mul_left g (lam_pos.trans_le hn).ne', mul_zero, mul_one,
    smul_eq_mul, inv_mul_eq_div, ← intervalIntegral.integral_indicator ⟨lam_pos.le, hn⟩]
  --> ⊢ (∫ (x : ℝ) in 0..4 * ↑n, g x) / (4 * ↑n) = (∫ (x : ℝ) in 0..4 * ↑n, {x | x ≤ lam}.indicator (fun r => r * volume.real {w | P r (th w u v)}) x) / (4 * ↑n)
  congr 2; ext r
  --> r : ℝ  ⊢ g r = {x | x ≤ lam}.indicator (fun r => r * volume.real {w | P r (th w u v)}) r
  by_cases h : r ≤ lam
  --> h : r ≤ lam
  · simp [h, hg]
  --> h : ¬r ≤ lam
  · have (w : Edge n → unitInterval) : ¬P r (th w u v) := fun h' => h ((hle _ _ h').trans th_le_lam)
    simp [hg, h, this]

end

/-- The mean over pairs of the probability that `P r` holds of the threshold. -/
def avg (P : ℝ → ℝ → Prop) (n : ℕ) (r : ℝ) : ℝ :=
  (∑ q ∈ Finset.univ.offDiag, volume.real {w : Edge n → unitInterval | P r (th w q.1 q.2)}) /
    (4 * n) / (4 * n)

theorem dens_avg {P : ℝ → ℝ → Prop} (hP : MeasurableSet {q : ℝ × ℝ | P q.1 q.2}) (n : ℕ) :
    Dens (avg P n) := by
  classical
  refine ⟨((Finset.measurable_sum _ fun q _ => (dens_edge hP _ _).meas).div_const _).div_const _,
    fun r => by unfold avg; positivity, fun r => ?_⟩
  --> r : ℝ  ⊢ avg P n r ≤ 1
  rw [avg, div_div]
  --> ⊢ (∑ q ∈ Finset.univ.offDiag, volume.real {w | P r (th w q.1 q.2)}) / (4 * ↑n * (4 * ↑n)) ≤ 1
  refine div_le_one_of_le₀ ((Finset.sum_le_univ_sum_of_nonneg fun _ => measureReal_nonneg).trans
    ((Finset.sum_le_sum fun _ _ => measureReal_le_one).trans_eq ?_)) (by positivity)
  --> ⊢ ∑ i, 1 = 4 * ↑n * (4 * ↑n)
  simp; /-> ⊢ ↑n * 4 * (↑n * 4) = 4 * ↑n * (4 * ↑n) -/ ring

theorem integral_edges {P : ℝ → ℝ → Prop} [DecidableRel P]
    (hP : MeasurableSet {q : ℝ × ℝ | P q.1 q.2}) (hle : ∀ r t, P r t → r ≤ t) (hn : lam ≤ 4 * n) :
    (∫ w : Edge n → unitInterval, ∑ q ∈ Finset.univ.offDiag,
      if P (scaled w s(q.1, q.2)) (th w q.1 q.2) then scaled w s(q.1, q.2) else 0) / (4 * n) =
      ∫ r in (0 : ℝ)..lam, r * avg P n r := by
  rw [integral_finsetSum _ fun q _ => integrable_edge hP _ _]
  --> ⊢ (∑ i ∈ Finset.univ.offDiag, ∫ (a : Edge n → ↑unitInterval), if P (scaled a s(i.1, i.2)) (th a i.1 i.2) then scaled a s(i.1, i.2) else 0) / (4 * ↑n) = ∫ (r : ℝ) in 0..lam, r * avg P n r
  simp only [integral_edge hP hle hn, avg, ← mul_div_assoc, intervalIntegral.integral_div,
    Finset.mul_sum, ← Finset.sum_div]
  --> ⊢ (∑ i ∈ Finset.univ.offDiag, ∫ (r : ℝ) in 0..lam, r * volume.real {w | P r (th w i.1 i.2)}) / (4 * ↑n) / (4 * ↑n) = (∫ (x : ℝ) in 0..lam, ∑ i ∈ Finset.univ.offDiag, x * volume.real {w | P x (th w i.1 i.2)}) / (4 * ↑n) / (4 * ↑n)
  rw [intervalIntegral.integral_finsetSum fun q _ => integrable_mul (dens_edge hP _ _)]

theorem integrable_cav : Integrable fun w : Edge n → unitInterval => 2 * cav .univ w fun _ => .free :=
  Continuous.integrable_of_hasCompactSupport (by fun_prop) (.of_compactSpace _)

theorem meanOpt_ge (hn : lam ≤ 4 * n) :
    ∫ r in (0 : ℝ)..lam, r * avg (· < ·) n r ≤ 2 * meanOpt n := by
  rw [← integral_edges measurableSet_lt' (fun _ _ => le_of_lt) hn, meanOpt, ← mul_div_assoc,
    ← integral_const_mul]
  --> ⊢ (∫ (w : Edge n → ↑unitInterval), ∑ q ∈ Finset.univ.offDiag, if scaled w s(q.1, q.2) < th w q.1 q.2 then scaled w s(q.1, q.2) else 0) / (4 * ↑n) ≤ (∫ (a : Edge n → ↑unitInterval), 2 * cav Finset.univ a fun x => Force.free) / (4 * ↑n)
  exact div_le_div_of_nonneg_right (integral_mono
    (integrable_finsetSum _ fun q _ => integrable_edge measurableSet_lt' _ _) integrable_cav
    (cav_ge hn)) (by positivity)

theorem meanOpt_le (hn : lam ≤ 4 * n) :
    2 * meanOpt n ≤ (∫ r in (0 : ℝ)..lam, r * avg (· ≤ ·) n r) +
      2 * lam * ((∑ v : Vertex n, volume.real {w | lam ≤ level w v}) / (4 * n)) := by
  have m (v : Vertex n) : MeasurableSet {w | lam ≤ level w v} :=
    (isClosed_le continuous_const (by unfold level; fun_prop)).measurableSet
  have i1 (v : Vertex n) : Integrable fun w => if lam ≤ level w v then lam else 0 :=
    (integrable_const lam).indicator (m v)
  have e (v : Vertex n) : ∫ w, (if lam ≤ level w v then lam else 0) =
      volume.real {w | lam ≤ level w v} * lam := integral_indicator_const lam (m v)
  have i2 := (integrable_finsetSum .univ fun v _ => i1 v).const_mul 2
  --> i2 : Integrable (fun x => 2 * ∑ i, if lam ≤ level x i then lam else 0) volume
  have i3 := integrable_finsetSum Finset.univ.offDiag
    fun (q : Vertex n × Vertex n) _ => integrable_edge measurableSet_le' q.1 q.2
  --> i3 : Integrable (fun a => ∑ i ∈ Finset.univ.offDiag, if scaled a s(i.1, i.2) ≤ th a i.1 i.2 then scaled a s(i.1, i.2) else 0) volume
  have := integral_mono integrable_cav (i3.add i2) cav_le
  --> this : (∫ (x : Edge n → ↑unitInterval), 2 * cav Finset.univ x fun x => Force.free) ≤ ∫ (x : Edge n → ↑unitInterval), ((fun a => ∑ i ∈ Finset.univ.offDiag, if scaled a s(i.1, i.2) ≤ th a i.1 i.2 then scaled a s(i.1, i.2) else 0) + fun x => 2 * ∑ i, if lam ≤ level x i then lam else 0) x
  rw [integral_add' i3 i2, integral_const_mul, integral_const_mul,
    integral_finsetSum _ fun v _ => i1 v] at this
  --> this : (2 * ∫ (a : Edge n → ↑unitInterval), cav Finset.univ a fun x => Force.free) ≤ (∫ (a : Edge n → ↑unitInterval), …) + 2 * ∑ i, ∫ (a : Edge n → ↑unitInterval), if lam ≤ level a i then lam else 0
  simp only [e, ← Finset.sum_mul] at this
  --> this : … ≤ … + 2 * ((∑ i, volume.real {w | lam ≤ level w i}) * lam)
  rw [← integral_edges measurableSet_le' (fun _ _ => id) hn, meanOpt, ← mul_div_assoc,
    ← mul_div_assoc, ← add_div]
  --> ⊢ (2 * ∫ (w : Edge n → ↑unitInterval), cav Finset.univ w fun x => Force.free) / (4 * ↑n) ≤ ((∫ (w : Edge n → ↑unitInterval), ∑ q ∈ Finset.univ.offDiag, if scaled w s(q.1, q.2) ≤ th w q.1 q.2 then scaled w s(q.1, q.2) else 0) + 2 * lam * ∑ v, volume.real {w | lam ≤ level w v}) / (4 * ↑n)
  exact div_le_div_of_nonneg_right (by linarith) (by positivity)

theorem prob_th_le {δ : ℝ} (hδ : 0 < δ) : ∀ᶠ n in atTop, ∀ (u v : Vertex n) (Q : ℝ → Prop),
    volume.real {w | Q (th w u v)} ≤ volume.real {w | Q (theta w u v)} + δ := by
  filter_upwards [tendsto_natCast_atTop_atTop.eventually_ge_atTop (lam / δ)] with n hn u v Q
  --> n : ℕ;  hn : lam / δ ≤ ↑n;  u v : Vertex n;  Q : ℝ → Prop
  rw [div_le_iff₀ hδ] at hn
  --> hn : lam ≤ ↑n * δ
  have mp := … (left out)
  --> mp : MeasurePreserving (Subtype.val ∘ eval s(u, v)) (Measure.pi fun x => volume) (volume.restrict unitInterval)
  refine (measureReal_mono (s₂ := {w | Q (theta w u v)} ∪ {w | (w s(u, v) : ℝ) ∈ Icc 0 δ})
    fun w h => ?_).trans ((measureReal_union_le _ _).trans (add_le_add le_rfl ?_))
  --> w : Edge n → ↑unitInterval;  h : w ∈ {w | Q (th w u v)}
  --> ⊢ w ∈ {w | Q (theta w u v)} ∪ {w | ↑(w s(u, v)) ∈ Icc 0 δ}
  · rcases le_total (w s(u, v) : ℝ) δ with h1 | h1
    --> h1 : ↑(w s(u, v)) ≤ δ
    · exact .inr ⟨(w _).2.1, h1⟩
    --> h1 : δ ≤ ↑(w s(u, v))
    · left
      --> ⊢ w ∈ {w | Q (theta w u v)}
      rwa [mem_ofPred_eq, ← th_eq (by unfold scaled; /-> ⊢ lam ≤ 4 * ↑n * ↑(w s(u, v)) -/ nlinarith [n.cast_nonneg (α := ℝ), lam_pos])]
  --> ⊢ volume.real {w | ↑(w s(u, v)) ∈ Icc 0 δ} ≤ δ
  · refine (mp.measureReal_preimage (s := Icc 0 δ) nullMeasurableSet_Icc).trans_le ?_
    --> ⊢ (volume.restrict unitInterval).real (Icc 0 δ) ≤ δ
    rw [measureReal_restrict_apply measurableSet_Icc]
    --> ⊢ volume.real (Icc 0 δ ∩ unitInterval) ≤ δ
    exact (measureReal_mono inter_subset_left (by simp)).trans (by simp [hδ.le])

/-! ## Limits -/

def Below (x : ℕ → ℝ) (c : ℝ) : Prop := ∀ δ, 0 < δ → ∀ᶠ n in atTop, x n ≤ c + δ

theorem fatou {f g : ℕ → ℝ → ℝ} (hf : ∀ n, Dens (f n)) (hg : ∀ n, Dens (g n))
    (h : ∀ r, Below (fun n => f n r - g n r) 0) {δ : ℝ} (hδ : 0 < δ) :
    ∀ᶠ n in atTop, ∫ r in (0 : ℝ)..lam, r * f n r ≤ (∫ r in (0 : ℝ)..lam, r * g n r) + δ := by
  have hd (n) : Dens fun r => max (f n r - g n r) 0 :=
    ⟨((hf n).meas.sub (hg n).meas).max measurable_const, fun _ => le_max_right _ _,
      fun r => max_le (by linarith [(hf n).le_one r, (hg n).nonneg r]) zero_le_one⟩
  have lim (r) : Tendsto (fun n => max (f n r - g n r) 0) atTop (𝓝 0) :=
    tendsto_order.2 ⟨fun a ha => .of_forall fun n => lt_max_of_lt_right ha,
      fun a ha => (h r (a / 2) (by positivity)).mono fun n hn => max_lt (by linarith) ha⟩
  have := intervalIntegral.tendsto_integral_filter_of_dominated_convergence (μ := volume) (a := 0)
    (b := lam) id (.of_forall fun n => (integrable_mul (hd n)).def'.1)
    (.of_forall fun n => .of_forall fun r hr => by
      --> n : ℕ;  r : ℝ;  hr : r ∈ uIoc 0 lam  ⊢ ‖r * max (f n r - g n r) 0‖ ≤ id r
      rw [uIoc_of_le lam_pos.le] at hr
      --> hr : r ∈ Ioc 0 lam
      rw [Real.norm_of_nonneg (mul_nonneg hr.1.le ((hd n).nonneg r))]
      --> ⊢ r * max (f n r - g n r) 0 ≤ id r
      exact mul_le_of_le_one_right hr.1.le ((hd n).le_one r))
    (continuous_id.intervalIntegrable _ _) (.of_forall fun r _ => (lim r).const_mul r)
  --> this : Tendsto (fun n => ∫ (x : ℝ) in 0..lam, x * max (f n x - g n x) 0) atTop (𝓝 (∫ (x : ℝ) in 0..lam, x * 0))
  simp only [mul_zero, intervalIntegral.integral_zero] at this
  --> this : Tendsto (fun n => ∫ (x : ℝ) in 0..lam, x * max (f n x - g n x) 0) atTop (𝓝 0)
  filter_upwards [this.eventually_le_const hδ] with n hn
  --> n : ℕ;  hn : ∫ (x : ℝ) in 0..lam, x * max (f n x - g n x) 0 ≤ δ
  refine le_trans ?_ (add_le_add le_rfl hn)
  --> ⊢ ∫ (r : ℝ) in 0..lam, r * f n r ≤ (∫ (r : ℝ) in 0..lam, r * g n r) + ∫ (x : ℝ) in 0..lam, x * max (f n x - g n x) 0
  rw [← intervalIntegral.integral_add (integrable_mul (hg n)) (integrable_mul (hd n))]
  --> ⊢ ∫ (r : ℝ) in 0..lam, r * f n r ≤ ∫ (x : ℝ) in 0..lam, x * g n x + x * max (f n x - g n x) 0
  refine intervalIntegral.integral_mono_on lam_pos.le (integrable_mul (hf n))
    ((integrable_mul (hg n)).add (integrable_mul (hd n))) fun r hr => ?_
  --> r : ℝ;  hr : r ∈ Icc 0 lam  ⊢ r * f n r ≤ r * g n r + r * max (f n r - g n r) 0
  linarith [mul_le_mul_of_nonneg_left (le_max_left (f n r - g n r) 0) hr.1]

theorem tendsto_avg {p : ℕ → Kind → ℝ} {q : Kind → ℝ} (h : ∀ k, Tendsto (p · k) atTop (𝓝 (q k))) :
    Tendsto (fun n : ℕ => (∑ v : Vertex n, p n (kind v)) / (4 * n)) atTop
      (𝓝 (∑ k, k.prob * q k)) := by
  refine (tendsto_finsetSum _ fun k _ => (tendsto_card_kind k).mul (h k)).congr fun n => ?_
  --> n : ℕ  ⊢ ∑ c, ↑{v | kind v = c}.card / (4 * ↑n) * p n c = (∑ v, p n (kind v)) / (4 * ↑n)
  rw [← Finset.sum_fiberwise' .univ kind (p n), Finset.sum_div]
  --> ⊢ ∑ c, ↑{v | kind v = c}.card / (4 * ↑n) * p n c = ∑ i, (∑ i_1 with kind i_1 = i, p n i) / (4 * ↑n)
  exact Finset.sum_congr rfl fun k _ => by rw [Finset.sum_const, nsmul_eq_mul]; /-> k : Kind;  x✝ : k ∈ Finset.univ  ⊢ ↑{v | kind v = k}.card / (4 * ↑n) * p n k = ↑{i | kind i = k}.card * p n k / (4 * ↑n) -/ ring

theorem sum_prob_add (p : Kind → ℝ) (δ : ℝ) : ∑ k, k.prob * (p k + δ) = ∑ k, k.prob * p k + δ := by
  simp only [mul_add, Finset.sum_add_distrib, ← Finset.sum_mul, Kind.sum_prob, one_mul]

theorem below_one {a : ∀ n, Vertex n → ℝ} (p : Kind → ℝ)
    (h : ∀ δ, 0 < δ → ∀ᶠ n in atTop, ∀ v, a n v ≤ p (kind v) + δ) :
    Below (fun n => (∑ v, a n v) / (4 * n)) (∑ k, k.prob * p k) := by
  intro δ hδ
  --> δ : ℝ;  hδ : 0 < δ
  --> ⊢ ∀ᶠ (n : ℕ) in atTop, (fun n => (∑ v, a n v) / (4 * ↑n)) n ≤ ∑ k, k.prob * p k + δ
  have := tendsto_avg fun k => tendsto_const_nhds (x := p k + δ / 2)
  --> this : Tendsto (fun n => (∑ v, (p (kind v) + δ / 2)) / (4 * ↑n)) atTop (𝓝 (∑ k, k.prob * (p k + δ / 2)))
  rw [sum_prob_add] at this
  --> this : Tendsto (fun n => (∑ v, (p (kind v) + δ / 2)) / (4 * ↑n)) atTop (𝓝 (∑ k, k.prob * p k + δ / 2))
  filter_upwards [h _ (half_pos hδ),
    this.eventually_le_const ((add_lt_add_iff_left _).2 (half_lt_self hδ))] with n h1 h2
  --> n : ℕ;  h1 : ∀ (v : Vertex n), a n v ≤ p (kind v) + δ / 2
  --> h2 : (∑ v, (p (kind v) + δ / 2)) / (4 * ↑n) ≤ ∑ k, k.prob * p k + δ
  --> ⊢ (∑ v, a n v) / (4 * ↑n) ≤ ∑ k, k.prob * p k + δ
  exact le_trans (by gcongr with v; exact h1 v) h2

theorem below_two (a : ∀ n, Vertex n → Vertex n → ℝ) (p : Kind → Kind → ℝ)
    (h : ∀ δ, 0 < δ → ∀ᶠ n in atTop, ∀ u v, u ≠ v → a n u v ≤ p (kind u) (kind v) + δ) :
    Below (fun n => (∑ q ∈ Finset.univ.offDiag, a n q.1 q.2) / (4 * n) / (4 * n))
      (∑ j, j.prob * ∑ k, k.prob * p j k) := by
  intro δ hδ
  --> δ : ℝ;  hδ : 0 < δ  ⊢ ∀ᶠ (n : ℕ) in atTop, … n ≤ ∑ j, j.prob * ∑ k, k.prob * p j k + δ
  have := (tendsto_avg fun j => tendsto_avg fun k => tendsto_const_nhds (x := p j k + δ / 2)).sub
    ((tendsto_avg fun k => tendsto_const_nhds (x := p k k + δ / 2)).div_atTop
      (tendsto_natCast_atTop_atTop.const_mul_atTop four_pos))
  --> this : Tendsto (fun x => (∑ v, (∑ v_1, (p (kind v) (kind v_1) + δ / 2)) / (4 * ↑x)) / (4 * ↑x) - (∑ v, (p (kind v) (kind v) + δ / 2)) / (4 * ↑x) / (4 * ↑x)) atTop (𝓝 (∑ k, k.prob * ∑ k_1, k_1.prob * (p k k_1 + δ / 2) - 0))
  simp only [sum_prob_add, sub_zero, ← Finset.sum_div, ← sub_div] at this
  --> this : Tendsto (fun x => (∑ i, ∑ v, (p (kind i) (kind v) + δ / 2) - ∑ v, (p (kind v) (kind v) + δ / 2)) / (4 * ↑x) / (4 * ↑x)) atTop (𝓝 (∑ k, k.prob * ∑ k_1, k_1.prob * p k k_1 + δ / 2))
  filter_upwards [h _ (half_pos hδ),
    this.eventually_le_const ((add_lt_add_iff_left _).2 (half_lt_self hδ))] with n h1 h2
  --> n : ℕ;  h1 : ∀ (u v : Vertex n), u ≠ v → a n u v ≤ p (kind u) (kind v) + δ / 2
  --> h2 : (∑ i, ∑ v, (p (kind i) (kind v) + δ / 2) - ∑ v, (p (kind v) (kind v) + δ / 2)) / (4 * ↑n) / (4 * ↑n) ≤ ∑ k, k.prob * ∑ k_1, k_1.prob * p k k_1 + δ
  --> ⊢ (∑ q ∈ Finset.univ.offDiag, a n q.1 q.2) / (4 * ↑n) / (4 * ↑n) ≤ ∑ j, j.prob * ∑ k, k.prob * p j k + δ
  rw [← sum_offDiag] at h2
  --> h2 : (∑ q ∈ Finset.univ.offDiag, (p (kind q.1) (kind q.2) + δ / 2)) / (4 * ↑n) / (4 * ↑n) ≤ …
  exact le_trans (by gcongr with q hq; exact h1 _ _ (Finset.mem_offDiag.1 hq).2.2) h2

variable {μ : Measure KS} [IsProbabilityMeasure μ] (hμ : step μ = μ)
include hμ

theorem prod_real (A : Set (KS × KS)) :
    ∑ j, j.prob * ∑ k, k.prob * ((stepAt j μ).prod (stepAt k μ)).real A = (μ.prod μ).real A := by
  have (k : Kind) : IsFiniteMeasure (ENNReal.ofReal k.prob • stepAt k μ) :=
    Measure.smul_finite _ ENNReal.ofReal_ne_top
  conv_rhs => rw [← hμ, step, ← Measure.sum_fintype, Measure.prod_sum, Measure.sum_fintype,
    measureReal_def, Measure.coe_finsetSum, Finset.sum_apply,
    ENNReal.toReal_sum fun _ _ => measure_ne_top _ _, Fintype.sum_prod_type]
  --> ⊢ … = ∑ x, ∑ y, (((ENNReal.ofReal (x, y).1.prob • stepAt (x, y).1 μ).prod (ENNReal.ofReal (x, y).2.prob • stepAt (x, y).2 μ)) A).toReal
  simp only [Measure.prod_smul_left, Measure.prod_smul_right, Measure.smul_apply, smul_eq_mul,
    ENNReal.toReal_mul, ENNReal.toReal_ofReal (Kind.prob_pos _).le, Finset.mul_sum, measureReal_def,
    mul_left_comm]

variable (hl : IsLimit μ)
include hl

theorem avg_le (r : ℝ) : Below (fun n => avg (· ≤ ·) n r -
    (μ.prod μ).real {p | ∃ a ∈ p.1, ∃ b ∈ p.2, r ≤ Msg.thr a b}) 0 := by
  have := below_two (fun n u v => volume.real {w | r ≤ th w u v})
    (fun j k => ((stepAt j μ).prod (stepAt k μ)).real {p | ∃ a ∈ p.1, ∃ b ∈ p.2, r ≤ Msg.thr a b})
    fun δ hδ => by
      --> δ : ℝ;  hδ : 0 < δ
      --> ⊢ ∀ᶠ (n : ℕ) in atTop, ∀ (u v : Vertex n), u ≠ v → volume.real {w | r ≤ th w u v} ≤ ((stepAt (kind u) μ).prod (stepAt (kind v) μ)).real … + δ
      filter_upwards [prob_th_le (half_pos hδ), le_theta_local hl r (half_pos hδ)] with n h1 h2 u v h
      --> n : ℕ
      --> h1 : ∀ (u v : Vertex n) (Q : ℝ → Prop), volume.real {w | Q (th w u v)} ≤ volume.real {w | Q (theta w u v)} + δ / 2
      --> h2 : ∀ (u v : Vertex n), u ≠ v → volume.real {w | r ≤ theta w u v} ≤ ((stepAt (kind u) μ).prod (stepAt (kind v) μ)).real {p | ∃ a ∈ p.1, ∃ b ∈ p.2, r ≤ a.thr b} + δ / 2
      --> u v : Vertex n;  h : u ≠ v
      linarith [h1 u v (r ≤ ·), h2 u v h]
  --> this : Below (fun n => (∑ q ∈ Finset.univ.offDiag, volume.real {w | r ≤ th w q.1 q.2}) / (4 * ↑n) / (4 * ↑n)) (∑ j, j.prob * ∑ k, k.prob * ((stepAt j μ).prod (stepAt k μ)).real {p | ∃ a ∈ p.1, ∃ b ∈ p.2, r ≤ a.thr b})
  rw [prod_real hμ] at this
  --> this : Below … ((μ.prod μ).real …)
  exact fun δ hδ => (this δ hδ).mono fun n hn => by simp only [avg] at hn ⊢; /-> δ : ℝ;  hδ : 0 < δ;  n : ℕ;  hn : (∑ q ∈ Finset.univ.offDiag, volume.real {w | r ≤ th w q.1 q.2}) / (4 * ↑n) / (4 * ↑n) ≤ (μ.prod μ).real {p | ∃ a ∈ p.1, ∃ b ∈ p.2, r ≤ a.thr b} + δ  ⊢ (∑ x ∈ Finset.univ.offDiag, volume.real {w | r ≤ th w x.1 x.2}) / (4 * ↑n) / (4 * ↑n) - … ≤ 0 + δ -/ linarith

theorem le_avg (r : ℝ) : Below (fun n =>
    1 - (μ.prod μ).real {p | ∃ a ∈ p.1, ∃ b ∈ p.2, Msg.thr a b ≤ r} - avg (· < ·) n r) 0 := by
  have := below_two (fun n u v => -volume.real {w | r < th w u v})
    (fun j k => ((stepAt j μ).prod (stepAt k μ)).real {p | ∃ a ∈ p.1, ∃ b ∈ p.2, Msg.thr a b ≤ r} + -1)
    fun δ hδ => by
      --> δ : ℝ;  hδ : 0 < δ
      --> ⊢ ∀ᶠ (n : ℕ) in atTop, ∀ (u v : Vertex n), u ≠ v → -volume.real {w | r < th w u v} ≤ ((stepAt (kind u) μ).prod (stepAt (kind v) μ)).real … + -1 + δ
      filter_upwards [prob_th_le (half_pos hδ), theta_le_local hl r (half_pos hδ)] with n h1 h2 u v h
      --> n : ℕ
      --> h1 : ∀ (u v : Vertex n) (Q : ℝ → Prop), volume.real {w | Q (th w u v)} ≤ volume.real {w | Q (theta w u v)} + δ / 2
      --> h2 : ∀ (u v : Vertex n), u ≠ v → volume.real {w | theta w u v ≤ r} ≤ ((stepAt (kind u) μ).prod (stepAt (kind v) μ)).real {p | ∃ a ∈ p.1, ∃ b ∈ p.2, a.thr b ≤ r} + δ / 2
      --> u v : Vertex n;  h : u ≠ v
      have := probReal_compl_eq_one_sub (μ := volume)
        (isClosed_le (continuous_th u v) (continuous_const (y := r))).measurableSet
      --> this : volume.real {b | th b u v ≤ r}ᶜ = 1 - volume.real {b | th b u v ≤ r}
      simp only [compl_ofPred, not_le] at this
      --> this : volume.real {a | r < th a u v} = 1 - volume.real {b | th b u v ≤ r}
      linarith [h1 u v (· ≤ r), h2 u v h]
  --> this : Below (fun n => (∑ q ∈ Finset.univ.offDiag, -volume.real {w | r < th w q.1 q.2}) / (4 * ↑n) / (4 * ↑n)) (∑ j, j.prob * ∑ k, k.prob * (((stepAt j μ).prod (stepAt k μ)).real {p | ∃ a ∈ p.1, ∃ b ∈ p.2, a.thr b ≤ r} + -1))
  simp only [sum_prob_add, prod_real hμ, Finset.sum_neg_distrib, neg_div] at this
  --> this : Below (fun n => -((∑ x ∈ Finset.univ.offDiag, volume.real {w | r < th w x.1 x.2}) / (4 * ↑n) / (4 * ↑n))) ((μ.prod μ).real … + -1)
  exact fun δ hδ => (this δ hδ).mono fun n hn => by simp only [avg] at hn ⊢; /-> δ : ℝ;  hδ : 0 < δ;  n : ℕ;  hn : -((∑ x ∈ Finset.univ.offDiag, volume.real {w | r < th w x.1 x.2}) / (4 * ↑n) / (4 * ↑n)) ≤ (μ.prod μ).real {p | ∃ a ∈ p.1, ∃ b ∈ p.2, a.thr b ≤ r} + -1 + δ  ⊢ … - (∑ x ∈ Finset.univ.offDiag, volume.real {w | r < th w x.1 x.2}) / (4 * ↑n) / (4 * ↑n) ≤ 0 + δ -/ linarith

theorem level_small : ∀ᶠ n : ℕ in atTop,
    lam * ((∑ v : Vertex n, volume.real {w | lam ≤ level w v}) / (4 * n)) ≤ 1 / 10 ^ 23 := by
  have h1 := below_one (fun k => (stepAt k μ).real {S | lam ≤ KS.Mp S})
    (fun δ hδ => le_level_local hl lam hδ) (1 / 10 ^ 30) (by positivity)
  --> h1 : ∀ᶠ (n : ℕ) in atTop, (fun n => (∑ v, volume.real {w | lam ≤ level w v}) / (4 * ↑n)) n ≤ ∑ k, k.prob * (stepAt k μ).real {S | lam ≤ S.Mp} + 1 / 10 ^ 30
  rw [← step_real, hμ] at h1
  --> h1 : ∀ᶠ (n : ℕ) in atTop, … ≤ μ.real {S | lam ≤ S.Mp} + 1 / 10 ^ 30
  have hl : (404 : ℝ) < lam := by rw [lam_def]; /-> ⊢ 404 < 2048 -/ norm_num
  have h2 : μ.real {S | lam ≤ KS.Mp S} ≤ Fp μ 404 := measureReal_mono fun S h => hl.trans_le h
  have h3 := Fp_le_tail hμ (t := 404) ⟨by norm_num, hl⟩
  --> h3 : Fp μ 404 ≤ Real.exp (1 - 404 / 4)
  have h4 := pow_le_pow_left₀ (Real.exp_nonneg _) Real.exp_neg_one_lt_half.le 100
  --> h4 : Real.exp (-1) ^ 100 ≤ (1 / 2) ^ 100
  rw [← Real.exp_nat_mul] at h4
  --> h4 : Real.exp (↑100 * -1) ≤ (1 / 2) ^ 100
  norm_num at h3 h4
  --> h3 : Fp μ 404 ≤ Real.exp (-100);  h4 : Real.exp (-100) ≤ 1 / 1267650600228229401496703205376
  filter_upwards [h1] with n hn
  --> n : ℕ
  --> hn : (∑ v, volume.real {w | lam ≤ level w v}) / (4 * ↑n) ≤ μ.real {S | lam ≤ S.Mp} + 1 / 10 ^ 30
  refine (mul_le_mul_of_nonneg_left (hn.trans (?_ : _ ≤ (2 / 10 ^ 30 : ℝ))) lam_pos.le).trans ?_
  --> ⊢ μ.real {S | lam ≤ S.Mp} + 1 / 10 ^ 30 ≤ 2 / 10 ^ 30
  · linarith
  --> ⊢ lam * (2 / 10 ^ 30) ≤ 1 / 10 ^ 23
  · rw [lam_def]; /-> ⊢ 2048 * (2 / 10 ^ 30) ≤ 1 / 10 ^ 23 -/ norm_num

theorem bounds : ∀ᶠ n in atTop,
    energy μ - lam * ((∫ t in (0 : ℝ)..lam, Fp μ t) - ∫ t in (0 : ℝ)..lam, Fm μ t) - 1 / 10 ^ 22
      ≤ meanOpt n ∧
    meanOpt n ≤ energy μ + lam * (Rp μ 0 - Rm μ 0) + 1 / 10 ^ 22 := by
  have hδ : (0 : ℝ) < 1 / 10 ^ 22 := by positivity
  have d1 : Dens fun r => (μ.prod μ).real {p | ∃ a ∈ p.1, ∃ b ∈ p.2, r ≤ Msg.thr a b} :=
    dens_measureReal _ fun _ _ h p ⟨a, ha, b, hb, h'⟩ => ⟨a, ha, b, hb, h.trans h'⟩
  have d2 : Dens fun r => 1 - (μ.prod μ).real {p | ∃ a ∈ p.1, ∃ b ∈ p.2, Msg.thr a b ≤ r} := by
    refine ⟨.const_sub (Monotone.measurable fun _ _ h => ?_) 1,
      fun _ => sub_nonneg.2 measureReal_le_one, fun _ => sub_le_self _ measureReal_nonneg⟩
    --> x✝¹ x✝ : ℝ;  h : x✝¹ ≤ x✝
    --> ⊢ (μ.prod μ).real {p | ∃ a ∈ p.1, ∃ b ∈ p.2, a.thr b ≤ x✝¹} ≤ (μ.prod μ).real {p | ∃ a ∈ p.1, ∃ b ∈ p.2, a.thr b ≤ x✝}
    exact measureReal_mono fun p ⟨a, ha, b, hb, h'⟩ => ⟨a, ha, b, hb, h'.trans h⟩
  filter_upwards [(tendsto_natCast_atTop_atTop.const_mul_atTop four_pos).eventually_ge_atTop lam,
    fatou (dens_avg measurableSet_le') (fun _ => d1) (avg_le hμ hl) hδ,
    fatou (fun _ => d2) (dens_avg measurableSet_lt') (le_avg hμ hl) hδ, level_small hμ hl]
    with n hn h1 h2 h3
  --> n : ℕ;  hn : lam ≤ 4 * ↑n
  --> h1 : ∫ (r : ℝ) in 0..lam, r * avg LE.le n r ≤ (∫ (r : ℝ) in 0..lam, r * (μ.prod μ).real {p | ∃ a ∈ p.1, ∃ b ∈ p.2, r ≤ a.thr b}) + 1 / 10 ^ 22
  --> h2 : ∫ (r : ℝ) in 0..lam, r * (1 - (μ.prod μ).real {p | ∃ a ∈ p.1, ∃ b ∈ p.2, a.thr b ≤ r}) ≤ (∫ (r : ℝ) in 0..lam, r * avg LT.lt n r) + 1 / 10 ^ 22
  --> h3 : lam * ((∑ v, volume.real {w | lam ≤ level w v}) / (4 * ↑n)) ≤ 1 / 10 ^ 23
  exact ⟨by linarith [meanOpt_ge hn, le_integral_certain μ],
    by linarith [meanOpt_le hn, integral_possible_le μ]⟩

end

end St.Op

end

section -- St.Opt


/-! # Interface: the relaxed optimum is near the energy (owner: lead) -/

namespace St

open MeasureTheory Filter

theorem meanOpt_bounds {μ : Measure KS} [IsProbabilityMeasure μ] (hμ : step μ = μ)
    (hl : IsLimit μ) :
    ∀ᶠ n in atTop,
      energy μ - lam * ((∫ t in (0 : ℝ)..lam, Fp μ t) - ∫ t in (0 : ℝ)..lam, Fm μ t) - 1 / 10 ^ 22
        ≤ meanOpt n ∧
      meanOpt n ≤ energy μ + lam * (Rp μ 0 - Rm μ 0) + 1 / 10 ^ 22 := Op.bounds hμ hl

end St

end

section -- St.Compare.Mono


/-! # Calculus and monotonicity of the special functions, and tools for differential inequalities -/

namespace St.Cmp

open Real Set Filter Topology

/-! ## Tools -/

theorem real_induction {a b : ℝ} {P : ℝ → Prop} (h1 : ∀ t ∈ Icc a b, (∀ s ∈ Ico a t, P s) → P t)
    (h2 : ∀ t ∈ Ico a b, P t → ∀ᶠ s in 𝓝[>] t, P s) : ∀ t ∈ Icc a b, P t := by
  by_contra! h
  --> h : ∃ t ∈ Icc a b, ¬P t  ⊢ False
  set S := {t | t ∈ Icc a b ∧ ¬P t}
  have bdd : BddBelow S := ⟨a, fun _ h => h.1.1⟩
  have ha : a ≤ sInf S := le_csInf h fun _ h => h.1.1
  obtain ⟨t, ht⟩ := id h
  --> t : ℝ;  ht : t ∈ Icc a b ∧ ¬P t
  have hb : sInf S ≤ b := (csInf_le bdd ht).trans ht.1.2
  have hP : P (sInf S) := h1 _ ⟨ha, hb⟩ fun s hs => by
    --> s : ℝ;  hs : s ∈ Ico a (sInf S)  ⊢ P s
    by_contra h'
    --> h' : ¬P s  ⊢ False
    exact hs.2.not_ge (csInf_le bdd ⟨⟨hs.1, hs.2.le.trans hb⟩, h'⟩)
  have hlt : ∀ s ∈ S, sInf S < s := fun s hs =>
    (csInf_le bdd hs).lt_of_ne fun e => hs.2 (e ▸ hP)
  obtain ⟨u, hu, h3⟩ := mem_nhdsGT_iff_exists_Ioo_subset.1
    (h2 _ ⟨ha, (hlt t ht).trans_le ht.1.2⟩ hP)
  --> u : ℝ;  hu : u ∈ Ioi (sInf S);  h3 : Ioo (sInf S) u ⊆ {x | (fun s => P s) x}
  obtain ⟨s, hs, h4⟩ := exists_lt_of_csInf_lt h hu
  --> s : ℝ;  hs : s ∈ fun x => x ∈ Icc a b ∧ ¬P x;  h4 : s < u
  exact hs.2 (h3 ⟨hlt s hs, h4⟩)

theorem le_of_deriv_right {f : ℝ → ℝ} {a b : ℝ} (hab : a ≤ b) (hc : Continuous f)
    (h : ∀ x ∈ Ico a b, ∃ f', HasDerivWithinAt f f' (Ici x) x ∧ f' ≤ 0) : f b ≤ f a := by
  choose! f' h1 h2 using h
  --> f' : ℝ → ℝ;  h1 : ∀ x ∈ Ico a b, HasDerivWithinAt f (f' x) (Ici x) x;  h2 : ∀ x ∈ Ico a b, f' x ≤ 0
  exact image_le_of_deriv_right_le_deriv_boundary (B := fun _ => f a) hc.continuousOn h1 le_rfl
    continuousOn_const (fun x _ => hasDerivWithinAt_const _ _ _) h2 ⟨hab, le_rfl⟩

theorem le_of_deriv {f f' : ℝ → ℝ} {a b : ℝ} (hab : a ≤ b) (hd : ∀ x, HasDerivAt f (f' x) x)
    (h : ∀ x ∈ Icc a b, f' x ≤ 0) : f b ≤ f a :=
  le_of_deriv_right hab (continuous_iff_continuousAt.2 fun x => (hd x).continuousAt)
    fun x hx => ⟨_, (hd x).hasDerivWithinAt, h x (Ico_subset_Icc_self hx)⟩

theorem ge_of_deriv {f f' : ℝ → ℝ} {a b : ℝ} (hab : a ≤ b) (hd : ∀ x, HasDerivAt f (f' x) x)
    (h : ∀ x ∈ Icc a b, 0 ≤ f' x) : f a ≤ f b :=
  neg_le_neg_iff.1 (le_of_deriv (f := fun x => -f x) hab (fun x => (hd x).fun_neg)
    fun x hx => neg_nonpos.2 (h x hx))

/-- Positivity propagates backwards if the function can't increase while it is positive. -/
theorem pos_of_deriv_right {f f' : ℝ → ℝ} {a b : ℝ} (hab : a ≤ b) (hc : Continuous f)
    (hd : ∀ x, HasDerivWithinAt f (f' x) (Ici x) x) (h : ∀ x ∈ Ico a b, 0 < f x → f' x ≤ 0)
    (hb : 0 < f b) : 0 < f a := by
  by_contra! ha
  --> ha : f a ≤ 0  ⊢ False
  have := image_le_of_deriv_right_lt_deriv_boundary (a := a) (b := b)
    (B := fun x => f b / 2 * exp (x - b)) hc.continuousOn (fun x _ => hd x)
    (ha.trans (by positivity)) (fun x => ((hasDerivAt_id' x).sub_const b).exp.const_mul _)
    (fun x hx e => (h x hx (by rw [e]; positivity)).trans_lt (by positivity)) ⟨hab, le_rfl⟩
  --> this : f b ≤ f b / 2 * rexp (b - b)
  simp only [sub_self, exp_zero] at this
  --> this : f b ≤ f b / 2 * 1
  linarith

theorem eventually_gt_of_deriv {f : ℝ → ℝ} {f' t : ℝ} (hd : HasDerivAt f f' t) (h : 0 < f') :
    ∀ᶠ s in 𝓝[>] t, f t < f s := by
  filter_upwards [(hd.tendsto_slope.mono_left (nhdsGT_le_nhdsNE t)).eventually_const_lt h,
    self_mem_nhdsWithin] with s h1 h2
  --> s : ℝ;  h1 : 0 < slope f t s;  h2 : s ∈ Ioi t
  exact (slope_pos_iff_of_le (le_of_lt h2)).1 h1

/-! ## Calculus -/

variable {t F F' b b' : ℝ}

section
variable {X : Type*} [TopologicalSpace X] {f g h : X → ℝ}

@[fun_prop] theorem cont_bb : Continuous bb := by unfold bb; /-> ⊢ Continuous fun z => 3 / 4 * rexp (-z) -/ fun_prop

theorem cont_hfun (hf : Continuous f) (hg : Continuous g) (hh : Continuous h) :
    Continuous fun x => hfun (f x) (g x) (h x) := by unfold hfun; /-> ⊢ Continuous[inst✝, _] fun x => g x - GG 1 0 (f x) (g x) (h x) -/ fun_prop

theorem cont_om (hf : Continuous f) (hg : Continuous g) (hh : Continuous h) :
    Continuous fun x => om (f x) (g x) (h x) := by unfold om; /-> ⊢ Continuous[inst✝, _] fun x => 1 - GG 2 1 (f x) (g x) (h x) -/ fun_prop

theorem cont_Om (hf : Continuous f) (hg : Continuous g) (hh : Continuous h) :
    Continuous fun x => Om (f x) (g x) (h x) := by unfold Om; /-> ⊢ Continuous[inst✝, _] fun x => f x - GG 2 2 (f x) (g x) (h x) -/ fun_prop

theorem cont_Cfun (hf : Continuous f) (hg : Continuous g) (hh : Continuous h) :
    Continuous fun x => Cfun (f x) (g x) (h x) := by unfold Cfun; /-> ⊢ Continuous[inst✝, _] fun x => g x ^ 2 * f x - 2 * g x * GG 1 1 (f x) (g x) (h x) + 2 * (GG 0 0 (f x) (g x) (h x) - GG 1 0 (f x) (g x) (h x)) -/ fun_prop

theorem cont_Th (hf : Continuous f) (hg : Continuous g) (hh : Continuous h) :
    Continuous fun x => Th (f x) (g x) (h x) := by unfold Th Ifun; /-> ⊢ Continuous[inst✝, _] fun x => h x - g x - (f x * rexp (-g x) - GG 1 1 (f x) (rexp (-g x)) (bb (h x))) -/ fun_prop

end

theorem bb_le_bb {z z' : ℝ} (h : z ≤ z') : bb z' ≤ bb z := by unfold bb; /-> ⊢ 3 / 4 * rexp (-z') ≤ 3 / 4 * rexp (-z) -/ gcongr

theorem hasDerivAt_Om (u F b : ℝ) : HasDerivAt (fun u => Om u F b) (om u F b) u :=
  (hasDerivAt_id' u).sub (hasDerivAt_GG_u 2 1 u F b)

theorem Om_zero : Om 0 F b = 0 := by simp [Om, GG]

theorem Ifun_zero : Ifun 0 F b = 0 := by simp [Ifun, GG]

theorem integral_om : ∫ u in (0 : ℝ)..t, om u F b = Om t F b := by
  rw [intervalIntegral.integral_eq_sub_of_hasDerivAt (fun u _ => hasDerivAt_Om u F b)
    ((cont_om continuous_id continuous_const continuous_const).intervalIntegrable _ _), Om_zero,
    sub_zero]

theorem integrable_hfun : IntervalIntegrable (fun u => hfun u F b) MeasureTheory.volume 0 t :=
  (cont_hfun continuous_id continuous_const continuous_const).intervalIntegrable _ _

theorem integral_hfun : ∫ u in (0 : ℝ)..t, hfun u F b = Ifun t F b := by
  rw [intervalIntegral.integral_eq_sub_of_hasDerivAt (f := fun u => Ifun u F b)
    (fun u _ => by exact (hasDerivAt_mul_const F).sub (hasDerivAt_GG_u 1 0 u F b))
    integrable_hfun, Ifun_zero, sub_zero]

theorem hasDerivWithinAt_Th {L z : ℝ → ℝ} {L' z' : ℝ} {S : Set ℝ}
    (hL : HasDerivWithinAt L L' S t) (hz : HasDerivWithinAt z z' S t) :
    HasDerivWithinAt (fun t => Th t (L t) (z t))
      (om t (exp (-L t)) (bb (z t)) * z' - (1 - exp (-L t) * Om t (exp (-L t)) (bb (z t))) * L'
        - hfun t (exp (-L t)) (bb (z t))) S t := by
  have hF := hL.fun_neg.exp
  --> hF : HasDerivWithinAt (fun x => rexp (-L x)) (rexp (-L t) * -L') S t
  have hb := hz.fun_neg.exp.const_mul (3 / 4)
  --> hb : HasDerivWithinAt (fun y => 3 / 4 * rexp (-z y)) (3 / 4 * (rexp (-z t) * -z')) S t
  refine ((hz.sub hL).sub (((hasDerivWithinAt_id t S).mul hF).sub
    (hasDerivWithinAt_GG 1 0 hF hb))).congr_deriv ?_
  --> ⊢ z' - L' - (1 * rexp (-L t) + id t * (rexp (-L t) * -L') - (GG 1 0 t (rexp (-L t)) (3 / 4 * rexp (-z t)) + GG (1 + 1) (0 + 2) t (rexp (-L t)) (3 / 4 * rexp (-z t)) * (rexp (-L t) * -L') + t ^ (0 + 1) * ser (1 + 1) (0 + 1) (t * rexp (-L t)) (t * (3 / 4 * rexp (-z t))) * (3 / 4 * (rexp (-z t) * -z')))) = … - hfun t (rexp (-L t)) (bb (z t))
  simp only [om, Om, hfun, GG, bb, id]
  ring

theorem hasDerivAt_Th_L (t L z : ℝ) :
    HasDerivAt (fun L => Th t L z) (exp (-L) * Om t (exp (-L)) (bb z) - 1) L := by
  have hF := (hasDerivAt_neg L).exp
  --> hF : HasDerivAt (fun x => rexp (-x)) (rexp (-L) * -1) L
  refine (((hasDerivAt_id' L).const_sub z).sub ((hF.const_mul t).sub
    ((hasDerivAt_GG_F 1 1 t _ (bb z)).comp L hF))).congr_deriv ?_
  --> ⊢ -1 - (t * (rexp (-L) * -1) - GG (1 + 1) (1 + 1) t (rexp (-L)) (bb z) * (rexp (-L) * -1)) = rexp (-L) * Om t (rexp (-L)) (bb z) - 1
  simp only [Om]
  --> ⊢ … = rexp (-L) * (t - GG 2 2 t (rexp (-L)) (bb z)) - 1
  ring

/-! ## Monotonicity -/

/-- The region on which all the sign conditions hold. -/
structure Box (t F b : ℝ) : Prop where
  t0 : 0 ≤ t
  F0 : 0 ≤ F
  b0 : 0 ≤ b
  A : t * F ≤ 3 / 2
  B : t * b ≤ 9 / 8

theorem Box.memA (h : Box t F b) : t * F ∈ Icc (0 : ℝ) (3 / 2) := ⟨mul_nonneg h.t0 h.F0, h.A⟩

theorem Box.memA4 (h : Box t F b) : t * F ∈ Icc (0 : ℝ) 4 := ⟨h.memA.1, by linarith [h.A]⟩

theorem Box.memB (h : Box t F b) : t * b ∈ Icc (0 : ℝ) (9 / 8) := ⟨mul_nonneg h.t0 h.b0, h.B⟩

theorem Box.mono_t {u : ℝ} (h : Box t F b) (hu : u ∈ Icc 0 t) : Box u F b :=
  ⟨hu.1, h.F0, h.b0, (mul_le_mul_of_nonneg_right hu.2 h.F0).trans h.A,
    (mul_le_mul_of_nonneg_right hu.2 h.b0).trans h.B⟩

theorem Box.mono_F (h : Box t F b) (h0 : 0 ≤ F') (h1 : F' ≤ F) : Box t F' b :=
  ⟨h.t0, h0, h.b0, (mul_le_mul_of_nonneg_left h1 h.t0).trans h.A, h.B⟩

theorem Box.mono_b (h : Box t F b) (h0 : 0 ≤ b') (h1 : b' ≤ b) : Box t F b' :=
  ⟨h.t0, h.F0, h0, h.A, (mul_le_mul_of_nonneg_left h1 h.t0).trans h.B⟩

variable (hs : Signs)
include hs

theorem om_pos (h : Box t F b) : 0 < om t F b := by
  have := hs.s21 _ h.memA _ h.memB
  --> this : t * b * ser 2 1 (t * F) (t * b) < 1
  unfold om GG
  --> ⊢ 0 < 1 - b * t ^ 1 * ser 2 1 (t * F) (t * b)
  linarith

theorem Om_lt_Om {u : ℝ} (h : Box t F b) (h0 : 0 ≤ u) (h1 : u < t) : Om u F b < Om t F b := by
  obtain ⟨c, hc, e⟩ := exists_hasDerivAt_eq_slope (fun u => Om u F b) _ h1
    (cont_Om continuous_id continuous_const continuous_const).continuousOn
    fun u _ => hasDerivAt_Om u F b
  --> c : ℝ;  hc : c ∈ Ioo u t;  e : om c F b = (Om t F b - Om u F b) / (t - u)
  have := om_pos hs (h.mono_t ⟨h0.trans hc.1.le, hc.2.le⟩)
  --> this : 0 < om c F b
  rwa [e, div_pos_iff_of_pos_right (sub_pos.2 h1), sub_pos] at this

theorem Om_le_Om {u : ℝ} (h : Box t F b) (hu : u ∈ Icc 0 t) : Om u F b ≤ Om t F b := by
  rcases hu.2.eq_or_lt with rfl | h1
  --> h : Box u F b;  hu : u ∈ Icc 0 u  ⊢ Om u F b ≤ Om u F b
  exacts [le_rfl, (Om_lt_Om hs h hu.1 h1).le]

theorem om_anti (h : Box t F b) (h0 : 0 ≤ b') (h1 : b' ≤ b) : om t F b ≤ om t F b' :=
  sub_le_sub_left (ge_of_deriv h1 (hasDerivAt_GG_b 2 1 t F) fun _ hx =>
    mul_nonneg (pow_nonneg h.t0 _) (hs.s31 _ h.memA _ (h.mono_b (h0.trans hx.1) hx.2).memB).le) _

theorem Om_anti (h : Box t F b) (h0 : 0 ≤ b') (h1 : b' ≤ b) : Om t F b ≤ Om t F b' :=
  sub_le_sub_left (ge_of_deriv h1 (hasDerivAt_GG_b 2 2 t F) fun _ hx =>
    mul_nonneg (pow_nonneg h.t0 _) (hs.s32 _ h.memA4 _ (h.mono_b (h0.trans hx.1) hx.2).memB).le) _

theorem FOm_mono (h : Box t F b) (h0 : 0 ≤ F') (h1 : F' ≤ F) : F' * Om t F' b ≤ F * Om t F b := by
  refine ge_of_deriv (f := fun F => F * Om t F b) h1
    (fun x => (hasDerivAt_id' x).mul ((hasDerivAt_GG_F 2 2 t x b).const_sub t)) fun x hx => ?_
  --> x : ℝ;  hx : x ∈ Icc F' F  ⊢ 0 ≤ 1 * Om t x b + x * -GG (2 + 1) (2 + 1) t x b
  have := mul_le_mul_of_nonneg_left (hs.s33 _ (h.mono_F (h0.trans hx.1) hx.2).memA _ h.memB).le h.t0
  --> this : t * (t * b * ser 2 2 (t * x) (t * b) + t * x * (t * b) * ser 3 3 (t * x) (t * b)) ≤ t * 1
  simp only [Om, GG, Nat.reduceAdd]
  --> ⊢ 0 ≤ 1 * (t - b * t ^ 2 * ser 2 2 (t * x) (t * b)) + x * -(b * t ^ 3 * ser 3 3 (t * x) (t * b))
  linarith

theorem hfun_concave (h : Box t F b) (h0 : 0 ≤ F') (h1 : t * F' ≤ 4) :
    hfun t F' b ≤ hfun t F b + om t F b * (F' - F) := by
  have mono {x y : ℝ} (hx : 0 ≤ x) (hxy : x ≤ y) (hy : t * y ≤ 4) : GG 2 1 t x b ≤ GG 2 1 t y b :=
    ge_of_deriv hxy (fun x => hasDerivAt_GG_F 2 1 t x b) fun z hz =>
      mul_nonneg (mul_nonneg h.b0 (pow_nonneg h.t0 _)) (hs.s32 _ ⟨mul_nonneg h.t0 (hx.trans hz.1),
        (mul_le_mul_of_nonneg_left hz.2 h.t0).trans hy⟩ _ h.memB).le
  have hd (x : ℝ) := (hasDerivAt_GG_F 1 0 t x b).fun_sub (hasDerivAt_mul_const (GG 2 1 t F b))
  --> hd : ∀ (x : ℝ), HasDerivAt (fun i => GG 1 0 t i b - i * GG 2 1 t F b) (GG (1 + 1) (0 + 1) t x b - GG 2 1 t F b) x
  unfold hfun om
  --> ⊢ F' - GG 1 0 t F' b ≤ F - GG 1 0 t F b + (1 - GG 2 1 t F b) * (F' - F)
  rcases le_total F F' with hF | hF
  --> hF : F ≤ F'
  · linarith [ge_of_deriv hF hd fun x hx =>
      sub_nonneg.2 (mono h.F0 hx.1 ((mul_le_mul_of_nonneg_left hx.2 h.t0).trans h1))]
  --> hF : F' ≤ F
  · linarith [le_of_deriv hF hd fun x hx => sub_nonpos.2 (mono (h0.trans hx.1) hx.2 h.memA4.2)]

theorem Th_anti {L L' z : ℝ} (h : Box t (exp (-L)) (bb z))
    (h1 : exp (-L) * Om t (exp (-L)) (bb z) ≤ 1) (hL : L ≤ L') : Th t L' z ≤ Th t L z :=
  le_of_deriv hL (fun x => hasDerivAt_Th_L t x z) fun _ hx => sub_nonpos.2 <|
    (FOm_mono hs h (exp_nonneg _) (exp_le_exp.2 (neg_le_neg hx.1))).trans h1

end St.Cmp

end

section -- St.Ident.Borel


/-! # The Borel transform turns products of power series into convolutions -/

namespace St.Idt

open PowerSeries Finset
open scoped Nat

noncomputable section

/-- Divided powers. -/
def dp (n : ℕ) (u : ℝ) : ℝ := u ^ n / (n ! : ℝ)

@[simp] theorem dp_zero (u : ℝ) : dp 0 u = 1 := by simp [dp]

@[simp] theorem dp_succ_zero (n : ℕ) : dp (n + 1) 0 = 0 := by simp [dp]

@[fun_prop] theorem continuous_dp (n : ℕ) : Continuous (dp n) := by unfold dp; /-> ⊢ Continuous fun u => u ^ n / ↑n ! -/ fun_prop

theorem abs_dp (n : ℕ) (u : ℝ) : |dp n u| = |u| ^ n / (n ! : ℝ) := by simp [dp, abs_div]

theorem abs_dp_add_le (i j : ℕ) (u : ℝ) : |dp (i + j) u| ≤ |dp i u| * |dp j u| := by
  simp only [abs_dp, div_mul_div_comm, pow_add]
  --> ⊢ |u| ^ i * |u| ^ j / ↑(i + j)! ≤ |u| ^ i * |u| ^ j / (↑i ! * ↑j !)
  gcongr
  --> ⊢ ↑i ! * ↑j ! ≤ ↑(i + j)!
  exact_mod_cast Nat.le_of_dvd (by positivity) (Nat.factorial_mul_factorial_dvd_factorial_add i j)

theorem hasDerivAt_dp (n : ℕ) (u : ℝ) : HasDerivAt (dp (n + 1)) (dp n u) u := by
  refine ((hasDerivAt_pow (n + 1) u).div_const _).congr_deriv ?_
  --> ⊢ ↑(n + 1) * u ^ (n + 1 - 1) / ↑(n + 1)! = dp n u
  rw [dp, Nat.factorial_succ]; push_cast; /-> ⊢ (↑n + 1) * u ^ n / ((↑n + 1) * ↑n !) = u ^ n / ↑n ! -/ field_simp

theorem conv_dp (i j : ℕ) (u : ℝ) :
    ∫ v in (0 : ℝ)..u, dp i v * dp j (u - v) = dp (i + j + 1) u := by
  have hd (j : ℕ) (v : ℝ) : HasDerivAt (fun v => -dp (j + 1) (u - v)) (dp j (u - v)) v := by
    simpa using ((hasDerivAt_dp j (u - v)).comp_const_sub u v).fun_neg
  induction i generalizing j with
  | zero =>
    --> ⊢ ∫ (v : ℝ) in 0..u, dp 0 v * dp j (u - v) = dp (0 + j + 1) u
    simpa using intervalIntegral.integral_eq_sub_of_hasDerivAt (fun v _ => hasDerivAt_dp j v)
      ((continuous_dp j).intervalIntegrable 0 u)
  | succ i ih =>
    --> ih : ∀ (j : ℕ), ∫ (v : ℝ) in 0..u, dp i v * dp j (u - v) = dp (i + j + 1) u
    --> ⊢ ∫ (v : ℝ) in 0..u, dp (i + 1) v * dp j (u - v) = dp (i + 1 + j + 1) u
    rw [intervalIntegral.integral_mul_deriv_eq_deriv_mul (fun v _ => hasDerivAt_dp i v)
      (fun v _ => hd j v) ((continuous_dp i).intervalIntegrable ..)
      (Continuous.intervalIntegrable (by fun_prop) ..)]
    --> ⊢ dp (i + 1) u * -dp (j + 1) (u - u) - dp (i + 1) 0 * -dp (j + 1) (u - 0) - ∫ (x : ℝ) in 0..u, dp i x * -dp (j + 1) (u - x) = dp (i + 1 + j + 1) u
    simp [ih, show i + (j + 1) = i + 1 + j by omega]

theorem hasSum_antidiagonal {f : ℕ × ℕ → ℝ} {a : ℝ} (h : HasSum f a) :
    HasSum (fun n => ∑ p ∈ antidiagonal n, f p) a :=
  (HasAntidiagonal.sigmaAntidiagonalEquivProd.hasSum_iff.2 h).sigma fun n => (antidiagonal n).hasSum f

/-- The Borel transform of `f` converges everywhere, to `χ`. -/
def Bor (f : ℝ⟦X⟧) (χ : ℝ → ℝ) : Prop := ∀ u, HasSum (fun n => coeff n f * dp n u) (χ u)

variable {f g : ℝ⟦X⟧} {χ ψ : ℝ → ℝ}

theorem Bor.unique (hf : Bor f χ) (hg : Bor g ψ) (h : f = g) (u : ℝ) : χ u = ψ u :=
  (hf u).unique (h ▸ hg u)

theorem Bor.const (c : ℝ) : Bor (C c) fun _ => c := fun u =>
  (hasSum_ite_eq 0 c).congr_fun fun n => by cases n <;> simp

theorem Bor.one : Bor 1 fun _ => 1 := Bor.const 1

theorem Bor.add (hf : Bor f χ) (hg : Bor g ψ) : Bor (f + g) fun u => χ u + ψ u := fun u => by
  --> ⊢ HasSum (fun n => (coeff n) (f + g) * dp n u) ((fun u => χ u + ψ u) u)
  simpa [add_mul] using (hf u).add (hg u)

theorem Bor.sub (hf : Bor f χ) (hg : Bor g ψ) : Bor (f - g) fun u => χ u - ψ u := fun u => by
  --> ⊢ HasSum (fun n => (coeff n) (f - g) * dp n u) ((fun u => χ u - ψ u) u)
  simpa [sub_mul] using (hf u).sub (hg u)

theorem Bor.const_mul (hf : Bor f χ) (c : ℝ) : Bor (C c * f) fun u => c * χ u := fun u => by
  --> ⊢ HasSum (fun n => (coeff n) (C c * f) * dp n u) ((fun u => c * χ u) u)
  simpa [mul_assoc] using (hf u).mul_left c

theorem Bor.conv (hf : Bor f χ) (hg : Bor g ψ) :
    Bor (X * (f * g)) fun u => ∫ v in (0 : ℝ)..u, χ v * ψ (u - v) := by
  intro u
  --> u : ℝ
  --> ⊢ HasSum (fun n => (coeff n) (X * (f * g)) * dp n u) ((fun u => ∫ (v : ℝ) in 0..u, χ v * ψ (u - v)) u)
  have h := intervalIntegral.hasSum_integral_of_dominated_convergence
    (μ := MeasureTheory.volume) (a := 0) (b := u)
    (F := fun (p : ℕ × ℕ) v => coeff p.1 f * dp p.1 v * (coeff p.2 g * dp p.2 (u - v)))
    (fun p _ => |coeff p.1 f * dp p.1 u * (coeff p.2 g * dp p.2 u)|)
    (fun p => by fun_prop)
    (fun p => .of_forall fun v hv => by
      --> p : ℕ × ℕ;  v : ℝ;  hv : v ∈ Set.uIoc 0 u
      --> ⊢ ‖(coeff p.1) f * dp p.1 v * ((coeff p.2) g * dp p.2 (u - v))‖ ≤ |(coeff p.1) f * dp p.1 u * ((coeff p.2) g * dp p.2 u)|
      have hv := Set.uIoc_subset_uIcc hv
      --> hv : v ∈ Set.uIcc 0 u
      have h1 : |v| ≤ |u| := by simpa using Set.abs_sub_left_of_mem_uIcc hv
      have h2 : |u - v| ≤ |u| := by simpa using Set.abs_sub_right_of_mem_uIcc hv
      simp only [Real.norm_eq_abs, abs_mul, abs_dp]
      --> ⊢ |(coeff p.1) f| * (|v| ^ p.1 / ↑p.1!) * (|(coeff p.2) g| * (|u - v| ^ p.2 / ↑p.2!)) ≤ |(coeff p.1) f| * (|u| ^ p.1 / ↑p.1!) * (|(coeff p.2) g| * (|u| ^ p.2 / ↑p.2!))
      gcongr _ * (?_ ^ _ / _) * (_ * (?_ ^ _ / _)))
    (.of_forall fun _ _ => (Ser.hasSum_mul (hf u) (hg u)).summable.abs) intervalIntegrable_const
    (.of_forall fun v _ => (Ser.hasSum_mul (hf v) (hg (u - v)) :))
  --> h : HasSum (fun n => ∫ (t : ℝ) in 0..u, (coeff n.1) f * dp n.1 t * ((coeff n.2) g * dp n.2 (u - t))) (∫ (t : ℝ) in 0..u, χ t * ψ (u - t))
  rw [← hasSum_nat_add_iff' 1, sum_range_one, coeff_zero_X_mul, zero_mul, sub_zero]
  --> ⊢ HasSum (fun n => (coeff (n + 1)) (X * (f * g)) * dp (n + 1) u) …
  refine (hasSum_antidiagonal h).congr_fun fun n => ?_
  --> n : ℕ
  --> ⊢ … = ∑ p ∈ HasAntidiagonal.antidiagonal n, ∫ (t : ℝ) in 0..u, (coeff p.1) f * dp p.1 t * ((coeff p.2) g * dp p.2 (u - t))
  rw [coeff_succ_X_mul, coeff_mul, sum_mul]
  --> ⊢ ∑ i ∈ HasAntidiagonal.antidiagonal n, (coeff i.1) f * (coeff i.2) g * dp (n + 1) u = …
  refine sum_congr rfl fun p hp => ?_
  --> p : ℕ × ℕ;  hp : p ∈ HasAntidiagonal.antidiagonal n
  --> ⊢ (coeff p.1) f * (coeff p.2) g * dp (n + 1) u = …
  rw [← mem_antidiagonal.1 hp, ← conv_dp, ← intervalIntegral.integral_const_mul]
  --> ⊢ ∫ (x : ℝ) in 0..u, (coeff p.1) f * (coeff p.2) g * (dp p.1 x * dp p.2 (u - x)) = …
  exact intervalIntegral.integral_congr fun v _ => by ring

/-- A submultiplicative seminorm. -/
def nrm (f : ℝ⟦X⟧) (u : ℝ) : ℝ := ∑' n, |coeff n f * dp n u|

theorem nrm_nonneg (f : ℝ⟦X⟧) (u : ℝ) : 0 ≤ nrm f u := tsum_nonneg fun _ => abs_nonneg _

theorem nrm_one (u : ℝ) : nrm 1 u = 1 := by
  rw [nrm, tsum_eq_single 0] <;> simp +contextual

theorem nrm_mul_le (hf : Bor f χ) (hg : Bor g ψ) (u : ℝ) : nrm (f * g) u ≤ nrm f u * nrm g u := by
  have h := hasSum_antidiagonal
    (Ser.hasSum_mul (hf u).summable.abs.hasSum (hg u).summable.abs.hasSum)
  --> h : HasSum (fun n => ∑ p ∈ HasAntidiagonal.antidiagonal n, |(coeff p.1) f * dp p.1 u| * |(coeff p.2) g * dp p.2 u|) ((∑' (b : ℕ), |(coeff b) f * dp b u|) * ∑' (b : ℕ), |(coeff b) g * dp b u|)
  refine (Real.le_norm_self _).trans (tsum_of_norm_bounded h fun n => ?_)
  --> n : ℕ
  --> ⊢ ‖|(coeff n) (f * g) * dp n u|‖ ≤ ∑ p ∈ HasAntidiagonal.antidiagonal n, |(coeff p.1) f * dp p.1 u| * |(coeff p.2) g * dp p.2 u|
  rw [Real.norm_eq_abs, abs_abs, coeff_mul, sum_mul]
  --> ⊢ |∑ i ∈ HasAntidiagonal.antidiagonal n, (coeff i.1) f * (coeff i.2) g * dp n u| ≤ …
  refine (abs_sum_le_sum_abs ..).trans (sum_le_sum fun p hp => ?_)
  --> p : ℕ × ℕ;  hp : p ∈ HasAntidiagonal.antidiagonal n
  --> ⊢ |(coeff p.1) f * (coeff p.2) g * dp n u| ≤ |(coeff p.1) f * dp p.1 u| * |(coeff p.2) g * dp p.2 u|
  rw [← mem_antidiagonal.1 hp]
  --> ⊢ |(coeff p.1) f * (coeff p.2) g * dp (p.1 + p.2) u| ≤ |(coeff p.1) f * dp p.1 u| * |(coeff p.2) g * dp p.2 u|
  simp only [abs_mul]
  --> ⊢ |(coeff p.1) f| * |(coeff p.2) g| * |dp (p.1 + p.2) u| ≤ |(coeff p.1) f| * |dp p.1 u| * (|(coeff p.2) g| * |dp p.2 u|)
  rw [mul_mul_mul_comm]
  --> ⊢ … ≤ |(coeff p.1) f| * |(coeff p.2) g| * (|dp p.1 u| * |dp p.2 u|)
  exact mul_le_mul_of_nonneg_left (abs_dp_add_le ..) (by positivity)

theorem hasSum_coeff_subst (hg : HasSubst g) (f : ℝ⟦X⟧) (m : ℕ) :
    HasSum (fun n => coeff n f * coeff m (g ^ n)) (coeff m (f.subst g)) := by
  have h := coeff_subst_finite' hg f m
  --> h : Function.HasFiniteSupport fun d => (coeff d) f • (coeff m) (g ^ d)
  rw [coeff_subst' hg, ← tsum_eq_finsum (L := .unconditional _) h]
  --> ⊢ HasSum (fun n => (coeff n) f * (coeff m) (g ^ n)) (∑' (b : ℕ), (coeff b) f • (coeff m) (g ^ b))
  exact (summable_of_hasFiniteSupport h).hasSum

theorem Bor.exp {χ : ℕ → ℝ → ℝ} (h : ∀ n, Bor (f ^ n) (χ n)) (hf : HasSubst f) :
    Bor ((PowerSeries.exp ℝ).subst f) fun u => ∑' n, χ n u / (n ! : ℝ) := by
  intro u
  --> u : ℝ
  --> ⊢ HasSum (fun n => (coeff n) (subst f (PowerSeries.exp ℝ)) * dp n u) ((fun u => ∑' (n : ℕ), χ n u / ↑n !) u)
  have hn (n : ℕ) : nrm (f ^ n) u ≤ nrm (f ^ 1) u ^ n := by
    induction n with
    --> ⊢ nrm (f ^ 0) u ≤ nrm (f ^ 1) u ^ 0
    | zero => simp [nrm_one]
    | succ n ih =>
      --> ih : nrm (f ^ n) u ≤ nrm (f ^ 1) u ^ n  ⊢ nrm (f ^ (n + 1)) u ≤ nrm (f ^ 1) u ^ (n + 1)
      rw [pow_add f, pow_succ (nrm ..)]
      --> ⊢ nrm (f ^ n * f ^ 1) u ≤ nrm (f ^ 1) u ^ n * nrm (f ^ 1) u
      exact (nrm_mul_le (h n) (h 1) u).trans (mul_le_mul_of_nonneg_right ih (nrm_nonneg ..))
  obtain ⟨a, ha⟩ : Summable fun p : ℕ × ℕ => coeff p.2 (f ^ p.1) * dp p.2 u / (p.1 ! : ℝ) := by
    refine .of_abs ((summable_prod_of_nonneg fun _ => abs_nonneg _).2
      ⟨fun n => ((h n u).summable.div_const (n ! : ℝ)).abs, ?_⟩)
    --> ⊢ Summable fun x => ∑' (y : ℕ), |(coeff (x, y).2) (f ^ (x, y).1) * dp (x, y).2 u / ↑(x, y).1!|
    simp only [abs_div, Nat.abs_cast, tsum_div_const]
    --> ⊢ Summable fun x => (∑' (x_1 : ℕ), |(coeff x_1) (f ^ x) * dp x_1 u|) / ↑x !
    refine (Ser.hasSum_exp (nrm (f ^ 1) u)).summable.of_nonneg_of_le (fun n => by positivity)
      fun n => div_le_div_of_nonneg_right (hn n) (by positivity)
  dsimp only
  --> ⊢ HasSum (fun n => (coeff n) (subst f (PowerSeries.exp ℝ)) * dp n u) (∑' (n : ℕ), χ n u / ↑n !)
  rw [(ha.prod_fiberwise fun n => (h n u).div_const (n ! : ℝ)).tsum_eq]
  --> ⊢ HasSum (fun n => (coeff n) (subst f (PowerSeries.exp ℝ)) * dp n u) a
  refine ((Equiv.prodComm ℕ ℕ).hasSum_iff.2 ha).prod_fiberwise fun m =>
    ((hasSum_coeff_subst hf _ m).mul_right _).congr_fun fun n => ?_
  --> m n : ℕ
  --> ⊢ ((fun p => (coeff p.2) (f ^ p.1) * dp p.2 u / ↑p.1!) ∘ ⇑(Equiv.prodComm ℕ ℕ)) (m, n) = (coeff n) (PowerSeries.exp ℝ) * (coeff m) (f ^ n) * dp m u
  simp; /-> ⊢ (coeff m) (f ^ n) * dp m u / ↑n ! = (↑n !)⁻¹ * (coeff m) (f ^ n) * dp m u -/ ring

end

end St.Idt

end

section -- St.Ident.Lambert


/-! # The formal series `LambertW (b X exp (F X))`, and the identities of its Borel transform -/

namespace St.Idt

open PowerSeries Finset
open scoped Nat

noncomputable section

variable (r : ℕ) (F b : ℝ)

/-- The series whose Borel transform is `GG r 0 · F b`. -/
def P : ℝ⟦X⟧ :=
  .mk fun n => ∑ p ∈ antidiagonal n, (n ! : ℝ) * coef r 0 p.1 p.2 * b ^ (p.1 + 1) * F ^ p.2

/-- `Q 1` is Lambert's series, and `X d/dX` raises the index. -/
def Q : ℝ⟦X⟧ := X * .mk fun k => (k ! : ℝ) * coef r 0 k 0

/-- `b X exp (F X)`. -/
def arg : ℝ⟦X⟧ := X * (C b * rescale F (exp ℝ))

theorem bor_P : Bor (P r F b) fun u => GG r 0 u F b := fun u => by
  --> ⊢ HasSum (fun n => (coeff n) (P r F b) * dp n u) ((fun u => GG r 0 u F b) u)
  refine (hasSum_antidiagonal ((Ser.hasSum_term ..).mul_left _)).congr_fun fun n => ?_
  --> n : ℕ
  --> ⊢ (coeff n) (P r F b) * dp n u = ∑ p ∈ HasAntidiagonal.antidiagonal n, b * u ^ 0 * Ser.term r 0 (u * F) (u * b) p
  rw [P, coeff_mk, sum_mul]
  --> ⊢ ∑ i ∈ HasAntidiagonal.antidiagonal n, ↑n ! * coef r 0 i.1 i.2 * b ^ (i.1 + 1) * F ^ i.2 * dp n u = …
  refine sum_congr rfl fun p hp => ?_
  --> p : ℕ × ℕ;  hp : p ∈ HasAntidiagonal.antidiagonal n
  --> ⊢ ↑n ! * coef r 0 p.1 p.2 * b ^ (p.1 + 1) * F ^ p.2 * dp n u = b * u ^ 0 * Ser.term r 0 (u * F) (u * b) p
  rw [← mem_antidiagonal.1 hp, dp, Ser.term]
  --> ⊢ ↑(p.1 + p.2)! * coef r 0 p.1 p.2 * b ^ (p.1 + 1) * F ^ p.2 * (u ^ (p.1 + p.2) / ↑(p.1 + p.2)!) = b * u ^ 0 * (coef r 0 p.1 p.2 * (u * b) ^ p.1 * (u * F) ^ p.2)
  field_simp; /-> ⊢ coef r 0 p.1 p.2 * b ^ (p.1 + 1) * F ^ p.2 * u ^ (p.1 + p.2) = coef r 0 p.1 p.2 * b * (b * u) ^ p.1 * (u * F) ^ p.2 -/ ring

theorem bor_X_mul_P : Bor (X * P r F b) fun u => GG r 1 u F b := fun u => by
  --> ⊢ HasSum (fun n => (coeff n) (X * P r F b) * dp n u) ((fun u => GG r 1 u F b) u)
  have h := (bor_P r F b).conv .one u
  --> h : HasSum (fun n => (coeff n) (X * (P r F b * 1)) * dp n u) ((fun u => ∫ (v : ℝ) in 0..u, GG r 0 v F b * 1) u)
  have hc := (Ser.differentiable_ser r 0).continuous
  --> hc : Continuous fun p => ser r 0 p.1 p.2
  simp only [mul_one] at h
  --> h : HasSum (fun n => (coeff n) (X * P r F b) * dp n u) (∫ (v : ℝ) in 0..u, GG r 0 v F b)
  rwa [intervalIntegral.integral_eq_sub_of_hasDerivAt (fun v _ => Ser.GG_u r 0 v F b)
    (Continuous.intervalIntegrable (by unfold GG; fun_prop) ..),
    show GG r (0 + 1) 0 F b = 0 by simp [GG], sub_zero] at h

theorem hasSubst_arg : HasSubst (arg F b) := HasSubst.X'.mul_left

theorem coeff_arg_pow (k j : ℕ) :
    coeff (j + k) (arg F b ^ k) = b ^ k * (F ^ j * (k ^ j / (j ! : ℝ))) := by
  rw [arg, mul_pow, coeff_X_pow_mul, mul_pow, ← map_pow, ← map_pow, coeff_C_mul,
    exp_pow_eq_rescale_exp]
  --> ⊢ b ^ k * (coeff j) ((rescale F) ((rescale ↑k) (exp ℝ))) = b ^ k * (F ^ j * (↑k ^ j / ↑j !))
  simp [div_eq_mul_inv]

/-- Substitution of `arg F b`. -/
def sb : ℝ⟦X⟧ →ₐ[ℝ] ℝ⟦X⟧ := substAlgHom (hasSubst_arg F b)

theorem sb_apply (f : ℝ⟦X⟧) : sb F b f = f.subst (arg F b) := congrFun (coe_substAlgHom _) f

theorem sb_X : sb F b X = arg F b := substAlgHom_X _

theorem sb_Q : sb F b (Q r) = X * P r F b := by
  ext n
  --> n : ℕ  ⊢ (coeff n) ((sb F b) (Q r)) = (coeff n) (X * P r F b)
  rw [sb_apply, ← (hasSum_coeff_subst (hasSubst_arg F b) ..).tsum_eq,
    tsum_eq_sum (s := range (n + 1)) fun k hk => by
      --> k : ℕ;  hk : k ∉ range (n + 1)  ⊢ (coeff k) (Q r) * (coeff n) (arg F b ^ k) = 0
      rw [arg, mul_pow, coeff_X_pow_mul', if_neg (by simpa using hk), mul_zero],
    sum_range_succ', Q, coeff_zero_X_mul, zero_mul, add_zero]
  --> ⊢ ∑ k ∈ range n, (coeff (k + 1)) (X * PowerSeries.mk fun k => ↑k ! * coef r 0 k 0) * (coeff n) (arg F b ^ (k + 1)) = (coeff n) (X * P r F b)
  rcases n with _ | n
  --> ⊢ ∑ k ∈ range 0, … * (coeff 0) (arg F b ^ (k + 1)) = (coeff 0) (X * P r F b)
  · simp
  --> ⊢ ∑ k ∈ range (n + 1), … * (coeff (n + 1)) (arg F b ^ (k + 1)) = (coeff (n + 1)) (X * P r F b)
  rw [coeff_succ_X_mul, P, coeff_mk, Nat.sum_antidiagonal_eq_sum_range_succ_mk]
  --> ⊢ … = ∑ k ∈ range n.succ, ↑n ! * coef r 0 (k, n - k).1 (k, n - k).2 * b ^ ((k, n - k).1 + 1) * F ^ (k, n - k).2
  refine sum_congr rfl fun k hk => ?_
  --> k : ℕ;  hk : k ∈ range n.succ
  --> ⊢ (coeff (k + 1)) (X * PowerSeries.mk fun k => ↑k ! * coef r 0 k 0) * (coeff (n + 1)) (arg F b ^ (k + 1)) = ↑n ! * coef r 0 (k, n - k).1 (k, n - k).2 * b ^ ((k, n - k).1 + 1) * F ^ (k, n - k).2
  obtain ⟨j, rfl⟩ := Nat.exists_eq_add_of_le' (mem_range_succ_iff.1 hk)
  --> j : ℕ;  hk : k ∈ range (j + k).succ
  --> ⊢ … * (coeff (j + k + 1)) (arg F b ^ (k + 1)) = ↑(j + k)! * coef r 0 (k, j + k - k).1 (k, j + k - k).2 * b ^ ((k, j + k - k).1 + 1) * F ^ (k, j + k - k).2
  rw [coeff_succ_X_mul, coeff_mk, add_assoc, coeff_arg_pow]
  --> ⊢ ↑k ! * coef r 0 k 0 * (b ^ (k + 1) * (F ^ j * (↑(k + 1) ^ j / ↑j !))) = …
  simp only [coef, Nat.add_sub_cancel, add_zero, add_comm k j, Nat.factorial_zero]
  --> ⊢ ↑k ! * ((-1) ^ k * (↑k + 1) ^ (k + r) / ((↑k + 1) ^ 2 * ↑k ! * ↑1 * ↑k !)) * … = ↑(j + k)! * ((-1) ^ k * (↑k + 1) ^ (j + k + r) / ((↑k + 1) ^ 2 * ↑k ! * ↑j ! * ↑(j + k)!)) * b ^ (k + 1) * F ^ j
  push_cast; field_simp; /-> ⊢ (↑k + 1) ^ (k + r) * b ^ (k + 1) * F ^ j * (↑k + 1) ^ j = b ^ (k + 1) * F ^ j * (↑k + 1) ^ (j + k + r) -/ ring

theorem derivative_Q : X * d⁄dX ℝ (Q r) = Q (r + 1) := by
  refine congrArg (X * ·) (PowerSeries.ext fun n => ?_)
  --> n : ℕ  ⊢ (coeff n) ((d⁄dX ℝ) (Q r)) = (coeff n) (PowerSeries.mk fun k => ↑k ! * coef (r + 1) 0 k 0)
  rw [coeff_derivative, Q, coeff_succ_X_mul, coeff_mk, coeff_mk, Ser.coef_succ_r]
  --> ⊢ ↑n ! * coef r 0 n 0 * (↑n + 1) = ↑n ! * ((↑n + 1) * coef r 0 n 0)
  ring

theorem derivative_arg : X * d⁄dX ℝ (arg F b) = arg F b * (1 + C F * X) := by
  have h : d⁄dX ℝ (rescale F (exp ℝ)) = C F * rescale F (exp ℝ) := by
    ext n
    --> n : ℕ  ⊢ (coeff n) ((d⁄dX ℝ) ((rescale F) (exp ℝ))) = (coeff n) (C F * (rescale F) (exp ℝ))
    rw [coeff_derivative, coeff_rescale, mul_assoc, ← coeff_derivative, derivative_exp, coeff_C_mul,
      coeff_rescale]
    --> ⊢ F ^ (n + 1) * (coeff n) (exp ℝ) = F * (F ^ n * (coeff n) (exp ℝ))
    ring
  simp [arg, h]; /-> ⊢ X * (X * (C b * (C F * (rescale F) (exp ℝ))) + C b * (rescale F) (exp ℝ)) = X * (C b * (rescale F) (exp ℝ)) * (1 + C F * X) -/ ring

theorem derivative_P : d⁄dX ℝ (X * P r F b) = P (r + 1) F b * (1 + C F * X) := by
  apply X_mul_cancel
  --> ⊢ X * (d⁄dX ℝ) (X * P r F b) = X * (P (r + 1) F b * (1 + C F * X))
  rw [← mul_assoc, ← sb_Q, ← sb_Q, ← derivative_Q, map_mul, sb_X, sb_apply, sb_apply,
    derivative_subst (hasSubst_arg F b), mul_left_comm, derivative_arg]
  --> ⊢ subst (arg F b) ((d⁄dX ℝ) (Q r)) * (arg F b * (1 + C F * X)) = arg F b * subst (arg F b) ((d⁄dX ℝ) (Q r)) * (1 + C F * X)
  ring

/-- `LambertW (X exp X) = X`, because the `n`-th difference of `x ^ (n - 1)` vanishes. -/
theorem P_one : P 1 1 1 = 1 := by
  ext (_ | n)
  --> ⊢ (coeff 0) (P 1 1 1) = (coeff 0) 1
  · simp [P, coef]
  --> n : ℕ  ⊢ (coeff (n + 1)) (P 1 1 1) = (coeff (n + 1)) 1
  have h := congrFun (fwdDiff_iter_pow_eq_zero_of_lt (R := ℝ) n.lt_add_one) 1
  --> h : (fwdDiff 1)^[n + 1] (fun r => r ^ n) 1 = 0 1
  rw [fwdDiff_iter_eq_sum_shift, Pi.zero_apply] at h
  --> h : ∑ k ∈ range (n + 1 + 1), ((-1) ^ (n + 1 - k) * ↑((n + 1).choose k)) • (1 + k • 1) ^ n = 0
  rw [P, coeff_mk, Nat.sum_antidiagonal_eq_sum_range_succ_mk, coeff_one, if_neg n.succ_ne_zero,
    ← zero_div ((-1) ^ (n + 1) * ((n + 1)! : ℝ)), ← h, sum_div]
  --> ⊢ ∑ k ∈ range (n + 1).succ, ↑(n + 1)! * coef 1 0 (k, n + 1 - k).1 (k, n + 1 - k).2 * 1 ^ ((k, n + 1 - k).1 + 1) * 1 ^ (k, n + 1 - k).2 = ∑ i ∈ range (n + 1 + 1), ((-1) ^ (n + 1 - i) * ↑((n + 1).choose i)) • (1 + i • 1) ^ n / ((-1) ^ (n + 1) * ↑(n + 1)!)
  refine sum_congr rfl fun k hk => ?_
  --> k : ℕ;  hk : k ∈ range (n + 1 + 1)
  --> ⊢ … = ((-1) ^ (n + 1 - k) * ↑((n + 1).choose k)) • (1 + k • 1) ^ n / ((-1) ^ (n + 1) * ↑(n + 1)!)
  obtain ⟨j, hj⟩ := Nat.exists_eq_add_of_le (mem_range_succ_iff.1 hk)
  --> j : ℕ;  hj : n + 1 = k + j
  simp only [hj, Nat.add_sub_cancel_left, coef, add_zero, zsmul_eq_mul, nsmul_eq_mul]
  --> ⊢ ↑(k + j)! * ((-1) ^ k * (↑k + 1) ^ (k + j + 1) / ((↑k + 1) ^ 2 * ↑k ! * ↑j ! * ↑(k + j)!)) * 1 ^ (k + 1) * 1 ^ j = ↑((-1) ^ j * ↑((k + j).choose k)) * (1 + ↑k * 1) ^ n / ((-1) ^ (k + j) * ↑(k + j)!)
  push_cast
  --> ⊢ … = (-1) ^ j * ↑((k + j).choose k) * (1 + ↑k * 1) ^ n / ((-1) ^ (k + j) * ↑(k + j)!)
  rw [Nat.cast_add_choose, show k + j + 1 = n + 2 by omega, pow_add (-1 : ℝ)]
  --> ⊢ ↑(k + j)! * ((-1) ^ k * (↑k + 1) ^ (n + 2) / …) * 1 ^ (k + 1) * 1 ^ j = (-1) ^ j * (↑(k + j)! / (↑k ! * ↑j !)) * (1 + ↑k * 1) ^ n / ((-1) ^ k * (-1) ^ j * ↑(k + j)!)
  rcases neg_one_pow_eq_or ℝ k with e | e <;> rw [e] <;> field_simp <;> ring

theorem sb_injective : Function.Injective (sb 1 1) := by
  have h : IsUnit (coeff 1 (arg 1 1)) := by simp [arg]
  refine Function.LeftInverse.injective (g := subst (substInvOfIsUnit _ h)) fun f => ?_
  --> f : MvPowerSeries Unit ℝ  ⊢ subst ((arg 1 1).substInvOfIsUnit h) ((sb 1 1) f) = f
  rw [sb_apply, subst_comp_subst_apply (hasSubst_arg 1 1) (.substInvOfIsUnit _ h),
    subst_substInvOfIsUnit_right _ (by simp [arg]), X_subst]

/-- A case of Abel's identity. -/
theorem Q_eq : (1 + Q 1) * Q 2 = Q 1 := by
  have h := derivative_P 1 1 1
  --> h : (d⁄dX ℝ) (X * P 1 1 1) = P (1 + 1) 1 1 * (1 + C 1 * X)
  apply sb_injective
  --> ⊢ (sb 1 1) ((1 + Q 1) * Q 2) = (sb 1 1) (Q 1)
  simp only [map_mul, map_add, map_one, sb_Q, P_one, mul_one, derivative_X] at h ⊢
  --> h : 1 = P (1 + 1) 1 1 * (1 + 1 * X)  ⊢ (1 + X) * (X * P 2 1 1) = X
  linear_combination -X * h

theorem P_eq : (1 + X * P 1 F b) * P 2 F b = P 1 F b := by
  have h := congrArg (sb F b) Q_eq
  --> h : (sb F b) ((1 + Q 1) * Q 2) = (sb F b) (Q 1)
  simp only [map_mul, map_add, map_one, sb_Q] at h
  --> h : (1 + X * P 1 F b) * (X * P 2 F b) = X * P 1 F b
  exact X_mul_cancel (by linear_combination h)

theorem P_zero : C 2 * (P 0 F b - P 1 F b) = X * P 1 F b ^ 2 := by
  have h : C 2 * (X * P 0 F b - X * P 1 F b) = (X * P 1 F b) ^ 2 := by
    refine derivative.ext ?_ (by simp)
    --> ⊢ (d⁄dX ℝ) (C 2 * (X * P 0 F b - X * P 1 F b)) = (d⁄dX ℝ) ((X * P 1 F b) ^ 2)
    rw [Derivation.leibniz, map_sub, derivative_pow, derivative_P, derivative_P, derivative_C,
      map_ofNat]
    --> ⊢ 2 • (P (0 + 1) F b * (1 + C F * X) - P (1 + 1) F b * (1 + C F * X)) + (X * P 0 F b - X * P 1 F b) • 0 = ↑2 * (X * P 1 F b) ^ (2 - 1) * (P (1 + 1) F b * (1 + C F * X))
    simp only [smul_eq_mul]
    --> ⊢ 2 * … + (X * P 0 F b - X * P 1 F b) * 0 = …
    push_cast
    --> ⊢ 2 * (P 1 F b * (1 + C F * X) - P 2 F b * (1 + C F * X)) + (X * P 0 F b - X * P 1 F b) * 0 = 2 * (X * P 1 F b) ^ 1 * (P 2 F b * (1 + C F * X))
    linear_combination -2 * (1 + C F * X) * P_eq F b
  exact X_mul_cancel (by linear_combination h)

/-- Uniqueness for a linear differential equation. -/
theorem eq_of_ode {f g h : ℝ⟦X⟧} (hf : d⁄dX ℝ f = f * h) (hg : d⁄dX ℝ g = g * h)
    (h0 : coeff 0 f = coeff 0 g) : f = g := by
  ext n
  --> n : ℕ  ⊢ (coeff n) f = (coeff n) g
  induction n using Nat.case_strong_induction_on with
  --> ⊢ (coeff 0) f = (coeff 0) g
  | hz => exact h0
  | hi n ih =>
    --> ih : ∀ m ≤ n, (coeff m) f = (coeff m) g  ⊢ (coeff (n + 1)) f = (coeff (n + 1)) g
    refine mul_right_cancel₀ (Nat.cast_add_one_ne_zero n) ?_
    --> ⊢ (coeff (n + 1)) f * (↑n + 1) = (coeff (n + 1)) g * (↑n + 1)
    rw [← coeff_derivative, ← coeff_derivative, hf, hg, coeff_mul, coeff_mul]
    --> ⊢ ∑ p ∈ HasAntidiagonal.antidiagonal n, (coeff p.1) f * (coeff p.2) h = ∑ p ∈ HasAntidiagonal.antidiagonal n, (coeff p.1) g * (coeff p.2) h
    exact sum_congr rfl fun p hp => by rw [ih _ (Nat.le.intro (mem_antidiagonal.1 hp))]

theorem P_exp : C b * (exp ℝ).subst (X * (C F - P 1 F b)) = P 1 F b := by
  have hs : HasSubst (X * (C F - P 1 F b)) := HasSubst.X'.mul_left
  refine eq_of_ode (h := d⁄dX ℝ (X * (C F - P 1 F b))) ?_ (X_mul_cancel ?_) ?_
  --> ⊢ (d⁄dX ℝ) (C b * subst (X * (C F - P 1 F b)) (exp ℝ)) = … * (d⁄dX ℝ) (X * (C F - P 1 F b))
  · rw [Derivation.leibniz, derivative_subst hs, derivative_exp, derivative_C]
    --> ⊢ C b • (subst (X * (C F - P 1 F b)) (exp ℝ) * (d⁄dX ℝ) (X * (C F - P 1 F b))) + subst (X * (C F - P 1 F b)) (exp ℝ) • 0 = …
    simp only [smul_eq_mul]; /-> ⊢ C b * … + subst (X * (C F - P 1 F b)) (exp ℝ) * 0 = … -/ ring
  --> ⊢ X * (d⁄dX ℝ) (P 1 F b) = X * (P 1 F b * (d⁄dX ℝ) (X * (C F - P 1 F b)))
  · have h := derivative_P 1 F b
    --> h : (d⁄dX ℝ) (X * P 1 F b) = P (1 + 1) F b * (1 + C F * X)
    simp only [Derivation.leibniz, map_sub, derivative_C, derivative_X, smul_eq_mul] at h ⊢
    --> h : X * (d⁄dX ℝ) (P 1 F b) + P 1 F b * 1 = P (1 + 1) F b * (1 + C F * X)
    --> ⊢ X * (d⁄dX ℝ) (P 1 F b) = X * (P 1 F b * (X * (0 - (d⁄dX ℝ) (P 1 F b)) + (C F - P 1 F b) * 1))
    linear_combination (1 + X * P 1 F b) * h + (1 + C F * X) * P_eq F b
  --> ⊢ (coeff 0) (C b * subst (X * (C F - P 1 F b)) (exp ℝ)) = (coeff 0) (P 1 F b)
  · rw [coeff_C_mul, ← (hasSum_coeff_subst hs ..).tsum_eq, tsum_eq_single 0 fun n hn => by simp [hn]]
    --> ⊢ b * ((coeff 0) (exp ℝ) * (coeff 0) ((X * (C F - P 1 F b)) ^ 0)) = (coeff 0) (P 1 F b)
    simp [P, coef]

/-! ## The identities -/

theorem bor_hfun : Bor (C F - P 1 F b) fun u => hfun u F b := (Bor.const F).sub (bor_P 1 F b)

theorem bor_om : Bor (1 - X * P 2 F b) fun u => om u F b := Bor.one.sub (bor_X_mul_P 2 F b)

theorem Bor.convPow {f : ℝ⟦X⟧} {H : ℝ → ℝ} (h : Bor f H) (n : ℕ) :
    Bor ((X * f) ^ n) (St.convPow H n) := by
  induction n with
  --> ⊢ Bor ((X * f) ^ 0) (St.convPow H 0)
  | zero => rw [pow_zero]; /-> ⊢ Bor 1 (St.convPow H 0) -/ exact .one
  --> ih : Bor ((X * f) ^ n) (St.convPow H n)  ⊢ Bor ((X * f) ^ (n + 1)) (St.convPow H (n + 1))
  | succ n ih => rw [pow_succ', mul_assoc]; /-> ⊢ Bor (X * (f * (X * f) ^ n)) (St.convPow H (n + 1)) -/ exact h.conv ih

theorem expConv_hfun (u : ℝ) : b * expConv (fun g => hfun g F b) u = GG 1 0 u F b :=
  ((Bor.exp (bor_hfun F b).convPow HasSubst.X'.mul_left).const_mul b).unique (bor_P 1 F b)
    (P_exp F b) u

theorem om_add_conv (u : ℝ) : om u F b + ∫ v in (0 : ℝ)..u, om v F b * GG 1 0 (u - v) F b = 1 :=
  ((bor_om F b).add ((bor_om F b).conv (bor_P 1 F b))).unique .one
    (by linear_combination -X * P_eq F b) u

theorem conv_hfun (u : ℝ) : ∫ v in (0 : ℝ)..u, hfun v F b * hfun (u - v) F b = Cfun u F b := by
  simpa [Cfun] using ((bor_hfun F b).conv (bor_hfun F b)).unique
    ((((Bor.one.conv .one).const_mul (F ^ 2)).sub ((bor_X_mul_P 1 F b).const_mul (2 * F))).add
      (((bor_P 0 F b).sub (bor_P 1 F b)).const_mul 2))
    (by rw [P_zero, map_pow, map_mul, map_ofNat]; ring) u

end

end St.Idt

end

section -- St.Ident



/-! # Interface: convolution identities of the special functions (owner: helper3) -/

namespace St

open Real Set

theorem hfun_volterra {u : ℝ} (hu : 0 ≤ u) (F b : ℝ) :
    b * expConv (fun g => hfun g F b) u = GG 1 0 u F b :=
  Idt.expConv_hfun F b u

theorem om_volterra {u : ℝ} (hu : 0 ≤ u) (F b : ℝ) :
    om u F b + ∫ v in (0 : ℝ)..u, om v F b * GG 1 0 (u - v) F b = 1 :=
  Idt.om_add_conv F b u

theorem hfun_conv {u : ℝ} (hu : 0 ≤ u) (F b : ℝ) :
    ∫ v in (0 : ℝ)..u, hfun v F b * hfun (u - v) F b = Cfun u F b :=
  Idt.conv_hfun F b u

end St

end

section -- St.Volterra.Conv


/-! # Convolution of bounded measurable functions on `[0, t]` -/

namespace St.Volt

open Real Set MeasureTheory

/-- Measurable, and bounded on `[0, t]`. -/
structure Nice (t : ℝ) (f : ℝ → ℝ) : Prop where
  meas : Measurable f
  bdd : ∃ C, ∀ u ∈ Icc 0 t, |f u| ≤ C

/-- Nonnegative and nondecreasing on `[0, t]`. -/
structure Incr (t : ℝ) (f : ℝ → ℝ) : Prop where
  nonneg : ∀ u ∈ Icc 0 t, 0 ≤ f u
  mono : MonotoneOn f (Icc 0 t)

noncomputable def cnv (f g : ℝ → ℝ) (u : ℝ) : ℝ := ∫ v in (0 : ℝ)..u, f v * g (u - v)

variable {f g h f' g' : ℝ → ℝ} {t u v c d : ℝ}

theorem mem_of (hu : u ∈ Icc 0 t) (hv : v ∈ Icc 0 u) : v ∈ Icc 0 t := ⟨hv.1, hv.2.trans hu.2⟩

theorem sub_mem_of (hu : u ∈ Icc 0 t) (hv : v ∈ Icc 0 u) : u - v ∈ Icc 0 t :=
  ⟨sub_nonneg.2 hv.2, (sub_le_self _ hv.1).trans hu.2⟩

theorem self_mem (hu : u ∈ Icc 0 t) : u ∈ Icc 0 u := ⟨hu.1, le_rfl⟩

theorem top_mem (hu : u ∈ Icc 0 t) : t ∈ Icc 0 t := ⟨hu.1.trans hu.2, le_rfl⟩

theorem Nice.of_continuous (hf : Continuous f) : Nice t f :=
  ⟨hf.measurable, isCompact_Icc.exists_bound_of_continuousOn hf.continuousOn⟩

theorem Nice.of_dens (hf : Dens f) : Nice t f :=
  ⟨hf.meas, 1, fun u _ => (abs_of_nonneg (hf.nonneg u)).trans_le (hf.le_one u)⟩

theorem Nice.const (c : ℝ) : Nice t fun _ => c := .of_continuous continuous_const

theorem Nice.add (hf : Nice t f) (hg : Nice t g) : Nice t fun u => f u + g u := by
  obtain ⟨c, hc⟩ := hf.bdd
  --> c : ℝ;  hc : ∀ u ∈ Icc 0 t, |f u| ≤ c
  obtain ⟨d, hd⟩ := hg.bdd
  --> d : ℝ;  hd : ∀ u ∈ Icc 0 t, |g u| ≤ d
  exact ⟨hf.meas.add hg.meas, c + d, fun u hu => by grw [abs_add_le, hc u hu, hd u hu]⟩

theorem Nice.sub (hf : Nice t f) (hg : Nice t g) : Nice t fun u => f u - g u := by
  obtain ⟨c, hc⟩ := hf.bdd
  --> c : ℝ;  hc : ∀ u ∈ Icc 0 t, |f u| ≤ c
  obtain ⟨d, hd⟩ := hg.bdd
  --> d : ℝ;  hd : ∀ u ∈ Icc 0 t, |g u| ≤ d
  exact ⟨hf.meas.sub hg.meas, c + d, fun u hu => by grw [abs_sub, hc u hu, hd u hu]⟩

theorem abs_mul_le' {x y : ℝ} (hx : |x| ≤ c) (hy : |y| ≤ d) : |x * y| ≤ c * d :=
  (abs_mul x y).trans_le (mul_le_mul hx hy (abs_nonneg _) ((abs_nonneg _).trans hx))

theorem Nice.const_mul (c : ℝ) (hg : Nice t g) : Nice t fun u => c * g u := by
  obtain ⟨d, hd⟩ := hg.bdd
  --> d : ℝ;  hd : ∀ u ∈ Icc 0 t, |g u| ≤ d
  exact ⟨hg.meas.const_mul c, |c| * d, fun u hu => abs_mul_le' le_rfl (hd u hu)⟩

theorem Nice.abs (hf : Nice t f) : Nice t fun u => |f u| :=
  ⟨hf.meas.abs, by simpa only [abs_abs] using hf.bdd⟩

theorem Nice.common (hf : Nice t f) (hg : Nice t g) :
    ∃ c, 0 ≤ c ∧ (∀ u ∈ Icc 0 t, |f u| ≤ c) ∧ ∀ u ∈ Icc 0 t, |g u| ≤ c := by
  obtain ⟨c, hc⟩ := hf.bdd
  --> c : ℝ;  hc : ∀ u ∈ Icc 0 t, |f u| ≤ c
  obtain ⟨d, hd⟩ := hg.bdd
  --> d : ℝ;  hd : ∀ u ∈ Icc 0 t, |g u| ≤ d
  exact ⟨max 0 (max c d), le_max_left _ _, fun u hu => by simp [hc u hu],
    fun u hu => by simp [hd u hu]⟩

theorem Nice.integrable (hf : Nice t f) (hu : u ∈ Icc 0 t) : IntervalIntegrable f volume 0 u := by
  obtain ⟨c, hc⟩ := hf.bdd
  --> c : ℝ;  hc : ∀ u ∈ Icc 0 t, |f u| ≤ c
  rw [intervalIntegrable_iff_integrableOn_Icc_of_le hu.1]
  --> ⊢ IntegrableOn f (Icc 0 u) volume
  exact Integrable.of_bound hf.meas.aestronglyMeasurable c
    (ae_restrict_of_forall_mem measurableSet_Icc fun v hv => hc v (mem_of hu hv))

theorem Nice.integrable_cnv (hf : Nice t f) (hg : Nice t g) (hu : u ∈ Icc 0 t) :
    IntervalIntegrable (fun v => f v * g (u - v)) volume 0 u := by
  obtain ⟨mf, c, hc⟩ := hf
  --> mf : Measurable f;  c : ℝ;  hc : ∀ u ∈ Icc 0 t, |f u| ≤ c
  obtain ⟨mg, d, hd⟩ := hg
  --> mg : Measurable g;  d : ℝ;  hd : ∀ u ∈ Icc 0 t, |g u| ≤ d
  exact Nice.integrable ⟨by fun_prop, c * d,
    fun v hv => abs_mul_le' (hc v (mem_of hu hv)) (hd _ (sub_mem_of hu hv))⟩ (self_mem hu)

theorem measurable_cnv (hf : Measurable f) (hg : Measurable g) : Measurable (cnv f g) := by
  have key (a b : ℝ → ℝ) (ha : Measurable a) (hb : Measurable b) :
      Measurable fun u => ∫ v in Ioc (a u) (b u), f v * g (u - v) := by
    simp only [← integral_indicator measurableSet_Ioc, indicator_apply, mem_Ioc]
    --> ⊢ Measurable fun u => ∫ (x : ℝ), if a u < x ∧ x ≤ b u then f x * g (u - x) else 0
    refine (StronglyMeasurable.integral_prod_right (Measurable.stronglyMeasurable ?_)).measurable
    --> ⊢ Measurable (Function.uncurry fun u x => if a u < x ∧ x ≤ b u then f x * g (u - x) else 0)
    exact Measurable.ite (by measurability) (by fun_prop) measurable_const
  exact (key _ _ measurable_const measurable_id).sub (key _ _ measurable_id measurable_const)

theorem abs_cnv_le (hf : ∀ v ∈ Icc 0 t, |f v| ≤ c) (hg : ∀ v ∈ Icc 0 t, |g v| ≤ d)
    (hu : u ∈ Icc 0 t) : |cnv f g u| ≤ c * d * t := by
  refine (intervalIntegral.norm_integral_le_of_norm_le_const (E := ℝ) (C := c * d)
    fun v hv => ?_).trans ?_
  --> v : ℝ;  hv : v ∈ uIoc 0 u  ⊢ ‖f v * g (u - v)‖ ≤ c * d
  · rw [uIoc_of_le hu.1] at hv
    --> hv : v ∈ Ioc 0 u
    replace hv := Ioc_subset_Icc_self hv
    --> hv : v ∈ Icc 0 u
    exact abs_mul_le' (hf v (mem_of hu hv)) (hg _ (sub_mem_of hu hv))
  --> ⊢ c * d * |u - 0| ≤ c * d * t
  · rw [sub_zero, abs_of_nonneg hu.1]
    --> ⊢ c * d * u ≤ c * d * t
    exact mul_le_mul_of_nonneg_left hu.2 ((abs_nonneg _).trans (abs_mul_le' (hf u hu) (hg u hu)))

theorem Nice.cnv (hf : Nice t f) (hg : Nice t g) : Nice t (cnv f g) := by
  obtain ⟨c, hc⟩ := hf.bdd
  --> c : ℝ;  hc : ∀ u ∈ Icc 0 t, |f u| ≤ c
  obtain ⟨d, hd⟩ := hg.bdd
  --> d : ℝ;  hd : ∀ u ∈ Icc 0 t, |g u| ≤ d
  exact ⟨measurable_cnv hf.meas hg.meas, _, fun u hu => abs_cnv_le hc hd hu⟩

theorem cnv_comm : cnv f g u = cnv g f u := by
  simpa [cnv, mul_comm] using
    intervalIntegral.integral_comp_sub_left (a := 0) (b := u) (fun v => g v * f (u - v)) u

theorem cnv_congr (hg : ∀ v ∈ Icc 0 t, g v = g' v) (hu : u ∈ Icc 0 t) : cnv f g u = cnv f g' u :=
  intervalIntegral.integral_congr fun v hv => by
    --> ⊢ f v * g (u - v) = f v * g' (u - v)
    rw [uIcc_of_le hu.1] at hv
    --> hv : v ∈ Icc 0 u
    rw [hg _ (sub_mem_of hu hv)]

theorem cnv_add (hf : Nice t f) (hg : Nice t g) (hh : Nice t h) (hu : u ∈ Icc 0 t) :
    cnv f (fun v => g v + h v) u = cnv f g u + cnv f h u := by
  simp only [cnv, mul_add]
  --> ⊢ ∫ (v : ℝ) in 0..u, f v * g (u - v) + f v * h (u - v) = (∫ (v : ℝ) in 0..u, f v * g (u - v)) + ∫ (v : ℝ) in 0..u, f v * h (u - v)
  exact intervalIntegral.integral_add (hf.integrable_cnv hg hu) (hf.integrable_cnv hh hu)

theorem cnv_sub (hf : Nice t f) (hg : Nice t g) (hh : Nice t h) (hu : u ∈ Icc 0 t) :
    cnv f (fun v => g v - h v) u = cnv f g u - cnv f h u := by
  simp only [cnv, mul_sub]
  --> ⊢ ∫ (v : ℝ) in 0..u, f v * g (u - v) - f v * h (u - v) = (∫ (v : ℝ) in 0..u, f v * g (u - v)) - ∫ (v : ℝ) in 0..u, f v * h (u - v)
  exact intervalIntegral.integral_sub (hf.integrable_cnv hg hu) (hf.integrable_cnv hh hu)

theorem sub_cnv (hf : Nice t f) (hg : Nice t g) (hh : Nice t h) (hu : u ∈ Icc 0 t) :
    cnv (fun v => f v - g v) h u = cnv f h u - cnv g h u := by
  simp only [cnv_comm (g := h), cnv_sub hh hf hg hu]

theorem cnv_const_mul : cnv f (fun v => c * g v) u = c * cnv f g u := by
  simp only [cnv, mul_left_comm _ c, intervalIntegral.integral_const_mul]

theorem const_mul_cnv : cnv (fun v => c * f v) g u = c * cnv f g u := by
  simp only [cnv, mul_assoc, intervalIntegral.integral_const_mul]

theorem cnv_const : cnv f (fun _ => c) u = (∫ v in (0 : ℝ)..u, f v) * c :=
  intervalIntegral.integral_mul_const ..

theorem cnv_cnv (hu : 0 ≤ u) : cnv f (cnv g h) u =
    ∫ v in Ioc 0 u, ∫ w in Ioc 0 u, if v + w ≤ u then f v * g w * h (u - (v + w)) else 0 := by
  rw [cnv, intervalIntegral.integral_of_le hu]
  --> ⊢ ∫ (x : ℝ) in Ioc 0 u, f x * cnv g h (u - x) ∂volume = …
  refine setIntegral_congr_fun measurableSet_Ioc fun v hv => ?_
  --> v : ℝ;  hv : v ∈ Ioc 0 u
  --> ⊢ f v * cnv g h (u - v) = ∫ (w : ℝ) in Ioc 0 u, if v + w ≤ u then f v * g w * h (u - (v + w)) else 0
  rw [cnv, ← intervalIntegral.integral_const_mul,
    ← intervalIntegral.integral_indicator (sub_mem_of ⟨hu, le_rfl⟩ (Ioc_subset_Icc_self hv)),
    intervalIntegral.integral_of_le hu]
  --> ⊢ ∫ (x : ℝ) in Ioc 0 u, {x | x ≤ u - v}.indicator (fun x => f v * (g x * h (u - v - x))) x ∂volume = …
  simp only [indicator_apply, mem_ofPred_eq, le_sub_iff_add_le', mul_assoc, sub_sub]

theorem cnv_left_comm (hf : Nice t f) (hg : Nice t g) (hh : Nice t h) (hu : u ∈ Icc 0 t) :
    cnv f (cnv g h) u = cnv g (cnv f h) u := by
  rw [cnv_cnv hu.1, cnv_cnv hu.1, integral_integral_swap]
  --> ⊢ (∫ (y : ℝ) (x : ℝ) in Ioc 0 u, if x + y ≤ u then f x * g y * h (u - (x + y)) else 0) = ∫ (v : ℝ) (w : ℝ) in Ioc 0 u, if v + w ≤ u then g v * f w * h (u - (v + w)) else 0
  · simp only [add_comm, mul_comm]
  --> ⊢ Integrable (Function.uncurry fun v w => if v + w ≤ u then f v * g w * h (u - (v + w)) else 0) ((volume.restrict (Ioc 0 u)).prod (volume.restrict (Ioc 0 u)))
  obtain ⟨mf, c, hc⟩ := hf
  --> mf : Measurable f;  c : ℝ;  hc : ∀ u ∈ Icc 0 t, |f u| ≤ c
  obtain ⟨mg, d, hd⟩ := hg
  --> mg : Measurable g;  d : ℝ;  hd : ∀ u ∈ Icc 0 t, |g u| ≤ d
  obtain ⟨mh, e, he⟩ := hh
  --> mh : Measurable h;  e : ℝ;  he : ∀ u ∈ Icc 0 t, |h u| ≤ e
  refine Integrable.of_bound (Measurable.aestronglyMeasurable ?_) (c * d * e) ?_
  --> ⊢ Measurable (Function.uncurry fun v w => if v + w ≤ u then f v * g w * h (u - (v + w)) else 0)
  · exact Measurable.ite (by measurability) (by fun_prop) measurable_const
  --> ⊢ ∀ᵐ (x : ℝ × ℝ) ∂(volume.restrict (Ioc 0 u)).prod (volume.restrict (Ioc 0 u)), ‖Function.uncurry (fun v w => …) x‖ ≤ c * d * e
  rw [Measure.prod_restrict]
  --> ⊢ ∀ᵐ (x : ℝ × ℝ) ∂(volume.prod volume).restrict (Ioc 0 u ×ˢ Ioc 0 u), …
  refine ae_restrict_of_forall_mem (measurableSet_Ioc.prod measurableSet_Ioc) ?_
  --> ⊢ ∀ x ∈ Ioc 0 u ×ˢ Ioc 0 u, …
  rintro ⟨v, w⟩ ⟨hv, hw⟩
  --> v w : ℝ;  hv : (v, w).1 ∈ Ioc 0 u;  hw : (v, w).2 ∈ Ioc 0 u
  --> ⊢ ‖Function.uncurry (fun v w => if v + w ≤ u then f v * g w * h (u - (v + w)) else 0) (v, w)‖ ≤ c * d * e
  simp only [Function.uncurry_apply_pair]
  --> ⊢ ‖if v + w ≤ u then f v * g w * h (u - (v + w)) else 0‖ ≤ c * d * e
  split_ifs with H
  --> H : v + w ≤ u  ⊢ ‖f v * g w * h (u - (v + w))‖ ≤ c * d * e
  · exact abs_mul_le' (abs_mul_le' (hc v (by grind)) (hd w (by grind))) (he _ (by grind))
  --> H : ¬v + w ≤ u  ⊢ ‖0‖ ≤ c * d * e
  · rw [norm_zero]
    --> ⊢ 0 ≤ c * d * e
    exact (abs_nonneg _).trans (abs_mul_le' (abs_mul_le' (hc u hu) (hd u hu)) (he u hu))

theorem cnv_nonneg (hf : ∀ v ∈ Icc 0 t, 0 ≤ f v) (hg : ∀ v ∈ Icc 0 t, 0 ≤ g v)
    (hu : u ∈ Icc 0 t) : 0 ≤ cnv f g u :=
  intervalIntegral.integral_nonneg hu.1 fun _ hv =>
    mul_nonneg (hf _ (mem_of hu hv)) (hg _ (sub_mem_of hu hv))

theorem cnv_mono (hf : Nice t f) (hg : Nice t g) (hg' : Nice t g') (h0 : ∀ v ∈ Icc 0 t, 0 ≤ f v)
    (hu : u ∈ Icc 0 t) (hle : ∀ v ∈ Icc 0 u, g v ≤ g' v) : cnv f g u ≤ cnv f g' u :=
  intervalIntegral.integral_mono_on hu.1 (hf.integrable_cnv hg hu) (hf.integrable_cnv hg' hu)
    fun _ hv => mul_le_mul_of_nonneg_left (hle _ (sub_mem_of (self_mem hu) hv)) (h0 _ (mem_of hu hv))

theorem integral_le_of_mem (hf : IntervalIntegrable f volume 0 t) (h0 : ∀ v ∈ Icc 0 t, 0 ≤ f v)
    (hu : u ∈ Icc 0 t) : ∫ v in (0 : ℝ)..u, f v ≤ ∫ v in (0 : ℝ)..t, f v :=
  intervalIntegral.integral_mono_interval le_rfl hu.1 hu.2
    (ae_restrict_of_forall_mem measurableSet_Ioc fun v hv => h0 v (Ioc_subset_Icc_self hv)) hf

theorem cnv_le (hf : Nice t f) (hg : Nice t g) (h0 : ∀ v ∈ Icc 0 t, 0 ≤ f v) (hu : u ∈ Icc 0 t)
    (hc : 0 ≤ c) (hle : ∀ v ∈ Icc 0 u, g v ≤ c) : cnv f g u ≤ (∫ v in (0 : ℝ)..t, f v) * c := by
  grw [cnv_mono hf hg (.const c) h0 hu hle, cnv_const,
    integral_le_of_mem (hf.integrable (top_mem hu)) h0 hu]

theorem le_cnv (hf : Nice t f) (hg : Nice t g) (h0 : ∀ v ∈ Icc 0 t, 0 ≤ f v) (hu : u ∈ Icc 0 t)
    (hc : 0 ≤ c) (hle : ∀ v ∈ Icc 0 u, -c ≤ g v) :
    -((∫ v in (0 : ℝ)..t, f v) * c) ≤ cnv f g u := by
  grw [← cnv_mono hf (.const (-c)) hg h0 hu hle, cnv_const, mul_neg,
    integral_le_of_mem (hf.integrable (top_mem hu)) h0 hu]

theorem Incr.const (hc : 0 ≤ c) : Incr t fun _ => c := ⟨fun _ _ => hc, monotoneOn_const⟩

theorem Incr.add (hf : Incr t f) (hg : Incr t g) : Incr t fun u => f u + g u :=
  ⟨fun u hu => add_nonneg (hf.nonneg u hu) (hg.nonneg u hu), hf.mono.add hg.mono⟩

theorem Incr.le (hf : Incr t f) (hu : u ∈ Icc 0 t) (v : ℝ) (hv : v ∈ Icc 0 u) : f v ≤ f u :=
  hf.mono (mem_of hu hv) hu hv.2

theorem Incr.cnv (ig : Incr t g) (hf : Nice t f) (hg : Nice t g) (h0 : ∀ v ∈ Icc 0 t, 0 ≤ f v) :
    Incr t (cnv f g) := by
  refine ⟨fun u hu => cnv_nonneg h0 ig.nonneg hu, fun u hu w hw huw => ?_⟩
  --> u : ℝ;  hu : u ∈ Icc 0 t;  w : ℝ;  hw : w ∈ Icc 0 t;  huw : u ≤ w  ⊢ Volt.cnv f g u ≤ Volt.cnv f g w
  have hi := hf.integrable_cnv hg hw
  --> hi : IntervalIntegrable (fun v => f v * g (w - v)) volume 0 w
  refine le_trans ?_ (integral_le_of_mem hi
    (fun v hv => mul_nonneg (h0 _ (mem_of hw hv)) (ig.nonneg _ (sub_mem_of hw hv))) ⟨hu.1, huw⟩)
  --> ⊢ Volt.cnv f g u ≤ ∫ (v : ℝ) in 0..u, f v * g (w - v)
  refine intervalIntegral.integral_mono_on hu.1 (hf.integrable_cnv hg hu)
    (hi.mono_set (uIcc_subset_uIcc_left (mem_uIcc_of_le hu.1 huw))) fun v hv => ?_
  --> v : ℝ;  hv : v ∈ Icc 0 u  ⊢ f v * g (u - v) ≤ f v * g (w - v)
  exact mul_le_mul_of_nonneg_left (ig.mono (by grind) (by grind) (by linarith)) (h0 _ (mem_of hu hv))

/-- A bound that can always be improved by a factor `θ < 1` can be improved to `0`. -/
theorem nonpos_of_contract {θ : ℝ} (hf : Nice t f) (h0 : 0 ≤ θ) (h1 : θ < 1)
    (hg : ∀ u ∈ Icc 0 t, 1 ≤ g u)
    (H : ∀ m, 0 ≤ m → (∀ u ∈ Icc 0 t, f u ≤ m * g u) → ∀ u ∈ Icc 0 t, f u ≤ θ * m * g u) :
    ∀ u ∈ Icc 0 t, f u ≤ 0 := by
  obtain ⟨m, m0, hm, -⟩ := hf.common hf
  --> m : ℝ;  m0 : 0 ≤ m;  hm : ∀ u ∈ Icc 0 t, |f u| ≤ m
  have key (n : ℕ) : ∀ u ∈ Icc 0 t, f u ≤ θ ^ n * m * g u := by
    induction n with
    --> ⊢ ∀ u ∈ Icc 0 t, f u ≤ θ ^ 0 * m * g u
    | zero => exact fun u hu => by grw [← hg u hu, le_abs_self (f u), hm u hu]; /-> u : ℝ;  hu : u ∈ Icc 0 t  ⊢ m ≤ θ ^ 0 * m * 1 -/ simp
    --> ih : ∀ u ∈ Icc 0 t, f u ≤ θ ^ n * m * g u  ⊢ ∀ u ∈ Icc 0 t, f u ≤ θ ^ (n + 1) * m * g u
    | succ n ih => simpa only [pow_succ', mul_assoc] using H _ (by positivity) ih
  intro u hu
  --> u : ℝ;  hu : u ∈ Icc 0 t
  simpa using ge_of_tendsto'
    (((tendsto_pow_atTop_nhds_zero_of_lt_one h0 h1).mul_const m).mul_const (g u))
    fun n => key n u hu

/-- Gronwall's lemma. -/
theorem eq_zero_of_eq_cnv {K : ℝ → ℝ} (hK : Nice t K) (hf : Nice t f)
    (H : ∀ u ∈ Icc 0 t, f u = cnv K f u) : ∀ u ∈ Icc 0 t, f u = 0 := by
  obtain ⟨c, c0, hc, -⟩ := hK.common hK
  --> c : ℝ;  c0 : 0 ≤ c;  hc : ∀ u ∈ Icc 0 t, |K u| ≤ c
  refine fun u hu => abs_nonpos_iff.1 <| nonpos_of_contract (θ := 1 / 2)
    (g := fun u => exp (2 * c * u)) hf.abs (by norm_num) (by norm_num)
    (fun u hu => one_le_exp (by have := hu.1; positivity)) (fun m m0 hm u hu => ?_) u hu
  --> hu✝ : u✝ ∈ Icc 0 t;  m : ℝ;  m0 : 0 ≤ m;  hm : ∀ u ∈ Icc 0 t, |f u| ≤ m * rexp (2 * c * u);  u : ℝ
  --> hu : u ∈ Icc 0 t  ⊢ |f u| ≤ 1 / 2 * m * rexp (2 * c * u)
  have hi : IntervalIntegrable (fun v => m * exp (2 * c * v) * c) volume 0 u :=
    Continuous.intervalIntegrable (by fun_prop) _ _
  rw [H u hu, cnv_comm]
  --> ⊢ |cnv f K u| ≤ 1 / 2 * m * rexp (2 * c * u)
  refine (intervalIntegral.norm_integral_le_of_norm_le (E := ℝ) hu.1
    (.of_forall fun v hv => abs_mul_le' (hm v (by grind)) (hc _ (by grind))) hi).trans ?_
  --> ⊢ ∫ (t : ℝ) in 0..u, m * rexp (2 * c * t) * c ≤ 1 / 2 * m * rexp (2 * c * u)
  rw [intervalIntegral.integral_eq_sub_of_hasDerivAt (f := fun v => 1 / 2 * m * exp (2 * c * v))
    (fun v _ => (((hasDerivAt_id' v).const_mul _).exp.const_mul _).congr_deriv (by ring)) hi]
  --> ⊢ 1 / 2 * m * rexp (2 * c * u) - 1 / 2 * m * rexp (2 * c * 0) ≤ 1 / 2 * m * rexp (2 * c * u)
  exact sub_le_self _ (by positivity)

/-- A Volterra equation with a small kernel and an increasing right side has a nonnegative solution. -/
theorem nonneg_of_add_cnv {K E : ℝ → ℝ} (hK : Nice t K) (hf : Nice t f)
    (h0 : ∀ v ∈ Icc 0 t, 0 ≤ K v) (h1 : ∫ v in (0 : ℝ)..t, K v < 1) (hE : Incr t E)
    (H : ∀ u ∈ Icc 0 t, f u + cnv K f u = E u) : ∀ u ∈ Icc 0 t, 0 ≤ f u := by
  intro u hu
  --> u : ℝ;  hu : u ∈ Icc 0 t
  have θ0 : 0 ≤ ∫ v in (0 : ℝ)..t, K v := intervalIntegral.integral_nonneg (top_mem hu).1 h0
  have := nonpos_of_contract (g := fun _ => 1) (hf.const_mul (-1)) (sq_nonneg _)
    (pow_lt_one₀ θ0 h1 two_ne_zero) (fun _ _ => le_rfl) (fun m m0 hm u hu => ?_) u hu
  --> this : -1 * f u ≤ 0
  · linarith
  --> hu✝ : u✝ ∈ Icc 0 t;  m : ℝ;  m0 : 0 ≤ m;  hm : ∀ u ∈ Icc 0 t, -1 * f u ≤ m * 1
  --> ⊢ -1 * f u ≤ (∫ (v : ℝ) in 0..t, K v) ^ 2 * m * 1
  have E0 := hE.nonneg u hu
  --> E0 : 0 ≤ E u
  have := cnv_le (c := E u + (∫ v in (0 : ℝ)..t, K v) * m) hK hf h0 hu (by positivity) fun v hv => by
    --> v : ℝ;  hv : v ∈ Icc 0 u  ⊢ f v ≤ E u + (∫ (v : ℝ) in 0..t, K v) * m
    have hv' := mem_of hu hv
    --> hv' : v ∈ Icc 0 t
    have := le_cnv hK hf h0 hv' m0 fun w hw => by linarith [hm w (mem_of hv' hw)]
    --> this : -((∫ (v : ℝ) in 0..t, K v) * m) ≤ cnv K f v
    linarith [H v hv', hE.le hu v hv]
  --> this : cnv K f u ≤ (∫ (v : ℝ) in 0..t, K v) * (E u + (∫ (v : ℝ) in 0..t, K v) * m)
  nlinarith [H u hu]

end St.Volt

end

section -- St.Volterra.ExpConv


/-! # Monotonicity of `expConv` and `Psi`, and the secant kernel -/

namespace St.Volt

open Real Set MeasureTheory
open scoped Nat

variable {f H H₁ H₂ : ℝ → ℝ} {t u c : ℝ}

theorem hasSum_exp (x : ℝ) : HasSum (fun n : ℕ => x ^ n / (n ! : ℝ)) (exp x) :=
  exp_eq_exp_ℝ ▸ NormedSpace.expSeries_div_hasSum_exp x

/-! ## Exponential series of functions -/

/-- A sequence of functions on `[0, t]` that grows at most geometrically. -/
structure Geom (t c : ℝ) (P : ℕ → ℝ → ℝ) : Prop where
  meas : ∀ n, Measurable (P n)
  le : ∀ n, ∀ u ∈ Icc 0 t, |P n u| ≤ c ^ n

noncomputable def egf (P : ℕ → ℝ → ℝ) (u : ℝ) : ℝ := ∑' n : ℕ, P n u / (n ! : ℝ)

namespace Geom

variable {P : ℕ → ℝ → ℝ}

theorem norm_le (h : Geom t c P) (hu : u ∈ Icc 0 t) (n : ℕ) :
    ‖P n u / (n ! : ℝ)‖ ≤ c ^ n / (n ! : ℝ) := by
  grw [norm_div, Real.norm_natCast, norm_eq_abs, h.le n u hu]

theorem summable (h : Geom t c P) (hu : u ∈ Icc 0 t) : Summable fun n => P n u / (n ! : ℝ) :=
  (hasSum_exp c).summable.of_norm_bounded (h.norm_le hu)

theorem abs_le (h : Geom t c P) (hu : u ∈ Icc 0 t) : |egf P u| ≤ exp c :=
  tsum_of_norm_bounded (hasSum_exp c) (h.norm_le hu)

theorem nice_term (h : Geom t c P) (n : ℕ) : Nice t (P n) := ⟨h.meas n, _, h.le n⟩

theorem nice (h : Geom t c P) : Nice t (egf P) :=
  ⟨Measurable.tsum fun n => (h.meas n).div_const _, _, fun _ => h.abs_le⟩

theorem incr (h : Geom t c P) (hi : ∀ n, Incr t (P n)) : Incr t (egf P) :=
  ⟨fun u hu => tsum_nonneg fun n => div_nonneg ((hi n).nonneg u hu) (by positivity),
    fun _ hu _ hv huv => (h.summable hu).tsum_le_tsum (fun n => by grw [(hi n).mono hu hv huv])
      (h.summable hv)⟩

theorem hasSum_cnv (h : Geom t c P) (hf : Nice t f) (hu : u ∈ Icc 0 t) :
    HasSum (fun n => cnv f (P n) u / (n ! : ℝ)) (cnv f (egf P) u) := by
  obtain ⟨mf, d, hd⟩ := hf
  --> mf : Measurable f;  d : ℝ;  hd : ∀ u ∈ Icc 0 t, |f u| ≤ d
  have m := h.meas
  --> m : ∀ (n : ℕ), Measurable (P n)
  have sub {v : ℝ} (hv : v ∈ uIoc 0 u) : v ∈ Icc 0 u := Ioc_subset_Icc_self (uIoc_of_le hu.1 ▸ hv)
  simp only [cnv, ← intervalIntegral.integral_div, mul_div_assoc]
  --> ⊢ HasSum (fun n => ∫ (x : ℝ) in 0..u, f x * (P n (u - x) / ↑n !)) (∫ (v : ℝ) in 0..u, f v * egf P (u - v))
  exact intervalIntegral.hasSum_integral_of_dominated_convergence
    (fun n _ => d * (c ^ n / (n ! : ℝ))) (fun n => Measurable.aestronglyMeasurable (by fun_prop))
    (fun n => .of_forall fun v hv =>
      abs_mul_le' (hd v (mem_of hu (sub hv))) (h.norm_le (sub_mem_of hu (sub hv)) n))
    (.of_forall fun _ _ => (hasSum_exp c).summable.mul_left d) intervalIntegrable_const
    (.of_forall fun v hv => (h.summable (sub_mem_of hu (sub hv))).hasSum.mul_left _)

end Geom

/-! ## `convPow` and `expConv` -/

theorem convPow_zero : convPow H 0 u = 1 := rfl

theorem convPow_succ (n : ℕ) : convPow H (n + 1) = cnv H (convPow H n) := rfl

theorem nice_convPow (hH : Nice t H) : ∀ n, Nice t (convPow H n)
  | 0 => .const 1
  | n + 1 => hH.cnv (nice_convPow hH n)

theorem geom_convPow (hH : Measurable H) (hc : ∀ u ∈ Icc 0 t, |H u| ≤ c) :
    Geom t (c * t) (convPow H) := by
  refine ⟨fun n => (nice_convPow ⟨hH, c, hc⟩ n).meas, fun n => ?_⟩
  --> n : ℕ  ⊢ ∀ u ∈ Icc 0 t, |convPow H n u| ≤ (c * t) ^ n
  induction n with
  --> ⊢ ∀ u ∈ Icc 0 t, |convPow H 0 u| ≤ (c * t) ^ 0
  | zero => simp [convPow_zero]
  --> ih : ∀ u ∈ Icc 0 t, |convPow H n u| ≤ (c * t) ^ n
  --> ⊢ ∀ u ∈ Icc 0 t, |convPow H (n + 1) u| ≤ (c * t) ^ (n + 1)
  | succ n ih => exact fun u hu => (abs_cnv_le hc ih hu).trans_eq (by ring)

theorem nice_expConv (hH : Nice t H) : Nice t (expConv H) :=
  (geom_convPow hH.meas hH.bdd.choose_spec).nice

theorem hasSum_expConv (hH : Nice t H) (hu : u ∈ Icc 0 t) :
    HasSum (fun n => convPow H n u / (n ! : ℝ)) (expConv H u) :=
  ((geom_convPow hH.meas hH.bdd.choose_spec).summable hu).hasSum

theorem incr_convPow (hH : Nice t H) (h0 : ∀ u ∈ Icc 0 t, 0 ≤ H u) : ∀ n, Incr t (convPow H n)
  | 0 => .const zero_le_one
  | n + 1 => (incr_convPow hH h0 n).cnv hH (nice_convPow hH n) h0

theorem one_le_expConv (hH : Nice t H) (h0 : ∀ u ∈ Icc 0 t, 0 ≤ H u) (hu : u ∈ Icc 0 t) :
    1 ≤ expConv H u := by
  simpa [convPow_zero] using le_hasSum (hasSum_expConv hH hu) 0
    fun n _ => div_nonneg ((incr_convPow hH h0 n).nonneg u hu) (by positivity)

theorem expConv_zero : expConv (fun _ => 0) u = 1 := by
  rw [expConv, tsum_eq_single 0]
  --> ⊢ convPow (fun x => 0) 0 u / ↑0! = 1
  · simp [convPow]
  --> ⊢ ∀ (b' : ℕ), b' ≠ 0 → convPow (fun x => 0) b' u / ↑b' ! = 0
  · rintro (_ | n) <;> simp [convPow]

theorem expConv_mono (n1 : Nice t H₁) (n2 : Nice t H₂) (h0 : ∀ u ∈ Icc 0 t, 0 ≤ H₁ u)
    (hle : ∀ u ∈ Icc 0 t, H₁ u ≤ H₂ u) (hu : u ∈ Icc 0 t) : expConv H₁ u ≤ expConv H₂ u := by
  have key (n : ℕ) : ∀ u ∈ Icc 0 t, convPow H₁ n u ≤ convPow H₂ n u := by
    induction n with
    --> ⊢ ∀ u ∈ Icc 0 t, convPow H₁ 0 u ≤ convPow H₂ 0 u
    | zero => exact fun _ _ => le_rfl
    | succ n ih =>
      --> ih : ∀ u ∈ Icc 0 t, convPow H₁ n u ≤ convPow H₂ n u
      --> ⊢ ∀ u ∈ Icc 0 t, convPow H₁ (n + 1) u ≤ convPow H₂ (n + 1) u
      intro u hu
      --> hu✝ : u✝ ∈ Icc 0 t
      refine le_trans ?_ (cnv_mono n2 (nice_convPow n1 n) (nice_convPow n2 n)
        (fun v hv => (h0 v hv).trans (hle v hv)) hu fun v hv => ih v (mem_of hu hv))
      --> ⊢ convPow H₁ (n + 1) u ≤ cnv H₂ (convPow H₁ n) u
      rw [convPow_succ, cnv_comm, cnv_comm (f := H₂)]
      --> ⊢ cnv (convPow H₁ n) H₁ u ≤ cnv (convPow H₁ n) H₂ u
      exact cnv_mono (nice_convPow n1 n) n1 n2 (incr_convPow n1 h0 n).nonneg hu
        fun v hv => hle v (mem_of hu hv)
  exact hasSum_le (fun n => by grw [key n u hu]) (hasSum_expConv n1 hu) (hasSum_expConv n2 hu)

theorem Nice.sum {ι : Type*} (s : Finset ι) {g : ι → ℝ → ℝ} (h : ∀ i, Nice t (g i)) :
    Nice t fun u => ∑ i ∈ s, g i u := by
  induction s using Finset.cons_induction with
  --> ⊢ Nice t fun u => ∑ i ∈ ∅, g i u
  | empty => exact .const 0
  --> i : ι;  hi : i ∉ s;  ih : Nice t fun u => ∑ i ∈ s, g i u
  --> ⊢ Nice t fun u => ∑ i ∈ Finset.cons i s hi, g i u
  | cons i s hi ih => simpa using (h i).add ih

theorem cnv_sum {ι : Type*} (s : Finset ι) {g : ι → ℝ → ℝ} (hf : Nice t f) (h : ∀ i, Nice t (g i))
    (hu : u ∈ Icc 0 t) : cnv f (fun v => ∑ i ∈ s, g i v) u = ∑ i ∈ s, cnv f (g i) u := by
  simp only [cnv, Finset.mul_sum]
  --> ⊢ ∫ (v : ℝ) in 0..u, ∑ i ∈ s, f v * g i (u - v) = ∑ i ∈ s, ∫ (v : ℝ) in 0..u, f v * g i (u - v)
  exact intervalIntegral.integral_finsetSum fun i _ => hf.integrable_cnv (h i) hu

theorem convPow_le_sum (n1 : Nice t H₁) (n2 : Nice t H₂) (h0 : ∀ u ∈ Icc 0 t, 0 ≤ H₁ u)
    (hle : ∀ u ∈ Icc 0 t, H₁ u ≤ H₂ u) {D : ℝ} (hD : ∫ v in (0 : ℝ)..t, (H₂ v - H₁ v) = D) (n : ℕ) :
    ∀ u ∈ Icc 0 t, convPow H₂ n u ≤
      ∑ p ∈ Finset.HasAntidiagonal.antidiagonal n,
        (n.choose p.1 : ℝ) * (D ^ p.1 * convPow H₁ p.2 u) := by
  induction n with
  --> ⊢ ∀ u ∈ Icc 0 t, convPow H₂ 0 u ≤ ∑ p ∈ Finset.HasAntidiagonal.antidiagonal 0, ↑(Nat.choose 0 p.1) * (D ^ p.1 * convPow H₁ p.2 u)
  | zero => simp [convPow_zero]
  | succ n ih =>
    --> ih : ∀ u ∈ Icc 0 t, convPow H₂ n u ≤ ∑ p ∈ Finset.HasAntidiagonal.antidiagonal n, ↑(n.choose p.1) * (D ^ p.1 * convPow H₁ p.2 u)
    --> ⊢ ∀ u ∈ Icc 0 t, convPow H₂ (n + 1) u ≤ ∑ p ∈ Finset.HasAntidiagonal.antidiagonal (n + 1), ↑((n + 1).choose p.1) * (D ^ p.1 * convPow H₁ p.2 u)
    intro u hu
    --> u : ℝ;  hu : u ∈ Icc 0 t
    have nP := nice_convPow n2 n
    --> nP : Nice t (convPow H₂ n)
    have iP := incr_convPow n2 (fun v hv => (h0 v hv).trans (hle v hv)) n
    --> iP : Incr t (convPow H₂ n)
    have nQ (p : ℕ × ℕ) := ((nice_convPow n1 p.2).const_mul (D ^ p.1)).const_mul (n.choose p.1)
    --> nQ : ∀ (p : ℕ × ℕ), Nice t fun u => ↑(n.choose p.1) * (D ^ p.1 * convPow H₁ p.2 u)
    have e1 := cnv_le (n2.sub n1) nP (fun v hv => sub_nonneg.2 (hle v hv)) hu (iP.nonneg u hu)
      (iP.le hu)
    --> e1 : cnv (fun u => H₂ u - H₁ u) (convPow H₂ n) u ≤ (∫ (v : ℝ) in 0..t, H₂ v - H₁ v) * convPow H₂ n u
    have e2 := cnv_mono n1 nP (Nice.sum _ nQ) h0 hu fun v hv => ih v (mem_of hu hv)
    --> e2 : cnv H₁ (convPow H₂ n) u ≤ cnv H₁ (fun u => ∑ i ∈ Finset.HasAntidiagonal.antidiagonal n, ↑(n.choose i.1) * (D ^ i.1 * convPow H₁ i.2 u)) u
    have D0 : 0 ≤ D :=
      hD ▸ intervalIntegral.integral_nonneg (top_mem hu).1 fun v hv => sub_nonneg.2 (hle v hv)
    rw [hD, sub_cnv n2 n1 nP hu, sub_le_iff_le_add'] at e1
    --> e1 : cnv H₂ (convPow H₂ n) u ≤ cnv H₁ (convPow H₂ n) u + D * convPow H₂ n u
    grw [convPow_succ, e1, e2, ih u hu, cnv_sum _ n1 nQ hu,
      Finset.sum_antidiagonal_choose_succ_mul fun i j => D ^ i * convPow H₁ j u]
    --> ⊢ ∑ i ∈ Finset.HasAntidiagonal.antidiagonal n, cnv H₁ (fun u => ↑(n.choose i.1) * (D ^ i.1 * convPow H₁ i.2 u)) u + D * ∑ p ∈ Finset.HasAntidiagonal.antidiagonal n, ↑(n.choose p.1) * (D ^ p.1 * convPow H₁ p.2 u) ≤ ∑ ij ∈ Finset.HasAntidiagonal.antidiagonal n, ↑(n.choose ij.1) * (D ^ ij.1 * convPow H₁ (ij.2 + 1) u) + ∑ ij ∈ Finset.HasAntidiagonal.antidiagonal n, ↑(n.choose ij.2) * (D ^ (ij.1 + 1) * convPow H₁ ij.2 u)
    simp only [cnv_const_mul, convPow_succ, add_le_add_iff_left, Finset.mul_sum]
    --> ⊢ ∑ i ∈ …, D * (↑(n.choose i.1) * (D ^ i.1 * convPow H₁ i.2 u)) ≤ …
    refine (Finset.sum_congr rfl fun p hp => ?_).le
    --> p : ℕ × ℕ;  hp : p ∈ Finset.HasAntidiagonal.antidiagonal n
    --> ⊢ D * (↑(n.choose p.1) * (D ^ p.1 * convPow H₁ p.2 u)) = ↑(n.choose p.2) * (D ^ (p.1 + 1) * convPow H₁ p.2 u)
    rw [Nat.choose_symm_of_eq_add (Finset.HasAntidiagonal.mem_antidiagonal.1 hp).symm]
    --> ⊢ D * (↑(n.choose p.2) * (D ^ p.1 * convPow H₁ p.2 u)) = ↑(n.choose p.2) * (D ^ (p.1 + 1) * convPow H₁ p.2 u)
    ring

theorem expConv_le (n1 : Nice t H₁) (n2 : Nice t H₂) (h0 : ∀ u ∈ Icc 0 t, 0 ≤ H₁ u)
    (hle : ∀ u ∈ Icc 0 t, H₁ u ≤ H₂ u) (hu : u ∈ Icc 0 t) :
    expConv H₂ u ≤ exp ((∫ v in (0 : ℝ)..t, H₂ v) - ∫ v in (0 : ℝ)..t, H₁ v) * expConv H₁ u := by
  have hD := intervalIntegral.integral_sub (n2.integrable (top_mem hu)) (n1.integrable (top_mem hu))
  --> hD : ∫ (x : ℝ) in 0..t, H₂ x - H₁ x = (∫ (x : ℝ) in 0..t, H₂ x) - ∫ (x : ℝ) in 0..t, H₁ x
  generalize (∫ v in (0 : ℝ)..t, H₂ v) - ∫ v in (0 : ℝ)..t, H₁ v = D at hD
  --> D : ℝ;  hD : ∫ (x : ℝ) in 0..t, H₂ x - H₁ x = D  ⊢ expConv H₂ u ≤ rexp D * expConv H₁ u
  have s1 := (hasSum_exp D).summable.norm
  --> s1 : Summable fun x => ‖D ^ x / ↑x !‖
  have s2 := (hasSum_expConv n1 hu).summable.norm
  --> s2 : Summable fun x => ‖convPow H₁ x u / ↑x !‖
  rw [← (hasSum_exp D).tsum_eq, expConv, expConv,
    tsum_mul_tsum_eq_tsum_sum_antidiagonal_of_summable_norm s1 s2]
  --> ⊢ ∑' (n : ℕ), convPow H₂ n u / ↑n ! ≤ ∑' (n : ℕ), ∑ kl ∈ Finset.HasAntidiagonal.antidiagonal n, D ^ kl.1 / ↑kl.1! * (convPow H₁ kl.2 u / ↑kl.2!)
  refine (hasSum_expConv n2 hu).summable.tsum_le_tsum (fun n => ?_)
    (summable_norm_sum_mul_antidiagonal_of_summable_norm s1 s2).of_norm
  --> n : ℕ  ⊢ convPow H₂ n u / ↑n ! ≤ …
  grw [convPow_le_sum n1 n2 h0 hle hD n u hu, Finset.sum_div]
  --> ⊢ ∑ i ∈ …, ↑(n.choose i.1) * (D ^ i.1 * convPow H₁ i.2 u) / ↑n ! ≤ ∑ kl ∈ Finset.HasAntidiagonal.antidiagonal n, …
  refine (Finset.sum_congr rfl fun p hp => ?_).le
  --> p : ℕ × ℕ;  hp : p ∈ Finset.HasAntidiagonal.antidiagonal n
  --> ⊢ ↑(n.choose p.1) * (D ^ p.1 * convPow H₁ p.2 u) / ↑n ! = D ^ p.1 / ↑p.1! * (convPow H₁ p.2 u / ↑p.2!)
  rw [← Finset.HasAntidiagonal.mem_antidiagonal.1 hp, Nat.cast_add_choose]
  --> ⊢ ↑(p.1 + p.2)! / (↑p.1! * ↑p.2!) * (D ^ p.1 * convPow H₁ p.2 u) / ↑(p.1 + p.2)! = …
  field_simp

theorem expConv_le_exp (hH : Nice t H) (h0 : ∀ u ∈ Icc 0 t, 0 ≤ H u) (hu : u ∈ Icc 0 t) :
    expConv H u ≤ exp (∫ v in (0 : ℝ)..t, H v) := by
  simpa [expConv_zero] using expConv_le (.const 0) hH (fun _ _ => le_rfl) h0 hu

/-! ## `Psi` -/

theorem Psi_mono {F R : ℝ} (hF : 0 ≤ F) (n1 : Nice t H₁) (n2 : Nice t H₂)
    (h0 : ∀ u ∈ Icc 0 t, 0 ≤ H₁ u) (hle : ∀ u ∈ Icc 0 t, H₁ u ≤ H₂ u) (hu : u ∈ Icc 0 t) :
    Psi t F R H₁ u ≤ Psi t F R H₂ u := by
  unfold Psi bb
  --> ⊢ F - F * (3 / 4 * rexp (-(R + ∫ (g : ℝ) in 0..t, H₁ g))) * expConv H₁ u ≤ F - F * (3 / 4 * rexp (-(R + ∫ (g : ℝ) in 0..t, H₂ g))) * expConv H₂ u
  grw [expConv_le n1 n2 h0 hle hu]
  --> ⊢ … ≤ F - … * (rexp ((∫ (v : ℝ) in 0..t, H₂ v) - ∫ (v : ℝ) in 0..t, H₁ v) * expConv H₁ u)
  simp only [exp_neg, exp_add, exp_sub]
  --> ⊢ F - F * (3 / 4 * (rexp R * rexp (∫ (g : ℝ) in 0..t, H₁ g))⁻¹) * expConv H₁ u ≤ F - F * (3 / 4 * (rexp R * rexp (∫ (g : ℝ) in 0..t, H₂ g))⁻¹) * (rexp (∫ (g : ℝ) in 0..t, H₂ g) / rexp (∫ (g : ℝ) in 0..t, H₁ g) * expConv H₁ u)
  apply le_of_eq
  --> ⊢ F - F * (3 / 4 * (rexp R * rexp (∫ (g : ℝ) in 0..t, H₁ g))⁻¹) * expConv H₁ u = F - F * (3 / 4 * (rexp R * rexp (∫ (g : ℝ) in 0..t, H₂ g))⁻¹) * (rexp (∫ (g : ℝ) in 0..t, H₂ g) / rexp (∫ (g : ℝ) in 0..t, H₁ g) * expConv H₁ u)
  field_simp

theorem Psi_mono_F {F F' R : ℝ} (hF : F ≤ F') (hR : 0 ≤ R) (hH : Nice t H)
    (h0 : ∀ u ∈ Icc 0 t, 0 ≤ H u) (hu : u ∈ Icc 0 t) : Psi t F R H u ≤ Psi t F' R H u := by
  have : bb (R + ∫ v in (0 : ℝ)..t, H v) * expConv H u ≤ 3 / 4 := by
    grw [bb, expConv_le_exp hH h0 hu, ← hR, mul_assoc, ← exp_add]
    --> ⊢ 3 / 4 * rexp (-(0 + ∫ (v : ℝ) in 0..t, H v) + ∫ (v : ℝ) in 0..t, H v) ≤ 3 / 4
    simp
  unfold Psi
  --> ⊢ F - F * bb (R + ∫ (g : ℝ) in 0..t, H g) * expConv H u ≤ F' - F' * bb (R + ∫ (g : ℝ) in 0..t, H g) * expConv H u
  nlinarith

theorem le_Psi {F R : ℝ} (hF : 0 ≤ F) (hR : 0 ≤ R) (hH : Nice t H)
    (h0 : ∀ u ∈ Icc 0 t, 0 ≤ H u) (hu : u ∈ Icc 0 t) : F / 4 ≤ Psi t F R H u := by
  grw [← Psi_mono hF (.const 0) hH (fun _ _ => le_rfl) h0 hu, Psi, expConv_zero, bb,
    intervalIntegral.integral_zero, add_zero, ← hR, neg_zero, exp_zero]
  --> ⊢ F / 4 ≤ F - F * (3 / 4 * 1) * 1
  linarith

/-! ## The secant kernel -/

/-- The mean of `1 * H₁ ^ i * H₂ ^ j` over `i + j = n`. -/
noncomputable def kerPow (H₁ H₂ : ℝ → ℝ) : ℕ → ℝ → ℝ
  | 0 => fun _ => 1
  | n + 1 => fun u =>
    ((n : ℝ) + 2)⁻¹ * (convPow H₁ (n + 1) u + (n + 1) * cnv H₂ (kerPow H₁ H₂ n) u)

theorem nice_kerPow (n1 : Nice t H₁) (n2 : Nice t H₂) : ∀ n, Nice t (kerPow H₁ H₂ n)
  | 0 => .const 1
  | n + 1 => ((nice_convPow n1 _).add ((n2.cnv (nice_kerPow n1 n2 n)).const_mul _)).const_mul _

theorem Incr.const_mul (hf : Incr t f) (hc : 0 ≤ c) : Incr t fun u => c * f u :=
  ⟨fun u hu => mul_nonneg hc (hf.nonneg u hu),
    fun _ hu _ hv h => mul_le_mul_of_nonneg_left (hf.mono hu hv h) hc⟩

theorem incr_kerPow (n1 : Nice t H₁) (n2 : Nice t H₂) (h1 : ∀ u ∈ Icc 0 t, 0 ≤ H₁ u)
    (h2 : ∀ u ∈ Icc 0 t, 0 ≤ H₂ u) : ∀ n, Incr t (kerPow H₁ H₂ n)
  | 0 => .const zero_le_one
  | n + 1 => ((incr_convPow n1 h1 _).add (((incr_kerPow n1 n2 h1 h2 n).cnv n2
      (nice_kerPow n1 n2 n) h2).const_mul (by positivity))).const_mul (by positivity)

theorem geom_kerPow (m1 : Measurable H₁) (m2 : Measurable H₂) (h1 : ∀ u ∈ Icc 0 t, |H₁ u| ≤ c)
    (h2 : ∀ u ∈ Icc 0 t, |H₂ u| ≤ c) : Geom t (c * t) (kerPow H₁ H₂) := by
  refine ⟨fun n => (nice_kerPow ⟨m1, c, h1⟩ ⟨m2, c, h2⟩ n).meas, fun n => ?_⟩
  --> n : ℕ  ⊢ ∀ u ∈ Icc 0 t, |kerPow H₁ H₂ n u| ≤ (c * t) ^ n
  induction n with
  --> ⊢ ∀ u ∈ Icc 0 t, |kerPow H₁ H₂ 0 u| ≤ (c * t) ^ 0
  | zero => simp [kerPow]
  | succ n ih =>
    --> ih : ∀ u ∈ Icc 0 t, |kerPow H₁ H₂ n u| ≤ (c * t) ^ n
    --> ⊢ ∀ u ∈ Icc 0 t, |kerPow H₁ H₂ (n + 1) u| ≤ (c * t) ^ (n + 1)
    intro u hu
    --> u : ℝ;  hu : u ∈ Icc 0 t
    grw [kerPow, abs_mul, abs_add_le, abs_mul, (geom_convPow m1 h1).le _ u hu, abs_cnv_le h2 ih hu,
      abs_of_pos (by positivity), abs_of_pos (by positivity)]
    --> ⊢ (↑n + 2)⁻¹ * ((c * t) ^ (n + 1) + (↑n + 1) * (c * (c * t) ^ n * t)) ≤ (c * t) ^ (n + 1)
    apply le_of_eq
    --> ⊢ (↑n + 2)⁻¹ * ((c * t) ^ (n + 1) + (↑n + 1) * (c * (c * t) ^ n * t)) = (c * t) ^ (n + 1)
    field_simp
    --> ⊢ (c * t) ^ (n + 1) + c * t * (↑n + 1) * (c * t) ^ n = (↑n + 2) * (c * t) ^ (n + 1)
    ring

theorem convPow_sub (n1 : Nice t H₁) (n2 : Nice t H₂) (n : ℕ) : ∀ u ∈ Icc 0 t,
    convPow H₁ (n + 1) u - convPow H₂ (n + 1) u =
      (n + 1) * cnv (fun v => H₁ v - H₂ v) (kerPow H₁ H₂ n) u := by
  induction n with
  | zero =>
    --> ⊢ ∀ u ∈ Icc 0 t, convPow H₁ (0 + 1) u - convPow H₂ (0 + 1) u = (↑0 + 1) * cnv (fun v => H₁ v - H₂ v) (kerPow H₁ H₂ 0) u
    intro u hu
    --> u : ℝ;  hu : u ∈ Icc 0 t
    rw [Nat.cast_zero, zero_add, zero_add, one_mul]
    --> ⊢ convPow H₁ 1 u - convPow H₂ 1 u = cnv (fun v => H₁ v - H₂ v) (kerPow H₁ H₂ 0) u
    exact (sub_cnv n1 n2 (.const 1) hu).symm
  | succ n ih =>
    --> ih : ∀ u ∈ Icc 0 t, convPow H₁ (n + 1) u - convPow H₂ (n + 1) u = (↑n + 1) * cnv (fun v => H₁ v - H₂ v) (kerPow H₁ H₂ n) u
    --> ⊢ ∀ u ∈ Icc 0 t, convPow H₁ (n + 1 + 1) u - convPow H₂ (n + 1 + 1) u = (↑(n + 1) + 1) * cnv (fun v => H₁ v - H₂ v) (kerPow H₁ H₂ (n + 1)) u
    intro u hu
    --> u : ℝ;  hu : u ∈ Icc 0 t
    have nK := nice_kerPow n1 n2 n
    --> nK : Nice t (kerPow H₁ H₂ n)
    have nP := nice_convPow n1 (n + 1)
    --> nP : Nice t (convPow H₁ (n + 1))
    have e := cnv_congr (f := H₂) ih hu
    --> e : cnv H₂ (fun v => convPow H₁ (n + 1) v - convPow H₂ (n + 1) v) u = cnv H₂ (fun v => (↑n + 1) * cnv (fun v => H₁ v - H₂ v) (kerPow H₁ H₂ n) v) u
    rw [cnv_sub n2 nP (nice_convPow n2 _) hu, cnv_const_mul, cnv_left_comm n2 (n1.sub n2) nK hu] at e
    --> e : cnv H₂ (convPow H₁ (n + 1)) u - cnv H₂ (convPow H₂ (n + 1)) u = (↑n + 1) * cnv (fun u => H₁ u - H₂ u) (cnv H₂ (kerPow H₁ H₂ n)) u
    rw [kerPow]
    --> ⊢ … = (↑(n + 1) + 1) * cnv (fun v => H₁ v - H₂ v) (fun u => (↑n + 2)⁻¹ * (convPow H₁ (n + 1) u + (↑n + 1) * cnv H₂ (kerPow H₁ H₂ n) u)) u
    rw [cnv_const_mul, cnv_add (n1.sub n2) nP ((n2.cnv nK).const_mul _) hu, cnv_const_mul, ← e,
      sub_cnv n1 n2 nP hu, convPow_succ (n + 1), convPow_succ (n + 1)]
    --> ⊢ cnv H₁ (convPow H₁ (n + 1)) u - cnv H₂ (convPow H₂ (n + 1)) u = (↑(n + 1) + 1) * ((↑n + 2)⁻¹ * (cnv H₁ (convPow H₁ (n + 1)) u - cnv H₂ (convPow H₁ (n + 1)) u + (cnv H₂ (convPow H₁ (n + 1)) u - cnv H₂ (convPow H₂ (n + 1)) u)))
    push_cast
    --> ⊢ … = (↑n + 1 + 1) * …
    field_simp
    --> ⊢ (cnv H₁ (convPow H₁ (n + 1)) u - cnv H₂ (convPow H₂ (n + 1)) u) * (↑n + 2) = (↑n + 1 + 1) * …
    ring

theorem expConv_sub (n1 : Nice t H₁) (n2 : Nice t H₂) (hu : u ∈ Icc 0 t) :
    expConv H₁ u - expConv H₂ u = cnv (egf (kerPow H₁ H₂)) (fun v => H₁ v - H₂ v) u := by
  obtain ⟨c, -, h1, h2⟩ := n1.common n2
  --> c : ℝ;  h1 : ∀ u ∈ Icc 0 t, |H₁ u| ≤ c;  h2 : ∀ u ∈ Icc 0 t, |H₂ u| ≤ c
  have s1 := (hasSum_nat_add_iff' 1).2 ((hasSum_expConv n1 hu).sub (hasSum_expConv n2 hu))
  --> s1 : HasSum (fun n => convPow H₁ (n + 1) u / ↑(n + 1)! - convPow H₂ (n + 1) u / ↑(n + 1)!) (expConv H₁ u - expConv H₂ u - ∑ i ∈ Finset.range 1, (convPow H₁ i u / ↑i ! - convPow H₂ i u / ↑i !))
  rw [Finset.sum_range_one, convPow_zero, convPow_zero, sub_self, sub_zero] at s1
  --> s1 : HasSum … (expConv H₁ u - expConv H₂ u)
  rw [cnv_comm]
  --> ⊢ expConv H₁ u - expConv H₂ u = cnv (fun v => H₁ v - H₂ v) (egf (kerPow H₁ H₂)) u
  refine s1.unique (((geom_kerPow n1.meas n2.meas h1 h2).hasSum_cnv (n1.sub n2) hu).congr_fun
    fun n => ?_)
  --> n : ℕ
  --> ⊢ convPow H₁ (n + 1) u / ↑(n + 1)! - convPow H₂ (n + 1) u / ↑(n + 1)! = cnv (fun u => H₁ u - H₂ u) (kerPow H₁ H₂ n) u / ↑n !
  rw [← sub_div, convPow_sub n1 n2 n u hu, Nat.factorial_succ]
  --> ⊢ (↑n + 1) * cnv (fun v => H₁ v - H₂ v) (kerPow H₁ H₂ n) u / ↑((n + 1) * n !) = …
  push_cast
  --> ⊢ … / ((↑n + 1) * ↑n !) = cnv (fun v => H₁ v - H₂ v) (kerPow H₁ H₂ n) u / ↑n !
  field_simp

theorem nice_ker (n1 : Nice t H₁) (n2 : Nice t H₂) : Nice t (egf (kerPow H₁ H₂)) := by
  obtain ⟨c, -, h1, h2⟩ := n1.common n2
  --> c : ℝ;  h1 : ∀ u ∈ Icc 0 t, |H₁ u| ≤ c;  h2 : ∀ u ∈ Icc 0 t, |H₂ u| ≤ c
  exact (geom_kerPow n1.meas n2.meas h1 h2).nice

/-- The Volterra equation has at most one solution. -/
theorem unique {F b : ℝ} (n1 : Nice t H₁) (n2 : Nice t H₂)
    (h1 : ∀ u ∈ Icc 0 t, H₁ u = F - b * expConv H₁ u)
    (h2 : ∀ u ∈ Icc 0 t, H₂ u = F - b * expConv H₂ u) : ∀ u ∈ Icc 0 t, H₁ u = H₂ u := by
  refine fun u hu => sub_eq_zero.1 <|
    eq_zero_of_eq_cnv ((nice_ker n1 n2).const_mul (-b)) (n1.sub n2) (fun u hu => ?_) u hu
  --> hu✝ : u✝ ∈ Icc 0 t;  u : ℝ;  hu : u ∈ Icc 0 t
  --> ⊢ H₁ u - H₂ u = cnv (fun u => -b * egf (kerPow H₁ H₂) u) (fun u => H₁ u - H₂ u) u
  rw [const_mul_cnv, ← expConv_sub n1 n2 hu]
  --> ⊢ H₁ u - H₂ u = -b * (expConv H₁ u - expConv H₂ u)
  linarith [h1 u hu, h2 u hu]

theorem exp_seven_eighths : exp (7 / 8) < 12 / 5 := by
  refine lt_of_pow_lt_pow_left₀ 8 (by norm_num) ?_
  --> ⊢ rexp (7 / 8) ^ 8 < (12 / 5) ^ 8
  grw [← exp_nat_mul, show ((8 : ℕ) : ℝ) * (7 / 8) = (7 : ℕ) by norm_num, ← exp_one_pow,
    exp_one_lt_d9.le]
  --> ⊢ 2.7182818286 ^ 7 < (12 / 5) ^ 8
  norm_num

theorem integral_lt_one {K : ℝ → ℝ} {F b : ℝ} (ht : 0 ≤ t) (hK : Nice t K)
    (hb : 0 ≤ b) (hA : t * F ≤ 3 / 2) (hB : t * b ≤ 5 / 8)
    (h : ∀ u ∈ Icc 0 t, K u ≤ b * exp ((F - b) * u)) : ∫ v in (0 : ℝ)..t, K v < 1 := by
  rcases ht.eq_or_lt with rfl | ht'
  --> ht : 0 ≤ 0;  hK : Nice 0 K;  hA : 0 * F ≤ 3 / 2;  hB : 0 * b ≤ 5 / 8
  --> h : ∀ u ∈ Icc 0 0, K u ≤ b * rexp ((F - b) * u)  ⊢ ∫ (v : ℝ) in 0..0, K v < 1
  · simp
  --> ht' : 0 < t
  have hi : IntervalIntegrable (fun v => 5 / 8 * exp (7 / 8 * (v / t)) / t) volume 0 t :=
    Continuous.intervalIntegrable (by fun_prop) _ _
  refine (intervalIntegral.integral_mono_on ht (hK.integrable ⟨ht, le_rfl⟩) hi
    fun u hu => (h u hu).trans ?_).trans_lt ?_
  --> u : ℝ;  hu : u ∈ Icc 0 t  ⊢ b * rexp ((F - b) * u) ≤ 5 / 8 * rexp (7 / 8 * (u / t)) / t
  · have s0 : 0 ≤ u / t := div_nonneg hu.1 ht
    have s1 : u / t ≤ 1 := (div_le_one ht').2 hu.2
    rw [le_div_iff₀' ht', ← mul_assoc, show (F - b) * u = (t * F - t * b) * (u / t) by field_simp]
    --> ⊢ t * b * rexp ((t * F - t * b) * (u / t)) ≤ 5 / 8 * rexp (7 / 8 * (u / t))
    generalize u / t = s at *
    --> s : ℝ;  s0 : 0 ≤ s;  s1 : s ≤ 1  ⊢ t * b * rexp ((t * F - t * b) * s) ≤ 5 / 8 * rexp (7 / 8 * s)
    grw [hA]
    --> ⊢ t * b * rexp ((3 / 2 - t * b) * s) ≤ 5 / 8 * rexp (7 / 8 * s)
    generalize t * b = B at *
    --> B : ℝ;  hB : B ≤ 5 / 8  ⊢ B * rexp ((3 / 2 - B) * s) ≤ 5 / 8 * rexp (7 / 8 * s)
    have e : B ≤ 5 / 8 * exp ((B - 5 / 8) * s) := by grw [← add_one_le_exp]; /-> ⊢ B ≤ 5 / 8 * ((B - 5 / 8) * s + 1) -/ nlinarith
    refine (mul_le_mul_of_nonneg_right e (exp_nonneg _)).trans_eq ?_
    --> ⊢ 5 / 8 * rexp ((B - 5 / 8) * s) * rexp ((3 / 2 - B) * s) = 5 / 8 * rexp (7 / 8 * s)
    rw [mul_assoc, ← exp_add]
    --> ⊢ 5 / 8 * rexp ((B - 5 / 8) * s + (3 / 2 - B) * s) = 5 / 8 * rexp (7 / 8 * s)
    ring_nf
  --> ⊢ ∫ (u : ℝ) in 0..t, 5 / 8 * rexp (7 / 8 * (u / t)) / t < 1
  · rw [intervalIntegral.integral_eq_sub_of_hasDerivAt
      (f := fun v => 5 / 7 * exp (7 / 8 * (v / t))) (fun v _ =>
        ((((hasDerivAt_id' v).div_const t).const_mul _).exp.const_mul _).congr_deriv (by ring)) hi]
    --> ⊢ 5 / 7 * rexp (7 / 8 * (t / t)) - 5 / 7 * rexp (7 / 8 * (0 / t)) < 1
    simp only [div_self ht'.ne', mul_one, zero_div, mul_zero, exp_zero]
    --> ⊢ 5 / 7 * rexp (7 / 8) - 5 / 7 < 1
    linarith [exp_seven_eighths]

/-- Comparison of a subsolution with a solution. -/
theorem kernel_le {F b : ℝ} (n1 : Nice t H₁) (n2 : Nice t H₂) (hb : 0 ≤ b)
    (p1 : ∀ u ∈ Icc 0 t, 0 ≤ H₁ u) (p2 : ∀ u ∈ Icc 0 t, 0 ≤ H₂ u)
    (h1 : ∀ u ∈ Icc 0 t, H₁ u = F - b * expConv H₁ u)
    (h2 : ∀ u ∈ Icc 0 t, H₂ u ≤ F - b * expConv H₂ u) (hA : t * F ≤ 3 / 2) (hB : t * b ≤ 5 / 8)
    (hu : u ∈ Icc 0 t) : b * expConv H₂ u ≤ b * expConv H₁ u := by
  have bd {H : ℝ → ℝ} (n : Nice t H) (p : ∀ u ∈ Icc 0 t, 0 ≤ H u)
      (h : ∀ u ∈ Icc 0 t, H u ≤ F - b * expConv H u) {u : ℝ} (hu : u ∈ Icc 0 t) :
      |H u| ≤ F - b := by
    grw [abs_of_nonneg (p u hu), h u hu, ← one_le_expConv n p hu, mul_one]
  have g {u : ℝ} (hu : u ∈ Icc 0 t) : Geom u ((F - b) * u) (kerPow H₁ H₂) :=
    geom_kerPow n1.meas n2.meas (fun v hv => bd n1 p1 (fun u hu => (h1 u hu).le) (mem_of hu hv))
      fun v hv => bd n2 p2 h2 (mem_of hu hv)
  have nK := (nice_ker n1 n2).const_mul b
  --> nK : Nice t fun u => b * egf (kerPow H₁ H₂) u
  have iK := ((g (top_mem hu)).incr (incr_kerPow n1 n2 p1 p2)).const_mul hb
  --> iK : Incr t fun u => b * egf (kerPow H₁ H₂) u
  have nf := ((nice_expConv n1).const_mul b).sub ((nice_expConv n2).const_mul b)
  --> nf : Nice t fun u => b * expConv H₁ u - b * expConv H₂ u
  have ne := (n1.sub n2).add nf
  --> ne : Nice t fun u => H₁ u - H₂ u + (b * expConv H₁ u - b * expConv H₂ u)
  refine sub_nonneg.1 <| nonneg_of_add_cnv nK nf iK.nonneg ?_
    (iK.cnv ne nK fun v hv => by linarith [h1 v hv, h2 v hv]) (fun v hv => ?_) u hu
  --> ⊢ ∫ (v : ℝ) in 0..t, b * egf (kerPow H₁ H₂) v < 1
  · exact integral_lt_one (top_mem hu).1 nK hb hA hB fun v hv =>
      mul_le_mul_of_nonneg_left (le_of_abs_le ((g hv).abs_le (self_mem hv))) hb
  --> v : ℝ;  hv : v ∈ Icc 0 t
  --> ⊢ b * expConv H₁ v - b * expConv H₂ v + cnv (fun u => b * egf (kerPow H₁ H₂) u) (fun u => b * expConv H₁ u - b * expConv H₂ u) v = cnv (fun u => H₁ u - H₂ u + (b * expConv H₁ u - b * expConv H₂ u)) (fun u => b * egf (kerPow H₁ H₂) u) v
  · conv_rhs => rw [cnv_comm, cnv_add nK (n1.sub n2) nf hv, const_mul_cnv, ← expConv_sub n1 n2 hv]
    --> ⊢ … = b * (expConv H₁ v - expConv H₂ v) + cnv (fun u => b * egf (kerPow H₁ H₂) u) (fun u => b * expConv H₁ u - b * expConv H₂ u) v
    ring

end St.Volt

end

section -- St.Volterra.Slide



/-! # Comparison with the explicit solutions, by sliding along the family `hfun · (exp (-L)) (bb z)` -/

namespace St.Volt

open Real Set MeasureTheory

variable {H : ℝ → ℝ} {t u F F' b b' R L y z : ℝ}

theorem nice_hfun : Nice t fun u => hfun u F b := .of_continuous (by unfold hfun; /-> ⊢ Continuous fun u => F - GG 1 0 u F b -/ fun_prop)

theorem hfun_eq (u : ℝ) (hu : u ∈ Icc 0 t) :
    hfun u F b = F - b * expConv (fun g => hfun g F b) u := by
  rw [hfun_volterra hu.1, hfun]

theorem integral_hfun : ∫ u in (0 : ℝ)..t, hfun u F b = Ifun t F b := by
  rw [intervalIntegral.integral_eq_sub_of_hasDerivAt (f := fun u => Ifun u F b)
    (f' := fun u => hfun u F b) (fun u _ => (hasDerivAt_mul_const F).sub (hasDerivAt_GG_u 1 0 u F b))
    (Continuous.intervalIntegrable (by unfold hfun; fun_prop) _ _)]
  simp [Ifun, GG]

theorem hfun_self (hu : 0 ≤ u) : hfun u b b = 0 :=
  unique nice_hfun (.const 0) hfun_eq (by simp [expConv_zero]) u ⟨hu, le_rfl⟩

theorem mul_mem_Icc {c : ℝ} (hu : u ∈ Icc 0 t) (hF : 0 ≤ F) (hFF : F ≤ F') (h : t * F' ≤ c) :
    u * F ∈ Icc 0 c :=
  ⟨mul_nonneg hu.1 hF, (mul_le_mul hu.2 hFF hF (top_mem hu).1).trans h⟩

theorem GG_mono (hs : Signs) (hu : u ∈ Icc 0 t) (hF : 0 ≤ F) (hb : 0 ≤ b) (hbb : b ≤ b')
    (hA : t * F ≤ 3 / 2) (hB : t * b' ≤ 9 / 8) : GG 1 0 u F b ≤ GG 1 0 u F b' := by
  refine monotoneOn_of_hasDerivWithinAt_nonneg (convex_Icc b b') (f := fun b => GG 1 0 u F b)
    (by fun_prop) (fun x _ => (hasDerivAt_GG_b 1 0 u F x).hasDerivWithinAt) (fun x hx => ?_)
    ⟨le_rfl, hbb⟩ ⟨hbb, le_rfl⟩ hbb
  --> x : ℝ;  hx : x ∈ interior (Icc b b')  ⊢ 0 ≤ u ^ 0 * ser (1 + 1) 0 (u * F) (u * x)
  replace hx := interior_subset hx
  --> hx : x ∈ Icc b b'
  simpa using (hs.s20 _ (mul_mem_Icc hu hF le_rfl hA) _ (mul_mem_Icc hu (hb.trans hx.1) hx.2 hB)).le

theorem hfun_mono (hs : Signs) (hu : u ∈ Icc 0 t) (hb : 0 ≤ b) (hF : 0 ≤ F) (hFF : F ≤ F')
    (hA : t * F' ≤ 3 / 2) (hB : t * b ≤ 9 / 8) : hfun u F b ≤ hfun u F' b := by
  refine monotoneOn_of_hasDerivWithinAt_nonneg (convex_Icc F F') (f := fun F => F - GG 1 0 u F b)
    (by fun_prop) (fun x _ => ((hasDerivAt_id' x).sub (hasDerivAt_GG_F 1 0 u x b)).hasDerivWithinAt)
    (fun x hx => ?_) ⟨le_rfl, hFF⟩ ⟨hFF, le_rfl⟩ hFF
  --> x : ℝ;  hx : x ∈ interior (Icc F F')  ⊢ 0 ≤ 1 - GG (1 + 1) (0 + 1) u x b
  replace hx := interior_subset hx
  --> hx : x ∈ Icc F F'
  simpa [GG, mul_comm b] using
    (hs.s21 _ (mul_mem_Icc hu (hF.trans hx.1) hx.2 hA) _ (mul_mem_Icc hu hb le_rfl hB)).le

theorem zero_le_hfun (hs : Signs) (hu : u ∈ Icc 0 t) (hb : 0 ≤ b) (hbF : b ≤ F)
    (hA : t * F ≤ 3 / 2) (hB : t * b ≤ 9 / 8) : 0 ≤ hfun u F b :=
  (hfun_self hu.1).ge.trans (hfun_mono hs hu hb hb hbF hA hB)

theorem bb_anti (h : y ≤ z) : bb z ≤ bb y := by unfold bb; gcongr

theorem box_of_le (ht : 0 ≤ t) (hA : t * exp (-L) ≤ 3 / 2) (h : L ≤ z) : t * bb z ≤ 9 / 8 := by
  grw [bb_anti h, bb]
  --> ⊢ t * (3 / 4 * rexp (-L)) ≤ 9 / 8
  linarith

theorem hasDerivAt_bb (z : ℝ) : HasDerivAt bb (-bb z) z :=
  ((hasDerivAt_neg z).exp.const_mul (3 / 4)).congr_deriv (by simp [bb])

theorem hasDerivAt_Th (z : ℝ) :
    HasDerivAt (Th t L) (1 - t * bb z * ser 2 1 (t * exp (-L)) (t * bb z)) z :=
  (((hasDerivAt_id' z).sub_const L).sub (((hasDerivAt_GG_b 1 1 t (exp (-L)) (bb z)).comp z
    (hasDerivAt_bb z)).const_sub (t * exp (-L)))).congr_deriv (by ring)

theorem Th_lt (hs : Signs) (ht : 0 ≤ t) (hA : t * exp (-L) ≤ 3 / 2) (hB : t * bb y ≤ 9 / 8)
    (h : y < z) : Th t L y < Th t L z :=
  strictMonoOn_of_hasDerivWithinAt_pos (convex_Ici y)
    (fun x _ => (hasDerivAt_Th x).continuousAt.continuousWithinAt)
    (fun x _ => (hasDerivAt_Th x).hasDerivWithinAt)
    (fun x hx => sub_pos.2 <| hs.s21 _ (mul_mem_Icc ⟨ht, le_rfl⟩ (exp_nonneg _) le_rfl hA) _
      (mul_mem_Icc ⟨ht, le_rfl⟩ (bb_pos x).le (bb_anti (interior_subset hx)) hB))
    self_mem_Ici h.le h

theorem sol_nonneg (hs : Signs) (hA : t * exp (-L) ≤ 3 / 2) (h : L ≤ z) (u : ℝ) (hu : u ∈ Icc 0 t) :
    0 ≤ hfun u (exp (-L)) (bb z) :=
  zero_le_hfun hs hu (bb_pos z).le (by grw [bb_anti h, bb]; linarith [exp_pos (-L)]) hA
    (box_of_le (top_mem hu).1 hA h)

theorem sol_mono (hs : Signs) (hA : t * exp (-L) ≤ 3 / 2) (hB : t * bb y ≤ 9 / 8) (h : y ≤ z)
    (u : ℝ) (hu : u ∈ Icc 0 t) : hfun u (exp (-L)) (bb y) ≤ hfun u (exp (-L)) (bb z) :=
  sub_le_sub_left (GG_mono hs hu (exp_nonneg _) (bb_pos z).le (bb_anti h) hA hB) _

theorem expConv_sol_mono (hs : Signs) (hA : t * exp (-L) ≤ 3 / 2) (hy : L ≤ y) (h : y ≤ z)
    (hu : u ∈ Icc 0 t) :
    expConv (fun g => hfun g (exp (-L)) (bb y)) u ≤ expConv (fun g => hfun g (exp (-L)) (bb z)) u :=
  expConv_mono nice_hfun nice_hfun (sol_nonneg hs hA hy)
    (sol_mono hs hA (box_of_le (top_mem hu).1 hA hy) h) hu

theorem expConv_sol_nonneg (hs : Signs) (hA : t * exp (-L) ≤ 3 / 2) (hy : L ≤ y)
    (hu : u ∈ Icc 0 t) : 0 ≤ expConv (fun g => hfun g (exp (-L)) (bb y)) u :=
  zero_le_one.trans (one_le_expConv nice_hfun (sol_nonneg hs hA hy) hu)

theorem continuous_sol : Continuous fun y => hfun u F (bb y) := by unfold hfun bb; /-> ⊢ Continuous fun y => F - GG 1 0 u F (3 / 4 * rexp (-y)) -/ fun_prop

theorem exp_mul_bb : exp (-L) * bb z = bb (L + z) := by
  rw [bb, bb, neg_add, exp_add]; /-> ⊢ rexp (-L) * (3 / 4 * rexp (-z)) = 3 / 4 * (rexp (-L) * rexp (-z)) -/ ring

theorem Psi_sol : Psi t (exp (-L)) R (fun g => hfun g (exp (-L)) (bb y)) u =
    exp (-L) - bb (y + R - Th t L y) * expConv (fun g => hfun g (exp (-L)) (bb y)) u := by
  rw [Psi, integral_hfun, exp_mul_bb, Th]
  --> ⊢ rexp (-L) - bb (L + (R + Ifun t (rexp (-L)) (bb y))) * … = rexp (-L) - bb (y + R - (y - L - Ifun t (rexp (-L)) (bb y))) * expConv (fun g => hfun g (rexp (-L)) (bb y)) u
  congr 3
  --> ⊢ L + (R + Ifun t (rexp (-L)) (bb y)) = y + R - (y - L - Ifun t (rexp (-L)) (bb y))
  ring

theorem sub_le_sol (hs : Signs) (nH : Nice t H) (h0 : ∀ u ∈ Icc 0 t, 0 ≤ H u) (hR : 0 ≤ R)
    (ht : 0 ≤ t) (h : ∀ u ∈ Icc 0 t, H u ≤ Psi t (exp (-L)) R H u)
    (hA : t * exp (-L) ≤ 3 / 2) (hB : t * bb z ≤ 9 / 8) (hT : R ≤ Th t L z) :
    ∀ u ∈ Icc 0 t, H u ≤ hfun u (exp (-L)) (bb z) := by
  have hz : L ≤ z := by
    by_contra! hz
    --> hz : z < L  ⊢ False
    have h1 := hT.trans_lt (Th_lt hs ht hA hB hz)
    --> h1 : R < Th t L L
    have h2 := intervalIntegral.integral_nonneg (μ := volume) ht (sol_nonneg hs hA le_rfl)
    --> h2 : 0 ≤ ∫ (u : ℝ) in 0..t, hfun u (rexp (-L)) (bb L)
    rw [Th, ← integral_hfun] at h1
    --> h1 : R < L - L - ∫ (u : ℝ) in 0..t, hfun u (rexp (-L)) (bb L)
    linarith
  set S := {y | z ≤ y ∧ ∀ u ∈ Icc 0 t, H u ≤ hfun u (exp (-L)) (bb y)}
  have cl : IsClosed S := by
    simp only [S, ofPred_and, ofPred_forall]
    --> ⊢ IsClosed ({a | z ≤ a} ∩ ⋂ i ∈ Icc 0 t, {x | H i ≤ hfun i (rexp (-L)) (bb x)})
    exact isClosed_Ici.inter (isClosed_biInter fun u _ => isClosed_le continuous_const continuous_sol)
  have ne : S.Nonempty := by
    obtain ⟨y, h1, h2⟩ := exists_ge_ge z (t * exp (-L) + (L + (R + ∫ g in (0 : ℝ)..t, H g)))
    --> y : ℝ;  h1 : z ≤ y;  h2 : t * rexp (-L) + (L + (R + ∫ (g : ℝ) in 0..t, H g)) ≤ y
    refine ⟨y, h1, fun u hu => ?_⟩
    --> u : ℝ;  hu : u ∈ Icc 0 t  ⊢ H u ≤ hfun u (rexp (-L)) (bb y)
    have hy := hz.trans h1
    --> hy : L ≤ y
    have e : expConv (fun g => hfun g (exp (-L)) (bb y)) u ≤ exp (exp (-L) * t) := by
      refine le_of_abs_le ((geom_convPow (nice_hfun (t := t)).meas fun v hv => ?_).abs_le hu)
      --> v : ℝ;  hv : v ∈ Icc 0 t  ⊢ |hfun v (rexp (-L)) (bb y)| ≤ rexp (-L)
      rw [abs_of_nonneg (sol_nonneg hs hA hy v hv), hfun_eq v hv]
      --> ⊢ rexp (-L) - bb y * expConv (fun g => hfun g (rexp (-L)) (bb y)) v ≤ rexp (-L)
      exact sub_le_self _ (mul_nonneg (bb_pos y).le (expConv_sol_nonneg hs hA hy hv))
    have p1 := bb_pos y
    --> p1 : 0 < bb y
    have p2 := bb_pos (R + ∫ g in (0 : ℝ)..t, H g)
    --> p2 : 0 < bb (R + ∫ (g : ℝ) in 0..t, H g)
    grw [h u hu, hfun_eq u hu, Psi, e, ← one_le_expConv nH h0 hu, bb_anti h2]
    --> ⊢ rexp (-L) - rexp (-L) * bb (R + ∫ (g : ℝ) in 0..t, H g) * 1 ≤ rexp (-L) - bb (t * rexp (-L) + (L + (R + ∫ (g : ℝ) in 0..t, H g))) * rexp (rexp (-L) * t)
    simp only [bb, exp_neg, exp_add]
    --> ⊢ (rexp L)⁻¹ - (rexp L)⁻¹ * (3 / 4 * (rexp R * rexp (∫ (g : ℝ) in 0..t, H g))⁻¹) * 1 ≤ (rexp L)⁻¹ - 3 / 4 * (rexp (t * (rexp L)⁻¹) * (rexp L * (rexp R * rexp (∫ (g : ℝ) in 0..t, H g))))⁻¹ * rexp ((rexp L)⁻¹ * t)
    apply le_of_eq
    --> ⊢ (rexp L)⁻¹ - (rexp L)⁻¹ * (3 / 4 * (rexp R * rexp (∫ (g : ℝ) in 0..t, H g))⁻¹) * 1 = (rexp L)⁻¹ - 3 / 4 * (rexp (t * (rexp L)⁻¹) * (rexp L * (rexp R * rexp (∫ (g : ℝ) in 0..t, H g))))⁻¹ * rexp ((rexp L)⁻¹ * t)
    field_simp
  obtain ⟨⟨h1, h2⟩, h3⟩ := cl.isLeast_csInf ne ⟨z, fun _ h => h.1⟩
  --> h3 : sInf S ∈ lowerBounds S;  h1 : z ≤ sInf S
  --> h2 : ∀ u ∈ Icc 0 t, H u ≤ hfun u (rexp (-L)) (bb (sInf S))
  generalize sInf S = y at *
  --> y : ℝ;  h3 : y ∈ lowerBounds S;  h1 : z ≤ y;  h2 : ∀ u ∈ Icc 0 t, H u ≤ hfun u (rexp (-L)) (bb y)
  rcases h1.eq_or_lt with rfl | h4
  --> h3 : z ∈ lowerBounds S;  h1 : z ≤ z;  h2 : ∀ u ∈ Icc 0 t, H u ≤ hfun u (rexp (-L)) (bb z)
  · exact h2
  --> h4 : z < y
  have h5 : max z (y + R - Th t L y) < y := max_lt h4 (by linarith [Th_lt hs ht hA hB h4])
  refine (h5.not_ge (h3 ⟨le_max_left _ _, fun u hu => ?_⟩)).elim
  --> u : ℝ;  hu : u ∈ Icc 0 t  ⊢ H u ≤ hfun u (rexp (-L)) (bb (max z (y + R - Th t L y)))
  grw [h u hu, Psi_mono (exp_nonneg _) nH nice_hfun h0 h2 hu, Psi_sol, hfun_eq u hu]
  --> ⊢ rexp (-L) - bb (y + R - Th t L y) * expConv (fun g => hfun g (rexp (-L)) (bb y)) u ≤ rexp (-L) - bb (max z (y + R - Th t L y)) * expConv (fun g => hfun g (rexp (-L)) (bb (max z (y + R - Th t L y)))) u
  exact sub_le_sub_left (mul_le_mul (bb_anti (le_max_right _ _))
    (expConv_sol_mono hs hA (le_max_of_le_left hz) h5.le hu)
    (expConv_sol_nonneg hs hA (le_max_of_le_left hz) hu) (bb_pos _).le) _

theorem sol_le_super (hs : Signs) (nH : Nice t H) (h0 : ∀ u ∈ Icc 0 t, 0 ≤ H u) (hR : 0 ≤ R)
    (ht : 0 ≤ t) (h : ∀ u ∈ Icc 0 t, Psi t (exp (-L)) R H u ≤ H u)
    (hA : t * exp (-L) ≤ 3 / 2) (hB : t * bb z ≤ 9 / 8) (hT : Th t L z ≤ R) :
    ∀ u ∈ Icc 0 t, hfun u (exp (-L)) (bb z) ≤ H u := by
  have start (u : ℝ) (hu : u ∈ Icc 0 t) : hfun u (exp (-L)) (bb L) ≤ H u := by
    have := bb_pos L
    --> this : 0 < bb L
    grw [← h u hu, ← le_Psi (exp_nonneg _) hR nH h0 hu, hfun_eq u hu,
      ← one_le_expConv nice_hfun (sol_nonneg hs hA le_rfl) hu, bb]
    --> ⊢ rexp (-L) - 3 / 4 * rexp (-L) * 1 ≤ rexp (-L) / 4
    linarith
  rcases le_total z L with hz | hz
  --> hz : z ≤ L
  · exact fun u hu => (sol_mono hs hA hB hz u hu).trans (start u hu)
  --> hz : L ≤ z
  set S := Icc L z ∩ {y | ∀ u ∈ Icc 0 t, hfun u (exp (-L)) (bb y) ≤ H u}
  have cp : IsCompact S := by
    simp only [S, ofPred_forall]
    --> ⊢ IsCompact (Icc L z ∩ ⋂ i ∈ Icc 0 t, {x | hfun i (rexp (-L)) (bb x) ≤ H i})
    exact isCompact_Icc.inter_right
      (isClosed_biInter fun u _ => isClosed_le continuous_sol continuous_const)
  obtain ⟨y, ⟨⟨hy, h1⟩, h2⟩, h3⟩ := cp.exists_isGreatest ⟨L, ⟨le_rfl, hz⟩, start⟩
  --> y : ℝ;  h3 : y ∈ upperBounds S;  h2 : y ∈ {y | ∀ u ∈ Icc 0 t, hfun u (rexp (-L)) (bb y) ≤ H u}
  --> hy : L ≤ y;  h1 : y ≤ z
  rcases h1.eq_or_lt with rfl | h4
  --> hB : t * bb y ≤ 9 / 8;  hT : Th t L y ≤ R;  hz : L ≤ y;  h1 : y ≤ y
  --> ⊢ ∀ u ∈ Icc 0 t, hfun u (rexp (-L)) (bb y) ≤ H u
  · exact h2
  --> h4 : y < z
  have h5 : y < min z (y + R - Th t L y) :=
    lt_min h4 (by linarith [Th_lt hs ht hA (box_of_le ht hA hy) h4])
  refine (h5.not_ge (h3 ⟨⟨hy.trans h5.le, min_le_left _ _⟩, fun u hu => ?_⟩)).elim
  --> u : ℝ;  hu : u ∈ Icc 0 t  ⊢ hfun u (rexp (-L)) (bb (min z (y + R - Th t L y))) ≤ H u
  grw [← h u hu, ← Psi_mono (exp_nonneg _) nice_hfun nH (sol_nonneg hs hA hy) h2 hu, Psi_sol,
    hfun_eq u hu]
  --> ⊢ rexp (-L) - bb (min z (y + R - Th t L y)) * expConv (fun g => hfun g (rexp (-L)) (bb (min z (y + R - Th t L y)))) u ≤ rexp (-L) - bb (y + R - Th t L y) * expConv (fun g => hfun g (rexp (-L)) (bb y)) u
  exact sub_le_sub_left (mul_le_mul (bb_anti (min_le_right _ _))
    (expConv_sol_mono hs hA hy h5.le hu) (expConv_sol_nonneg hs hA hy hu) (bb_pos _).le) _

end St.Volt

end

section -- St.Volterra


/-! # Interface: uniqueness and comparison for the Volterra equation (owner: helper4) -/

namespace St

open Real Set

variable {H : ℝ → ℝ} {t F b b' R L z : ℝ}

theorem volt_eq (hH : Dens H) (h : ∀ u ∈ Icc 0 t, H u = F - b * expConv H u) :
    ∀ u ∈ Icc 0 t, H u = hfun u F b :=
  Volt.unique (.of_dens hH) Volt.nice_hfun h Volt.hfun_eq

theorem hfun_nonneg (hs : Signs) (ht : 0 ≤ t) (hb : 0 ≤ b) (hbF : b ≤ F) (hA : t * F ≤ 3 / 2)
    (hB : t * b ≤ 9 / 8) : 0 ≤ hfun t F b :=
  Volt.zero_le_hfun hs ⟨ht, le_rfl⟩ hb hbF hA hB

/-- A subsolution is below the explicit solution for larger `F` and `R`. -/
theorem volt_le (hs : Signs) (hH : Dens H) (hF : 0 ≤ F) (hR : 0 ≤ R)
    (h : ∀ u ∈ Icc 0 t, H u ≤ Psi t F R H u)
    (hA : t * exp (-L) ≤ 3 / 2) (hB : t * bb z ≤ 9 / 8) (hL : F ≤ exp (-L)) (hT : R ≤ Th t L z) :
    ∀ u ∈ Icc 0 t, H u ≤ hfun u (exp (-L)) (bb z) := fun u hu =>
  Volt.sub_le_sol hs (.of_dens hH) (fun v _ => hH.nonneg v) hR (hu.1.trans hu.2)
    (fun v hv => (h v hv).trans (Volt.Psi_mono_F hL hR (.of_dens hH) (fun v _ => hH.nonneg v) hv))
    hA hB hT u hu

/-- A supersolution is above the explicit solution for smaller `F` and `R`. -/
theorem volt_ge (hs : Signs) (hH : Dens H) (hR : 0 ≤ R)
    (h : ∀ u ∈ Icc 0 t, Psi t F R H u ≤ H u)
    (hA : t * exp (-L) ≤ 3 / 2) (hB : t * bb z ≤ 9 / 8) (hL : exp (-L) ≤ F) (hT : Th t L z ≤ R) :
    ∀ u ∈ Icc 0 t, hfun u (exp (-L)) (bb z) ≤ H u := fun u hu =>
  Volt.sol_le_super hs (.of_dens hH) (fun v _ => hH.nonneg v) hR (hu.1.trans hu.2)
    (fun v hv => (Volt.Psi_mono_F hL hR (.of_dens hH) (fun v _ => hH.nonneg v) hv).trans (h v hv))
    hA hB hT u hu

/-- Comparison of the kernels at fixed `b`. -/
theorem volt_kernel (hs : Signs) (hH : Dens H) (hb : 0 ≤ b) (hbb : b ≤ b')
    (h : ∀ u ∈ Icc 0 t, H u ≤ F - b * expConv H u) (hA : t * F ≤ 3 / 2) (hB : t * b' ≤ 5 / 8) :
    ∀ u ∈ Icc 0 t, b * expConv H u ≤ GG 1 0 u F b' := by
  intro u hu
  --> u : ℝ;  hu : u ∈ Icc 0 t
  have hbF : b ≤ F := by
    nlinarith [h u hu, hH.nonneg u, Volt.one_le_expConv (.of_dens hH) (fun v _ => hH.nonneg v) hu]
  have hB' : t * b ≤ 5 / 8 := (mul_le_mul_of_nonneg_left hbb (hu.1.trans hu.2)).trans hB
  refine le_trans ?_ (Volt.GG_mono hs hu (hb.trans hbF) hb hbb hA (by linarith))
  --> ⊢ b * expConv H u ≤ GG 1 0 u F b
  rw [← hfun_volterra hu.1]
  --> ⊢ b * expConv H u ≤ b * expConv (fun g => hfun g F b) u
  exact Volt.kernel_le Volt.nice_hfun (.of_dens hH) hb
    (fun v hv => Volt.zero_le_hfun hs hv hb hbF hA (by linarith)) (fun v _ => hH.nonneg v)
    Volt.hfun_eq h hA hB' hu

end St

end

section -- St.Compare.Forward




/-! # The forward equation bounds `F⁺` from above and `F⁻` from below -/

namespace St.Cmp

open Real Set Filter Topology MeasureTheory

noncomputable section

variable {μ : Measure KS} [IsProbabilityMeasure μ] {f : KS → ℝ} {t a b : ℝ}

/-! ## Primitives of tail functions -/

def prim (μ : Measure KS) (f : KS → ℝ) (t : ℝ) : ℝ := ∫ u in (0 : ℝ)..t, (1 - tailP μ f u)

theorem integrable_one_sub : IntervalIntegrable (fun u => 1 - tailP μ f u) volume a b :=
  intervalIntegrable_const.sub tailP_intervalIntegrable

theorem cont_prim : Continuous (prim μ f) :=
  intervalIntegral.continuous_primitive (fun _ _ => integrable_one_sub) 0

theorem deriv_prim (hf : Continuous f) : HasDerivWithinAt (prim μ f) (1 - tailP μ f t) (Ici t) t :=
  intervalIntegral.integral_hasDerivWithinAt_right integrable_one_sub
    (tailP_antitone.measurable.const_sub 1).stronglyMeasurable.stronglyMeasurableAtFilter
    (continuousWithinAt_const.sub ((tailP_continuousWithinAt hf.measurable).mono Ioi_subset_Ici_self))

theorem cont_rest : Continuous fun t => ∫ u in t..lam, tailP μ f u := by
  simp only [intervalIntegral.integral_symm lam]
  --> ⊢ Continuous fun t => -∫ (u : ℝ) in lam..t, tailP μ f u
  exact (intervalIntegral.continuous_primitive (fun _ _ => tailP_intervalIntegrable) lam).neg

theorem deriv_rest (hf : Continuous f) :
    HasDerivWithinAt (fun t => ∫ u in t..lam, tailP μ f u) (-tailP μ f t) (Ici t) t :=
  intervalIntegral.integral_hasDerivWithinAt_left tailP_intervalIntegrable
    tailP_antitone.measurable.stronglyMeasurable.stronglyMeasurableAtFilter
    ((tailP_continuousWithinAt hf.measurable).mono Ioi_subset_Ici_self)

theorem cont_zetaP : Continuous (zetaP μ) := continuous_const.add cont_prim

theorem cont_zetaM : Continuous (zetaM μ) := continuous_const.add cont_prim

/-- An upper bound on `zetaP`. -/
def zetaU (μ : Measure KS) (t : ℝ) : ℝ := eps + Rp μ 0 + prim μ KS.Mm t

theorem cont_zetaU : Continuous (zetaU μ) := continuous_const.add cont_prim

theorem deriv_zetaU : HasDerivWithinAt (zetaU μ) (1 - Fm μ t) (Ici t) t :=
  (deriv_prim KS.continuous_Mm).const_add _

theorem zetaP_le_zetaU (ht : 0 ≤ t) : zetaP μ t ≤ zetaU μ t :=
  add_le_add le_rfl (intervalIntegral.integral_mono ht integrable_one_sub integrable_one_sub
    fun _ => sub_le_sub_left (tailP_mono KS.Mm_le_Mt) _)

def InvP (μ : Measure KS) (t L z : ℝ) : Prop := Fp μ t ≤ exp (-L) ∧ z < zetaM μ t

def InvM (μ : Measure KS) (t L z : ℝ) : Prop :=
  (∀ L', L ≤ L' → Th t L' (zetaP μ t) < Rp μ t) ∧ zetaU μ t < z

/-- The calibration. -/
def calib (μ : Measure KS) (L : ℝ → ℝ) (t : ℝ) : ℝ := Th t (L t) (zetaP μ t) - Rp μ t

theorem cont_calib {L : ℝ → ℝ} (hL : Continuous L) : Continuous (calib μ L) :=
  (cont_Th continuous_id hL cont_zetaP).sub cont_rest

theorem eventually_lt_right {f g : ℝ → ℝ} (hf : Continuous f) (hg : Continuous g) (h : f t < g t) :
    ∀ᶠ s in 𝓝[>] t, f s < g s :=
  nhdsWithin_le_nhds (hf.continuousAt.eventually_lt hg.continuousAt h)

theorem box_zetaP (hμ : step μ = μ) (ht : t ∈ Ico 0 lam) {F : ℝ} (h0 : 0 ≤ F)
    (hA : t * F ≤ 3 / 2) : Box t F (bb (zetaP μ t)) := by
  refine ⟨ht.1, h0, (bb_pos _).le, hA,
    (mul_le_mul_of_nonneg_left (bb_le_bb (le_zetaP hμ ht)) ht.1).trans ?_⟩
  --> ⊢ t * bb (t / 4) ≤ 9 / 8
  unfold bb
  --> ⊢ t * (3 / 4 * rexp (-(t / 4))) ≤ 9 / 8
  linarith [mul_exp_neg_le_exp_neg_one (t / 4), exp_neg_one_lt_d9]

variable (hs : Signs) (hμ : step μ = μ)
include hs hμ

/-! ## The upper bound on `F⁺` -/

theorem touchP {L : ℝ → ℝ} {L' z : ℝ} (ht : t ∈ Ico 0 lam) (hL : HasDerivAt L L' t)
    (he : Fp μ t = exp (-L t)) (hz : z ≤ zetaM μ t) (hA : t * exp (-L t) < 3 / 2)
    (hB : t * bb z < 5 / 8)
    (ode : 0 < (1 - exp (-L t)) * om t (exp (-L t)) (bb z)
      - (1 - exp (-L t) * Om t (exp (-L t)) (bb z)) * L') :
    ∀ᶠ s in 𝓝[>] t, Fp μ s ≤ exp (-L s) := by
  obtain ⟨H, b, hH, b0, hb, sub, inc⟩ := Fp_increment hμ ht
  --> H : ℝ → ℝ;  b : ℝ;  hH : Dens H;  b0 : 0 ≤ b;  hb : b ≤ bb (zetaM μ t)
  --> sub : ∀ (u : ℝ), 0 ≤ u → H u ≤ Fp μ t - b * expConv H u
  --> inc : ∀ t' ∈ Ioo t lam, ∀ (φ γ : ℝ → ℝ), Continuous φ → Continuous γ → (∀ u ∈ Icc 0 t', 0 ≤ φ u) → (∀ u ∈ Icc 0 t', b * expConv H u ≤ γ u) → (∀ u ∈ Icc 0 t', φ u + ∫ (v : ℝ) in 0..u, φ v * γ (u - v) = 1) → ((1 - Fp μ t') * ∫ (v : ℝ) in 0..t', φ v) - (1 - Fp μ t) * ∫ (v : ℝ) in 0..t, φ v ≤ log (Fp μ t) - log (Fp μ t')
  have hq : 0 < 1 - Fp μ t := sub_pos.2 <| (Fp_le_exp hμ ht).trans_lt <| exp_lt_one_iff.2 <| by
    --> ⊢ -(eps + t * (1 - Fp μ t) / 4) < 0
    linarith [eps_pos, mul_nonneg ht.1 (sub_nonneg.2 (tailP_le_one : Fp μ t ≤ 1))]
  rw [he] at sub inc hq
  --> sub : ∀ (u : ℝ), 0 ≤ u → H u ≤ rexp (-L t) - b * expConv H u
  --> inc : ∀ t' ∈ Ioo t lam, ∀ (φ γ : ℝ → ℝ), Continuous φ → Continuous γ → (∀ u ∈ Icc 0 t', 0 ≤ φ u) → … → … → … - (1 - rexp (-L t)) * ∫ (v : ℝ) in 0..t, φ v ≤ log (rexp (-L t)) - log (Fp μ t')
  --> hq : 0 < 1 - rexp (-L t)
  have hO := hasDerivAt_Om t (exp (-L t)) (bb z)
  --> hO : HasDerivAt (fun u => Om u (rexp (-L t)) (bb z)) (om t (rexp (-L t)) (bb z)) t
  have hg := eventually_gt_of_deriv ((hO.const_mul (1 - exp (-L t))).fun_sub
    ((hL.sub_const (L t)).fun_mul ((hL.fun_neg.exp.fun_mul hO).const_sub 1))) (by linarith)
  --> hg : ∀ᶠ (s : ℝ) in 𝓝[>] t, (1 - rexp (-L t)) * Om t (rexp (-L t)) (bb z) - (L t - L t) * (1 - rexp (-L t) * Om t (rexp (-L t)) (bb z)) < (1 - rexp (-L t)) * Om s (rexp (-L t)) (bb z) - (L s - L t) * (1 - rexp (-L s) * Om s (rexp (-L t)) (bb z))
  filter_upwards [hg, Ioo_mem_nhdsGT ht.2,
    eventually_lt_right (f := fun s => s * exp (-L t)) (by fun_prop) continuous_const hA,
    eventually_lt_right (f := fun s => s * bb z) (by fun_prop) continuous_const hB]
    with s h1 h2 hA hB
  --> s : ℝ
  --> h1 : (1 - rexp (-L t)) * Om t (rexp (-L t)) (bb z) - (L t - L t) * (1 - rexp (-L t) * Om t (rexp (-L t)) (bb z)) < (1 - rexp (-L t)) * Om s (rexp (-L t)) (bb z) - (L s - L t) * (1 - rexp (-L s) * Om s (rexp (-L t)) (bb z))
  --> h2 : s ∈ Ioo t lam;  hA : s * rexp (-L t) < 3 / 2;  hB : s * bb z < 5 / 8
  have box : Box s (exp (-L t)) (bb z) :=
    ⟨ht.1.trans h2.1.le, exp_nonneg _, (bb_pos _).le, hA.le, by linarith⟩
  have key := inc s h2 (fun u => om u (exp (-L t)) (bb z)) (fun u => GG 1 0 u (exp (-L t)) (bb z))
    (cont_om continuous_id continuous_const continuous_const) (by fun_prop)
    (fun u hu => (om_pos hs (box.mono_t hu)).le)
    (volt_kernel hs hH b0 (hb.trans (bb_le_bb hz)) (fun u hu => sub u hu.1) hA.le hB.le)
    (fun u hu => om_volterra hu.1 _ _)
  --> key : ((1 - Fp μ s) * ∫ (v : ℝ) in 0..s, om v (rexp (-L t)) (bb z)) - (1 - rexp (-L t)) * ∫ (v : ℝ) in 0..t, om v (rexp (-L t)) (bb z) ≤ log (rexp (-L t)) - log (Fp μ s)
  have pos : 0 < Fp μ s := (Fm_pos hμ ⟨box.t0, h2.2⟩).trans_le (tailP_mono KS.Mm_le_Mp)
  have le : Fp μ s ≤ exp (-L t) := he ▸ tailP_antitone h2.1.le
  obtain ⟨D, hD⟩ : ∃ D, Fp μ s = exp (-L t - D) := ⟨-L t - log (Fp μ s), by simp [exp_log pos]⟩
  rw [integral_om, integral_om, hD, log_exp, log_exp] at key
  --> key : (1 - rexp (-L t - D)) * Om s (rexp (-L t)) (bb z) - (1 - rexp (-L t)) * Om t (rexp (-L t)) (bb z) ≤ -L t - (-L t - D)
  rw [hD, exp_le_exp] at le ⊢
  --> le : -L t - D ≤ -L t  ⊢ -L t - D ≤ -L s
  by_contra! h3
  --> h3 : -L s < -L t - D  ⊢ False
  have D0 : 0 ≤ D := by linarith
  have h4 : exp (-L s) * D ≤ exp (-L t) - exp (-L t - D) := by
    have := mul_le_mul_of_nonneg_left (add_one_le_exp D) (exp_nonneg (-L t - D))
    --> this : rexp (-L t - D) * (D + 1) ≤ rexp (-L t - D) * rexp D
    rw [← exp_add, sub_add_cancel] at this
    --> this : rexp (-L t - D) * (D + 1) ≤ rexp (-L t)
    linarith [mul_le_mul_of_nonneg_right (exp_le_exp.2 h3.le) D0]
  have h5 := mul_le_mul_of_nonneg_right h4 (Om_zero.ge.trans (Om_le_Om hs box ⟨le_rfl, box.t0⟩))
  --> h5 : rexp (-L s) * D * Om s (rexp (-L t)) (bb z) ≤ (rexp (-L t) - rexp (-L t - D)) * Om s (rexp (-L t)) (bb z)
  have h6 := mul_pos hq (sub_pos.2 (Om_lt_Om hs box ht.1 h2.1))
  --> h6 : 0 < (1 - rexp (-L t)) * (Om s (rexp (-L t)) (bb z) - Om t (rexp (-L t)) (bb z))
  rcases le_total 0 (1 - exp (-L s) * Om s (exp (-L t)) (bb z)) with h7 | h7
  --> h7 : 0 ≤ 1 - rexp (-L s) * Om s (rexp (-L t)) (bb z)
  · linarith [mul_nonneg h7 (sub_nonneg.2 h3.le)]
  --> h7 : 1 - rexp (-L s) * Om s (rexp (-L t)) (bb z) ≤ 0
  · linarith [mul_nonpos_of_nonneg_of_nonpos D0 h7]

theorem stepP {L z : ℝ → ℝ} (ha : 0 ≤ a) (hb : b < lam) (hL : Differentiable ℝ L)
    (hz : Differentiable ℝ z) (h0 : InvP μ a (L a) (z a))
    (hA : ∀ t ∈ Icc a b, t * exp (-L t) < 3 / 2) (hB : ∀ t ∈ Icc a b, t * bb (z t) < 5 / 8)
    (oL : ∀ t ∈ Icc a b, 0 < (1 - exp (-L t)) * om t (exp (-L t)) (bb (z t))
      - (1 - exp (-L t) * Om t (exp (-L t)) (bb (z t))) * deriv L t)
    (oz : ∀ t ∈ Icc a b, 0 < 1 - exp (-L t) - deriv z t) :
    ∀ t ∈ Icc a b, InvP μ t (L t) (z t) := by
  have cF : Continuous fun t => exp (-L t) := hL.continuous.neg.rexp
  refine real_induction (fun t ht ih => ?_) fun t ht h => ?_
  --> t : ℝ;  ht : t ∈ Icc a b;  ih : ∀ s ∈ Ico a t, InvP μ s (L s) (z s)
  · rcases ht.1.eq_or_lt with rfl | hat
    --> ht : a ∈ Icc a b;  ih : ∀ s ∈ Ico a a, InvP μ s (L s) (z s)  ⊢ InvP μ a (L a) (z a)
    · exact h0
    --> hat : a < t
    constructor
    --> ⊢ Fp μ t ≤ rexp (-L t)
    · refine ge_of_tendsto (cF.continuousWithinAt (s := Iio t)).tendsto ?_
      --> ⊢ ∀ᶠ (c : ℝ) in 𝓝[<] t, Fp μ t ≤ rexp (-L c)
      filter_upwards [Ico_mem_nhdsLT hat] with s h using (tailP_antitone h.2.le).trans (ih s h).1
    --> ⊢ z t < zetaM μ t
    · have := le_of_deriv_right (f := fun t => z t - zetaM μ t) ht.1 (hz.continuous.sub cont_zetaM)
        fun s h => ⟨_, (hz s).hasDerivAt.hasDerivWithinAt.sub
          ((deriv_prim KS.continuous_Mp).const_add _),
          by linarith [oz s ⟨h.1, h.2.le.trans ht.2⟩, (ih s h).1]⟩
      --> this : z t - zetaM μ t ≤ z a - zetaM μ a
      linarith [h0.2]
  --> t : ℝ;  ht : t ∈ Ico a b;  h : InvP μ t (L t) (z t)  ⊢ ∀ᶠ (s : ℝ) in 𝓝[>] t, InvP μ s (L s) (z s)
  · refine .and ?_ (eventually_lt_right hz.continuous cont_zetaM h.2)
    --> ⊢ ∀ᶠ (s : ℝ) in 𝓝[>] t, Fp μ s ≤ rexp (-L s)
    have ht' := Ico_subset_Icc_self ht
    --> ht' : t ∈ Icc a b
    rcases h.1.eq_or_lt with he | hlt
    --> he : Fp μ t = rexp (-L t)
    · exact touchP hs hμ ⟨ha.trans ht.1, ht.2.trans hb⟩ (hL t).hasDerivAt he h.2.le (hA t ht')
        (hB t ht') (oL t ht')
    --> hlt : Fp μ t < rexp (-L t)
    · filter_upwards [eventually_lt_right continuous_const cF hlt, self_mem_nhdsWithin] with s h1 h2
      --> s : ℝ;  h1 : Fp μ t < rexp (-L s);  h2 : s ∈ Ioi t
      exact (tailP_antitone (le_of_lt h2)).trans h1.le

/-! ## The lower bound on `F⁻` -/

theorem le_Fm {L z : ℝ} (ht : t ∈ Ico 0 lam) (h : InvM μ t L z) (hA : t * exp (-L) ≤ 3 / 2) :
    exp (-L) ≤ Fm μ t := by
  obtain ⟨L', e⟩ : ∃ L', Fm μ t = exp (-L') := ⟨-log (Fm μ t), by simp [exp_log (Fm_pos hμ ht)]⟩
  obtain ⟨H, hH, h1, h2⟩ := exists_super hμ ht
  --> H : ℝ → ℝ;  hH : Dens H;  h1 : Rp μ t + ∫ (g : ℝ) in 0..t, H g = zetaP μ t + log (Fm μ t)
  --> h2 : ∀ u ∈ Icc 0 t, Psi t (Fm μ t) (Rp μ t) H u ≤ H u
  rw [e] at h1 h2 ⊢
  --> h1 : Rp μ t + ∫ (g : ℝ) in 0..t, H g = zetaP μ t + log (rexp (-L'))
  --> h2 : ∀ u ∈ Icc 0 t, Psi t (rexp (-L')) (Rp μ t) H u ≤ H u  ⊢ rexp (-L) ≤ rexp (-L')
  by_contra! h3
  --> h3 : rexp (-L') < rexp (-L)  ⊢ False
  have h4 := h.1 L' (by linarith [exp_lt_exp.1 h3])
  --> h4 : Th t L' (zetaP μ t) < Rp μ t
  have box := (box_zetaP hμ ht (exp_nonneg _) hA).mono_F (exp_nonneg _) h3.le
  --> box : Box t (rexp (-L')) (bb (zetaP μ t))
  have h5 := intervalIntegral.integral_mono_on ht.1 integrable_hfun (hH.intervalIntegrable 0 t)
    (volt_ge hs hH (Rp_nonneg ht.2.le) h2 box.A box.B le_rfl h4.le)
  --> h5 : ∫ (u : ℝ) in 0..t, hfun u (rexp (-L')) (bb (zetaP μ t)) ≤ ∫ (u : ℝ) in 0..t, H u
  rw [integral_hfun] at h5
  --> h5 : Ifun t (rexp (-L')) (bb (zetaP μ t)) ≤ ∫ (u : ℝ) in 0..t, H u
  rw [log_exp] at h1
  --> h1 : Rp μ t + ∫ (g : ℝ) in 0..t, H g = zetaP μ t + -L'
  unfold Th at h4
  --> h4 : zetaP μ t - L' - Ifun t (rexp (-L')) (bb (zetaP μ t)) < Rp μ t
  linarith

theorem invM_of {L z : ℝ} (ht : t ∈ Ico 0 lam) (hA : t * exp (-L) ≤ 3 / 2)
    (hO : exp (-L) * Om t (exp (-L)) (bb z) ≤ 1) (h : Th t L (zetaP μ t) - Rp μ t < 0)
    (hz : zetaU μ t < z) : InvM μ t L z := by
  have box := box_zetaP hμ ht (exp_nonneg _) hA
  --> box : Box t (rexp (-L)) (bb (zetaP μ t))
  refine ⟨fun L' hL => (Th_anti hs box (le_trans ?_ hO) hL).trans_lt (sub_neg.1 h), hz⟩
  --> L' : ℝ;  hL : L ≤ L'
  --> ⊢ rexp (-L) * Om t (rexp (-L)) (bb (zetaP μ t)) ≤ rexp (-L) * Om t (rexp (-L)) (bb z)
  exact mul_le_mul_of_nonneg_left
    (Om_anti hs box (bb_pos _).le (bb_le_bb ((zetaP_le_zetaU ht.1).trans hz.le))) (exp_nonneg _)

theorem deriv_calib {L : ℝ → ℝ} {L' z : ℝ} (ht : t ∈ Ico 0 lam) (hL : HasDerivAt L L' t)
    (h0 : 0 ≤ L') (hA : t * exp (-L t) ≤ 3 / 2) (h : InvM μ t (L t) z) :
    ∃ W', HasDerivWithinAt (calib μ L) W' (Ici t) t ∧
      W' ≤ (1 - exp (-L t)) * om t (exp (-L t)) (bb z)
        - (1 - exp (-L t) * Om t (exp (-L t)) (bb z)) * L' := by
  refine ⟨_, (hasDerivWithinAt_Th (z := zetaP μ) hL.hasDerivWithinAt
    ((deriv_prim KS.continuous_Mt).const_add _)).sub (deriv_rest KS.continuous_xp), ?_⟩
  --> ⊢ om t (rexp (-L t)) (bb (zetaP μ t)) * (1 - tailP μ KS.Mt t) - (1 - rexp (-L t) * Om t (rexp (-L t)) (bb (zetaP μ t))) * L' - hfun t (rexp (-L t)) (bb (zetaP μ t)) - -tailP μ KS.xp t ≤ …
  have box := box_zetaP hμ ht (exp_nonneg _) hA
  --> box : Box t (rexp (-L t)) (bb (zetaP μ t))
  have hb := bb_le_bb ((zetaP_le_zetaU ht.1).trans h.2.le)
  --> hb : bb z ≤ bb (zetaP μ t)
  have h1 := volt_eq dens_Ht (Ht_eq hμ ht) t ⟨ht.1, le_rfl⟩
  --> h1 : Ht μ t t = hfun t (Ft μ t) (bb (zetaP μ t))
  rw [Ht_of_le le_rfl] at h1
  --> h1 : Xp μ t = hfun t (Ft μ t) (bb (zetaP μ t))
  have h2 := hfun_concave hs (F' := Ft μ t) box tailP_nonneg
    ((mul_le_mul_of_nonneg_left (tailP_mono KS.Mt_le_Mp) ht.1).trans (mul_Fp_le hμ ht))
  --> h2 : hfun t (Ft μ t) (bb (zetaP μ t)) ≤ hfun t (rexp (-L t)) (bb (zetaP μ t)) + om t (rexp (-L t)) (bb (zetaP μ t)) * (Ft μ t - rexp (-L t))
  have h3 := mul_le_mul_of_nonneg_left (om_anti hs box (bb_pos _).le hb)
    (sub_nonneg.2 ((le_Fm hs hμ ht h hA).trans tailP_le_one))
  --> h3 : (1 - rexp (-L t)) * om t (rexp (-L t)) (bb (zetaP μ t)) ≤ (1 - rexp (-L t)) * om t (rexp (-L t)) (bb z)
  have h4 := mul_le_mul_of_nonneg_left (Om_anti hs box (bb_pos _).le hb) (mul_nonneg box.F0 h0)
  --> h4 : rexp (-L t) * L' * Om t (rexp (-L t)) (bb (zetaP μ t)) ≤ rexp (-L t) * L' * Om t (rexp (-L t)) (bb z)
  linarith

theorem startM {L z : ℝ} (hb0 : 0 ≤ b) (hb : b < lam) (hL : 1 / 10 ^ 40 ≤ L)
    (hz : Rp μ 0 + L * (b + 1) < z) (hA : b * exp (-L) ≤ 3 / 2) (hB : b * bb z ≤ 5 / 8)
    (hO : Om b (exp (-L)) (bb z) ≤ 1) : ∀ t ∈ Icc 0 b, InvM μ t L z := by
  have box : Box b (exp (-L)) (bb z) := ⟨hb0, exp_nonneg _, (bb_pos _).le, hA, by linarith⟩
  have L0 : 0 ≤ L := le_trans (by positivity) hL
  have F1 : exp (-L) ≤ 1 := exp_le_one_iff.2 (by linarith)
  have small : eps + (1 - exp (-L)) < L := by
    have h1 := ge_of_deriv hL (fun x => (hasDerivAt_id' x).fun_add (hasDerivAt_neg x).exp)
      fun x hx => by linarith [exp_le_one_iff.2 (show -x ≤ 0 by linarith [hx.1])]
    --> h1 : 1 / 10 ^ 40 + rexp (-(1 / 10 ^ 40)) ≤ L + rexp (-L)
    have h2 := (abs_le.1 (Real.exp_bound (x := -(1 / 10 ^ 40)) (by norm_num) (n := 3) (by simp))).1
    --> h2 : -(|(-(1 / 10 ^ 40))| ^ 3 * (↑(Nat.succ 3) / (↑(Nat.factorial 3) * ↑3))) ≤ rexp (-(1 / 10 ^ 40)) - ∑ m ∈ Finset.range 3, (-(1 / 10 ^ 40)) ^ m / ↑m.factorial
    rw [eps_def]
    --> ⊢ 1 / 10 ^ 100 + (1 - rexp (-L)) < L
    generalize exp (-(1 / 10 ^ 40)) = e at h1 h2
    --> e : ℝ;  h1 : 1 / 10 ^ 40 + e ≤ L + rexp (-L)
    --> h2 : -(|(-(1 / 10 ^ 40))| ^ 3 * (↑(Nat.succ 3) / (↑(Nat.factorial 3) * ↑3))) ≤ e - ∑ m ∈ Finset.range 3, (-(1 / 10 ^ 40)) ^ m / ↑m.factorial
    norm_num [Finset.sum_range_succ, Nat.factorial] at h2
    linarith
  have inv (t) (ht : t ∈ Icc 0 b) (h : calib μ (fun _ => L) t < 0 ∧ zetaU μ t < z) : InvM μ t L z :=
    invM_of hs hμ ⟨ht.1, ht.2.trans_lt hb⟩ (box.mono_t ht).A
      ((mul_le_of_le_one_right box.F0 ((Om_le_Om hs box ht).trans hO)).trans F1) h.1 h.2
  suffices ∀ t ∈ Icc 0 b, calib μ (fun _ => L) t < 0 ∧ zetaU μ t < z from
    fun t ht => inv t ht (this t ht)
  --> ⊢ ∀ t ∈ Icc 0 b, calib μ (fun x => L) t < 0 ∧ zetaU μ t < z
  refine real_induction (fun t ht ih => ?_) fun t _ h =>
    (eventually_lt_right (cont_calib continuous_const) continuous_const h.1).and
      (eventually_lt_right cont_zetaU continuous_const h.2)
  --> t : ℝ;  ht : t ∈ Icc 0 b;  ih : ∀ s ∈ Ico 0 t, calib μ (fun x => L) s < 0 ∧ zetaU μ s < z
  have m1 {s} (h : s ∈ Ico 0 t) : s ∈ Icc 0 b := ⟨h.1, h.2.le.trans ht.2⟩
  have m2 {s} (h : s ∈ Ico 0 t) : s ∈ Ico 0 lam := ⟨h.1, (m1 h).2.trans_lt hb⟩
  constructor
  --> ⊢ calib μ (fun x => L) t < 0
  · have := le_of_deriv_right
      (f := fun t => calib μ (fun _ => L) t - (1 - exp (-L)) * Om t (exp (-L)) (bb z)) ht.1
      ((cont_calib continuous_const).sub
        ((cont_Om continuous_id continuous_const continuous_const).const_mul _)) fun s h => by
      --> s : ℝ;  h : s ∈ Ico 0 t
      --> ⊢ ∃ f', HasDerivWithinAt (fun t => calib μ (fun x => L) t - (1 - rexp (-L)) * Om t (rexp (-L)) (bb z)) f' (Ici s) s ∧ f' ≤ 0
      obtain ⟨W', h1, h2⟩ := deriv_calib hs hμ (m2 h) (hasDerivAt_const s L) le_rfl
        (box.mono_t (m1 h)).A (inv s (m1 h) (ih s h))
      --> W' : ℝ;  h1 : HasDerivWithinAt (calib μ fun x => L) W' (Ici s) s
      --> h2 : W' ≤ (1 - rexp (-L)) * om s (rexp (-L)) (bb z) - (1 - rexp (-L) * Om s (rexp (-L)) (bb z)) * 0
      exact ⟨_, h1.sub ((hasDerivAt_Om ..).hasDerivWithinAt.const_mul _), by linarith⟩
    --> this : calib μ (fun x => L) t - (1 - rexp (-L)) * Om t (rexp (-L)) (bb z) ≤ calib μ (fun x => L) 0 - (1 - rexp (-L)) * Om 0 (rexp (-L)) (bb z)
    have e : calib μ (fun _ => L) 0 = eps - L := by simp [calib, Th, Ifun_zero, zetaP]; /-> ⊢ eps + Rp μ 0 - L - Rp μ 0 = eps - L -/ ring
    --> e : calib μ (fun x => L) 0 = eps - L
    simp only [e, Om_zero] at this
    --> this : calib μ (fun x => L) t - (1 - rexp (-L)) * Om t (rexp (-L)) (bb z) ≤ eps - L - (1 - rexp (-L)) * 0
    linarith [mul_le_of_le_one_right (sub_nonneg.2 F1) ((Om_le_Om hs box ht).trans hO)]
  --> ⊢ zetaU μ t < z
  · have := le_of_deriv_right (f := fun t => zetaU μ t - t * L) ht.1
      (cont_zetaU.sub (by fun_prop)) fun s h =>
      ⟨_, deriv_zetaU.sub (hasDerivAt_mul_const L).hasDerivWithinAt, by
        --> s : ℝ;  h : s ∈ Ico 0 t  ⊢ 1 - Fm μ s - L ≤ 0
        linarith [le_Fm hs hμ (m2 h) (inv s (m1 h) (ih s h)) (box.mono_t (m1 h)).A,
          add_one_le_exp (-L)]⟩
    --> this : zetaU μ t - t * L ≤ zetaU μ 0 - 0 * L
    have e : zetaU μ 0 = eps + Rp μ 0 := by simp [zetaU, prim]
    linarith [mul_le_mul_of_nonneg_left ht.2 L0]

theorem stepM {L z : ℝ → ℝ} (ha : 0 ≤ a) (hb : b < lam) (hL : Differentiable ℝ L)
    (hz : Differentiable ℝ z) (h0 : InvM μ a (L a) (z a))
    (hA : ∀ t ∈ Icc a b, t * exp (-L t) < 3 / 2) (hB : ∀ t ∈ Icc a b, t * bb (z t) < 5 / 8)
    (mono : ∀ t ∈ Icc a b, 0 < deriv L t)
    (oL : ∀ t ∈ Icc a b, (1 - exp (-L t)) * om t (exp (-L t)) (bb (z t))
      - (1 - exp (-L t) * Om t (exp (-L t)) (bb (z t))) * deriv L t < 0)
    (oz : ∀ t ∈ Icc a b, 1 - exp (-L t) - deriv z t < 0) :
    ∀ t ∈ Icc a b, InvM μ t (L t) (z t) := by
  have m2 {s} (h : s ∈ Icc a b) : s ∈ Ico 0 lam := ⟨ha.trans h.1, h.2.trans_lt hb⟩
  have inv (t) (ht : t ∈ Icc a b) (h : calib μ L t < 0 ∧ zetaU μ t < z t) :
      InvM μ t (L t) (z t) := by
    refine invM_of hs hμ (m2 ht) (hA t ht).le ?_ h.1 h.2
    --> ⊢ rexp (-L t) * Om t (rexp (-L t)) (bb (z t)) ≤ 1
    have ha' : a ∈ Icc a b := ⟨le_rfl, ht.1.trans ht.2⟩
    have h1 := ge_of_deriv ht.1 (fun x => (hL x).hasDerivAt)
      fun x hx => (mono x ⟨hx.1, hx.2.trans ht.2⟩).le
    --> h1 : L a ≤ L t
    have h2 : exp (-L t) ≤ 1 := (exp_le_exp.2 (neg_le_neg h1)).trans
      ((le_Fm hs hμ (m2 ha') h0 (hA a ha').le).trans tailP_le_one)
    have h3 := om_pos hs
      ⟨(m2 ht).1, exp_nonneg _, (bb_pos (z t)).le, (hA t ht).le, by linarith [hB t ht]⟩
    --> h3 : 0 < om t (rexp (-L t)) (bb (z t))
    by_contra! h4
    --> h4 : 1 < rexp (-L t) * Om t (rexp (-L t)) (bb (z t))  ⊢ False
    linarith [oL t ht, mul_nonneg (sub_nonneg.2 h2) h3.le, mul_pos (sub_pos.2 h4) (mono t ht)]
  suffices ∀ t ∈ Icc a b, calib μ L t < 0 ∧ zetaU μ t < z t from fun t ht => inv t ht (this t ht)
  refine real_induction (fun t ht ih => ?_) fun t _ h =>
    (eventually_lt_right (cont_calib hL.continuous) continuous_const h.1).and
      (eventually_lt_right cont_zetaU hz.continuous h.2)
  --> t : ℝ;  ht : t ∈ Icc a b;  ih : ∀ s ∈ Ico a t, calib μ L s < 0 ∧ zetaU μ s < z s
  have m1 {s} (h : s ∈ Ico a t) : s ∈ Icc a b := ⟨h.1, h.2.le.trans ht.2⟩
  constructor
  --> ⊢ calib μ L t < 0
  · refine (le_of_deriv_right ht.1 (cont_calib hL.continuous) fun s h => ?_).trans_lt
      (sub_neg.2 (h0.1 _ le_rfl))
    --> s : ℝ;  h : s ∈ Ico a t  ⊢ ∃ f', HasDerivWithinAt (calib μ L) f' (Ici s) s ∧ f' ≤ 0
    obtain ⟨W', h1, h2⟩ := deriv_calib hs hμ (m2 (m1 h)) (hL s).hasDerivAt (mono s (m1 h)).le
      (hA s (m1 h)).le (inv s (m1 h) (ih s h))
    --> W' : ℝ;  h1 : HasDerivWithinAt (calib μ L) W' (Ici s) s
    --> h2 : W' ≤ (1 - rexp (-L s)) * om s (rexp (-L s)) (bb (z s)) - (1 - rexp (-L s) * Om s (rexp (-L s)) (bb (z s))) * deriv L s
    exact ⟨W', h1, h2.trans (oL s (m1 h)).le⟩
  --> ⊢ zetaU μ t < z t
  · have := le_of_deriv_right (f := fun t => zetaU μ t - z t) ht.1
      (cont_zetaU.sub hz.continuous) fun s h =>
      ⟨_, deriv_zetaU.sub (hz s).hasDerivAt.hasDerivWithinAt, by
        --> s : ℝ;  h : s ∈ Ico a t  ⊢ 1 - Fm μ s - deriv z s ≤ 0
        linarith [le_Fm hs hμ (m2 (m1 h)) (inv s (m1 h) (ih s h)) (hA s (m1 h)).le, oz s (m1 h)]⟩
    --> this : zetaU μ t - z t ≤ zetaU μ a - z a
    linarith [h0.2]

end

end St.Cmp

end

section -- St.Compare.Sound



/-! # What a valid certificate proves -/

namespace St.Cmp

open Real Set Filter Topology MeasureTheory

variable {μ : Measure KS} [IsProbabilityMeasure μ] {c : Cert} {σ a t : ℝ} {i j : ℕ}

theorem T_mono (hc : c.Valid σ a) (h : i ≤ j) (hj : j ≤ c.n) : c.T i ≤ c.T j := by
  induction j, h using Nat.le_induction with
  --> hj : i ≤ c.n  ⊢ c.T i ≤ c.T i
  | base => rfl
  --> ih : j ≤ c.n → c.T i ≤ c.T j;  hj : j + 1 ≤ c.n  ⊢ c.T i ≤ c.T (j + 1)
  | succ j _ ih => exact (ih (by omega)).trans (hc.T_lt j hj).le

theorem T_mem (hc : c.Valid σ a) (hi : i ≤ c.n) : c.T i ∈ Icc 0 lam :=
  ⟨hc.T_zero ▸ T_mono hc i.zero_le hi, hc.T_last ▸ T_mono hc hi le_rfl⟩

theorem mem_of_piece (hc : c.Valid σ a) (hi : i < c.n) (ht : t ∈ Ico (c.T i) (c.T (i + 1))) :
    t ∈ Ico 0 lam := ⟨(T_mem hc hi.le).1.trans ht.1, ht.2.trans_le (T_mem hc hi).2⟩

theorem T_lt_lam (hc : c.Valid σ a) (hi : i < c.n) : c.T i < lam :=
  (hc.T_lt i hi).trans_le (T_mem hc hi).2

theorem backward (hc : c.Valid σ a) {f : KS → ℝ} (hf : Continuous f)
    (h : ∀ i < c.n, ∀ t ∈ Ico (c.T i) (c.T (i + 1)),
      0 < σ * (Th t (c.L i t) (c.xi i t) - ∫ u in t..lam, tailP μ f u) →
      0 ≤ σ * (hfun t (exp (-c.L i t)) (bb (c.xi i t)) - tailP μ f t)) {i : ℕ} (hi : i < c.n) :
    ∀ t ∈ Icc (c.T i) (c.T (i + 1)), 0 < σ * (c.R i t - ∫ u in t..lam, tailP μ f u) := by
  intro t ht
  --> t : ℝ;  ht : t ∈ Icc (c.T i) (c.T (i + 1))
  refine pos_of_deriv_right (f := fun t => σ * (c.R i t - ∫ u in t..lam, tailP μ f u)) ht.2
    (((hc.diff_R i hi).continuous.sub cont_rest).const_mul σ)
    (fun x => ((hc.diff_R i hi x).hasDerivAt.hasDerivWithinAt.fun_sub (deriv_rest hf)).const_mul σ)
    (fun x hx h1 => ?_) ?_
  --> x : ℝ;  hx : x ∈ Ico t (c.T (i + 1));  h1 : 0 < σ * (c.R i x - ∫ (u : ℝ) in x..lam, tailP μ f u)
  --> ⊢ σ * (deriv (c.R i) x - -tailP μ f x) ≤ 0
  · have m : x ∈ Ico (c.T i) (c.T (i + 1)) := ⟨ht.1.trans hx.1, hx.2⟩
    linarith [h i hi x m (by linarith [hc.alg_R i hi x (Ico_subset_Icc_self m)]),
      hc.ode_R i hi x (Ico_subset_Icc_self m)]
  --> ⊢ 0 < σ * (c.R i (c.T (i + 1)) - ∫ (u : ℝ) in c.T (i + 1)..lam, tailP μ f u)
  · by_cases hn : i + 1 < c.n
    --> hn : i + 1 < c.n
    · linarith [backward hc hf h hn _ ⟨le_rfl, (hc.T_lt _ hn).le⟩, hc.join_R i hn]
    --> hn : ¬i + 1 < c.n
    · have e : c.n = i + 1 := by omega
      simpa [e, e ▸ hc.T_last] using hc.last_R
termination_by c.n - i

theorem integral_pieces (hc : c.Valid σ a) {f : ℝ → ℝ} {g : ℕ → ℝ → ℝ}
    (hf : AntitoneOn f (Icc 0 lam)) (hg : ∀ i < c.n, Continuous (g i))
    (h : ∀ i < c.n, ∀ t ∈ Ico (c.T i) (c.T (i + 1)), σ * f t ≤ σ * g i t) :
    σ * ∫ t in (0 : ℝ)..lam, f t ≤
      σ * ∑ i ∈ Finset.range c.n, ∫ t in c.T i..c.T (i + 1), g i t := by
  have int (i) (hi : i < c.n) : IntervalIntegrable f volume (c.T i) (c.T (i + 1)) :=
    (hf.mono (uIcc_subset_Icc (T_mem hc hi.le) (T_mem hc hi))).intervalIntegrable
  rw [← hc.T_zero, ← hc.T_last, ← intervalIntegral.sum_integral_adjacent_intervals int,
    Finset.mul_sum, Finset.mul_sum]
  --> ⊢ ∑ i ∈ Finset.range c.n, σ * ∫ (x : ℝ) in c.T i..c.T (i + 1), f x ≤ ∑ i ∈ Finset.range c.n, σ * …
  refine Finset.sum_le_sum fun i hi => ?_
  --> i : ℕ;  hi : i ∈ Finset.range c.n
  --> ⊢ σ * ∫ (x : ℝ) in c.T i..c.T (i + 1), f x ≤ σ * ∫ (t : ℝ) in c.T i..c.T (i + 1), g i t
  rw [Finset.mem_range] at hi
  --> hi : i < c.n
  simp only [← intervalIntegral.integral_const_mul]
  --> ⊢ ∫ (x : ℝ) in c.T i..c.T (i + 1), σ * f x ≤ ∫ (x : ℝ) in c.T i..c.T (i + 1), σ * g i x
  exact intervalIntegral.integral_mono_on_of_le_Ioo (hc.T_lt i hi).le ((int i hi).const_mul σ)
    (((hg i hi).const_mul σ).intervalIntegrable _ _) fun t ht => h i hi t (Ioo_subset_Ico_self ht)

theorem Rm_antitoneOn : AntitoneOn (Rm μ) (Icc 0 lam) := fun _ _ _ ht h =>
  intervalIntegral.integral_mono_interval h ht.2 le_rfl (.of_forall fun _ => tailP_nonneg)
    tailP_intervalIntegrable

theorem integrable_conv {H : ℝ → ℝ} (h : Dens H) :
    IntervalIntegrable (fun u => H u * H (t - u)) volume 0 t :=
  Dens.intervalIntegrable ⟨h.meas.mul (h.meas.comp (measurable_const_sub t)),
    fun _ => mul_nonneg (h.nonneg _) (h.nonneg _),
    fun _ => mul_le_one₀ (h.le_one _) (h.nonneg _) (h.le_one _)⟩ _ _

theorem integrable_conv_hfun {F b : ℝ} :
    IntervalIntegrable (fun u => hfun u F b * hfun (t - u) F b) volume 0 t :=
  Continuous.intervalIntegrable (by unfold hfun; fun_prop) _ _

theorem cont_J (hc : c.Valid σ a) (i) (hi : i < c.n) : Continuous fun t =>
    exp (-c.L i t) * c.R i t + Cfun t (exp (-c.L i t)) (bb (c.xi i t)) / 2 :=
  have h := (hc.diff_L i hi).continuous.neg.rexp
  (h.mul (hc.diff_R i hi).continuous).add
    ((cont_Cfun continuous_id h (cont_bb.comp (hc.cont_xi i hi))).div_const 2)

variable (hs : Signs) (hμ : step μ = μ)
include hs hμ

theorem forwardP (hc : c.Valid 1 a) (ha : a ≤ Rm μ 0) (hi : i < c.n) :
    ∀ t ∈ Icc (c.T i) (c.T (i + 1)), t < lam → InvP μ t (c.L i t) (c.z i t) := by
  induction i with
  | zero =>
    --> hi : 0 < c.n  ⊢ ∀ t ∈ Icc (c.T 0) (c.T (0 + 1)), t < lam → InvP μ t (c.L 0 t) (c.z 0 t)
    intro t ht _
    --> t : ℝ;  ht : t ∈ Icc (c.T 0) (c.T (0 + 1));  a✝ : t < lam
    rw [hc.const_L, hc.const_z]
    --> ⊢ InvP μ t (c.L 0 0) (c.z 0 0)
    have h1 : c.L 0 0 ≤ 0 := by linarith [hc.start_L]
    have h2 : 0 ≤ ∫ u in (0 : ℝ)..t, (1 - Fp μ u) :=
      intervalIntegral.integral_nonneg (hc.T_zero ▸ ht.1) fun _ _ => sub_nonneg.2 tailP_le_one
    refine ⟨tailP_le_one.trans (one_le_exp (by linarith)), ?_⟩
    --> ⊢ c.z 0 0 < zetaM μ t
    unfold zetaM
    --> ⊢ c.z 0 0 < Rm μ 0 + ∫ (u : ℝ) in 0..t, 1 - Fp μ u
    linarith [hc.start_z, mul_nonpos_of_nonpos_of_nonneg h1 (T_mem (i := 1) hc hi).1]
  | succ i ih =>
    --> ih : i < c.n → ∀ t ∈ Icc (c.T i) (c.T (i + 1)), t < lam → InvP μ t (c.L i t) (c.z i t)
    --> hi : i + 1 < c.n
    --> ⊢ ∀ t ∈ Icc (c.T (i + 1)) (c.T (i + 1 + 1)), t < lam → InvP μ t (c.L (i + 1) t) (c.z (i + 1) t)
    intro t ht hl
    --> t : ℝ;  ht : t ∈ Icc (c.T (i + 1)) (c.T (i + 1 + 1));  hl : t < lam
    have h := ih (by omega) _ ⟨(hc.T_lt i (by omega)).le, le_rfl⟩ (T_lt_lam hc hi)
    --> h : InvP μ (c.T (i + 1)) (c.L i (c.T (i + 1))) (c.z i (c.T (i + 1)))
    have m : Icc (c.T (i + 1)) t ⊆ _ := Icc_subset_Icc_right ht.2
    --> m : Icc (c.T (i + 1)) t ⊆ Icc (c.T (i + 1)) (c.T (i + 1 + 1))
    exact stepP hs hμ (T_mem hc hi.le).1 hl (hc.diff_L _ hi) (hc.diff_z _ hi)
      ⟨h.1.trans (exp_le_exp.2 (by linarith [hc.join_L i hi])), by linarith [h.2, hc.join_z i hi]⟩
      (fun s h => hc.box_L _ hi s (m h)) (fun s h => hc.box_z _ hi s (m h))
      (fun s h => by linarith [hc.ode_L _ hi i.succ_pos s (m h)])
      (fun s h => by linarith [hc.ode_z _ hi i.succ_pos s (m h)]) t ⟨ht.1, le_rfl⟩

theorem forwardM (hc : c.Valid (-1) a) (ha : Rp μ 0 ≤ a) (hi : i < c.n) :
    ∀ t ∈ Icc (c.T i) (c.T (i + 1)), t < lam → InvM μ t (c.L i t) (c.z i t) := by
  induction i with
  | zero =>
    --> hi : 0 < c.n  ⊢ ∀ t ∈ Icc (c.T 0) (c.T (0 + 1)), t < lam → InvM μ t (c.L 0 t) (c.z 0 t)
    intro t ht _
    --> t : ℝ;  ht : t ∈ Icc (c.T 0) (c.T (0 + 1));  a✝ : t < lam
    have h1 := hc.box_L 0 hi (c.T 1) ⟨(hc.T_lt 0 hi).le, le_rfl⟩
    --> h1 : c.T 1 * rexp (-c.L 0 (c.T 1)) < 3 / 2
    have h2 := hc.box_z 0 hi (c.T 1) ⟨(hc.T_lt 0 hi).le, le_rfl⟩
    --> h2 : c.T 1 * bb (c.z 0 (c.T 1)) < 5 / 8
    rw [hc.const_L] at h1 ⊢
    --> h1 : c.T 1 * rexp (-c.L 0 0) < 3 / 2  ⊢ InvM μ t (c.L 0 0) (c.z 0 t)
    rw [hc.const_z] at h2 ⊢
    --> h2 : c.T 1 * bb (c.z 0 0) < 5 / 8  ⊢ InvM μ t (c.L 0 0) (c.z 0 0)
    exact startM hs hμ (T_mem (i := 1) hc hi).1 (T_lt_lam hc hc.two_le) (by linarith [hc.start_L])
      (by linarith [hc.start_z]) h1.le h2.le (by linarith [hc.start_Om]) t (hc.T_zero ▸ ht)
  | succ i ih =>
    --> ih : i < c.n → ∀ t ∈ Icc (c.T i) (c.T (i + 1)), t < lam → InvM μ t (c.L i t) (c.z i t)
    --> hi : i + 1 < c.n
    --> ⊢ ∀ t ∈ Icc (c.T (i + 1)) (c.T (i + 1 + 1)), t < lam → InvM μ t (c.L (i + 1) t) (c.z (i + 1) t)
    intro t ht hl
    --> t : ℝ;  ht : t ∈ Icc (c.T (i + 1)) (c.T (i + 1 + 1));  hl : t < lam
    have h := ih (by omega) _ ⟨(hc.T_lt i (by omega)).le, le_rfl⟩ (T_lt_lam hc hi)
    --> h : InvM μ (c.T (i + 1)) (c.L i (c.T (i + 1))) (c.z i (c.T (i + 1)))
    have m : Icc (c.T (i + 1)) t ⊆ _ := Icc_subset_Icc_right ht.2
    --> m : Icc (c.T (i + 1)) t ⊆ Icc (c.T (i + 1)) (c.T (i + 1 + 1))
    exact stepM hs hμ (T_mem hc hi.le).1 hl (hc.diff_L _ hi) (hc.diff_z _ hi)
      ⟨fun L' hL => h.1 L' (by linarith [hc.join_L i hi]), by linarith [h.2, hc.join_z i hi]⟩
      (fun s h => hc.box_L _ hi s (m h)) (fun s h => hc.box_z _ hi s (m h))
      (fun s h => hc.mono_L _ hi i.succ_pos s (m h))
      (fun s h => by linarith [hc.ode_L _ hi i.succ_pos s (m h)])
      (fun s h => by linarith [hc.ode_z _ hi i.succ_pos s (m h)]) t ⟨ht.1, le_rfl⟩

theorem certP (hc : c.Valid 1 a) (ha : a ≤ Rm μ 0) :
    Rp μ 0 ≤ c.R0 ∧ ∫ t in (0 : ℝ)..lam, Fp μ t ≤ c.intF ∧ ∫ t in (0 : ℝ)..lam, Rm μ t ≤ c.intR ∧
      ∫ t in (0 : ℝ)..lam, Jm μ t ≤ c.intJ := by
  have hF (i) (hi : i < c.n) (t) (ht : t ∈ Ico (c.T i) (c.T (i + 1))) : Fp μ t ≤ exp (-c.L i t) :=
    (forwardP hs hμ hc ha hi t (Ico_subset_Icc_self ht) (mem_of_piece hc hi ht).2).1
  have hR (i) (hi : i < c.n) (t) (ht : t ∈ Ico (c.T i) (c.T (i + 1))) : Rp μ t ≤ c.R i t := by
    have := backward (μ := μ) hc KS.continuous_xp (fun i hi t ht h => ?_) hi t
      (Ico_subset_Icc_self ht)
    --> this : 0 < 1 * (c.R i t - ∫ (u : ℝ) in t..lam, tailP μ KS.xp u)
    · unfold Rp; /-> ⊢ ∫ (u : ℝ) in t..lam, Xp μ u ≤ c.R i t -/ linarith
    --> hi✝ : i✝ < c.n;  ht✝ : t✝ ∈ Ico (c.T i✝) (c.T (i✝ + 1))
    --> h : 0 < 1 * (Th t (c.L i t) (c.xi i t) - ∫ (u : ℝ) in t..lam, tailP μ KS.xp u)
    --> ⊢ 0 ≤ 1 * (hfun t (rexp (-c.L i t)) (bb (c.xi i t)) - tailP μ KS.xp t)
    have m := mem_of_piece hc hi ht
    --> m : t ∈ Ico 0 lam
    have m' := Ico_subset_Icc_self ht
    --> m' : t ∈ Icc (c.T i) (c.T (i + 1))
    have := volt_le (z := c.xi i t) hs dens_Hp tailP_nonneg (Rp_nonneg m.2.le) (Hp_le hμ m)
      (hc.box_L i hi t m').le (by linarith [hc.box_xi i hi t m']) (hF i hi t ht)
      (by unfold Rp; linarith) t ⟨m.1, le_rfl⟩
    --> this : Hp μ t t ≤ hfun t (rexp (-c.L i t)) (bb (c.xi i t))
    rw [Hp_of_le le_rfl] at this
    --> this : Xp μ t ≤ hfun t (rexp (-c.L i t)) (bb (c.xi i t))
    linarith
  have hR' (i hi t ht) := (Rm_le_Rp (mem_of_piece hc hi ht).2.le).trans (hR i hi t ht)
  --> hR' : ∀ i < c.n, ∀ t ∈ Ico (c.T i) (c.T (i + 1)), Rm μ t ≤ c.R i t
  have n0 : 0 < c.n := by linarith [hc.two_le]
  refine ⟨hR 0 n0 0 ⟨hc.T_zero.le, hc.T_zero ▸ hc.T_lt 0 n0⟩, ?_, ?_, ?_⟩ <;>
    refine le_of_mul_le_mul_left (integral_pieces hc ?_ ?_ fun i hi t ht =>
      mul_le_mul_of_nonneg_left ?_ zero_le_one) one_pos
  --> ⊢ AntitoneOn (Fp μ) (Icc 0 lam)
  · exact tailP_antitone.antitoneOn _
  --> ⊢ ∀ i < c.n, Continuous fun t => rexp (-c.L i t)
  · exact fun i hi => (hc.diff_L i hi).continuous.neg.rexp
  --> i : ℕ;  hi : i < c.n;  t : ℝ;  ht : t ∈ Ico (c.T i) (c.T (i + 1))  ⊢ Fp μ t ≤ rexp (-c.L i t)
  · exact hF i hi t ht
  --> ⊢ AntitoneOn (Rm μ) (Icc 0 lam)
  · exact Rm_antitoneOn
  --> ⊢ ∀ i < c.n, Continuous (c.R i)
  · exact fun i hi => (hc.diff_R i hi).continuous
  --> i : ℕ;  hi : i < c.n;  t : ℝ;  ht : t ∈ Ico (c.T i) (c.T (i + 1))  ⊢ Rm μ t ≤ c.R i t
  · exact hR' i hi t ht
  --> ⊢ AntitoneOn (Jm μ) (Icc 0 lam)
  · exact En.Jm_antitoneOn μ
  --> ⊢ ∀ i < c.n, Continuous fun t => rexp (-c.L i t) * c.R i t + Cfun t (rexp (-c.L i t)) (bb (c.xi i t)) / 2
  · exact cont_J hc
  --> i : ℕ;  hi : i < c.n;  t : ℝ;  ht : t ∈ Ico (c.T i) (c.T (i + 1))
  --> ⊢ Jm μ t ≤ rexp (-c.L i t) * c.R i t + Cfun t (rexp (-c.L i t)) (bb (c.xi i t)) / 2
  have m := mem_of_piece hc hi ht
  --> m : t ∈ Ico 0 lam
  have m' := Ico_subset_Icc_self ht
  --> m' : t ∈ Icc (c.T i) (c.T (i + 1))
  have h1 := (tailP_mono KS.Mm_le_Mp).trans (hF i hi t ht)
  --> h1 : tailP μ KS.Mm t ≤ rexp (-c.L i t)
  have h2 := volt_le (z := c.xi i t) hs dens_Hm tailP_nonneg (Rm_nonneg m.2.le)
    (fun u hu => (Hm_eq hμ m u hu).le) (hc.box_L i hi t m').le (by linarith [hc.box_xi i hi t m'])
    h1 (by linarith [hR' i hi t ht, hc.alg_R i hi t m'])
  --> h2 : ∀ u ∈ Icc 0 t, Hm μ t u ≤ hfun u (rexp (-c.L i t)) (bb (c.xi i t))
  rw [← hfun_conv m.1]
  --> ⊢ Jm μ t ≤ rexp (-c.L i t) * c.R i t + (∫ (v : ℝ) in 0..t, hfun v (rexp (-c.L i t)) (bb (c.xi i t)) * hfun (t - v) (rexp (-c.L i t)) (bb (c.xi i t))) / 2
  refine add_le_add (mul_le_mul h1 (hR' i hi t ht) (Rm_nonneg m.2.le) (exp_nonneg _))
    (div_le_div_of_nonneg_right (intervalIntegral.integral_mono_on m.1 (integrable_conv dens_Hm)
      integrable_conv_hfun fun u hu => ?_) two_pos.le)
  --> u : ℝ;  hu : u ∈ Icc 0 t
  --> ⊢ Hm μ t u * Hm μ t (t - u) ≤ hfun u (rexp (-c.L i t)) (bb (c.xi i t)) * hfun (t - u) (rexp (-c.L i t)) (bb (c.xi i t))
  exact mul_le_mul (h2 u hu) (h2 _ ⟨by linarith [hu.2], by linarith [hu.1]⟩) (dens_Hm.nonneg _)
    ((dens_Hm.nonneg _).trans (h2 u hu))

theorem certM (hc : c.Valid (-1) a) (ha : Rp μ 0 ≤ a) :
    c.R0 ≤ Rm μ 0 ∧ c.intF ≤ ∫ t in (0 : ℝ)..lam, Fm μ t ∧ c.intR ≤ ∫ t in (0 : ℝ)..lam, Rm μ t ∧
      c.intJ ≤ ∫ t in (0 : ℝ)..lam, Jm μ t := by
  have hF (i) (hi : i < c.n) (t) (ht : t ∈ Ico (c.T i) (c.T (i + 1))) : exp (-c.L i t) ≤ Fm μ t :=
    le_Fm hs hμ (mem_of_piece hc hi ht)
      (forwardM hs hμ hc ha hi t (Ico_subset_Icc_self ht) (mem_of_piece hc hi ht).2)
      (hc.box_L i hi t (Ico_subset_Icc_self ht)).le
  have hH (i) (hi : i < c.n) (t) (ht : t ∈ Ico (c.T i) (c.T (i + 1))) :=
    have m := mem_of_piece hc hi ht
    have m' := Ico_subset_Icc_self ht
    volt_ge (z := c.xi i t) hs dens_Hm (Rm_nonneg m.2.le) (fun u hu => (Hm_eq hμ m u hu).ge)
      (hc.box_L i hi t m').le (by linarith [hc.box_xi i hi t m']) (hF i hi t ht)
  --> hH : ∀ i < c.n, ∀ t ∈ Ico (c.T i) (c.T (i + 1)), Th t (c.L i t) (c.xi i t) ≤ Rm μ t → ∀ u ∈ Icc 0 t, hfun u (rexp (-c.L i t)) (bb (c.xi i t)) ≤ Hm μ t u
  have hR (i) (hi : i < c.n) (t) (ht : t ∈ Ico (c.T i) (c.T (i + 1))) : c.R i t ≤ Rm μ t := by
    have := backward (μ := μ) hc KS.continuous_xm (fun i hi t ht h => ?_) hi t
      (Ico_subset_Icc_self ht)
    --> this : 0 < -1 * (c.R i t - ∫ (u : ℝ) in t..lam, tailP μ KS.xm u)
    · unfold Rm; /-> ⊢ c.R i t ≤ ∫ (u : ℝ) in t..lam, Xm μ u -/ linarith
    --> hi✝ : i✝ < c.n;  ht✝ : t✝ ∈ Ico (c.T i✝) (c.T (i✝ + 1))
    --> h : 0 < -1 * (Th t (c.L i t) (c.xi i t) - ∫ (u : ℝ) in t..lam, tailP μ KS.xm u)
    --> ⊢ 0 ≤ -1 * (hfun t (rexp (-c.L i t)) (bb (c.xi i t)) - tailP μ KS.xm t)
    have := hH i hi t ht (by unfold Rm; linarith) t ⟨(mem_of_piece hc hi ht).1, le_rfl⟩
    --> this : hfun t (rexp (-c.L i t)) (bb (c.xi i t)) ≤ Hm μ t t
    rw [Hm_of_le le_rfl] at this
    --> this : hfun t (rexp (-c.L i t)) (bb (c.xi i t)) ≤ Xm μ t
    linarith
  have n0 : 0 < c.n := by linarith [hc.two_le]
  refine ⟨hR 0 n0 0 ⟨hc.T_zero.le, hc.T_zero ▸ hc.T_lt 0 n0⟩, ?_, ?_, ?_⟩ <;>
    refine (mul_le_mul_left_of_neg neg_one_lt_zero).1 (integral_pieces hc ?_ ?_ fun i hi t ht =>
      (mul_le_mul_left_of_neg neg_one_lt_zero).2 ?_)
  --> ⊢ AntitoneOn (Fm μ) (Icc 0 lam)
  · exact tailP_antitone.antitoneOn _
  --> ⊢ ∀ i < c.n, Continuous fun t => rexp (-c.L i t)
  · exact fun i hi => (hc.diff_L i hi).continuous.neg.rexp
  --> i : ℕ;  hi : i < c.n;  t : ℝ;  ht : t ∈ Ico (c.T i) (c.T (i + 1))  ⊢ rexp (-c.L i t) ≤ Fm μ t
  · exact hF i hi t ht
  --> ⊢ AntitoneOn (Rm μ) (Icc 0 lam)
  · exact Rm_antitoneOn
  --> ⊢ ∀ i < c.n, Continuous (c.R i)
  · exact fun i hi => (hc.diff_R i hi).continuous
  --> i : ℕ;  hi : i < c.n;  t : ℝ;  ht : t ∈ Ico (c.T i) (c.T (i + 1))  ⊢ c.R i t ≤ Rm μ t
  · exact hR i hi t ht
  --> ⊢ AntitoneOn (Jm μ) (Icc 0 lam)
  · exact En.Jm_antitoneOn μ
  --> ⊢ ∀ i < c.n, Continuous fun t => rexp (-c.L i t) * c.R i t + Cfun t (rexp (-c.L i t)) (bb (c.xi i t)) / 2
  · exact cont_J hc
  --> i : ℕ;  hi : i < c.n;  t : ℝ;  ht : t ∈ Ico (c.T i) (c.T (i + 1))
  --> ⊢ rexp (-c.L i t) * c.R i t + Cfun t (rexp (-c.L i t)) (bb (c.xi i t)) / 2 ≤ Jm μ t
  have m := mem_of_piece hc hi ht
  --> m : t ∈ Ico 0 lam
  have m' := Ico_subset_Icc_self ht
  --> m' : t ∈ Icc (c.T i) (c.T (i + 1))
  have h2 := hH i hi t ht (by linarith [hR i hi t ht, hc.alg_R i hi t m'])
  --> h2 : ∀ u ∈ Icc 0 t, hfun u (rexp (-c.L i t)) (bb (c.xi i t)) ≤ Hm μ t u
  have box : Box t (exp (-c.L i t)) (bb (c.xi i t)) :=
    ⟨m.1, exp_nonneg _, (bb_pos _).le, (hc.box_L i hi t m').le, by linarith [hc.box_xi i hi t m']⟩
  have h3 : bb (c.xi i t) ≤ exp (-c.L i t) := by
    rw [show -c.L i t = (c.xi i t - c.L i t) + -c.xi i t by ring, exp_add, bb]
    --> ⊢ 3 / 4 * rexp (-c.xi i t) ≤ rexp (c.xi i t - c.L i t) * rexp (-c.xi i t)
    gcongr
    --> ⊢ 3 / 4 ≤ rexp (c.xi i t - c.L i t)
    linarith [add_one_le_exp (c.xi i t - c.L i t), hc.L_xi i hi t m']
  have h4 (u) (hu : u ∈ Icc 0 t) := hfun_nonneg hs hu.1 box.b0 h3 (box.mono_t hu).A (box.mono_t hu).B
  --> h4 : ∀ u ∈ Icc 0 t, 0 ≤ hfun u (rexp (-c.L i t)) (bb (c.xi i t))
  rw [← hfun_conv m.1]
  --> ⊢ rexp (-c.L i t) * c.R i t + (∫ (v : ℝ) in 0..t, hfun v (rexp (-c.L i t)) (bb (c.xi i t)) * hfun (t - v) (rexp (-c.L i t)) (bb (c.xi i t))) / 2 ≤ Jm μ t
  refine add_le_add (mul_le_mul_of_nonneg (hF i hi t ht) (hR i hi t ht) box.F0 (Rm_nonneg m.2.le))
    (div_le_div_of_nonneg_right (intervalIntegral.integral_mono_on m.1 integrable_conv_hfun
      (integrable_conv dens_Hm) fun u hu => ?_) two_pos.le)
  --> u : ℝ;  hu : u ∈ Icc 0 t
  --> ⊢ hfun u (rexp (-c.L i t)) (bb (c.xi i t)) * hfun (t - u) (rexp (-c.L i t)) (bb (c.xi i t)) ≤ Hm μ t u * Hm μ t (t - u)
  have hu' : t - u ∈ Icc 0 t := ⟨by linarith [hu.2], by linarith [hu.1]⟩
  exact mul_le_mul (h2 u hu) (h2 _ hu') (h4 _ hu') (dens_Hm.nonneg _)

theorem reach_sound (h : Reach σ a) : σ = 1 ∧ a ≤ Rm μ 0 ∨ σ = -1 ∧ Rp μ 0 ≤ a := by
  induction h with
  | base =>
    --> ⊢ -1 = 1 ∧ lam ≤ Rm μ 0 ∨ -1 = -1 ∧ Rp μ 0 ≤ lam
    refine .inr ⟨rfl, (intervalIntegral.integral_mono lam_pos.le tailP_intervalIntegrable
      intervalIntegrable_const fun _ => tailP_le_one).trans (by simp)⟩
  | next _ hc ih =>
    --> c✝ : Cert;  a✝ : Reach σ✝ a✝¹;  hc : c✝.Valid σ✝ a✝¹
    --> ih : σ✝ = 1 ∧ a✝¹ ≤ Rm μ 0 ∨ σ✝ = -1 ∧ Rp μ 0 ≤ a✝¹
    --> ⊢ -σ✝ = 1 ∧ c✝.R0 ≤ Rm μ 0 ∨ -σ✝ = -1 ∧ Rp μ 0 ≤ c✝.R0
    rcases ih with ⟨rfl, ha⟩ | ⟨rfl, ha⟩
    --> ha : a✝¹ ≤ Rm μ 0;  a✝ : Reach 1 a✝¹;  hc : c✝.Valid 1 a✝¹
    --> ⊢ -1 = 1 ∧ c✝.R0 ≤ Rm μ 0 ∨ -1 = -1 ∧ Rp μ 0 ≤ c✝.R0
    · exact .inr ⟨rfl, (certP hs hμ hc ha).1⟩
    --> ha : Rp μ 0 ≤ a✝¹;  a✝ : Reach (-1) a✝¹;  hc : c✝.Valid (-1) a✝¹
    --> ⊢ - -1 = 1 ∧ c✝.R0 ≤ Rm μ 0 ∨ - -1 = -1 ∧ Rp μ 0 ≤ c✝.R0
    · exact .inl ⟨neg_neg 1, (certM hs hμ hc ha).1⟩

end St.Cmp

end

section -- St.Compare


/-! # Interface: certificates are sound (owner: lead) -/

namespace St

open MeasureTheory

theorem encloses_sound (hs : Signs) {lo hi : ℝ} (h : Encloses lo hi) {μ : Measure KS}
    [IsProbabilityMeasure μ] (hμ : step μ = μ) :
    lo ≤ energy μ - lam * ((∫ t in (0 : ℝ)..lam, Fp μ t) - ∫ t in (0 : ℝ)..lam, Fm μ t)
      - 2 / 10 ^ 22 ∧
    energy μ + lam * (Rp μ 0 - Rm μ 0) + 2 / 10 ^ 22 ≤ hi := by
  obtain ⟨p, m, a, b, ha, hp, hb, hm, h0, hlo, hhi⟩ := h
  --> p m : Cert;  a b : ℝ;  ha : Reach 1 a;  hp : p.Valid 1 a;  hb : Reach (-1) b;  hm : m.Valid (-1) b
  --> h0 : 0 ≤ m.R0;  hlo : lo ≤ m.R0 ^ 2 / 2 + m.intR - p.intJ - lam * (p.intF - m.intF) - 2 / 10 ^ 22
  --> hhi : p.R0 ^ 2 / 2 + p.intR - m.intJ + lam * (p.R0 - m.R0) + 2 / 10 ^ 22 ≤ hi
  obtain ⟨p1, p2, p3, p4⟩ :=
    Cmp.certP hs hμ hp ((Cmp.reach_sound hs hμ ha).resolve_right (by norm_num)).2
  --> p1 : Rp μ 0 ≤ p.R0;  p2 : ∫ (t : ℝ) in 0..lam, Fp μ t ≤ p.intF
  --> p3 : ∫ (t : ℝ) in 0..lam, Rm μ t ≤ p.intR;  p4 : ∫ (t : ℝ) in 0..lam, Jm μ t ≤ p.intJ
  obtain ⟨m1, m2, m3, m4⟩ :=
    Cmp.certM hs hμ hm ((Cmp.reach_sound hs hμ hb).resolve_left (by norm_num)).2
  --> m1 : m.R0 ≤ Rm μ 0;  m2 : m.intF ≤ ∫ (t : ℝ) in 0..lam, Fm μ t
  --> m3 : m.intR ≤ ∫ (t : ℝ) in 0..lam, Rm μ t;  m4 : m.intJ ≤ ∫ (t : ℝ) in 0..lam, Jm μ t
  unfold energy
  --> ⊢ lo ≤ ((Rm μ 0 ^ 2 / 2 + ∫ (t : ℝ) in 0..lam, Rm μ t) - ∫ (t : ℝ) in 0..lam, Jm μ t) - … - 2 / 10 ^ 22 ∧ ((Rm μ 0 ^ 2 / 2 + ∫ (t : ℝ) in 0..lam, Rm μ t) - ∫ (t : ℝ) in 0..lam, Jm μ t) + lam * (Rp μ 0 - Rm μ 0) + 2 / 10 ^ 22 ≤ hi
  constructor
  --> ⊢ lo ≤ ((Rm μ 0 ^ 2 / 2 + ∫ (t : ℝ) in 0..lam, Rm μ t) - ∫ (t : ℝ) in 0..lam, Jm μ t) - lam * ((∫ (t : ℝ) in 0..lam, Fp μ t) - ∫ (t : ℝ) in 0..lam, Fm μ t) - 2 / 10 ^ 22
  · linarith [pow_le_pow_left₀ h0 m1 2, mul_le_mul_of_nonneg_left (sub_le_sub p2 m2) lam_pos.le]
  --> ⊢ ((Rm μ 0 ^ 2 / 2 + ∫ (t : ℝ) in 0..lam, Rm μ t) - ∫ (t : ℝ) in 0..lam, Jm μ t) + lam * (Rp μ 0 - Rm μ 0) + 2 / 10 ^ 22 ≤ hi
  · linarith [pow_le_pow_left₀ (h0.trans m1) ((Rm_le_Rp lam_pos.le).trans p1) 2,
      mul_le_mul_of_nonneg_left (sub_le_sub p1 m1) lam_pos.le]

end St

end

section -- St.Main





/-! # The numerical facts imply both bounds (owner: lead) -/

namespace St

open Filter

theorem value_bounds (hs : Signs) {lo hi : ℝ} (h : Encloses lo hi) (hlo : lo ≤ 2) :
    Lower lo ∧ Upper hi := by
  obtain ⟨μ, _, hμ, hl⟩ := exists_limit
  --> μ : MeasureTheory.Measure KS;  left✝ : MeasureTheory.IsProbabilityMeasure μ;  hμ : step μ = μ
  --> hl : IsLimit μ
  obtain ⟨h1, h2⟩ := encloses_sound hs h hμ
  --> h1 : lo ≤ energy μ - lam * ((∫ (t : ℝ) in 0..lam, Fp μ t) - ∫ (t : ℝ) in 0..lam, Fm μ t) - 2 / 10 ^ 22
  --> h2 : energy μ + lam * (Rp μ 0 - Rm μ 0) + 2 / 10 ^ 22 ≤ hi
  have key : ∀ᶠ n in atTop, lo ≤ min 2 (Problem.meanLeast n) ∧ min 2 (Problem.meanLeast n) ≤ hi := by
    filter_upwards [meanLeast_sub_meanOpt, meanOpt_bounds hμ hl] with n h3 h4
    --> n : ℕ;  h3 : |Problem.meanLeast n - meanOpt n| ≤ 1 / 10 ^ 22
    --> h4 : energy μ - lam * ((∫ (t : ℝ) in 0..lam, Fp μ t) - ∫ (t : ℝ) in 0..lam, Fm μ t) - 1 / 10 ^ 22 ≤ meanOpt n ∧ meanOpt n ≤ energy μ + lam * (Rp μ 0 - Rm μ 0) + 1 / 10 ^ 22
    rw [abs_le] at h3
    --> h3 : -(1 / 10 ^ 22) ≤ Problem.meanLeast n - meanOpt n ∧ Problem.meanLeast n - meanOpt n ≤ 1 / 10 ^ 22
    exact ⟨le_min hlo (by linarith [h3.1, h4.1]), min_le_of_right_le (by linarith [h3.2, h4.2])⟩
  obtain ⟨k1, k2⟩ := eventually_and.1 key
  --> k1 : ∀ᶠ (x : ℕ) in atTop, lo ≤ min 2 (Problem.meanLeast x)
  --> k2 : ∀ᶠ (x : ℕ) in atTop, min 2 (Problem.meanLeast x) ≤ hi
  exact ⟨le_limsup_of_frequently_le k1.frequently (isBoundedUnder_of_eventually_le k2),
    limsup_le_of_le (isCoboundedUnder_le_of_eventually_le _ k1) k2⟩

end St

end

section -- St.Final




/-! # Both bounds (owner: lead) -/

theorem St.both_bounds (h : Facts) :
    Lower 0.47742562032148794022 ∧ Upper 0.47742562032148794024 :=
  St.value_bounds (St.signs_of_facts h) (St.encloses_of_facts h) (by norm_num)

end

section -- St.Lower


theorem main : Facts → Lower (0.47742562032148794022) :=
  fun h => (St.both_bounds h).1

end
```

## Numerical facts for the upper bound

These assertions were checked in ball arithmetic. The proof assumes them, as the proposition `Facts` about exact real numbers, with their definitions in the namespace `Numerics`. A body of `...` stands for an array in the certificate.

```python
# Left out here: 344 repetitive lines, which define ncert, npiece, ncoef, nodes, polys, sigma, node, middle, radius, const, slack, minus and more.
```

The certificate's arrays, by value or by size: ncert = 80; npiece = 30; ncoef = 34; nodes: 80 × 31 × 3; polys: 80 × 30 × 4 × 34 × 3.

The calls to `show` printed:

```text
[0.4774256203214879402232771 +/- 7.04e-28]
[0.4774256203214879402326448 +/- 1.10e-26]
```

## Proof for the upper bound

What is the same as in the lower bound's proof, or nearly so, is left out.

```lean
-- Left out here: 1026 repetitive declarations (2, 2, lam_pos, …, both_bounds).
section


theorem main : Facts → Upper (0.47742562032148794024) :=
  fun h => (St.both_bounds h).2

end
```
